# HeNH⁺: Rydberg level: bounds proved in Lean

## Problem

I want rigorous lower and upper bounds on the binding energy, in hartree, of a Rydberg level of the cluster HeNH⁺. It is the ground-state energy with one electron fewer, minus the 100th lowest level among states with total spin 1/2. Levels are counted with their spatial degeneracy, and each spin multiplet counts once. The Hamiltonian is the nonrelativistic Coulomb one, with fixed point nuclei, and the energy includes their repulsion. The Lean file below gives their positions in bohr.

## Result

The exact value is between -0.06098 and 0.84515.

## The claim in Lean 4

```lean
import Mathlib

open MeasureTheory

abbrev Space := EuclideanSpace ℝ (Fin 3)

/-- `N` quantum particles: their masses, their potential energy, and a condition on their wave function. -/
structure Particles (N : ℕ) where
  mass : Fin N → ℝ
  potential : (Fin N → Space) → ℝ
  Allowed : ((Fin N → Space) → ℝ) → Prop

def Particles.IsState {N : ℕ} (S : Particles N) (ψ : (Fin N → Space) → ℝ) : Prop :=
  ContDiff ℝ (⊤ : ℕ∞) ψ ∧ HasCompactSupport ψ ∧ S.Allowed ψ ∧ ∫ x, ψ x ^ 2 = 1

noncomputable def kinetic {N : ℕ} (mass : Fin N → ℝ) (ψ : (Fin N → Space) → ℝ)
    (x : Fin N → Space) : ℝ :=
  ∑ i, ∑ k, fderiv ℝ ψ x (Pi.single i (EuclideanSpace.single k 1)) ^ 2 / (2 * mass i)

noncomputable def Particles.energy {N : ℕ} (S : Particles N) (ψ : (Fin N → Space) → ℝ) : ℝ :=
  ∫ x, (kinetic S.mass ψ x + S.potential x * ψ x ^ 2)

noncomputable def Particles.groundEnergy {N : ℕ} (S : Particles N) : ℝ :=
  sInf (S.energy '' {ψ | S.IsState ψ})

/-- The Pauli principle for electrons, of which the first `up` have spin up and the rest spin down. -/
def Pauli {N : ℕ} (up : ℕ) (ψ : (Fin N → Space) → ℝ) : Prop :=
  ∀ i j : Fin N, i ≠ j → (i.val < up ↔ j.val < up) → ∀ x, ψ (x ∘ Equiv.swap i j) = -ψ x

/-- The Coulomb energy of electrons at `x`, among nuclei given as (charge, position). -/
noncomputable def coulomb {N : ℕ} (nuclei : List (ℝ × Space)) (x : Fin N → Space) : ℝ :=
  ∑ i, ((∑ j ∈ Finset.Iio i, 1 / ‖x i - x j‖) - (nuclei.map fun n => n.1 / ‖x i - n.2‖).sum)

/-- The Coulomb repulsion of the nuclei, with each pair counted once. -/
noncomputable def nuclearRepulsion : List (ℝ × Space) → ℝ
  | [] => 0
  | n :: rest => (rest.map fun m => n.1 * m.1 / ‖n.2 - m.2‖).sum + nuclearRepulsion rest

/-- `N` electrons, `up` of them with spin up, among fixed nuclei. -/
noncomputable def molecule (N up : ℕ) (nuclei : List (ℝ × Space)) : Particles N where
  mass _ := 1
  potential x := coulomb nuclei x + nuclearRepulsion nuclei
  Allowed := Pauli up

/-- The same particles, with a further condition on their wave function. -/
def Particles.restrict {N : ℕ} (S : Particles N) (P : ((Fin N → Space) → ℝ) → Prop) : Particles N :=
  { S with Allowed := fun ψ => S.Allowed ψ ∧ P ψ }

/-- The same particles, with `V` added to their potential energy. -/
def Particles.perturb {N : ℕ} (S : Particles N) (V : (Fin N → Space) → ℝ) : Particles N :=
  { S with potential := fun x => S.potential x + V x }

/-- The energy levels, by the min-max principle. They are counted from 0, with multiplicity. -/
noncomputable def Particles.level {N : ℕ} (S : Particles N) (k : ℕ) : ℝ :=
  sInf {E | ∃ ψ : Fin (k + 1) → (Fin N → Space) → ℝ, ∀ c : Fin (k + 1) → ℝ, ∑ a, c a ^ 2 = 1 →
    S.IsState (∑ a, c a • ψ a) ∧ S.energy (∑ a, c a • ψ a) ≤ E}

noncomputable def mean {N : ℕ} (f ψ : (Fin N → Space) → ℝ) : ℝ :=
  ∫ x, f x * ψ x ^ 2

/-- The value of `A` in the ground state, or its least value if there are several: the lower limit of
`A ψ` as the energy of `ψ` tends to the lowest. -/
noncomputable def Particles.groundValue {N : ℕ} (S : Particles N) (A : ((Fin N → Space) → ℝ) → ℝ) : ℝ :=
  sSup {a | ∃ ε > 0, ∀ ψ, S.IsState ψ → S.energy ψ ≤ S.groundEnergy + ε → a ≤ A ψ}

/-- Fock's condition that the spin can't be raised. With `Pauli up`, it makes the total spin exactly `up - N / 2`. -/
def PureSpin {N : ℕ} (up : ℕ) (ψ : (Fin N → Space) → ℝ) : Prop :=
  ∀ j : Fin N, up ≤ j.val → ∀ x, ψ x = ∑ i : Fin N with i.val < up, ψ (x ∘ Equiv.swap i j)

noncomputable def nuclei : List (ℝ × Space) :=
  [(7, !₂[-0.536, -0.272, 0]), (1, !₂[-0.794, 1.746, 0]), (2, !₂[2.274, 0.08, 0])]

noncomputable def states : Particles 9 :=
  (molecule 9 5 nuclei).restrict fun ψ =>
    PureSpin 5 ψ

noncomputable def quantity : ℝ :=
  (molecule 8 4 nuclei).groundEnergy - states.level 99

def Claim (bound : ℝ) : Prop :=
  bound ≤ quantity
```

## Numerical facts

These assertions were checked in ball arithmetic. The proof assumes them, as the proposition `Facts` about exact real numbers, with their definitions in the namespace `Numerics`. A body of `...` stands for an array in the certificate.

```python
# Left out here: 69 repetitive lines, which define qm_gauss_derivative, qm_gauss_coefficient, qm_boys_down, qm_hermite_coulomb, qm_expansion, qm_product, qm_overlap, qm_slopes, qm_triple, qm_oscillator.

irtpi = 1 / rtpi
# The means of 1 / r and r over a normal cloud exp(-|x - P|² / u), where D = |P|².
def soft(u: Real, D: Real) -> Real:
    return 2 * irtpi * boys(0, D / u) / sqrt(u) if D * 12345.678 < u else erf(sqrt(D / u)) / sqrt(D)
def mean1(u: Real, D: Real, m: Real) -> Real:
    return irtpi * sqrt(u) * exp(-(D / u)) + (D + u / 2) * m
def vol(p: Real) -> Real:
    return (rtpi / sqrt(p)) ** 3
def dist2(x: Real, y: Real, z: Real) -> Real:
    return x * x + y * y + z * z
# The overlap of two Gaussians at squared distance d.
def ovl(a: Real, b: Real, d: Real) -> Real:
    return exp(-(a * b / (a + b) * d)) * vol(a + b)
def sgn(s: Nat) -> Real:
    return 1 if s % 2 == 0 else -1

def nucZ(a: Nat) -> Real:
    return real(7) if a == 0 else real(1) if a == 1 else real(2)
def nucX(a: Nat) -> Real:
    return real(-0.536) if a == 0 else real(-0.794) if a == 1 else real(2.274)
def nucY(a: Nat) -> Real:
    return real(-0.272) if a == 0 else real(1.746) if a == 1 else real(0.08)
enuc = sum(nucZ(a) * nucZ(b) / sqrt(dist2(nucX(a) - nucX(b), nucY(a) - nucY(b), 0)) for a in range(3) for b in range(a))
# 1 / r >= sum of wC exp(-r² / wS) + 1 / (r + r² polyA(r)).
def wC(k: Nat) -> Real: ...
def wS(k: Nat) -> Real: ...
def omg(k: Nat) -> Real: ...
# The reference clouds of Onsager's inequality, and their potential.
def clK(a: Nat) -> Nat: ...
def clQ(a: Nat) -> Real: ...
def clS(a: Nat) -> Real: ...
def clX(a: Nat) -> Real: ...
def clY(a: Nat) -> Real: ...
ncl = 7
@table(ncl)
def uC(a: Nat) -> Real:
    return wC(clK(a)) * sqrt(wS(clK(a))) ** 3 * clQ(a) / sqrt(wS(clK(a)) + clS(a)) ** 3
@table(ncl)
def uG(a: Nat) -> Real:
    return 1 / (wS(clK(a)) + clS(a))
def clq(k: Nat, a: Nat) -> Real:
    return clQ(a) if clK(a) == k else 0
eref = sum(wC(k) * sqrt(wS(k)) ** 3 * (sum(clq(k, a) * (exp(-dist2(clX(a) - clX(b), clY(a) - clY(b), 0) / (wS(k) + clS(a) + clS(b))) / sqrt(wS(k) + clS(a) + clS(b)) ** 3) * clq(k, b) for a in range(ncl) for b in range(ncl)) / 2) for k in range(3))
def wfun(r: Real) -> Real:
    return sum(wC(k) * exp(-(r ** 2) / wS(k)) for k in range(3))
def polyA(r: Real) -> Real:
    return sum(omg(k) * r ** k for k in range(6))
def rpt(i: Nat) -> Real:
    return (real(i) / 10000) ** 2
assert all(0 < wC(k) and 0 < wS(k) and wS(k) < 100000 for k in range(3))
assert all(0 < omg(k) for k in range(6))
assert all(clK(a) < 3 and 0 < clS(a) and 0 < uC(a) and 0 < uG(a) for a in range(ncl))
assert all(wfun(rpt(i)) * (1 / polyA(rpt(i)) + rpt(i + 1)) < 1 for i in range(400000))
assert sum(wC(k) * wS(k) for k in range(3)) < 800 and 1 / polyA(0) < 1600

# Gaussian weights for Poincaré's inequality, with centres on an integer grid.
def npo() -> Nat: ...
def poA(k: Nat) -> Real: ...
def poC(k: Nat) -> Real: ...
def poN(k: Nat, i: Nat) -> Nat: ...
def poU(k: Nat) -> Nat: ...
def poB(b: Nat, i: Nat) -> Nat: ...
def chA(a: Nat) -> Real: ...
def chB(a: Nat) -> Real: ...
def chE(a: Nat) -> Real: ...
def lam() -> Real: ...
def elev() -> Real: ...
def del0() -> Real: ...
npl = 2 * npo()
gu = 1 / 1048576
def gpos(n: Nat) -> Real:
    return (real(n) - 268435456) * gu
@table(npl)
def plA(j: Nat) -> Real:
    return poA(j % npo())
@table(npl)
def plC(j: Nat) -> Real:
    return poC(j % npo()) / 2
@table(npl)
def plU(j: Nat) -> Nat:
    return poU(j % npo())
@table(npl)
def plX(j: Nat) -> Nat:
    return poN(j % npo(), 0)
@table(npl)
def plY(j: Nat) -> Nat:
    return poN(j % npo(), 1)
@table(npl)
def plZ(j: Nat) -> Nat:
    return poN(j % npo(), 2) if j // npo() == 0 else 536870912 - poN(j % npo(), 2)
@table(npl)
def plK(j: Nat) -> Real:
    return plC(j) * plA(j)
@table(npl)
def plL(j: Nat) -> Real:
    return plA(j) * gu * gu
@table(npl)
def plM(j: Nat) -> Real:
    return 2 * plK(j) * plA(j) * gu
def nd2(a: Nat, b: Nat) -> Nat:
    return (a - b + (b - a)) * (a - b + (b - a))
def gd2(j: Nat, x: Nat, y: Nat, z: Nat) -> Nat:
    return nd2(x, plX(j)) + nd2(y, plY(j)) + nd2(z, plZ(j))
lam1 = lam() - sum(plC(j) * exp(-14) for j in range(npl))
def upper_sum(x: Nat, y: Nat, z: Nat, h: Nat) -> Real:
    return sum(plC(j) * exp(plL(j) * (real(3 * h * h) - gd2(j, x, y, z))) if gd2(j, x, y, z) < 224 * plU(j) + 3 * h * h else 0 for j in range(npl))
@table(120)
def etab(i: Nat) -> Real:
    return exp(-(i / 16))
@table(120)
def ltab(i: Nat) -> Real:
    return 1 + i / 16
def feat(k: Nat, j: Nat, x: Nat, y: Nat, z: Nat, h: Nat) -> Real:
    return (plK(j) * (ltab(gd2(j, x, y, z) // plU(j)) - plL(j) * (gd2(j, x, y, z) + 3 * h * h)) if k == 0 else
            plM(j) * (real(plX(j)) - x if k == 1 else real(plY(j)) - y if k == 2 else real(plZ(j)) - z))
def pterm(k: Nat, j: Nat, x: Nat, y: Nat, z: Nat, h: Nat) -> Real:
    return etab(gd2(j, x, y, z) // plU(j)) * feat(k, j, x, y, z, h) if j < npl and gd2(j, x, y, z) < 120 * plU(j) else 0
def pblock(k: Nat, b: Nat, x: Nat, y: Nat, z: Nat, h: Nat) -> Real:
    return sum(pterm(k, 24 * b + i, x, y, z, h) for i in range(24)) if nd2(x, poB(b, 0)) + nd2(y, poB(b, 1)) + nd2(z, poB(b, 2)) < poB(b, 3) and 0 < sum(1 if 24 * b + i < npl and gd2(24 * b + i, x, y, z) < 120 * plU(24 * b + i) else 0 for i in range(24)) else 0
def psum(k: Nat, x: Nat, y: Nat, z: Nat, h: Nat) -> Real:
    return sum(pblock(k, b, x, y, z, h) for b in range(npl // 24 + 1))
def uval(a: Nat, x: Real, y: Real, z: Real) -> Real:
    return uC(a) * exp(-(uG(a) * dist2(x - clX(a), y - clY(a), z - 0)))
@table(3)
def chZ(a: Nat) -> Real:
    return nucZ(a) + 1 / chA(a)
@table(3)
def chR(a: Nat) -> Real:
    return chE(a) / 2 / chZ(a)
def nval(a: Nat, r: Real, o: Real) -> Real:
    return 2 * chZ(a) ** 2 / chE(a) if r < 2 * o + chR(a) else nucZ(a) * (1 / r + o ** 2 / (r ** 2 * (r - o))) + 1 / (chA(a) * (r - o) + chB(a) * (r - o) ** 2)
def ngrad(a: Nat, r: Real, o: Real) -> Real:
    return 0 if r < 2 * o + chR(a) else nucZ(a) / r ** 3
def lower_sum(x: Nat, y: Nat, z: Nat, h: Nat, X: Real, Y: Real, Z: Real, H: Real) -> Real:
    @table(ncl)
    def u(a: Nat) -> Real:
        return uval(a, X, Y, Z)
    @table(3)
    def r(a: Nat) -> Real:
        return sqrt(dist2(X - nucX(a), Y - nucY(a), Z - 0))
    @table(3)
    def g(a: Nat) -> Real:
        return ngrad(a, r(a), 1.7321 * H)
    return (psum(0, x, y, z, h) + sum(u(a) * (1 - 3 * uG(a) * H ** 2) for a in range(ncl)) + sum(-nval(a, r(a), 1.7321 * H) for a in range(3))
        - H * (abs(psum(1, x, y, z, h) + sum(u(a) * (2 * uG(a) * (clX(a) - X)) for a in range(ncl)) + sum(g(a) * (X - nucX(a)) for a in range(3)))
             + abs(psum(2, x, y, z, h) + sum(u(a) * (2 * uG(a) * (clY(a) - Y)) for a in range(ncl)) + sum(g(a) * (Y - nucY(a)) for a in range(3)))
             + abs(psum(3, x, y, z, h) + sum(u(a) * (2 * uG(a) * (0 - Z)) for a in range(ncl)) + sum(g(a) * (Z - 0) for a in range(3)))))
def slack(mode: Nat, x: Nat, y: Nat, z: Nat, h: Nat) -> Real:
    return lam1 - upper_sum(x, y, z, h) if mode == 0 else lower_sum(x, y, z, h, gpos(x), gpos(y), gpos(z), h * gu) - elev() - del0()
def octree(mode: Nat, d: Nat, x: Nat, y: Nat, z: Nat) -> Nat:
    return 1 if 0 < slack(mode, x + 2 ** d, y + 2 ** d, z + 2 ** d, 2 ** d) else 0 if d == 0 else prod(
        octree(mode, d - 1, x + c % 2 * 2 ** d, y + c // 2 % 2 * 2 ** d, z + c // 4 * 2 ** d) for c in range(8))
assert 0 < npo() and 0 < lam() and 0 < del0() and elev() + del0() + sum(chZ(a) / 250 for a in range(3)) < 0
assert all(0 < poA(k) and 0 < poC(k) and all(poN(k, i) < 536870912 and 0 < poN(k, i) for i in range(3)) for k in range(npo()))
assert all(14 < plL(j) * (224 * plU(j)) for j in range(npl))
assert all(0 < chA(a) and 0 < chB(a) and 0 < chE(a) and 0 < nucZ(a) and abs(nucX(a)) < 6 and abs(nucY(a)) < 6 for a in range(3))
assert octree(0, 28, 0, 0, 268435456) != 0
assert octree(1, 28, 0, 0, 268435456) != 0

# All s Gaussians: exponent, centre and weight. Each is combined with its mirror image.
def nmas() -> Nat: ...
def mA0(i: Nat) -> Real: ...
def mX(i: Nat) -> Real: ...
def mY(i: Nat) -> Real: ...
def mZ(i: Nat) -> Real: ...
def mW(i: Nat) -> Real: ...
@table(nmas())
def mA(i: Nat) -> Real:
    return mA0(i) if 0 < mA0(i) else 1
@table(nmas())
def mV(i: Nat) -> Real:
    return vol(mA(i))
@table(nmas(), 2)
def mZs(i: Nat, m: Nat) -> Real:
    return sgn(m) * mZ(i)
def md2(i: Nat, j: Nat, m: Nat) -> Real:
    return dist2(mX(i) - mX(j), mY(i) - mY(j), mZ(i) - mZs(j, m))
def symc(s: Nat, i: Nat, j: Nat, a: Real, b: Real) -> Real:
    return mW(i) * mW(j) * ((a + sgn(s) * b) / 2)
def kS(s: Nat, i: Nat, j: Nat) -> Real:
    return symc(s, i, j, ovl(mA(i), mA(j), md2(i, j, 0)), ovl(mA(i), mA(j), md2(i, j, 1)))
def size(i: Nat) -> Nat: ...
nodd = min(size(0), 85)
nao = 85 + nodd
norb = max(17, size(1))
def npr(s: Nat) -> Nat:
    return 85 if s == 0 else nodd
@table(nao, nao)
def aoS(u: Nat, v: Nat) -> Real:
    return kS(u // 85, u % 85, v % 85) if u // 85 == v // 85 else 0
def orbC(p: Nat, u: Nat) -> Real: ...
def orbP(p: Nat) -> Nat: ...
@table(norb, nao)
def orbSC(i: Nat, p: Nat) -> Real:
    return sum(aoS(p, q) * orbC(i, q) for q in range(nao))
@table(norb, norb)
def orbW(i: Nat, j: Nat) -> Real:
    return sum(orbC(j, p) * orbSC(i, p) for p in range(nao)) - sum(orbW(k, j) * orbW(k, i) / orbW(k, k) for k in range(i))
@table(norb, nao)
def orbU(i: Nat, p: Nat) -> Real:
    return (orbC(i, p) - sum(orbW(k, i) / sqrt(orbW(k, k)) * orbU(k, p) for k in range(i))) / sqrt(orbW(i, i))
assert all(0 < orbW(i, i) for i in range(norb))
assert all(orbP(p) < 2 and all(u // 85 == orbP(p) or orbU(p, u) == 0 for u in range(nao)) for p in range(norb))

# The one-body inequality.
ngr = size(2)
nex = 85 + ngr
def nB(s: Nat) -> Nat: ...
def nL(s: Nat) -> Nat: ...
def nG(s: Nat) -> Nat: ...
def nK(s: Nat) -> Nat: ...
def nZ(s: Nat) -> Nat: ...
def vec0(s: Nat, c: Nat, a: Nat, j: Nat) -> Real: ...
def vecH(s: Nat, a: Nat, b: Nat) -> Real: ...
def lV(s: Nat, k: Nat, p: Nat) -> Real: ...
def lD(s: Nat, k: Nat) -> Real: ...
def lR(s: Nat, k: Nat) -> Real: ...
def bZ(s: Nat, i: Nat, k: Nat) -> Real: ...
def bPar(i: Nat) -> Real: ...
oB = nex + npo()
tkin = 1 - lam() - sum(chE(a) for a in range(3))
@table(ncl, ncl)
def uuC(a: Nat, b: Nat) -> Real:
    return uC(b) * exp(-(uG(a) * uG(b) / (uG(a) + uG(b)) * dist2(clX(a) - clX(b), clY(a) - clY(b), 0)))
@table(ncl, ncl)
def uuX(a: Nat, b: Nat) -> Real:
    return (uG(a) * clX(a) + uG(b) * clX(b)) / (uG(a) + uG(b))
@table(ncl, ncl)
def uuY(a: Nat, b: Nat) -> Real:
    return (uG(a) * clY(a) + uG(b) * clY(b)) / (uG(a) + uG(b))
def radial(k: Nat, u: Real, D: Real) -> Real:
    return soft(u, D) if k == 0 else mean1(u, D, soft(u, D)) if k == 1 else D + 3 / 2 * u
def avg(e: Nat, p: Real, x: Real, y: Real, z: Real) -> Real:
    return (radial(e % 3, 1 / p, dist2(x - nucX(e // 3), y - nucY(e // 3), z)) if e < 9 else
        sum(uC(a) * (ovl(uG(a), p, dist2(clX(a) - x, clY(a) - y, -z))) for a in range(ncl)) / vol(p) if e == 9 else
        sum(uC(a) * sum(uuC(a, b) * ovl(uG(a) + uG(b), p, dist2(uuX(a, b) - x, uuY(a, b) - y, -z)) for b in range(ncl)) for a in range(ncl)) / vol(p) if e == 10 else 1)
def kbase(e: Nat, i: Nat, j: Nat, m: Nat) -> Real:
    return ovl(mA(i), mA(j), md2(i, j, m)) * (mA(i) * mA(j) / (mA(i) + mA(j)) * (3 - 2 * (mA(i) * mA(j) / (mA(i) + mA(j))) * md2(i, j, m)) if e == 12 else
        avg(e, mA(i) + mA(j), (mA(i) * mX(i) + mA(j) * mX(j)) / (mA(i) + mA(j)), (mA(i) * mY(i) + mA(j) * mY(j)) / (mA(i) + mA(j)), (mA(i) * mZ(i) + mA(j) * mZs(j, m)) / (mA(i) + mA(j))))
@table(nB(0), nB(0), 2, 13)
def kB(i: Nat, j: Nat, m: Nat, e: Nat) -> Real:
    return kbase(e, oB + i, oB + j, m) if j <= i else 0
def kBs(s: Nat, i: Nat, j: Nat, e: Nat) -> Real:
    return symc(s, oB + max(i, j), oB + min(i, j), kB(max(i, j), min(i, j), 0, e), kB(max(i, j), min(i, j), 1, e))
def kPhi(s: Nat, f: Nat, i: Nat, j: Nat) -> Real:
    return (chA(f) * kBs(s, i, j, 3 * f + 1) + chB(f) * kBs(s, i, j, 3 * f + 2) if f < 3 else 1 / del0() * kBs(s, i, j, 11) if f == 3 else
        2 * nucZ(f - 4) * (chA(f - 4) * kBs(s, i, j, 11) + chB(f - 4) * kBs(s, i, j, 3 * (f - 4) + 1)) if f < 7 else -2 / del0() * kBs(s, i, j, 9) if f == 7 else
        (1 / tkin - 1) * kBs(s, i, j, 12) + elev() * kBs(s, i, j, 11) + -1 * kBs(s, i, j, 9) + 1 / del0() * kBs(s, i, j, 10)
        + sum((nucZ(a) + nucZ(a) ** 2 * chA(a)) * kBs(s, i, j, 3 * a) + nucZ(a) ** 2 * chB(a) * kBs(s, i, j, 11) for a in range(3)))
@table(2, 5, nK(0), nB(0))
def vec(s: Nat, c: Nat, a: Nat, j: Nat) -> Real:
    return sum(vecH(s, a, b) * vec0(s, c, b, j) for b in range(a + 1)) if a < nK(s) and j < nB(s) else 0
@table(2, 9, nB(0), nB(0))
def tPhi(s: Nat, f: Nat, i: Nat, j: Nat) -> Real:
    return kPhi(s, f, i, j) if i < nB(s) and j < nB(s) else 0
@table(2, 9, nK(0), nB(0))
def hPhi(s: Nat, f: Nat, a: Nat, i: Nat) -> Real:
    return sum(vec(s, 4 if f == 8 else f % 4, a, j) * tPhi(s, f, i, j) for j in range(nB(s))) if a < nK(s) and i < nB(s) else 0
@table(2)
def nD(s: Nat) -> Nat:
    return nL(s) + nG(s)
nall = nex + nD(0) + nB(0)
@table(2, nL(0), 85)
def lC(s: Nat, k: Nat, j: Nat) -> Real:
    return sum(lV(s, k, p) * orbU(p, 85 * s + j) for p in range(norb)) if j < npr(s) else 0
@table(2, nall)
def hI(s: Nat, m: Nat) -> Nat:
    return m if m < nex else 0 if m < nex + nL(s) else m - nL(s) if m < nex + nD(s) else oB + (m - nex - nD(s))
@table(2, nall)
def hN(s: Nat, m: Nat) -> Nat:
    return npr(s) if nex <= m and m < nex + nL(s) else 1
def hCo(s: Nat, m: Nat, j: Nat) -> Real:
    return lC(s, m - nex, j) if nex <= m and m < nex + nL(s) else 1
@table(2, nmas(), nB(0))
def kSB(s: Nat, i: Nat, j: Nat) -> Real:
    return kS(s, i, oB + j) if j < nB(s) else 0
@table(2, nK(0), nmas())
def sP(s: Nat, a: Nat, i: Nat) -> Real:
    return sum(vec(s, 4, a, j) * kSB(s, i, j) for j in range(nB(s))) if a < nK(s) else 0
@table(2, nK(0), nall)
def sX(s: Nat, a: Nat, m: Nat) -> Real:
    return sum(hCo(s, m, j) * sP(s, a, hI(s, m) + j) for j in range(hN(s, m))) if m < nex + nD(s) + nB(s) else 0
@table(nmas(), nmas(), 2)
def kC(i: Nat, j: Nat, m: Nat) -> Real:
    return mV(i) * mV(j) * soft(1 / mA(i) + 1 / mA(j), md2(i, j, m)) if j <= i else 0
def kCs(s: Nat, i: Nat, j: Nat) -> Real:
    return symc(s, max(i, j), min(i, j), kC(max(i, j), min(i, j), 0), kC(max(i, j), min(i, j), 1))
@table(2, nall, nall)
def hC(s: Nat, m: Nat, n: Nat) -> Real:
    return sum(hCo(s, m, i) * sum(hCo(s, n, j) * kCs(s, hI(s, m) + i, hI(s, n) + j) for j in range(hN(s, n))) for i in range(hN(s, m))) if n <= m and m < nex + nD(s) + nB(s) else 0
@table(2, nall, nall - nex)
def hCs(s: Nat, m: Nat, k: Nat) -> Real:
    return hC(s, max(m, nex + k), min(m, nex + k))
@table(npo())
def poD(k: Nat) -> Real:
    return poC(k) * poA(k) / vol(poA(k)) / mW(nex + k) ** 2
def wD(s: Nat, k: Nat) -> Real:
    return lD(s, k) if k < nL(s) else poD(k - nL(s))
def wR(s: Nat, k: Nat) -> Real:
    return lR(s, k) if k < nL(s) else poD(k - nL(s))
@table(2, nK(0), nall - nex)
def phC(s: Nat, a: Nat, k: Nat) -> Real:
    return wD(s, k) * sX(s, a, nex + k) if k < nD(s) else sum(vec(s, c, a, k - nD(s)) for c in range(4)) - elev() * vec(s, 4, a, k - nD(s)) if k < nD(s) + nB(s) else 0
@table(2, nall, nK(0))
def cPh(s: Nat, m: Nat, a: Nat) -> Real:
    return sum(phC(s, a, k) * hCs(s, m, k) for k in range(nD(s) + nB(s))) if a < nK(s) and m < nex + nD(s) + nB(s) else 0
ckin = 1 / (2 * pi * tkin)
@table(2, nall, nK(0))
def ell(s: Nat, m: Nat, a: Nat) -> Real:
    return ckin * cPh(s, m, a) + (1 / tkin - 1) * sX(s, a, m)
def matH(s: Nat, a: Nat, b: Nat) -> Real:
    return (sum(sum(vec(s, min(f, 4), a, i) * hPhi(s, f, b, i) for i in range(nB(s))) for f in range(9))
        + sum(phC(s, a, k) * (ckin * cPh(s, nex + k, b) + 2 / tkin * sX(s, b, nex + k)) for k in range(nD(s) + nB(s)))
        - sum(wD(s, k) * (sX(s, a, nex + k) * sX(s, b, nex + k)) for k in range(nD(s))))
@table(2, nex, nex)
def matB1(s: Nat, i: Nat, j: Nat) -> Real:
    return bPar(0) * hC(s, i, j) + bPar(1) * sum(bZ(s, i, k) * bZ(s, j, k) for k in range(nZ(s))) + (bPar(2) if i == j else 0) if j <= i else 0
def matB0(s: Nat, i: Nat, j: Nat) -> Real:
    return matB1(s, max(i, j), min(i, j))
def matBig(s: Nat, i: Nat, j: Nat) -> Real:
    return ((matB0(s, i, j) if i < nex and j < nex else 1 / wR(s, i - nex) if i == j else 0) - ckin * hC(s, max(i, j), min(i, j))
        + sum(ell(s, i, a) * ell(s, j, a) for a in range(nK(s))))
assert 0 < tkin
assert all(mA(nex + k) == poA(k) and mX(nex + k) == gpos(poN(k, 0)) and mY(nex + k) == gpos(poN(k, 1)) and mZ(nex + k) == gpos(poN(k, 2)) and 0 < mW(nex + k) for k in range(npo()))
assert all(nG(s) <= npo() and all(k < nG(s) or mZ(nex + k) == 0 and s == 1 for k in range(npo())) and all(0 < wR(s, k) for k in range(nD(s)))
    and all(orbP(p) == s or lV(s, k, p) == 0 for k in range(nL(s)) for p in range(norb)) for s in range(2))
assert all(psd(nK(s), lambda a, b: (real(1) if a == b else 0) - matH(s, a, b)) for s in range(2))
assert all(psd(nex + nD(s), lambda i, j: 2 * matBig(s, i, j) if j < i else matBig(s, i, j) if i == j else 0) for s in range(2))
assert all(0 <= lD(s, k) for s in range(2) for k in range(nL(s)))

# The integrals of r + r² polyA(r).
def kern1(u: Real, D: Real, a: Real) -> Real:
    c = mean1(u, D, a)
    d = D + 1.5 * u
    v = u * u
    e = (d + u) * c - 0.5 * v * a
    f = (D + 3.5 * u) * d - 1.5 * v
    g = (D + 4.5 * u) * e - 3.0 * v * c
    return c + omg(0) * d + omg(1) * e + omg(2) * f + omg(3) * g + omg(4) * ((D + 5.5 * u) * f - 5.0 * v * d) + omg(5) * ((D + 6.5 * u) * g - 7.5 * v * e)
def kern(u: Real, D: Real) -> Real:
    return kern1(u, D, soft(u, D))
#<
def nden() -> Nat: ...
def npair() -> Nat: ...
def denI(d: Nat, k: Nat) -> Nat: ...
def pairU(w: Nat) -> Nat: ...
def pairV(w: Nat) -> Nat: ...
def pairD(w: Nat, m: Nat) -> Nat: ...
def pairId(u: Nat, v: Nat) -> Nat: ...
def cloud(i: Nat, j: Nat, m: Nat, k: Nat) -> Real:
    return (1 if k == 0 else mA(i) * mX(i) + mA(j) * mX(j) if k == 1 else mA(i) * mY(i) + mA(j) * mY(j) if k == 2 else mA(i) * mZ(i) + mA(j) * mZs(j, m)) / (mA(i) + mA(j))
@table(nden(), 4)
def denC(d: Nat, k: Nat) -> Real:
    return cloud(denI(d, 0), denI(d, 1), denI(d, 2), k)
@table(nden(), nden(), 2)
def denE(d: Nat, e: Nat, m: Nat) -> Real:
    return kern(denC(d, 0) + denC(e, 0), dist2(denC(d, 1) - denC(e, 1), denC(d, 2) - denC(e, 2), denC(d, 3) - sgn(m) * denC(e, 3))) if e <= d else 0
def denS(s: Nat, d: Nat, e: Nat) -> Real:
    return denE(max(d, e), min(d, e), 0) + sgn(s) * denE(max(d, e), min(d, e), 1)
@table(npair())
def pairP(w: Nat) -> Nat:
    return (pairU(w) // 85 + pairV(w) // 85) % 2
@table(npair(), 2)
def pairK(w: Nat, m: Nat) -> Real:
    return mW(pairU(w) % 85) * mW(pairV(w) % 85) / 2 * sgn(m * (pairV(w) // 85)) * ovl(mA(pairU(w) % 85), mA(pairV(w) % 85), md2(pairU(w) % 85, pairV(w) % 85, m))
@table(npair(), npair())
def aoI1(w: Nat, x: Nat) -> Real:
    return 0.5 * sum(pairK(w, m) * sum(pairK(x, n) * denS(pairP(w), pairD(w, m), pairD(x, n)) for n in range(2)) for m in range(2)) if x <= w and pairP(x) == pairP(w) else 0
def aoI(w: Nat, x: Nat) -> Real:
    return aoI1(max(w, x), min(w, x))
# The kept pairs of orbitals (p, q), with q <= p and q < nsel().
def nsel() -> Nat: ...
def nmo() -> Nat: ...
def moU(z: Nat) -> Nat: ...
def moV(z: Nat) -> Nat: ...
@table(npair(), nsel(), 85)
def quarter1(w: Nat, q: Nat, j: Nat) -> Real:
    return sum(orbU(q, 85 * orbP(q) + k) * aoI(w, pairId(85 * ((pairP(w) + orbP(q)) % 2) + j, 85 * orbP(q) + k)) for k in range(npr(orbP(q)))) if j < npr((pairP(w) + orbP(q)) % 2) else 0
@table(nmo())
def moP(z: Nat) -> Nat:
    return (orbP(moU(z)) + orbP(moV(z))) % 2
@table(nmo(), npair())
def half1(z: Nat, w: Nat) -> Real:
    return sum(orbU(moU(z), 85 * orbP(moU(z)) + j) * quarter1(w, moV(z), j) for j in range(npr(orbP(moU(z))))) if moP(z) == pairP(w) else 0
def moLim(z: Nat) -> Nat: ...
@table(nmo(), norb, 85)
def quarter3(z: Nat, q: Nat, j: Nat) -> Real:
    return sum(orbU(q, 85 * orbP(q) + k) * half1(z, pairId(85 * ((moP(z) + orbP(q)) % 2) + j, 85 * orbP(q) + k)) for k in range(npr(orbP(q)))) if j < npr((moP(z) + orbP(q)) % 2) and q < moLim(z) else 0
@table(nmo(), norb, norb)
def moI(z: Nat, p: Nat, q: Nat) -> Real:
    return sum(orbU(p, 85 * orbP(p) + j) * quarter3(z, q, j) for j in range(npr(orbP(p)))) if (orbP(p) + orbP(q)) % 2 == moP(z) and q <= p and q < moLim(z) else 0
assert all(pairId(u, v) < npair() and (pairU(pairId(u, v)) == u and pairV(pairId(u, v)) == v or pairU(pairId(u, v)) == v and pairV(pairId(u, v)) == u) for u in range(nao) for v in range(nao))
assert all(denI(pairD(w, m), 0) == pairU(w) % 85 and denI(pairD(w, m), 1) == pairV(w) % 85 and (denI(pairD(w, m), 2) == m or mZ(pairV(w) % 85) == 0) for w in range(npair()) for m in range(2))
#>

# Bazley's projection for the short-range repulsion, in four symmetry blocks b = 2 * triplet + parity.
def blN(b: Nat) -> Nat: ...
def blP(b: Nat, m: Nat) -> Nat: ...
def blQ(b: Nat, m: Nat) -> Nat: ...
def moId(p: Nat, q: Nat) -> Nat: ...
def moOk(a: Nat, b: Nat, c: Nat, d: Nat) -> Nat:
    return 1 if moU(moId(a, b)) == max(a, b) and moV(moId(a, b)) == min(a, b) and min(c, d) < moLim(moId(a, b)) else 0
def mo4(a: Nat, b: Nat, c: Nat, d: Nat) -> Real:
    return moI(moId(a, b), max(c, d), min(c, d)) if moOk(a, b, c, d) == 1 else moI(moId(c, d), max(a, b), min(a, b))
def blR(b: Nat, m: Nat, n: Nat) -> Real:
    return (mo4(blP(b, m), blP(b, n), blQ(b, m), blQ(b, n)) + sgn(b // 2) * mo4(blP(b, m), blQ(b, n), blQ(b, m), blP(b, n))) / 2
# The extra pair functions.
def blA(b: Nat) -> Nat:
    return 22 if b == 0 else 15 if b == 2 else 6
def blO(b: Nat) -> Nat:
    return 0 if b == 0 else 22 if b == 1 else 28 if b == 2 else 43
def exB(a: Nat) -> Nat:
    return 0 if a < 22 else 1 if a < 28 else 2 if a < 43 else 3
def ngrid0() -> Nat: ...
ngrid = ngrid0()
def exC(a: Nat, u: Nat, q: Nat) -> Real: ...
def exL0(a: Nat, k: Nat) -> Real: ...
def exP(k: Nat, p: Nat) -> Real: ...
@table(49, ngrid)
def exL(a: Nat, k: Nat) -> Real:
    return exL0(a, k) if a < 28 else 0
@table(nao, ngrid)
def exU(u: Nat, k: Nat) -> Real:
    return sum(exP(k, p) * orbU(p, u) for p in range(norb))
@table(28, nao, ngrid)
def exLU(a: Nat, u: Nat, k: Nat) -> Real:
    return exL(a, k) * exU(u, k)
@table(49, nao, nao)
def exS(a: Nat, u: Nat, v: Nat) -> Real:
    return ((sum(exC(a, u, q) * orbU(q, v) for q in range(norb)) + sgn(exB(a) // 2) * sum(exC(a, v, q) * orbU(q, u) for q in range(norb))) / 2
        - (sum(exLU(a, u, k) * exU(v, k) for k in range(ngrid)) if a < 28 and (u // 85 + v // 85) % 2 == exB(a) % 2 else 0))
@table(49, nao, nao)
def exH(a: Nat, u: Nat, v: Nat) -> Real:
    return (1 / 2 if u == v else 1) * exS(a, u, v)
def pm(t: Nat, x: Real, y: Real) -> Real:
    return x + y if t % 2 == 0 else x - y
@table(nao, nao, 49)
def exD(u: Nat, v: Nat, a: Nat) -> Real:
    return sum(exH(a, x, y) * pm(exB(a) // 2, aoI1(max(pairId(u, x), pairId(v, y)), min(pairId(u, x), pairId(v, y))), aoI1(max(pairId(u, y), pairId(v, x)), min(pairId(u, y), pairId(v, x)))) if (x // 85 + y // 85) % 2 == exB(a) % 2 else 0
        for x in range(nao) for y in range(x + 1)) if v <= u and (u // 85 + v // 85) % 2 == exB(a) % 2 else 0
@table(ngrid, 85, 2, 4)
def grC(k: Nat, i: Nat, m: Nat, c: Nat) -> Real:
    return cloud(85 + k, i, m, c)
@table(ngrid, 85, 2)
def grK(k: Nat, i: Nat, m: Nat) -> Real:
    return ovl(mA(85 + k), mA(i), md2(85 + k, i, m))
def grE0(k: Nat, i: Nat, m: Nat, j: Nat, n: Nat) -> Real:
    return grK(k, i, m) * grK(k, j, n) * kern(grC(k, i, m, 0) + grC(k, j, n, 0), dist2(grC(k, i, m, 1) - grC(k, j, n, 1), grC(k, i, m, 2) - grC(k, j, n, 2), grC(k, i, m, 3) - grC(k, j, n, 3)))
@table(npair(), ngrid)
def grE(w: Nat, k: Nat) -> Real:
    return grE0(k, pairU(w) % 85, pairU(w) // 85, pairV(w) % 85, pairV(w) // 85)
@table(28, ngrid)
def exW(a: Nat, k: Nat) -> Real:
    return exL(a, k) * mW(85 + k) ** 2
@table(npair(), 28)
def grM(w: Nat, a: Nat) -> Real:
    return sum(exW(a, k) * grE(w, k) for k in range(ngrid))
def plain(i: Nat, m: Nat) -> Nat:
    return i + 85 * m if i < nodd else i
@table(49, nao, nao)
def exM(a: Nat, u: Nat, v: Nat) -> Real:
    return sum(mW(u % 85) / 2 * sgn(m * (u // 85)) * grM(pairId(plain(u % 85, m), plain(v % 85, n)), a) * (mW(v % 85) / 2 * sgn(n * (v // 85))) for m in range(2) for n in range(2)) if a < 28 and (u // 85 + v // 85) % 2 == exB(a) % 2 else 0
@table(ngrid, ngrid, 2)
def grG(k: Nat, l: Nat, m: Nat) -> Real:
    return ovl(mA(85 + k), mA(85 + l), md2(85 + k, 85 + l, m)) ** 2 * kern(cloud(85 + k, 85 + l, m, 0) + cloud(85 + k, 85 + l, m, 0), 0) if l <= k else 0
@table(ngrid, 28)
def grGL(k: Nat, a: Nat) -> Real:
    return sum(exW(a, l) * pm(exB(a), grG(max(k, l), min(k, l), 0), grG(max(k, l), min(k, l), 1)) for l in range(ngrid)) / 2
@table(49, nao, nao)
def exF(a: Nat, u: Nat, v: Nat) -> Real:
    return (exD(u, v, a) if v <= u else sgn(exB(a) // 2) * exD(v, u, a)) + exM(a, u, v)
@table(49, norb, nao)
def exF1(a: Nat, q: Nat, u: Nat) -> Real:
    return sum(orbU(q, v) * exF(a, u, v) for v in range(nao))
@table(49, blN(0))
def exRC(a: Nat, n: Nat) -> Real:
    return sum(orbU(blP(exB(a), n), u) * exF1(a, blQ(exB(a), n), u) for u in range(nao))
def exRR(a: Nat, c: Nat) -> Real:
    return (sum(exS(a, u, v) * exF(c, u, v) for u in range(nao) for v in range(nao)) + sum(exS(c, u, v) * exM(a, u, v) for u in range(nao) for v in range(nao))
        + (sum(exW(a, k) * grGL(k, c) for k in range(ngrid)) if a < 28 else 0))
# X R X in exact integer arithmetic, after rounding R up.
def blX0(b: Nat, m: Nat, n: Nat) -> Nat: ...
def blS(b: Nat, m: Nat) -> Real: ...
def blT(b: Nat, m: Nat) -> Real: ...
def blDither(b: Nat, m: Nat, n: Nat) -> Nat: ...
@table(4, blN(0), blN(0))
def blX(b: Nat, m: Nat, n: Nat) -> Nat:
    return blX0(b, m, n) if n <= m or m < blA(b) else blX0(b, n, m)
def round_down(x: Real, d: Nat, a: Nat) -> Nat:
    return a if d == 0 else round_down(x, d - 1, a + 2 ** (d - 1) if real(a + 2 ** (d - 1)) < x else a)
@table(4, blN(0), blN(0))
def blRs(b: Nat, m: Nat, n: Nat) -> Real:
    return blS(b, m) * blR(b, m, n) * blS(b, n) if m < blN(b) and n < blN(b) else 0
@table(4, blN(0), blN(0))
def blRn1(b: Nat, m: Nat, n: Nat) -> Nat:
    return round_down((blRs(b, m, n) + 1) * 4194304 + (5 + blDither(b, m, n)) / 10, 23, 0) + (24 if m == n else 0) if n <= m else 0
@table(4, blN(0), blN(0))
def blRn(b: Nat, m: Nat, n: Nat) -> Nat:
    return blRn1(b, max(m, n), min(m, n))
@table(4, blN(0), blN(0))
def blY(b: Nat, m: Nat, k: Nat) -> Nat:
    return sum(blX(b, m, j) * blRn(b, k, j) for j in range(blN(b))) if m < blN(b) and k < blN(b) else 0
@table(4, blN(0))
def blYs(b: Nat, m: Nat) -> Real:
    return sum(real(blY(b, m, k)) for k in range(blN(b)))
@table(4, blN(0))
def blXs(b: Nat, m: Nat) -> Real:
    return sum(real(blX(b, m, k)) - 32768 for k in range(blN(b)))
@table(4)
def blRt(b: Nat) -> Real:
    return sum(real(blRn(b, k, j)) for k in range(blN(b)) for j in range(blN(b)))
@table(4, blN(0), blN(0))
def blXRX(b: Nat, m: Nat, n: Nat) -> Real:
    return (real(sum(blY(b, m, k) // 33554432 * blX(b, n, k) for k in range(blN(b)))) * 33554432 + real(sum(blY(b, m, k) % 33554432 * blX(b, n, k) for k in range(blN(b))))
        - 32768 * (blYs(b, m) + blYs(b, n)) + 1073741824 * blRt(b)) / 4194304 - blXs(b, m) * blXs(b, n) if n <= m and m < blN(b) else 0
@table(49, blN(0))
def exXC(a: Nat, m: Nat) -> Real:
    return blT(exB(a), m) * sum((real(blX(exB(a), m, n)) - 32768) * (blS(exB(a), n) * exRC(a, n)) for n in range(blN(exB(a))))
@table(4, blN(0), blN(0))
def blW(b: Nat, m: Nat, n: Nat) -> Real:
    return (2 * (blT(b, m) * ((real(blX(b, m, n)) - 32768) * blS(b, n))) - blT(b, m) * blXRX(b, max(m, n), min(m, n)) * blT(b, n)
        - (exXC(blO(b) + m, n) if m < blA(b) else 0) - (exXC(blO(b) + n, m) if n < blA(b) else 0) - (exRR(blO(b) + m, blO(b) + n) if m < blA(b) and n < blA(b) else 0))
assert all(blA(b) <= blN(b) and all(blP(b, m) < norb and blQ(b, m) <= blP(b, m) for m in range(blN(b))) for b in range(4))
assert all((moOk(blP(b, m), blP(b, n), blQ(b, m), blQ(b, n)) == 1 or moOk(blQ(b, m), blQ(b, n), blP(b, m), blP(b, n)) == 1)
    and (moOk(blP(b, m), blQ(b, n), blQ(b, m), blP(b, n)) == 1 or moOk(blQ(b, m), blP(b, n), blP(b, m), blQ(b, n)) == 1) for b in range(4) for m in range(blN(b)) for n in range(blN(b)))
assert all((u // 85 + v // 85) % 2 == exB(a) % 2 or exS(a, u, v) == 0 for a in range(49) for u in range(nao) for v in range(nao))
assert all(i < nodd or mZ(i) == 0 for i in range(85))
assert all(psd(blN(b), lambda m, n: blRn(b, m, n) / 4194304 - 1 - blRs(b, m, n)) for b in range(4))

# Paying for the extra pair functions with the remainder of the one-body inequality.
def xPar(i: Nat) -> Real: ...
@table(2, ngrid, nex)
def xBU(s: Nat, k: Nat, i: Nat) -> Real:
    return matB0(s, 85 + k, i) - sum(exU(85 * s + j, k) * matB1(s, max(j, i), min(j, i)) for j in range(npr(s)))
@table(2, ngrid, ngrid)
def xB(s: Nat, k: Nat, l: Nat) -> Real:
    return xBU(s, max(k, l), 85 + min(k, l)) + (xPar(3) if k == l else 0) + (xPar(4) if k == l else 0)
def xBd(s: Nat, i: Nat, j: Nat) -> Real:
    return xPar(2) * matB0(s, i, j) + (xPar(4) if i == j else 0)
@table(2, nex, nex)
def xS0(s: Nat, i: Nat, j: Nat) -> Real:
    return kS(s, i, j) if j <= i else 0
@table(2, ngrid, 85)
def xSU(s: Nat, k: Nat, j: Nat) -> Real:
    return xS0(s, 85 + k, j) + sum(exU(85 * s + i, k) * xS0(s, max(i, j), min(i, j)) for i in range(npr(s)))
@table(2, ngrid, ngrid)
def xS1(s: Nat, k: Nat, l: Nat) -> Real:
    return xS0(s, 85 + k, 85 + l) + sum(exU(85 * s + j, k) * xS0(s, 85 + l, j) for j in range(npr(s))) + sum(exU(85 * s + j, l) * xSU(s, k, j) for j in range(npr(s))) if l <= k else 0
@table(2, 2, ngrid, ngrid)
def xHad(c: Nat, b: Nat, k: Nat, l: Nat) -> Real:
    return sum(xB(s, k, l) * (xS1((s + b) % 2, max(k, l), min(k, l)) if c == 0 else xB((s + b) % 2, k, l)) for s in range(2))
@table(2, ngrid, 49)
def xHL(c: Nat, k: Nat, a: Nat) -> Real:
    return sum(xHad(c, exB(a) % 2, k, l) * exL(a, l) for l in range(ngrid))
@table(2, 49, 85, norb)
def xBC(s: Nat, a: Nat, i: Nat, q: Nat) -> Real:
    return sum(xBd(s, i, j) * exC(a, 85 * s + j, q) for j in range(npr(s)))
@table(49, 49)
def xT(a: Nat, b: Nat) -> Real:
    return (sum(exC(a, 85 * s + i, q) * xBC(s, b, i, q) for s in range(2) for q in range(norb) for i in range(npr(s)))
        + (sum(exL(a, k) * xHL(0, k, b) for k in range(ngrid)) if exB(a) % 2 == exB(b) % 2 else 0))
@table(49, 7, 7)
def xY(a: Nat, i: Nat, j: Nat) -> Real:
    return ((1 / 2 if i == blP(exB(a), a - blO(exB(a))) and j == blQ(exB(a), a - blO(exB(a))) else 0)
        + (1 / 2 * sgn(exB(a) // 2) if i == blQ(exB(a), a - blO(exB(a))) and j == blP(exB(a), a - blO(exB(a))) else 0))
@table(49, 49)
def xK(a: Nat, b: Nat) -> Real:
    return sum(xY(a, i, j) * xY(b, i, j) + xY(a, j, i) * xY(b, j, i) + (xY(a, i, j) - xY(a, j, i)) * (xY(b, i, j) - xY(b, j, i)) for j in range(7) for i in range(7))
@table(2, ngrid, ngrid)
def xMr(s: Nat, k: Nat, l: Nat) -> Real:
    return 4 * sum(xK(a, a) * exL(a, k) * exL(a, l) * xB((s + exB(a) % 2) % 2, k, l) for a in range(49))
@table(2, norb, ngrid)
def xPB(s: Nat, p: Nat, k: Nat) -> Real:
    return exP(k, p) if orbP(p) == s else 0
@table(2, norb, ngrid)
def xMP(s: Nat, q: Nat, k: Nat) -> Real:
    return sum(xMr(s, k, l) * xPB(s, q, l) for l in range(ngrid))
@table(norb, norb)
def xRho(p: Nat, q: Nat) -> Real:
    return sum(sum(xK(a, a) * sum(exC(a, 85 * s + i, p) * xBC(s, a, i, q) for i in range(npr(s))) for a in range(49)) + sum(xPB(s, p, k) * xMP(s, q, k) for k in range(ngrid)) for s in range(2))
xTau = sum(xK(a, a) * sum(exL(a, k) * xHL(1, k, a) for k in range(ngrid)) for a in range(49))
def xGap(s: Nat, k: Nat, l: Nat) -> Real:
    return xBU(s, max(k, l), 85 + min(k, l)) + (xPar(3) if k == l else 0) - (xBU(s, k, 85 + l) - sum(exU(85 * s + j, l) * xBU(s, k, j) for j in range(npr(s))))
# The constant, one-body and extra two-body terms of the lower bound for n electrons.
def hamC(n: Nat) -> Real:
    return enuc - eref + n * (elev() - wfun(0) / 2)
def hamH(n: Nat, p: Nat, q: Nat) -> Real:
    return sum((lR(s, k) - lD(s, k)) * (lV(s, k, p) * lV(s, k, q)) for s in range(2) for k in range(nL(s))) - n * (1 + 1 / xPar(1)) / (2 * xPar(0)) * xRho(p, q)
@table(7, 7, 7, 7)
def hamW(i: Nat, j: Nat, k: Nat, l: Nat) -> Real:
    return sum(xY(a, i, j) * (-1 / (2 * xPar(0)) * xT(a, b)) * xY(b, k, l) for a in range(49) for b in range(49))
assert 0 < xPar(0) and 0 < xPar(1) and 0 < xPar(4) and all(show(xPar(0) + n * (1 + xPar(1)) * xTau / xPar(0)) < 2 for n in range(10))
assert all(blP(exB(a), a - blO(exB(a))) < 7 and blQ(exB(a), a - blO(exB(a))) < 7 and 0 < xK(a, a) and all(a == b or xK(a, b) == 0 for b in range(49)) for a in range(49))
assert all((orbP(blP(b, m)) + orbP(blQ(b, m))) % 2 == b % 2 for b in range(4) for m in range(blN(b)))
assert all(psd(npr(s) + ngrid, lambda i, j: ((xPar(2) - 1) * matB0(s, i, j) if j < npr(s) else xBU(s, j - npr(s), i)) if i < npr(s) else
    (xBU(s, i - npr(s), j) if j < npr(s) else xGap(s, i - npr(s), j - npr(s)))) for s in range(2))
assert nex == 85 + ngrid

# An operator on the six valence orbitals 1 to 6, whose sign is checked on their whole Fock space.
# Run 0 has 5 + 4 electrons and run 1 has 6 + 2. Mode k < 12 is orbital k % 6 + 1 with spin k // 6.
def casC(r: Nat) -> Real: ...
def casH(r: Nat, p: Nat, q: Nat) -> Real: ...
def casW(r: Nat, p: Nat, q: Nat, s: Nat, t: Nat) -> Real: ...
def casL(r: Nat) -> Real: ...
def casO(r: Nat, j: Nat) -> Real: ...
def casM(r: Nat) -> Real: ...
def casMu(r: Nat, b: Nat) -> Real: ...
def ndet() -> Nat: ...
def flip(p: Nat, D: Nat) -> Nat: ...
def detN(b: Nat) -> Nat: ...
def detE(b: Nat, m: Nat) -> Nat: ...
def detI(D: Nat) -> Nat: ...
# Condition k is conZ on the valence part when Rydberg orbital conJ is occupied, or none if it is 0.
def conZ(k: Nat, m: Nat) -> Real: ...
def conJ(k: Nat) -> Nat: ...
def conT(k: Nat) -> Nat: ...
def bit(D: Nat, p: Nat) -> Nat:
    return D // 2 ** p % 2
@table(ndet(), 2)
def detC(D: Nat, s: Nat) -> Nat:
    return sum(1 if bit(D, p) == 1 and p // 6 == s else 0 for p in range(12))
def detB(D: Nat) -> Nat:
    return 7 * detC(D, 0) + detC(D, 1)
def jwn(D: Nat, p: Nat) -> Real:
    return prod(-1 if p < q and bit(D, q) == 1 else 1 for q in range(12))
@table(12, ndet())
def sgA(p: Nat, D: Nat) -> Real:
    return 0 if bit(D, p) == 1 else jwn(D, p)
@table(12, ndet())
def sgC(p: Nat, D: Nat) -> Real:
    return jwn(D, p) if bit(D, p) == 1 else 0
def sg2(p: Nat, q: Nat, D: Nat) -> Real:
    return sgA(q, flip(q, flip(p, D))) * sgA(p, flip(p, D))
def casOp(r: Nat, D: Nat, E: Nat) -> Real:
    return ((casC(r) if D == E else 0)
        + sum(casH(r, p, q) * (sgA(6 * s + p, flip(6 * s + p, D)) * sgA(6 * s + q, flip(6 * s + q, E))) if flip(6 * s + p, D) == flip(6 * s + q, E) else 0 for p in range(6) for q in range(6) for s in range(2))
        + sum(0 if sg2(6 * s + p, 6 * t + q, D) == 0 else sum(
            casW(r, p, q, u, v) * (sg2(6 * s + p, 6 * t + q, D) * sg2(6 * s + u, 6 * t + v, E)) if flip(6 * t + q, flip(6 * s + p, D)) == flip(6 * t + v, flip(6 * s + u, E)) else 0
            for u in range(6) for v in range(6)) for p in range(6) for q in range(6) for s in range(2) for t in range(2)))
@table(2, ndet(), 400)
def casT(r: Nat, D: Nat, n: Nat) -> Real:
    return casOp(r, D, detE(detB(D), n)) if n < detN(detB(D)) and detC(D, 1) + 2 * r <= 4 else 0
def splus(D: Nat, E: Nat) -> Real:
    return sum(sgC(p, D) * sgA(6 + p, flip(p, D)) if flip(6 + p, flip(p, D)) == E else 0 for p in range(6))
@table(detN(37), detN(31))
def splus7(m: Nat, n: Nat) -> Real:
    return splus(detE(37, m), detE(31, n))
@table(99, 400)
def conV(k: Nat, n: Nat) -> Real:
    return sum(conZ(k, m) * splus(detE(30, m), detE(24, n)) for m in range(detN(30))) if conT(k) == 1 else conZ(k, n)
assert ndet() == 2 ** 12
assert all(flip(p, D) < ndet() and flip(p, flip(p, D)) == D and all(bit(flip(p, D), q) == (1 - bit(D, p) if q == p else bit(D, q)) for q in range(12))
    and (bit(D, p) == 1 or detB(flip(p, D)) == detB(D) + (7 - 6 * (p // 6))) for p in range(12) for D in range(ndet()))
assert all(detC(D, 0) < 7 and detC(D, 1) < 7 and detI(D) < detN(detB(D)) and detE(detB(D), detI(D)) == D for D in range(ndet()))
assert all(detE(b, m) < ndet() and detB(detE(b, m)) == b and detI(detE(b, m)) == m for b in range(49) for m in range(detN(b)))
assert all(4 < b % 7 + 2 * r or psd(detN(b), lambda m, n: casT(r, detE(b, m), n) + (casMu(r, b) if m == n else 0)) for r in range(2) for b in range(49))
assert all(casO(r, j + 1) <= casM(r) for r in range(2) for j in range(10))
assert all(5 + r < b // 7 + c + x or 4 < b % 7 + d + y + 2 * r or r == 0 and c + d == 2 and x + y <= 1 and b // 7 + x == 4 and b % 7 + y == 3
    or casMu(r, b) < casL(r) * (2 - (real(c) + d)) - casM(r) * (real(x) + y) for r in range(2) for b in range(49) for c in range(2) for d in range(2) for x in range(7) for y in range(7))
assert psd(detN(31), lambda m, n: casT(0, detE(31, m), n) + sum(conV(k, m) * conV(k, n) if conJ(k) == 0 else 0 for k in range(99)) + 100000 * sum(splus7(k, m) * splus7(k, n) for k in range(detN(37))))
assert all(psd(detN(24), lambda m, n: casT(0, detE(24, m), n) + (-casO(0, j + 1) if m == n else 0) + sum(conV(k, m) * conV(k, n) if conJ(k) == j + 1 else 0 for k in range(99))) for j in range(10))
assert all(psd(detN(30), lambda m, n: casT(0, detE(30, m), n) + (-casO(0, j + 1) if m == n else 0) + sum(conZ(k, m) * conZ(k, n) if conJ(k) == j + 1 and conT(k) == 1 else 0 for k in range(99))) for j in range(10))

# The dual semidefinite programs. Code c stands for row c % 1024 of block c // 1024.
nblk = 12
def duN(r: Nat, b: Nat) -> Nat: ...
def duO(r: Nat, b: Nat) -> Nat: ...
def duV(i: Nat) -> Real: ...
def duM(r: Nat, b: Nat, i: Nat, j: Nat) -> Real:
    return duV(duO(r, b) + max(i, j) * (max(i, j) + 1) // 2 + min(i, j))
def duK(r: Nat, c: Nat, d: Nat) -> Real:
    return duM(r, c // 1024, c % 1024, d % 1024) if c // 1024 < nblk and d // 1024 == c // 1024 and c % 1024 < duN(r, c // 1024) and d % 1024 < duN(r, c // 1024) else 0
# Families 0 to 3 are singlet and triplet G on two ranges, and 4 and 5 are Q.
def code(f: Nat, p: Nat, q: Nat) -> Nat: ...
def code1(f: Nat) -> Nat: ...
def duG(r: Nat, f: Nat, p: Nat, q: Nat, s: Nat, t: Nat) -> Real:
    return duK(r, code(f, p, q), code(f, s, t))
def qsign(f: Nat, p: Nat, q: Nat) -> Real:
    return -1 if f == 5 and p < q else 1
def duQ(r: Nat, f: Nat, p: Nat, q: Nat, s: Nat, t: Nat) -> Real:
    return qsign(f, p, q) * qsign(f, s, t) * duG(r, f, p, q, s, t)
def duY(r: Nat, f: Nat, p: Nat, q: Nat) -> Real: ...
def duH0(r: Nat, f: Nat, p: Nat, q: Nat) -> Real: ...
def duH(r: Nat, f: Nat, p: Nat, q: Nat) -> Real:
    return 0 if f == 2 else duH0(r, f, p, q)
def duI(r: Nat, f: Nat) -> Real: ...
nS = nsel()
def yN(f: Nat) -> Nat:
    return nS if f == 0 else 7 if f == 1 else norb
def yK(f: Nat) -> Nat:
    return nS if f == 0 else norb if f == 1 else 7
@table(2, 3)
def duHt(r: Nat, f: Nat) -> Real:
    return 2 * sum(duH(r, f, p, p) for p in range(yN(f)))
# Three families of T2 conditions.
def tN(r: Nat, f: Nat) -> Nat: ...
def tP(f: Nat) -> Nat: ...
def tI(f: Nat) -> Nat: ...
def tB(f: Nat) -> Nat: ...
def tG(r: Nat, f: Nat, n: Nat, p: Nat) -> Real: ...
def tF(r: Nat, f: Nat, n: Nat, p: Nat) -> Real: ...
def tC0(r: Nat, i: Nat, j: Nat, b: Nat, n: Nat) -> Real: ...
def tC1(r: Nat, i: Nat, j: Nat, b: Nat, n: Nat) -> Real: ...
def tC2(r: Nat, i: Nat, j: Nat, b: Nat, n: Nat) -> Real: ...
def tC(r: Nat, f: Nat, n: Nat, i: Nat, j: Nat, b: Nat) -> Real:
    return tC0(r, i, j, b, n) if f == 0 else tC1(r, i, j, b, n) if f == 1 else tC2(r, i, j, b, n)
# The two-body terms: term k of family f lives on a box of sizes box2(k, f, 0 to 3).
def box2(k: Nat, f: Nat, a: Nat) -> Nat:
    return ((tP(f) if a == 0 else tB(f) if a == 1 else tI(f)) if k == 0 else tI(f) if k == 1 else
        (tB(f) if a % 2 == 0 else tI(f)) if k == 2 else (tB(f) if a % 3 == 0 else tI(f)) if k == 3 else
        (yN(f) if a % 2 == 0 else yK(f)) if k == 4 else (7 if k == 5 else 0) if f == 2 else
        (yK(f) if a % 3 == 0 else yN(f)) if k == 5 else (yK(f) if a % 2 == 0 else yN(f)) if k == 6 else nS if k == 7 else
        (yN(f) if a % 2 == 0 else yK(f)))
def term2(r: Nat, k: Nat, f: Nat, p: Nat, q: Nat, s: Nat, t: Nat) -> Real:
    return (sum(2 * (tG(r, f, n, p) - tF(r, f, n, p)) * tC(r, f, n, s, t, q) for n in range(tN(r, f))) if k == 0 else
        sum(tC(r, f, n, p, q, b) * tC(r, f, n, s, t, b) for n in range(tN(r, f)) for b in range(tB(f))) if k == 1 else
        sum(-sum(tC(r, f, n, t, j, p) * tC(r, f, n, q, j, s) for j in range(tI(f))) for n in range(tN(r, f))) if k == 2 else
        sum((2 * tC(r, f, n, j, s, p) - tC(r, f, n, s, j, p)) * tC(r, f, n, j, q, t) - tC(r, f, n, j, s, p) * tC(r, f, n, q, j, t) for n in range(tN(r, f)) for j in range(tI(f))) if k == 3 else
        (duH(r, f, p, s) - duY(r, f, p, s) if q == t else 0) if k == 4 else
        ((casW(r, p - 1, q - 1, s - 1, t - 1) if 0 < p and 0 < q and 0 < s and 0 < t else 0) - hamW(p, q, s, t)) if f == 2 else
        duG(r, f, s, p, q, t) + -0.5 * duG(r, f + 2, s, p, q, t) if k == 5 else -duG(r, f + 2, t, p, q, s) if k == 6 else duQ(r, f + 4, p, q, s, t) if k == 7 else
        (duI(r, f) if p == s and q == t else 0))
@table(9, 3, 4)
def boxT(k: Nat, f: Nat, a: Nat) -> Nat:
    return box2(k, f, a)
def total2(r: Nat, p: Nat, q: Nat, s: Nat, t: Nat) -> Real:
    return sum(term2(r, k, f, p, q, s, t) if p < boxT(k, f, 0) and q < boxT(k, f, 1) and s < boxT(k, f, 2) and t < boxT(k, f, 3) else 0 for f in range(3) for k in range(9))
def box1(k: Nat, f: Nat, a: Nat) -> Nat:
    return (tP(f) if k == 0 else tB(f) if k == 1 else (tB(f) if a == 0 else tI(f)) if k == 2 else yK(f) if k == 3 else yN(f) if k == 4 else
        (7 if k == 5 else 17 if k == 6 else norb if k == 7 else 0) if f == 2 else (yN(f) if a == 0 else yK(f)) if k == 5 else yK(f) if k < 9 else yN(f) if k == 9 else nS)
def term1(r: Nat, k: Nat, f: Nat, p: Nat, q: Nat) -> Real:
    return (sum(tG(r, f, n, p) * tG(r, f, n, q) - tF(r, f, n, p) * tF(r, f, n, q) for n in range(tN(r, f))) if k == 0 else
        sum(tC(r, f, n, i, j, p) * (2 * tC(r, f, n, i, j, q) - tC(r, f, n, j, i, q)) for n in range(tN(r, f)) for i in range(tI(f)) for j in range(tI(f))) if k == 1 else
        sum(2 * tF(r, f, n, i) * (2 * tC(r, f, n, i, q, p) - tC(r, f, n, q, i, p)) for n in range(tN(r, f)) for i in range(tI(f))) if k == 2 else
        (-duHt(r, f) if p == q else 0) if k == 3 else (real(9 - r) - 1) * (duY(r, f, p, q) - duH(r, f, p, q)) if k == 4 else
        ((casH(r, p - 1, q - 1) if 0 < p and 0 < q else 0) if k == 5 else ((-casL(r) if p == 0 else 0 if p < 7 else -casO(r, p - 6)) if p == q else 0) if k == 6 else -duH(r, 3, p, q)) if f == 2 else
        duK(r, code(f, p, q), code1(f)) + duK(r, code1(f), code(f, p, q)) if k == 5 else sum(duG(r, f, i, p, i, q) for i in range(yN(f))) if k == 6 else
        sum(1.5 * duG(r, f + 2, i, p, i, q) for i in range(yN(f))) if k == 7 else ((1 - real(9 - r)) * duI(r, f) if p == q else 0) if k < 10 else
        sum(duQ(r, f + 4, i, p, q, i) + duQ(r, f + 4, p, i, i, q) - 2 * duQ(r, f + 4, i, p, i, q) - 2 * duQ(r, f + 4, p, i, q, i) for i in range(nS)))
def total1(r: Nat, p: Nat, q: Nat) -> Real:
    return sum(term1(r, k, f, p, q) if p < box1(k, f, 0) and q < box1(k, f, 1) else 0 for f in range(3) for k in range(11))
def total0(r: Nat) -> Real:
    return (sum(sum(2 * (tF(r, f, n, p) * tF(r, f, n, p)) for n in range(tN(r, f)) for p in range(tP(f))) + real(9 - r) * duHt(r, f) for f in range(3))
        + sum(duK(r, code1(f), code1(f)) + duI(r, f) * (real(9 - r) * (real(9 - r) - 1))
            + sum(4 * duQ(r, f + 4, p, q, p, q) - 2 * duQ(r, f + 4, p, q, q, p) for p in range(nS) for q in range(nS)) for f in range(2)) + (casC(r) + 2 * casL(r)) + 2 * sum(duH(r, 3, p, p) for p in range(norb)))
def lower_bound(r: Nat) -> Real:
    return hamC(9 - r) - total0(r)
@table(norb, norb)
def nkeep(p: Nat, q: Nat) -> Nat:
    return 1 if p < nS and q < nS or p < 7 or q < 7 else 0
def keepI(p: Nat, q: Nat) -> Nat: ...
def keepP(z: Nat, a: Nat) -> Nat: ...
def keepN() -> Nat: ...
@table(2, keepN(), keepN())
def totalT(r: Nat, z: Nat, w: Nat) -> Real:
    return total2(r, keepP(z, 0), keepP(z, 1), keepP(w, 0), keepP(w, 1))
def blId(t: Nat, p: Nat, q: Nat) -> Nat: ...
def blMu(b: Nat, m: Nat) -> Real:
    return 1 / 2 if blP(b, m) == blQ(b, m) else 1
def blZ1(r: Nat, b: Nat, p: Nat, q: Nat, n: Nat) -> Real:
    return blMu(b, n) * (totalT(r, keepI(p, q), keepI(blP(b, n), blQ(b, n))) + sgn(b // 2) * totalT(r, keepI(p, q), keepI(blQ(b, n), blP(b, n))))
def blZ(r: Nat, b: Nat, m: Nat, n: Nat) -> Real:
    return blMu(b, m) * (blZ1(r, b, blP(b, m), blQ(b, m), n) + sgn(b // 2) * blZ1(r, b, blQ(b, m), blP(b, m), n))
assert nS <= norb and all(tP(f) <= norb and tI(f) <= tP(f) and tB(f) <= norb and yN(f) <= norb and yK(f) <= norb and (f == 2 or yN(f) <= yK(f)) for f in range(3))
assert all(psd(duN(r, b), lambda i, j: duM(r, b, i, j)) for r in range(2) for b in range(nblk))
assert all(psd(yN(f), lambda p, q: duY(r, f, p, q)) and (f == 2 or 0 <= duI(r, f) and psd(yN(f), lambda p, q: duH(r, f, p, q))) for r in range(2) for f in range(3))
assert all(psd(norb, lambda p, q: duH(r, 3, p, q)) and psd(norb, lambda p, q: hamH(9 - r, p, q) - total1(r, p, q)) for r in range(2))
assert all(box1(k, f, a) <= norb for f in range(3) for k in range(11) for a in range(2))
assert all(boxT(k, f, 2 * a) <= norb and boxT(k, f, 2 * a + 1) <= norb and (boxT(k, f, 2 * a) <= nS and boxT(k, f, 2 * a + 1) <= nS or boxT(k, f, 2 * a) <= 7 or boxT(k, f, 2 * a + 1) <= 7) for f in range(3) for k in range(9) for a in range(2))
assert all(nkeep(p, q) == 0 or keepP(keepI(p, q), 0) == p and keepP(keepI(p, q), 1) == q and keepI(p, q) < keepN() and all(p < q + t or blId(t, p, q) < blN(2 * t + (orbP(p) + orbP(q)) % 2)
    and blP(2 * t + (orbP(p) + orbP(q)) % 2, blId(t, p, q)) == p and blQ(2 * t + (orbP(p) + orbP(q)) % 2, blId(t, p, q)) == q for t in range(2)) for p in range(norb) for q in range(norb))
assert all(nkeep(blP(b, m), blQ(b, m)) != 0 and blQ(b, m) + b // 2 <= blP(b, m) and blId(b // 2, blP(b, m), blQ(b, m)) == m for b in range(4) for m in range(blN(b)))
assert all((orbP(keepP(z, 0)) + orbP(keepP(z, 1))) % 2 == (orbP(keepP(w, 0)) + orbP(keepP(w, 1))) % 2 or totalT(r, z, w) == 0 for r in range(2) for z in range(keepN()) for w in range(keepN()))
assert all(psd(blN(b), lambda m, n: blW(b, m, n) / 2 - blZ(r, b, m, n)) for r in range(2) for b in range(4))

# All s Gaussians: exponent, centre and weight. Each is combined with its mirror image.
def nmas_() -> Nat: ...
def mA0_(i: Nat) -> Real: ...
def mX_(i: Nat) -> Real: ...
def mY_(i: Nat) -> Real: ...
def mZ_(i: Nat) -> Real: ...
def mW_(i: Nat) -> Real: ...
@table(nmas_())
def mA_(i: Nat) -> Real:
    return mA0_(i) if 0 < mA0_(i) else 1
@table(nmas_())
def mV_(i: Nat) -> Real:
    return vol(mA_(i))
@table(nmas_(), 2)
def mZs_(i: Nat, m: Nat) -> Real:
    return sgn(m) * mZ_(i)
def md2_(i: Nat, j: Nat, m: Nat) -> Real:
    return dist2(mX_(i) - mX_(j), mY_(i) - mY_(j), mZ_(i) - mZs_(j, m))
def symc_(s: Nat, i: Nat, j: Nat, a: Real, b: Real) -> Real:
    return mW_(i) * mW_(j) * ((a + sgn(s) * b) / 2)
def kS_(s: Nat, i: Nat, j: Nat) -> Real:
    return symc_(s, i, j, ovl(mA_(i), mA_(j), md2_(i, j, 0)), ovl(mA_(i), mA_(j), md2_(i, j, 1)))
def size_(i: Nat) -> Nat: ...
nodd_ = min(size_(0), 74)
nao_ = 74 + nodd_
norb_ = max(17, size_(1))
def npr_(s: Nat) -> Nat:
    return 74 if s == 0 else nodd_
@table(nao_, nao_)
def aoS_(u: Nat, v: Nat) -> Real:
    return kS_(u // 74, u % 74, v % 74) if u // 74 == v // 74 else 0
def orbC_(p: Nat, u: Nat) -> Real: ...
def orbP_(p: Nat) -> Nat: ...
@table(norb_, nao_)
def orbSC_(i: Nat, p: Nat) -> Real:
    return sum(aoS_(p, q) * orbC_(i, q) for q in range(nao_))
@table(norb_, norb_)
def orbW_(i: Nat, j: Nat) -> Real:
    return sum(orbC_(j, p) * orbSC_(i, p) for p in range(nao_)) - sum(orbW_(k, j) * orbW_(k, i) / orbW_(k, k) for k in range(i))
@table(norb_, nao_)
def orbU_(i: Nat, p: Nat) -> Real:
    return (orbC_(i, p) - sum(orbW_(k, i) / sqrt(orbW_(k, k)) * orbU_(k, p) for k in range(i))) / sqrt(orbW_(i, i))
assert all(0 < orbW_(i, i) for i in range(norb_))
assert all(orbP_(p) < 2 and all(u // 74 == orbP_(p) or orbU_(p, u) == 0 for u in range(nao_)) for p in range(norb_))

def nden_() -> Nat: ...
def npair_() -> Nat: ...
def denI_(d: Nat, k: Nat) -> Nat: ...
def pairU_(w: Nat) -> Nat: ...
def pairV_(w: Nat) -> Nat: ...
def pairD_(w: Nat, m: Nat) -> Nat: ...
def pairId_(u: Nat, v: Nat) -> Nat: ...
def cloud_(i: Nat, j: Nat, m: Nat, k: Nat) -> Real:
    return (1 if k == 0 else mA_(i) * mX_(i) + mA_(j) * mX_(j) if k == 1 else mA_(i) * mY_(i) + mA_(j) * mY_(j) if k == 2 else mA_(i) * mZ_(i) + mA_(j) * mZs_(j, m)) / (mA_(i) + mA_(j))
@table(nden_(), 4)
def denC_(d: Nat, k: Nat) -> Real:
    return cloud_(denI_(d, 0), denI_(d, 1), denI_(d, 2), k)
@table(nden_(), nden_(), 2)
def denE_(d: Nat, e: Nat, m: Nat) -> Real:
    return soft(denC_(d, 0) + denC_(e, 0), dist2(denC_(d, 1) - denC_(e, 1), denC_(d, 2) - denC_(e, 2), denC_(d, 3) - sgn(m) * denC_(e, 3))) if e <= d else 0
def denS_(s: Nat, d: Nat, e: Nat) -> Real:
    return denE_(max(d, e), min(d, e), 0) + sgn(s) * denE_(max(d, e), min(d, e), 1)
@table(npair_())
def pairP_(w: Nat) -> Nat:
    return (pairU_(w) // 74 + pairV_(w) // 74) % 2
@table(npair_(), 2)
def pairK_(w: Nat, m: Nat) -> Real:
    return mW_(pairU_(w) % 74) * mW_(pairV_(w) % 74) / 2 * sgn(m * (pairV_(w) // 74)) * ovl(mA_(pairU_(w) % 74), mA_(pairV_(w) % 74), md2_(pairU_(w) % 74, pairV_(w) % 74, m))
@table(npair_(), npair_())
def aoI1_(w: Nat, x: Nat) -> Real:
    return 0.5 * sum(pairK_(w, m) * sum(pairK_(x, n) * denS_(pairP_(w), pairD_(w, m), pairD_(x, n)) for n in range(2)) for m in range(2)) if x <= w and pairP_(x) == pairP_(w) else 0
def aoI_(w: Nat, x: Nat) -> Real:
    return aoI1_(max(w, x), min(w, x))
# The kept pairs of orbitals (p, q), with q <= p and q < nsel_().
def nsel_() -> Nat: ...
def nmo_() -> Nat: ...
def moU_(z: Nat) -> Nat: ...
def moV_(z: Nat) -> Nat: ...
@table(npair_(), nsel_(), 74)
def quarter1_(w: Nat, q: Nat, j: Nat) -> Real:
    return sum(orbU_(q, 74 * orbP_(q) + k) * aoI_(w, pairId_(74 * ((pairP_(w) + orbP_(q)) % 2) + j, 74 * orbP_(q) + k)) for k in range(npr_(orbP_(q)))) if j < npr_((pairP_(w) + orbP_(q)) % 2) else 0
@table(nmo_())
def moP_(z: Nat) -> Nat:
    return (orbP_(moU_(z)) + orbP_(moV_(z))) % 2
@table(nmo_(), npair_())
def half1_(z: Nat, w: Nat) -> Real:
    return sum(orbU_(moU_(z), 74 * orbP_(moU_(z)) + j) * quarter1_(w, moV_(z), j) for j in range(npr_(orbP_(moU_(z))))) if moP_(z) == pairP_(w) else 0
def moLim_(z: Nat) -> Nat: ...
@table(nmo_(), norb_, 74)
def quarter3_(z: Nat, q: Nat, j: Nat) -> Real:
    return sum(orbU_(q, 74 * orbP_(q) + k) * half1_(z, pairId_(74 * ((moP_(z) + orbP_(q)) % 2) + j, 74 * orbP_(q) + k)) for k in range(npr_(orbP_(q)))) if j < npr_((moP_(z) + orbP_(q)) % 2) and q < moLim_(z) else 0
@table(nmo_(), norb_, norb_)
def moI_(z: Nat, p: Nat, q: Nat) -> Real:
    return sum(orbU_(p, 74 * orbP_(p) + j) * quarter3_(z, q, j) for j in range(npr_(orbP_(p)))) if (orbP_(p) + orbP_(q)) % 2 == moP_(z) and q <= p and q < moLim_(z) else 0
assert all(pairId_(u, v) < npair_() and (pairU_(pairId_(u, v)) == u and pairV_(pairId_(u, v)) == v or pairU_(pairId_(u, v)) == v and pairV_(pairId_(u, v)) == u) for u in range(nao_) for v in range(nao_))
assert all(denI_(pairD_(w, m), 0) == pairU_(w) % 74 and denI_(pairD_(w, m), 1) == pairV_(w) % 74 and (denI_(pairD_(w, m), 2) == m or mZ_(pairV_(w) % 74) == 0) for w in range(npair_()) for m in range(2))

# A singlet trial state for eight electrons. Determinants 2 u and 2 u + 1 exchange two orbitals between the spins.
def uprim(i: Nat, j: Nat, m: Nat) -> Real:
    return ovl(mA_(i), mA_(j), md2_(i, j, m)) * (mA_(i) * mA_(j) / (mA_(i) + mA_(j)) * (3 - 2 * (mA_(i) * mA_(j) / (mA_(i) + mA_(j))) * md2_(i, j, m))
        + sum(-nucZ(a) * soft(1 / (mA_(i) + mA_(j)), dist2(cloud_(i, j, m, 1) - nucX(a), cloud_(i, j, m, 2) - nucY(a), cloud_(i, j, m, 3))) for a in range(3)))
@table(nao_, nao_)
def uao(u: Nat, v: Nat) -> Real:
    return symc_(u // 74, u % 74, v % 74, uprim(u % 74, v % 74, 0), uprim(u % 74, v % 74, 1)) if u // 74 == v // 74 else 0
@table(norb_, nao_)
def uhalf(q: Nat, u: Nat) -> Real:
    return sum(orbU_(q, v) * uao(u, v) for v in range(nao_))
@table(norb_, norb_)
def uone(p: Nat, q: Nat) -> Real:
    return sum(orbU_(p, u) * uhalf(q, u) for u in range(nao_))
def uId(p: Nat, q: Nat) -> Nat: ...
def utwo(p: Nat, q: Nat, r: Nat, s: Nat) -> Real:
    return moI_(uId(p, q), max(r, s), min(r, s))
def nunit() -> Nat: ...
def unitO(u: Nat, i: Nat) -> Nat: ...
def unitC(u: Nat) -> Real: ...
nci = nunit() * 2
def slot(m: Nat, i: Nat) -> Nat:
    return 0 if i == 4 else 1 if i == 5 else 8 - i if m == 1 and i % 4 == 2 else i
@table(nci, 8)
def ciO(I: Nat, i: Nat) -> Nat:
    return 2 * unitO(I // 2, slot(I % 2, i)) + i // 4
@table(nci, 2 * norb_)
def ciOut(I: Nat, p: Nat) -> Nat:
    return prod(0 if ciO(I, i) == p else 1 for i in range(8))
@table(nci, 8)
def ciPh(I: Nat, i: Nat) -> Real:
    return prod(-1 if ciO(I, j) < ciO(I, i) else 1 for j in range(8))
@table(nci)
def ciC(I: Nat) -> Real:
    return unitC(I // 2) * prod(-1 if i < j and ciO(I, j) < ciO(I, i) else 1 for i in range(8) for j in range(8))
def ciD(I: Nat, J: Nat) -> Nat:
    return sum(ciOut(J, ciO(I, i)) for i in range(8))
def ciPh2(I: Nat, i: Nat, j: Nat) -> Real:
    return ciPh(I, i) * (ciPh(I, j) * (-1 if ciO(I, i) < ciO(I, j) else 1))
def ciOne(I: Nat, J: Nat, d: Nat) -> Real:
    return sum((uone(ciO(I, i) // 2, ciO(J, k) // 2) if ciO(I, i) % 2 == ciO(J, k) % 2 else 0) * (ciPh(I, i) * ciPh(J, k))
        if d == ciOut(J, ciO(I, i)) and (ciOut(I, ciO(J, k)) == 1 or ciO(J, k) == ciO(I, i)) else 0 for i in range(8) for k in range(8))
def ciTwo(I: Nat, J: Nat, d: Nat) -> Real:
    return sum(sum(sum((utwo(ciO(I, i) // 2, ciO(J, k) // 2, ciO(I, j) // 2, ciO(J, l) // 2) if ciO(I, i) % 2 == ciO(J, k) % 2 and ciO(I, j) % 2 == ciO(J, l) % 2 else 0) * (ciPh2(I, i, j) * ciPh2(J, k, l))
        if ciO(J, l) != ciO(J, k) and (ciOut(I, ciO(J, l)) == 1 or ciO(J, l) == ciO(I, i) or ciO(J, l) == ciO(I, j)) else 0 for l in range(8))
        if ciOut(I, ciO(J, k)) == 1 or ciO(J, k) == ciO(I, i) or ciO(J, k) == ciO(I, j) else 0 for k in range(8))
        if ciO(I, j) != ciO(I, i) and d == ciOut(J, ciO(I, i)) + ciOut(J, ciO(I, j)) else 0 for i in range(8) for j in range(8))
def ciTerm(I: Nat, J: Nat, d: Nat) -> Real:
    return 0 if 2 < d else ciC(I) * ((enuc if d == 0 else 0) + (0 if d == 2 else ciOne(I, J, d)) + ciTwo(I, J, d) / 2) * ciC(J)
ciEnergy = sum(ciTerm(I, J, ciD(I, J)) for I in range(nci) for J in range(nci))
ciNorm = sum(ciC(I) * ciC(J) if ciD(I, J) == 0 else 0 for I in range(nci) for J in range(nci))
assert all(ciO(I, i) < 2 * norb_ and all(i == j or ciO(I, i) != ciO(I, j) for j in range(8)) for I in range(nci) for i in range(8))
assert all(moU_(uId(p, q)) == max(p, q) and moV_(uId(p, q)) == min(p, q) and moLim_(uId(p, q)) == norb_ for p in range(norb_) for q in range(norb_))

def upperE() -> Real: ...
assert show(ciEnergy) < upperE() * show(ciNorm)
assert show(lower_bound(0)) < 0 and upperE() - lower_bound(0) < 0.84515
assert upperE() - show(lower_bound(1)) < 0.06098
```

## Proof

Comments that start with `-->` or `/->` are Lean's own output: what is new in the first goal and its hypotheses before the next tactic, apart from very long entries. In them, … is a subterm that hasn't changed since that goal or hypothesis was last shown.

```lean
-- Left out here: 1397 repetitive declarations (Config, unit, unitOf, …, trial_internal).
section
noncomputable section
namespace My
open QM Real Finset Numerics

def trialSpace : Submodule ℝ (Space → ℝ) where
  carrier := {f | Trial f}
  zero_mem' := Trial.zero
  add_mem' := fun h g => Trial.pi_add h g
  smul_mem' := fun c _ h => Trial.pi_smul h c
def TF : Type := trialSpace
instance : AddCommGroup TF := trialSpace.addCommGroup
instance : Module ℝ TF := trialSpace.module
def TF.mk (f : Space → ℝ) (h : Trial f) : TF := ⟨f, h⟩
def ev (f : TF) (x : Space) : ℝ := f.1 x
@[fun_prop] theorem trial_ev (f : TF) : Trial fun x => ev f x := f.2
@[fun_prop] theorem rapid_ev (f : TF) : Rapid fun x => ev f x := (trial_ev f).rapid
@[fun_prop] theorem slow_ev (f : TF) : Slow fun x => ev f x := (trial_ev f).slow
@[ext] theorem TF.ext {f g : TF} (h : ∀ x, ev f x = ev g x) : f = g := Subtype.ext (funext h)
@[simp] theorem ev_mk (f h) : ev (TF.mk f h) = f := rfl
@[simp] theorem ev_add (f g : TF) (x) : ev (f + g) x = ev f x + ev g x := rfl
@[simp] theorem ev_sub (f g : TF) (x) : ev (f - g) x = ev f x - ev g x := rfl
@[simp] theorem ev_neg (f : TF) (x) : ev (-f) x = -ev f x := rfl
@[simp] theorem ev_zero (x) : ev 0 x = 0 := rfl
@[simp] theorem ev_smul (c : ℝ) (f : TF) (x) : ev (c • f) x = c * ev f x := rfl
@[simp] theorem ev_sum {ι} (s : Finset ι) (f : ι → TF) (x) : ev (∑ i ∈ s, f i) x = ∑ i ∈ s, ev (f i) x :=
  map_sum (⟨⟨(ev · x), rfl⟩, fun _ _ => rfl⟩ : TF →+ ℝ) f s

abbrev Bil := TF →ₗ[ℝ] TF →ₗ[ℝ] ℝ

open Classical in
def pot (V : Space → ℝ) : Bil := if h : Weight V then
  .mk₂ ℝ (fun f g => ∫ x, V x * (ev f x * ev g x))
    (fun f f' g => by rw [← integral_add (by fun_prop) (by fun_prop)]; congr 1; ext; simp; /-> x✝ : Space  ⊢ V x✝ * ((ev f x✝ + ev f' x✝) * ev g x✝) = V x✝ * (ev f x✝ * ev g x✝) + V x✝ * (ev f' x✝ * ev g x✝) -/ ring)
    (fun c f g => by rw [smul_eq_mul, ← integral_const_mul]; congr 1; ext; simp; /-> x✝ : Space  ⊢ V x✝ * (c * ev f x✝ * ev g x✝) = c * (V x✝ * (ev f x✝ * ev g x✝)) -/ ring)
    (fun f f' g => by rw [← integral_add (by fun_prop) (by fun_prop)]; congr 1; ext; simp; /-> x✝ : Space  ⊢ V x✝ * (ev f x✝ * (ev f' x✝ + ev g x✝)) = V x✝ * (ev f x✝ * ev f' x✝) + V x✝ * (ev f x✝ * ev g x✝) -/ ring)
    (fun c f g => by rw [smul_eq_mul, ← integral_const_mul]; congr 1; ext; simp; ring) else 0

variable {V W K : Space → ℝ} {a b p q : ℝ}
theorem pot_apply (h : Weight V) (f g : TF) : pot V f g = ∫ x, V x * (ev f x * ev g x) := by
  simp [pot, h]
theorem pot_add (h : Weight V) (h' : Weight W) (f g : TF) :
    pot (fun x => V x + W x) f g = pot V f g + pot W f g := by
  rw [pot_apply h, pot_apply h', pot_apply (h.add h'), ← integral_add (by fun_prop) (by fun_prop)]
  --> ⊢ ∫ (x : Space), (V x + W x) * (ev f x * ev g x) = ∫ (a : Space), V a * (ev f a * ev g a) + W a * (ev f a * ev g a)
  simp [add_mul]
theorem pot_mul (h : Weight V) (c : ℝ) (f g : TF) : pot (fun x => c * V x) f g = c * pot V f g := by
  rw [pot_apply h, pot_apply (h.const_mul c), ← integral_const_mul]; /-> ⊢ ∫ (x : Space), c * V x * (ev f x * ev g x) = ∫ (a : Space), c * (V a * (ev f a * ev g a)) -/ simp [mul_assoc]
theorem pot_sum {ι} (s : Finset ι) {V : ι → Space → ℝ} (h : ∀ i ∈ s, Weight (V i)) (f g : TF) :
    pot (fun x => ∑ i ∈ s, V i x) f g = ∑ i ∈ s, pot (V i) f g := by
  rw [pot_apply (.sum s h), sum_congr rfl fun i hi => pot_apply (h i hi) f g,
    ← integral_finsetSum _ fun i hi => by have := h i hi; /-> i : ι;  hi : i ∈ s;  this : Weight (V i)  ⊢ Integrable (fun x => V i x * (ev f x * ev g x)) volume -/ fun_prop]
  --> ⊢ ∫ (x : Space), (∑ i ∈ s, V i x) * (ev f x * ev g x) = ∫ (a : Space), ∑ i ∈ s, V i a * (ev f a * ev g a)
  simp [sum_mul]
def ov : Bil := pot fun _ => 1
theorem ov_apply (f g : TF) : ov f g = ∫ x, ev f x * ev g x := by
  simp [ov, pot_apply (Weight.const 1)]

def kin : Bil := .mk₂ ℝ (fun f g => form₁ (fun _ => 0) (ev f) (ev g))
  (fun f f' g => form₁_add (.const 0) (trial_ev f) (trial_ev f') (trial_ev g))
  (fun c f g => form₁_const_mul c)
  (fun g f f' => by simp only [form₁_comm (φ := ev g)]; /-> ⊢ form₁ (fun x => 0) (ev (f + f')) (ev g) = form₁ (fun x => 0) (ev f) (ev g) + form₁ (fun x => 0) (ev f') (ev g) -/ exact form₁_add (.const 0) (trial_ev f) (trial_ev f') (trial_ev g))
  (fun c g f => by simp only [form₁_comm (φ := ev g)]; /-> ⊢ form₁ (fun x => 0) (ev (c • f)) (ev g) = c • form₁ (fun x => 0) (ev f) (ev g) -/ exact form₁_const_mul c)
theorem kin_apply (f g : TF) : kin f g = ∑ k, (∫ x, pd (unit k) (ev f) x * pd (unit k) (ev g) x) / 2 := by
  simpa using! form₁_eq (.const 0) (trial_ev f) (trial_ev g)
theorem kin_self (f : TF) : kin f f = (∫ x, gradSq (ev f) x) / 2 := by
  simpa using! form₁_self (.const 0) (trial_ev f)
theorem form₁_ev (h : Weight V) (f g : TF) : form₁ V (ev f) (ev g) = kin f g + pot V f g := by
  rw [kin_apply, pot_apply h]; /-> ⊢ form₁ V (ev f) (ev g) = ∑ k, (∫ (x : Space), pd (unit k) (ev f) x * pd (unit k) (ev g) x) / 2 + ∫ (x : Space), V x * (ev f x * ev g x) -/ exact form₁_eq h (trial_ev f) (trial_ev g)

theorem int_pair (h : Weight K) (f g : TF) :
    Integrable fun z : Space × Space => K (z.1 - z.2) * (ev f z.1 * ev g z.2) :=
  HermiteGaussian.integrable_pair h (rapid_ev f) (rapid_ev g)
open Classical in
def inter (K : Space → ℝ) : Bil := if h : Weight K then
  .mk₂ ℝ (fun f g => ∫ z : Space × Space, K (z.1 - z.2) * (ev f z.1 * ev g z.2))
    (fun f f' g => by rw [← integral_add (int_pair h ..) (int_pair h ..)]; congr 1; ext; simp; /-> x✝ : Space × Space  ⊢ K (x✝.1 - x✝.2) * ((ev f x✝.1 + ev f' x✝.1) * ev g x✝.2) = K (x✝.1 - x✝.2) * (ev f x✝.1 * ev g x✝.2) + K (x✝.1 - x✝.2) * (ev f' x✝.1 * ev g x✝.2) -/ ring)
    (fun c f g => by rw [smul_eq_mul, ← integral_const_mul]; congr 1; ext; simp; /-> x✝ : Space × Space  ⊢ K (x✝.1 - x✝.2) * (c * ev f x✝.1 * ev g x✝.2) = c * (K (x✝.1 - x✝.2) * (ev f x✝.1 * ev g x✝.2)) -/ ring)
    (fun f f' g => by rw [← integral_add (int_pair h ..) (int_pair h ..)]; congr 1; ext; simp; /-> x✝ : Space × Space  ⊢ K (x✝.1 - x✝.2) * (ev f x✝.1 * (ev f' x✝.2 + ev g x✝.2)) = K (x✝.1 - x✝.2) * (ev f x✝.1 * ev f' x✝.2) + K (x✝.1 - x✝.2) * (ev f x✝.1 * ev g x✝.2) -/ ring)
    (fun c f g => by rw [smul_eq_mul, ← integral_const_mul]; congr 1; ext; simp; ring) else 0
theorem inter_prod (h : Weight K) (f g : TF) :
    inter K f g = ∫ z : Space × Space, K (z.1 - z.2) * (ev f z.1 * ev g z.2) := by simp [inter, h]
theorem inter_apply (h : Weight K) (f g : TF) : inter K f g = ∫ x, ∫ y, ev f x * ev g y * K (x - y) := by
  rw [inter_prod h, Measure.volume_eq_prod, integral_prod _ (int_pair h f g)]; /-> ⊢ ∫ (x : Space) (y : Space), K ((x, y).1 - (x, y).2) * (ev f (x, y).1 * ev g (x, y).2) = … -/ simp [mul_comm]

def mu : TF →ₗ[ℝ] TF →ₗ[ℝ] TF := .mk₂ ℝ
  (fun f g => .mk (fun x => ev f x * ev g x) ((trial_ev f).mul_tempered (trial_ev g).tempered))
  (fun _ _ _ => by ext; simp; ring) (fun _ _ _ => by ext; simp; /-> x✝ : Space  ⊢ x✝³ * ev x✝² x✝ * ev x✝¹ x✝ = x✝³ * (ev x✝² x✝ * ev x✝¹ x✝) -/ ring)
  (fun _ _ _ => by ext; simp; ring) (fun _ _ _ => by ext; simp; /-> x✝ : Space  ⊢ ev x✝² x✝ * (x✝³ * ev x✝¹ x✝) = x✝³ * (ev x✝² x✝ * ev x✝¹ x✝) -/ ring)
@[simp] theorem ev_mu (f g : TF) (x) : ev (mu f g) x = ev f x * ev g x := rfl
theorem mu_comm (f g : TF) : mu f g = mu g f := by ext; /-> x✝ : Space  ⊢ ev ((mu f) g) x✝ = ev ((mu g) f) x✝ -/ simp [mul_comm]

/-! The mirror plane. -/
theorem nsq (x : Space) : ‖x‖ ^ 2 = dist2 (x 0) (x 1) (x 2) := by
  simp [EuclideanSpace.norm_sq_eq, Fin.sum_univ_three, dist2]; ring
def mir : Space ≃ₗᵢ[ℝ] Space where
  toFun x := !₂[x 0, x 1, -x 2]
  invFun x := !₂[x 0, x 1, -x 2]
  map_add' x y := by ext k; fin_cases k <;> simp [add_comm]
  map_smul' x y := by ext k; fin_cases k <;> simp
  left_inv x := by ext k; fin_cases k <;> simp
  right_inv x := by ext k; fin_cases k <;> simp
  norm_map' x := by simp [EuclideanSpace.norm_eq, Fin.sum_univ_three]
theorem mir_apply (x : Space) : mir x = !₂[x 0, x 1, -x 2] := rfl
@[simp] theorem mir_mir (x : Space) : mir (mir x) = x := mir.left_inv x
theorem integral_mir (f : Space → ℝ) : ∫ x, f (mir x) = ∫ x, f x :=
  mir.measurePreserving.integral_comp mir.toHomeomorph.measurableEmbedding f
theorem norm_mir_sub (x C : Space) : ‖mir x - C‖ = ‖x - mir C‖ := by
  rw [← mir.norm_map, map_sub, mir_mir]
@[simp] theorem norm_mir_plane (x : Space) (u v : ℝ) : ‖mir x - !₂[u, v, 0]‖ = ‖x - !₂[u, v, 0]‖ := by
  rw [norm_mir_sub]; /-> ⊢ ‖x - mir !₂[u, v, 0]‖ = ‖x - !₂[u, v, 0]‖ -/ simp [mir_apply]
def rf : TF →ₗ[ℝ] TF where
  toFun f := .mk (fun x => ev f (mir x)) ((trial_ev f).comp (.isometry mir))
  map_add' _ _ := rfl
  map_smul' _ _ := rfl
@[simp] theorem ev_rf (f : TF) (x) : ev (rf f) x = ev f (mir x) := rfl
@[simp] theorem rf_rf (f : TF) : rf (rf f) = f := by ext; /-> x✝ : Space  ⊢ ev (rf (rf f)) x✝ = ev f x✝ -/ simp
theorem rf_mu (f g : TF) : rf (mu f g) = mu (rf f) (rf g) := rfl

structure Nice (Φ : Bil) : Prop where
  symm : ∀ f g, Φ f g = Φ g f
  inv : ∀ f g, Φ (rf f) (rf g) = Φ f g
variable {Φ Ψ : Bil}
theorem Nice.add (h : Nice Φ) (g : Nice Ψ) : Nice (Φ + Ψ) :=
  ⟨fun a b => by simp [h.1 a b, g.1 a b], fun a b => by simp [h.2, g.2]⟩
theorem Nice.smul (h : Nice Φ) (c : ℝ) : Nice (c • Φ) := ⟨fun a b => by simp [h.1 a b], fun a b => by simp [h.2]⟩
theorem nice_pot (h : Weight V) (e : ∀ x, V (mir x) = V x) : Nice (pot V) :=
  ⟨fun f g => by simp [pot_apply h, mul_comm], fun f g => by
    --> ⊢ ((pot V) (rf f)) (rf g) = ((pot V) f) g
    rw [pot_apply h, pot_apply h, ← integral_mir]; /-> ⊢ ∫ (x : Space), V (mir x) * (ev (rf f) (mir x) * ev (rf g) (mir x)) = ∫ (x : Space), V x * (ev f x * ev g x) -/ simp [e]⟩
theorem nice_ov : Nice ov := nice_pot (.const 1) fun _ => rfl
theorem nice_kin : Nice kin := by
  refine ⟨fun f g => form₁_comm, fun f g => ?_⟩
  --> f g : TF  ⊢ (kin (rf f)) (rf g) = (kin f) g
  have (f : TF) (v x) : pd v (ev (rf f)) x = pd (mir v) (ev f) (mir x) :=
    congrArg (· v) (mir.toContinuousLinearEquiv.comp_right_fderiv (f := ev f) (x := x))
  simp only [kin_apply, this]
  --> ⊢ ∑ x, (∫ (x_1 : Space), pd (mir (unit x)) (ev f) (mir x_1) * pd (mir (unit x)) (ev g) (mir x_1)) / 2 = ∑ k, (∫ (x : Space), pd (unit k) (ev f) x * pd (unit k) (ev g) x) / 2
  refine sum_congr rfl fun k _ => ?_
  --> k : Fin 3;  x✝ : k ∈ univ
  --> ⊢ (∫ (x : Space), pd (mir (unit k)) (ev f) (mir x) * pd (mir (unit k)) (ev g) (mir x)) / 2 = …
  rw [← integral_mir]
  --> ⊢ (∫ (x : Space), pd (mir (unit k)) (ev f) (mir (mir x)) * pd (mir (unit k)) (ev g) (mir (mir x))) / 2 = …
  have : mir (unit k) = unit k ∨ mir (unit k) = -unit k := by
    fin_cases k <;> [left; left; right] <;> ext j <;> fin_cases j <;> simp [mir_apply, unit]
  rcases this with h | h <;> simp [h, pd]
theorem nice_inter {k : ℝ → ℝ} (h : Weight fun x : Space => k ‖x‖) : Nice (inter fun x => k ‖x‖) := by
  refine ⟨fun f g => ?_, fun f g => ?_⟩
  --> f g : TF  ⊢ ((inter fun x => k ‖x‖) f) g = ((inter fun x => k ‖x‖) g) f
  · rw [inter_prod h, inter_prod h, Measure.volume_eq_prod, ← integral_prod_swap]
    --> ⊢ ∫ (z : Space × Space), k ‖z.swap.1 - z.swap.2‖ * (ev f z.swap.1 * ev g z.swap.2) ∂volume.prod volume = ∫ (z : Space × Space), k ‖z.1 - z.2‖ * (ev g z.1 * ev f z.2) ∂volume.prod volume
    simp [norm_sub_rev, mul_comm]
  --> f g : TF  ⊢ ((inter fun x => k ‖x‖) (rf f)) (rf g) = ((inter fun x => k ‖x‖) f) g
  · rw [inter_apply h, inter_apply h, ← integral_mir]; congr 1; ext x
    --> x : Space
    --> ⊢ ∫ (y : Space), ev (rf f) (mir x) * ev (rf g) y * k ‖mir x - y‖ = ∫ (y : Space), ev f x * ev g y * k ‖x - y‖
    rw [← integral_mir]; /-> ⊢ ∫ (x_1 : Space), ev (rf f) (mir x) * ev (rf g) (mir x_1) * k ‖mir x - mir x_1‖ = … -/ simp [norm_mir_sub]

@[simp] theorem sgn_zero : sgn 0 = 1 := by simp [sgn]
@[simp] theorem sgn_one : sgn 1 = -1 := by simp [sgn]
theorem sgn_cases (s : ℕ) : sgn s = 1 ∨ sgn s = -1 := by unfold sgn; split <;> simp
theorem sgn_add (s t : ℕ) : sgn (s + t) = sgn s * sgn t := by
  unfold sgn; split_ifs <;> first | omega | simp
@[simp] theorem sgn_mod (s : ℕ) : sgn (s % 2) = sgn s := by simp [sgn]
theorem sgn_ne {s t : ℕ} (h : s % 2 ≠ t % 2) : sgn s * sgn t = -1 := by
  unfold sgn; split_ifs <;> first | omega | simp
def Par (s : ℕ) : Submodule ℝ TF := Module.End.eigenspace rf (sgn s)
theorem mem_par {s f} : f ∈ Par s ↔ rf f = sgn s • f := Module.End.mem_eigenspace_iff
def sy (s : ℕ) (f : TF) : TF := (1 / 2 : ℝ) • (f + sgn s • rf f)
theorem sy_par (s f) : sy s f ∈ Par s := by
  rw [mem_par]; /-> ⊢ rf (sy s f) = sgn s • sy s f -/ rcases sgn_cases s with h | h <;> ext <;> simp [sy, h] <;> ring
theorem mu_par {s t f g} (hf : f ∈ Par s) (hg : g ∈ Par t) : mu f g ∈ Par (s + t) := by
  rw [mem_par] at *; /-> hf : rf f = sgn s • f;  hg : rf g = sgn t • g  ⊢ rf ((mu f) g) = sgn (s + t) • (mu f) g -/ simp [rf_mu, hf, hg, sgn_add, smul_smul, mul_comm]
theorem Nice.zero (h : Nice Φ) {s t f g} (hf : f ∈ Par s) (hg : g ∈ Par t) (n : s % 2 ≠ t % 2) : Φ f g = 0 := by
  have := h.2 f g
  --> this : (Φ (rf f)) (rf g) = (Φ f) g
  rw [mem_par.1 hf, mem_par.1 hg] at this
  --> this : (Φ (sgn s • f)) (sgn t • g) = (Φ f) g
  simp only [map_smul, LinearMap.smul_apply, smul_eq_mul] at this
  --> this : sgn t * (sgn s * (Φ f) g) = (Φ f) g
  linear_combination (Φ f g * sgn_ne n - this) / 2
theorem Nice.move (h : Nice Φ) (f g) : Φ (rf f) g = Φ f (rf g) := by rw [← h.2, rf_rf]
theorem Nice.sy (h : Nice Φ) (s f g) : Φ (sy s f) (sy s g) = (Φ f g + sgn s * Φ f (rf g)) / 2 := by
  rcases sgn_cases s with e | e <;> simp [My.sy, e, h.move] <;> ring

/-! Gaussians. -/
def G (a : ℝ) (C x : Space) : ℝ := exp (-a * ‖x - C‖ ^ 2)
@[fun_prop] theorem trial_G (h : 0 < a) (C) : Trial fun x => G a C x := by unfold G; /-> ⊢ Trial fun x => rexp (-a * ‖x - C‖ ^ 2) -/ fun_prop (disch := assumption)
@[fun_prop] theorem diff_G (a C) : Differentiable ℝ fun x => G a C x := by unfold G; /-> ⊢ Differentiable ℝ fun x => rexp (-a * ‖x - C‖ ^ 2) -/ fun_prop
theorem G_pos (a C x) : 0 < G a C x := exp_pos _
def gs (a : ℝ) (C : Space) : TF := if h : 0 < a then .mk (G a C) (trial_G h C) else 0
theorem ev_gs (h : 0 < a) (C) : ev (gs a C) = G a C := by simp [gs, h]
theorem rf_gs (a C) : rf (gs a C) = gs a (mir C) := by
  by_cases h : 0 < a
  --> h : 0 < a
  · ext x; /-> x : Space  ⊢ ev (rf (gs a C)) x = ev (gs a (mir C)) x -/ simp [ev_gs h, G, norm_mir_sub]
  --> h : ¬0 < a
  · simp [gs, h]
def cen (a : ℝ) (A : Space) (b : ℝ) (B : Space) : Space :=
  !₂[(a * A 0 + b * B 0) / (a + b), (a * A 1 + b * B 1) / (a + b), (a * A 2 + b * B 2) / (a + b)]
theorem G_mul (h : 0 < a + b) (A B x) :
    G a A x * G b B x = exp (-(a * b / (a + b) * ‖A - B‖ ^ 2)) * G (a + b) (cen a A b B) x := by
  simp only [G, ← exp_add, nsq]; congr 1; simp [cen, dist2]; field_simp; ring
theorem mu_gs (ha : 0 < a) (hb : 0 < b) (A B) :
    mu (gs a A) (gs b B) = exp (-(a * b / (a + b) * ‖A - B‖ ^ 2)) • gs (a + b) (cen a A b B) := by
  ext x; /-> x : Space  ⊢ ev ((mu (gs a A)) (gs b B)) x = ev (rexp (-(a * b / (a + b) * ‖A - B‖ ^ 2)) • gs (a + b) (cen a A b B)) x -/ simp only [ev_mu, ev_smul, ev_gs ha, ev_gs hb, ev_gs (add_pos ha hb), G_mul (add_pos ha hb)]
theorem G_herm (p P x) : hermiteGauss p 0 (P - x) = G p P x := by rw [hermiteGauss_zero, norm_sub_rev, G]
theorem vol_eq (p : ℝ) : vol p = √(π / p) ^ 3 := by rw [vol, rtpi, sqrt_div pi_pos.le]
theorem vol_pos (h : 0 < p) : 0 < vol p := by rw [vol_eq]; positivity
theorem int_G (h : 0 < p) (P) : ∫ x, G p P x = vol p := by
  have := hermiteGauss_gaussian (l := 0) (P := P) (C := 0) h le_rfl
  simp only [G_herm] at this; simpa [vol_eq, G] using this
theorem int_GG (ha : 0 < a) (hb : 0 < b) (A B) : ∫ x, G a A x * G b B x = ovl a b (‖A - B‖ ^ 2) := by
  simp only [G_mul (add_pos ha hb), integral_const_mul, int_G (add_pos ha hb), ovl]
theorem ov_gs (ha : 0 < a) (hb : 0 < b) (A B) : ov (gs a A) (gs b B) = ovl a b (‖A - B‖ ^ 2) := by
  rw [ov_apply, ev_gs ha, ev_gs hb, int_GG ha hb]
/-- The mean over a normal cloud. -/
def av (V : Space → ℝ) (p : ℝ) (P : Space) : ℝ := (∫ x, V x * G p P x) / vol p
theorem pot_gs (h : Weight V) (ha : 0 < a) (hb : 0 < b) (A B) :
    pot V (gs a A) (gs b B) = ovl a b (‖A - B‖ ^ 2) * av V (a + b) (cen a A b B) := by
  have := vol_pos (add_pos ha hb)
  --> this : 0 < vol (a + b)
  simp only [pot_apply h, ev_gs ha, ev_gs hb, G_mul (add_pos ha hb), mul_left_comm (V _), integral_const_mul, av, ovl]
  --> ⊢ rexp (-(a * b / (a + b) * ‖A - B‖ ^ 2)) * ∫ (a_1 : Space), V a_1 * G (a + b) (cen a A b B) a_1 = rexp (-(a * b / (a + b) * ‖A - B‖ ^ 2)) * vol (a + b) * ((∫ (x : Space), V x * G (a + b) (cen a A b B) x) / vol (a + b))
  field_simp
theorem inter_gs (h : Weight K) (hp : 0 < p) (hq : 0 < q) (P Q) :
    inter K (gs p P) (gs q Q) = vol p * vol q * av (fun x => K (x - Q)) (p * q / (p + q)) P := by
  have := hermiteGauss_interaction (l := 0) (m := 0) (P := P) (Q := Q) hp hq h
  --> this : ∫ (x : Space) (y : Space), hermiteGauss p 0 (P - x) * hermiteGauss q 0 (Q - y) * K (x - y) = (-1) ^ (0 0 + 0 1 + 0 2) * √(π / (p + q)) ^ 3 * ∫ (x : Space), K (x - Q) * hermiteGauss (p * q / (p + q)) (0 + 0) (P - x)
  simp only [add_zero, G_herm] at this
  --> this : ∫ (x : Space) (y : Space), G p P x * G q Q y * K (x - y) = … * ∫ (x : Space), K (x - Q) * G (p * q / (p + q)) P x
  have e : vol p * vol q = vol (p + q) * vol (p * q / (p + q)) := by
    simp only [vol_eq, ← mul_pow]; rw [← sqrt_mul (by positivity), ← sqrt_mul (by positivity)]
    --> ⊢ √(π / p * (π / q)) ^ 3 = √(π / (p + q) * (π / (p * q / (p + q)))) ^ 3
    congr 2; /-> ⊢ π / p * (π / q) = π / (p + q) * (π / (p * q / (p + q))) -/ field_simp
  have := vol_pos (show 0 < p * q / (p + q) by positivity)
  --> this : 0 < vol (p * q / (p + q))
  rw [inter_apply h, ev_gs hp, ev_gs hq, ‹∫ x, ∫ y, _ = _›, e, av, ← vol_eq]; simp; /-> ⊢ vol (p + q) * ∫ (x : Space), K (x - Q) * G (p * q / (p + q)) P x = vol (p + q) * vol (p * q / (p + q)) * ((∫ (x : Space), K (x - Q) * G (p * q / (p + q)) P x) / vol (p * q / (p + q))) -/ field_simp
theorem av_G (ha : 0 < a) (hp : 0 < p) (A P) : av (G a A) p P = ovl a p (‖A - P‖ ^ 2) / vol p := by
  rw [av, int_GG ha hp]
theorem pd_G (a C k x) : pd (unit k) (fun x => G a C x) x = -2 * a * (x k - C k) * G a C x := by
  unfold G; rw [pd_exp (by fun_prop), pd_const_mul, pd_norm_sq]; /-> ⊢ rexp (-a * ‖x - C‖ ^ 2) * (-a * (2 * (x.ofLp k - C.ofLp k))) = -2 * a * (x.ofLp k - C.ofLp k) * rexp (-a * ‖x - C‖ ^ 2) -/ ring
theorem kin_gs (ha : 0 < a) (hb : 0 < b) (A B) : kin (gs a A) (gs b B) =
    ovl a b (‖A - B‖ ^ 2) * (a * b / (a + b) * (3 - 2 * (a * b / (a + b)) * ‖A - B‖ ^ 2)) := by
  have h := add_pos ha hb
  --> h : 0 < a + b
  have e (a A) : G a A = gto a A 0 := by ext; /-> ⊢ G a A x✝ = gto a A 0 x✝ -/ simp [G, gto]
  have e2 : exp (-(a * b / (a + b) * ‖A - B‖ ^ 2)) = ∏ k, exp (-(a * b / (a + b) * (A k - B k) ^ 2)) := by
    rw [← exp_sum, nsq]; congr 1; simp [Fin.sum_univ_three, dist2]; /-> ⊢ -(a * b / (a + b) * ((A.ofLp 0 - B.ofLp 0) * (A.ofLp 0 - B.ofLp 0) + (A.ofLp 1 - B.ofLp 1) * (A.ofLp 1 - B.ofLp 1) + (A.ofLp 2 - B.ofLp 2) * (A.ofLp 2 - B.ofLp 2))) = -(a * b / (a + b) * (A.ofLp 2 - B.ofLp 2) ^ 2) + (-(a * b / (a + b) * (A.ofLp 1 - B.ofLp 1) ^ 2) + -(a * b / (a + b) * (A.ofLp 0 - B.ofLp 0) ^ 2)) -/ ring
  rw [kin_apply, ev_gs ha, ev_gs hb, e, e, ovl, e2, vol_eq, nsq]
  --> ⊢ ∑ k, (∫ (x : Space), pd (unit k) (gto a A 0) x * pd (unit k) (gto b B 0) x) / 2 = (∏ k, rexp (-(a * b / (a + b) * (A.ofLp k - B.ofLp k) ^ 2))) * √(π / (a + b)) ^ 3 * (a * b / (a + b) * (3 - 2 * (a * b / (a + b)) * dist2 ((A - B).ofLp 0) ((A - B).ofLp 1) ((A - B).ofLp 2)))
  simp only [gto_slopes h]
  --> ⊢ ∑ x, (∏ x_1, if x_1 = x then qm_slopes a (A.ofLp x_1) (0 x_1) b (B.ofLp x_1) (0 x_1) else qm_overlap a (A.ofLp x_1) (0 x_1) b (B.ofLp x_1) (0 x_1)) / 2 = (∏ x, rexp (-(a * b / (a + b) * (A.ofLp x - B.ofLp x) ^ 2))) * √(π / (a + b)) ^ 3 * …
  simp [Fin.sum_univ_three, Fin.prod_univ_three, qm_slopes, qm_overlap, qm_product, qm_expansion, dist2, -sqrt_div, -sqrt_div']
  generalize exp (-(a * b / (a + b) * (A 0 - B 0) ^ 2)) = e0
  --> e0 : ℝ  ⊢ (long)
  generalize exp (-(a * b / (a + b) * (A 1 - B 1) ^ 2)) = e1
  --> e1 : ℝ  ⊢ (long)
  generalize exp (-(a * b / (a + b) * (A 2 - B 2) ^ 2)) = e2
  --> e2 : ℝ  ⊢ (long)
  field_simp; /-> ⊢ e0 * e1 * e2 * (2 * a * b * (B.ofLp 0 - A.ofLp 0) * (A.ofLp 0 - B.ofLp 0) + (a + b) + (2 * a * b * (B.ofLp 1 - A.ofLp 1) * (A.ofLp 1 - B.ofLp 1) + (a + b)) + (2 * a * b * (B.ofLp 2 - A.ofLp 2) * (A.ofLp 2 - B.ofLp 2) + (a + b))) = e0 * e1 * e2 * ((a + b) * 3 - 2 * a * b * ((A.ofLp 0 - B.ofLp 0) ^ 2 + (A.ofLp 1 - B.ofLp 1) ^ 2 + (A.ofLp 2 - B.ofLp 2) ^ 2)) -/ ring

theorem soft_eq {u : ℝ} (hu : 0 < u) (r : ℝ) (hr : 0 ≤ r) : soft u (r ^ 2) = 2 * irtpi * boys 0 (r ^ 2 / u) / √u := by
  unfold soft; split_ifs with h; /-> h : r ^ 2 * 12345.678 < u  ⊢ 2 * irtpi * boys 0 (r ^ 2 / u) / √u = 2 * irtpi * boys 0 (r ^ 2 / u) / √u -/ · rfl
  --> h : ¬r ^ 2 * 12345.678 < u  ⊢ erf √(r ^ 2 / u) / √(r ^ 2) = 2 * irtpi * boys 0 (r ^ 2 / u) / √u
  have r0 : r ≠ 0 := by rintro rfl; simp at h; /-> hr : 0 ≤ 0;  h : u ≤ 0  ⊢ False -/ linarith
  have := softCoulomb_eq_erf (1 / √u) r0
  --> this : softCoulomb (1 / √u) r = erf (1 / √u * r) / r
  rw [softCoulomb_eq_boys, div_pow, sq_sqrt hu.le] at this
  --> this : 2 * (1 / √u) / √π * boys 0 (1 ^ 2 / u * r ^ 2) = erf (1 / √u * r) / r
  rw [sqrt_div (sq_nonneg r), sqrt_sq hr, show r / √u = 1 / √u * r by ring, ← this, irtpi, rtpi]; /-> ⊢ 2 * (1 / √u) / √π * boys 0 (1 ^ 2 / u * r ^ 2) = 2 * (1 / √π) * boys 0 (r ^ 2 / u) / √u -/ ring_nf

section
variable (p) (P C : Space)
def Mo (k : ℕ) : ℝ := ∫ x, ‖x - C‖ ^ k * (1 / ‖x - C‖) * G p P x
def No (k : ℕ) : ℝ := ∫ x, ‖x - C‖ ^ k * (1 / ‖x - C‖) * (∑ j, (x j - C j) * (P j - C j)) * G p P x
variable {p}
theorem mom_step (hp : 0 < p) (k : ℕ) (α β : ℝ) :
    (3 * α + 2 * p * β * ‖P - C‖ ^ 2 + k * α) * Mo p P C (k + 1) + (-2 * p * α) * Mo p P C (k + 3) +
      2 * p * (α - β) * No p P C (k + 1) + k * β * No p P C (k - 1) = 0 := by
  have hG := trial_G hp P
  --> hG : Trial fun x => G p P x
  have h0 : ∫ x, ∑ j, pd (unit j) (fun x : Space => ‖x - C‖ ^ k * ((α * (x j - C j) + β * (P j - C j)) * G p P x)) x = 0 := by
    rw [integral_finsetSum _ fun j _ => by fun_prop (disch := assumption)]
    --> ⊢ ∑ i, ∫ (a : Space), pd (unit i) (fun x => ‖x - C‖ ^ k * ((α * (x.ofLp i - C.ofLp i) + β * (P.ofLp i - C.ofLp i)) * G p P x)) a = 0
    exact sum_eq_zero fun j _ => integral_pd (by fun_prop (disch := assumption)) _
  unfold Mo No
  --> ⊢ (((… * ∫ (x : Space), ‖x - C‖ ^ (k + 1) * (1 / ‖x - C‖) * G p P x) + -2 * p * α * ∫ (x : Space), ‖x - C‖ ^ (k + 3) * (1 / ‖x - C‖) * G p P x) + 2 * p * (α - β) * ∫ (x : Space), (‖x - C‖ ^ (k + 1) * (1 / ‖x - C‖) * ∑ j, (x.ofLp j - C.ofLp j) * (P.ofLp j - C.ofLp j)) * G p P x) + ↑k * β * ∫ (x : Space), (‖x - C‖ ^ (k - 1) * (1 / ‖x - C‖) * ∑ j, (x.ofLp j - C.ofLp j) * (P.ofLp j - C.ofLp j)) * G p P x = 0
  simp only [← integral_const_mul]
  --> ⊢ (((∫ (a : Space), … * (‖a - C‖ ^ (k + 1) * (1 / ‖a - C‖) * G p P a)) + ∫ (a : Space), -2 * p * α * (‖a - C‖ ^ (k + 3) * (1 / ‖a - C‖) * G p P a)) + ∫ (a : Space), 2 * p * (α - β) * ((‖a - C‖ ^ (k + 1) * (1 / ‖a - C‖) * ∑ x, (a.ofLp x - C.ofLp x) * (P.ofLp x - C.ofLp x)) * G p P a)) + ∫ (a : Space), ↑k * β * ((‖a - C‖ ^ (k - 1) * (1 / ‖a - C‖) * ∑ x, (a.ofLp x - C.ofLp x) * (P.ofLp x - C.ofLp x)) * G p P a) = 0
  rw [← integral_add, ← integral_add, ← integral_add, ← h0]
  rotate_left; /-> ⊢ Integrable (fun a => … + … + …) volume -/ any_goals fun_prop (disch := assumption)
  --> ⊢ ∫ (a : Space), … + … + … + … = ∫ (x : Space), ∑ j, pd (unit j) (fun x => ‖x - C‖ ^ k * ((α * (x.ofLp j - C.ofLp j) + β * (P.ofLp j - C.ofLp j)) * G p P x)) x
  refine integral_congr_ae ?_
  --> ⊢ (fun a => …) =ᵐ[volume] fun x => …
  filter_upwards [volume.ae_ne C] with x hx
  --> x : Space;  hx : x ≠ C
  --> ⊢ … * (‖x - C‖ ^ (k + 1) * (1 / ‖x - C‖) * G p P x) + -2 * p * α * (‖x - C‖ ^ (k + 3) * (1 / ‖x - C‖) * G p P x) + 2 * p * (α - β) * ((‖x - C‖ ^ (k + 1) * (1 / ‖x - C‖) * ∑ x_1, (x.ofLp x_1 - C.ofLp x_1) * (P.ofLp x_1 - C.ofLp x_1)) * G p P x) + ↑k * β * ((‖x - C‖ ^ (k - 1) * (1 / ‖x - C‖) * ∑ x_1, (x.ofLp x_1 - C.ofLp x_1) * (P.ofLp x_1 - C.ofLp x_1)) * G p P x) = …
  have d : DifferentiableAt ℝ (fun x : Space => ‖x - C‖) x := .norm ℝ (by fun_prop) (sub_ne_zero.2 hx)
  have r0 : ‖x - C‖ ≠ 0 := by simpa [sub_eq_zero] using hx
  have this (j : Fin 3) : pd (unit j) (fun x : Space => ‖x - C‖ ^ k * ((α * (x j - C j) + β * (P j - C j)) * G p P x)) x =
      (α * ‖x - C‖ ^ k + (α * (x j - C j) + β * (P j - C j)) *
        (k * ‖x - C‖ ^ (k - 1) / ‖x - C‖ * (x j - C j) - 2 * p * ‖x - C‖ ^ k * (x j - P j))) * G p P x := by
    rw [pd_mul (d.fun_pow k) (by fun_prop), pd_pow d, pd_norm j hx, pd_mul (by fun_prop) (by fun_prop), pd_G,
      pd_add (by fun_prop) (by fun_prop), pd_const_mul, pd_sub (by fun_prop) (by fun_prop), pd_coord, pd_const, pd_const]
    --> ⊢ ↑k * ‖x - C‖ ^ (k - 1) * ((x.ofLp j - C.ofLp j) / ‖x - C‖) * … + ‖x - C‖ ^ k * ((α * ((if j = j then 1 else 0) - 0) + 0) * G p P x + … * (-2 * p * (x.ofLp j - P.ofLp j) * G p P x)) = (α * ‖x - C‖ ^ k + (α * (x.ofLp j - C.ofLp j) + β * (P.ofLp j - C.ofLp j)) * …) * G p P x
    simp; /-> ⊢ … + ‖x - C‖ ^ k * (α * G p P x + -(… * (2 * p * (x.ofLp j - P.ofLp j) * G p P x))) = … -/ ring
  simp only [this]
  --> ⊢ … = ∑ x_1, (α * ‖x - C‖ ^ k + (α * (x.ofLp x_1 - C.ofLp x_1) + β * (P.ofLp x_1 - C.ofLp x_1)) * (↑k * ‖x - C‖ ^ (k - 1) / ‖x - C‖ * (x.ofLp x_1 - C.ofLp x_1) - 2 * p * ‖x - C‖ ^ k * (x.ofLp x_1 - P.ofLp x_1))) * G p P x
  have (u w : ℝ) : ∑ j, (α * ‖x - C‖ ^ k + (α * (x j - C j) + β * (P j - C j)) * (u * (x j - C j) - w * (x j - P j))) * G p P x
      = (3 * α * ‖x - C‖ ^ k + (u - w) * α * ‖x - C‖ ^ 2 + ((u - w) * β + w * α) * (∑ j, (x j - C j) * (P j - C j))
        + w * β * ‖P - C‖ ^ 2) * G p P x := by
    simp [nsq, dist2, Fin.sum_univ_three]; ring
  rw [this]
  --> ⊢ … = (3 * α * ‖x - C‖ ^ k + (↑k * ‖x - C‖ ^ (k - 1) / ‖x - C‖ - 2 * p * ‖x - C‖ ^ k) * α * ‖x - C‖ ^ 2 + ((↑k * ‖x - C‖ ^ (k - 1) / ‖x - C‖ - 2 * p * ‖x - C‖ ^ k) * β + 2 * p * ‖x - C‖ ^ k * α) * ∑ j, (x.ofLp j - C.ofLp j) * (P.ofLp j - C.ofLp j) + 2 * p * ‖x - C‖ ^ k * β * ‖P - C‖ ^ 2) * G p P x
  rcases k with _ | k <;> simp only [Nat.add_sub_cancel] <;> push_cast <;> field_simp <;> ring

theorem mom_base (hp : 0 < p) : Mo p P C 0 = 2 * π / p * boys 0 (p * ‖P - C‖ ^ 2) ∧
    No p P C 0 = 2 * π / p * ‖P - C‖ ^ 2 * (boys 0 (p * ‖P - C‖ ^ 2) - boys 1 (p * ‖P - C‖ ^ 2)) ∧
    Mo p P C 2 = 2 * π / p * ((‖P - C‖ ^ 2 + 3 / (2 * p)) * boys 0 (p * ‖P - C‖ ^ 2) -
      (2 * ‖P - C‖ ^ 2 + 3 / (2 * p)) * boys 1 (p * ‖P - C‖ ^ 2) + ‖P - C‖ ^ 2 * boys 2 (p * ‖P - C‖ ^ 2)) := by
  have key (c : Fin 7 → ℝ) (l : Fin 7 → Fin 3 → ℕ) (F : Space → ℝ)
      (h : ∀ x, F x = ∑ i, c i * (1 / ‖x - C‖ * hermiteGauss p (l i) (P - x))) :
      ∫ x, F x = ∑ i, c i * (2 * π / p * hermiteCoulomb 0 p (l i) (P - C)) := by
    simp only [h]
    --> ⊢ ∫ (x : Space), ∑ i, c i * (1 / ‖x - C‖ * hermiteGauss p (l i) (P - x)) = …
    rw [integral_finsetSum _ fun i _ => by have := HermiteGaussian.rapid (l := l i) (P := P) hp; /-> i : Fin 7;  x✝ : i ∈ univ;  this : Rapid fun x => hermiteGauss p (l i) (P - x)  ⊢ Integrable (fun x => c i * (1 / ‖x - C‖ * hermiteGauss p (l i) (P - x))) volume -/ fun_prop (disch := assumption)]
    --> ⊢ ∑ i, ∫ (a : Space), c i * (1 / ‖a - C‖ * hermiteGauss p (l i) (P - a)) = …
    simp only [integral_const_mul, hermiteGauss_coulomb hp]
  have e : (P 0 - C 0) ^ 2 + (P 1 - C 1) ^ 2 + (P 2 - C 2) ^ 2 = ‖P - C‖ ^ 2 := by simp [nsq, dist2]; /-> ⊢ … = (P.ofLp 0 - C.ofLp 0) * (P.ofLp 0 - C.ofLp 0) + (P.ofLp 1 - C.ofLp 1) * (P.ofLp 1 - C.ofLp 1) + (P.ofLp 2 - C.ofLp 2) * (P.ofLp 2 - C.ofLp 2) -/ ring
  have g (l x) : hermiteGauss p l (P - x) = (∏ k, qm_gauss_derivative (l k) p (P k - x k)) * G p P x := by
    simp [hermiteGauss, G, norm_sub_rev]
  have q0 (x : ℝ) : qm_gauss_derivative 0 p x = 1 := by rw [qm_gauss_derivative]; /-> ⊢ (if 0 = 0 then 1 else -2 * p * if 0 = 1 then x else x * qm_gauss_derivative (0 - 1) p x + ↑(0 - 1) * qm_gauss_derivative (0 - 2) p x) = 1 -/ simp
  have q1 (x : ℝ) : qm_gauss_derivative 1 p x = -2 * p * x := by rw [qm_gauss_derivative]; /-> ⊢ (if 1 = 0 then 1 else -2 * p * if 1 = 1 then x else x * qm_gauss_derivative (1 - 1) p x + ↑(1 - 1) * qm_gauss_derivative (1 - 2) p x) = -2 * p * x -/ simp
  have q2 (x : ℝ) : qm_gauss_derivative 2 p x = -2 * p * (x * (-2 * p * x) + 1) := by rw [qm_gauss_derivative]; /-> ⊢ (if 2 = 0 then 1 else -2 * p * if 2 = 1 then x else x * qm_gauss_derivative (2 - 1) p x + ↑(2 - 1) * qm_gauss_derivative (2 - 2) p x) = -2 * p * (x * (-2 * p * x) + 1) -/ simp [q0, q1]
  have c1 (n : ℕ) := And.intro (hermiteCoulomb_succ_x (n := n) (p := p) (t := 0) (u := 0) (v := 0) (X := P - C))
    (And.intro (hermiteCoulomb_succ_y (n := n) (p := p) (t := 0) (u := 0) (v := 0) (X := P - C)) (hermiteCoulomb_succ_z (n := n) (p := p) (t := 0) (u := 0) (v := 0) (X := P - C)))
  have c2 := And.intro (hermiteCoulomb_succ_x (n := 0) (p := p) (t := 1) (u := 0) (v := 0) (X := P - C))
    (And.intro (hermiteCoulomb_succ_y (n := 0) (p := p) (t := 0) (u := 1) (v := 0) (X := P - C)) (hermiteCoulomb_succ_z (n := 0) (p := p) (t := 0) (u := 0) (v := 1) (X := P - C)))
  simp only [zero_add, Nat.reduceAdd, Nat.reduceSub, Nat.cast_zero, Nat.cast_one] at c1 c2
  --> c2 : hermiteCoulomb 0 p ![2, 0, 0] (P - C) = (P - C).ofLp 0 * hermiteCoulomb 1 p ![1, 0, 0] (P - C) + 1 * hermiteCoulomb 1 p ![0, 0, 0] (P - C) ∧ hermiteCoulomb 0 p ![0, 2, 0] (P - C) = (P - C).ofLp 1 * hermiteCoulomb 1 p ![0, 1, 0] (P - C) + 1 * hermiteCoulomb 1 p ![0, 0, 0] (P - C) ∧ hermiteCoulomb 0 p ![0, 0, 2] (P - C) = (P - C).ofLp 2 * hermiteCoulomb 1 p ![0, 0, 1] (P - C) + 1 * hermiteCoulomb 1 p ![0, 0, 0] (P - C)
  let l : Fin 7 → Fin 3 → ℕ := ![![0,0,0], ![1,0,0], ![0,1,0], ![0,0,1], ![2,0,0], ![0,2,0], ![0,0,2]]
  refine ⟨(key ![1,0,0,0,0,0,0] l _ ?_).trans ?_,
    (key ![‖P - C‖ ^ 2, (P 0 - C 0) / (2 * p), (P 1 - C 1) / (2 * p), (P 2 - C 2) / (2 * p),0,0,0] l _ ?_).trans ?_,
    (key ![‖P - C‖ ^ 2 + 3 / (2 * p), (P 0 - C 0) / p, (P 1 - C 1) / p, (P 2 - C 2) / p, 1 / (4 * p ^ 2), 1 / (4 * p ^ 2), 1 / (4 * p ^ 2)] l _ ?_).trans ?_⟩
  --> ⊢ ∀ (x : Space), ‖x - C‖ ^ 0 * (1 / ‖x - C‖) * G p P x = ∑ i, ![1, 0, 0, 0, 0, 0, 0] i * (1 / ‖x - C‖ * hermiteGauss p (l i) (P - x))
  any_goals
    intro x; generalize 1 / ‖x - C‖ = w
    simp only [Fin.sum_univ_seven, Fin.sum_univ_three, Fin.prod_univ_three, l, g, Matrix.cons_val, q0, q1, q2, nsq, dist2, PiLp.sub_apply]
    field_simp; ring
  --> ⊢ ∑ i, ![1, 0, 0, 0, 0, 0, 0] i * (2 * π / p * hermiteCoulomb 0 p (l i) (P - C)) = …
  all_goals
    simp only [Fin.sum_univ_seven, l, Matrix.cons_val, (c1 _).1, (c1 _).2.1, (c1 _).2.2, c2.1, c2.2.1, c2.2.2,
      hermiteCoulomb_zero, PiLp.sub_apply, e, zero_add, Nat.reduceAdd]
    generalize p * ‖P - C‖ ^ 2 = w; (try rw [← e]); field_simp; ring

def mo (u D m : ℝ) : ℕ → ℝ
  | 0 => m
  | 1 => 1
  | 2 => mean1 u D m
  | 3 => D + 3 / 2 * u
  | k + 4 => (D + (k + 5 / 2) * u) * mo u D m (k + 2) - (k + 1) * (k + 2) / 4 * u ^ 2 * mo u D m k

theorem Mo_succ (k : ℕ) : Mo p P C (k + 1) = ∫ x, ‖x - C‖ ^ k * G p P x := by
  refine integral_congr_ae ?_
  --> ⊢ (fun x => ‖x - C‖ ^ (k + 1) * (1 / ‖x - C‖) * G p P x) =ᵐ[volume] fun x => ‖x - C‖ ^ k * G p P x
  filter_upwards [volume.ae_ne C] with x hx
  --> x : Space;  hx : x ≠ C  ⊢ ‖x - C‖ ^ (k + 1) * (1 / ‖x - C‖) * G p P x = ‖x - C‖ ^ k * G p P x
  have r0 : ‖x - C‖ ≠ 0 := by simpa [sub_eq_zero] using hx
  field_simp; /-> ⊢ ‖x - C‖ ^ (k + 1) * G p P x = ‖x - C‖ * G p P x * ‖x - C‖ ^ k -/ ring

theorem Mo_eq (hp : 0 < p) (k : ℕ) : Mo p P C k = vol p * mo (1 / p) (‖P - C‖ ^ 2) (soft (1 / p) (‖P - C‖ ^ 2)) k := by
  obtain ⟨m0, n0, m2⟩ := mom_base P C hp
  --> m0 : Mo p P C 0 = 2 * π / p * boys 0 (p * ‖P - C‖ ^ 2)
  --> n0 : No p P C 0 = 2 * π / p * ‖P - C‖ ^ 2 * (boys 0 (p * ‖P - C‖ ^ 2) - boys 1 (p * ‖P - C‖ ^ 2))
  --> m2 : Mo p P C 2 = 2 * π / p * ((‖P - C‖ ^ 2 + 3 / (2 * p)) * boys 0 (p * ‖P - C‖ ^ 2) - (2 * ‖P - C‖ ^ 2 + 3 / (2 * p)) * boys 1 (p * ‖P - C‖ ^ 2) + ‖P - C‖ ^ 2 * boys 2 (p * ‖P - C‖ ^ 2))
  have st := mom_step P C hp
  --> st : ∀ (k : ℕ) (α β : ℝ), (3 * α + 2 * p * β * ‖P - C‖ ^ 2 + ↑k * α) * Mo p P C (k + 1) + -2 * p * α * Mo p P C (k + 3) + 2 * p * (α - β) * No p P C (k + 1) + ↑k * β * No p P C (k - 1) = 0
  have so := soft_eq (show 0 < 1 / p by positivity) ‖P - C‖ (norm_nonneg _)
  --> so : soft (1 / p) (‖P - C‖ ^ 2) = 2 * irtpi * boys 0 (‖P - C‖ ^ 2 / (1 / p)) / √(1 / p)
  generalize ‖P - C‖ ^ 2 = D at *
  --> D : ℝ;  m0 : Mo p P C 0 = 2 * π / p * boys 0 (p * D)
  --> n0 : No p P C 0 = 2 * π / p * D * (boys 0 (p * D) - boys 1 (p * D))
  --> m2 : Mo p P C 2 = 2 * π / p * ((D + 3 / (2 * p)) * boys 0 (p * D) - (2 * D + 3 / (2 * p)) * boys 1 (p * D) + D * boys 2 (p * D))
  --> st : ∀ (k : ℕ) (α β : ℝ), (3 * α + 2 * p * β * D + ↑k * α) * Mo p P C (k + 1) + -2 * p * α * Mo p P C (k + 3) + 2 * p * (α - β) * No p P C (k + 1) + ↑k * β * No p P C (k - 1) = 0
  --> so : soft (1 / p) D = 2 * irtpi * boys 0 (D / (1 / p)) / √(1 / p)
  --> ⊢ Mo p P C k = vol p * mo (1 / p) D (soft (1 / p) D) k
  have b0 := boys_succ 0 (p * D); have b1 := boys_succ 1 (p * D)
  --> b0 : (2 * ↑0 + 1) * boys 0 (p * D) = 2 * (p * D) * boys (0 + 1) (p * D) + rexp (-(p * D))
  --> b1 : (2 * ↑1 + 1) * boys 1 (p * D) = 2 * (p * D) * boys (1 + 1) (p * D) + rexp (-(p * D))
  norm_num at b0 b1
  --> b0 : boys 0 (p * D) = 2 * (p * D) * boys 1 (p * D) + rexp (-(p * D))
  --> b1 : 3 * boys 1 (p * D) = 2 * (p * D) * boys 2 (p * D) + rexp (-(p * D))
  have dv : D / (1 / p) = p * D := by field_simp
  have v : vol p * irtpi = π / p * √(1 / p) := by
    rw [vol, irtpi, rtpi, pow_succ, div_pow, sq_sqrt pi_pos.le, sq_sqrt hp.le, one_div p, sqrt_inv]; /-> ⊢ π / p * (√π / √p) * (1 / √π) = π / p * (√p)⁻¹ -/ field_simp
  have s2 : √(1 / p) ^ 2 = 1 / p := sq_sqrt (by positivity)
  have s0 : 0 < √(1 / p) := by positivity
  have vs : vol p * soft (1 / p) D = 2 * π / p * boys 0 (p * D) := by
    rw [so, dv, show vol p * (2 * irtpi * boys 0 (p * D) / √(1 / p)) = vol p * irtpi * 2 * boys 0 (p * D) / √(1 / p) by ring, v]
    --> ⊢ π / p * √(1 / p) * 2 * boys 0 (p * D) / √(1 / p) = 2 * π / p * boys 0 (p * D)
    field_simp
  have N (k) : 2 * p * No p P C k = 2 * p * Mo p P C (k + 2) - (k + 2) * Mo p P C k := by
    rcases k with _ | k
    --> ⊢ 2 * p * No p P C 0 = 2 * p * Mo p P C (0 + 2) - (↑0 + 2) * Mo p P C 0
    · rw [n0, m0, m2]; push_cast; field_simp; /-> ⊢ 2 * p * D * (boys 0 (p * D) - boys 1 (p * D)) = boys 0 (p * D) * (2 * p * D + 3) - boys 1 (p * D) * (2 ^ 2 * p * D + 3) + 2 * p * D * boys 2 (p * D) - boys 0 (p * D) * (0 + 2) -/ linear_combination b1 - b0
    --> ⊢ 2 * p * No p P C (k + 1) = 2 * p * Mo p P C (k + 1 + 2) - (↑(k + 1) + 2) * Mo p P C (k + 1)
    · push_cast; /-> ⊢ 2 * p * No p P C (k + 1) = 2 * p * Mo p P C (k + 1 + 2) - (↑k + 1 + 2) * Mo p P C (k + 1) -/ linear_combination st k 1 0
  have m1 : Mo p P C 1 = vol p := by simp [Mo_succ, int_G hp]
  induction k using Nat.strong_induction_on with | _ k ih
  --> ih : ∀ m < k, Mo p P C m = vol p * mo (1 / p) D (soft (1 / p) D) m
  match k with
  --> ih : ∀ m < 0, Mo p P C m = vol p * mo (1 / p) D (soft (1 / p) D) m
  --> ⊢ Mo p P C 0 = vol p * mo (1 / p) D (soft (1 / p) D) 0
  | 0 => rw [mo, vs, m0]
  --> ih : ∀ m < 1, Mo p P C m = vol p * mo (1 / p) D (soft (1 / p) D) m
  --> ⊢ Mo p P C 1 = vol p * mo (1 / p) D (soft (1 / p) D) 1
  | 1 => simp [mo, m1]
  | 2 =>
    --> ih : ∀ m < 2, Mo p P C m = vol p * mo (1 / p) D (soft (1 / p) D) m
    --> ⊢ Mo p P C 2 = vol p * mo (1 / p) D (soft (1 / p) D) 2
    have : vol p * mean1 (1 / p) D (soft (1 / p) D) = vol p * irtpi * √(1 / p) * exp (-(p * D)) + (D + 1 / p / 2) * (vol p * soft (1 / p) D) := by
      rw [mean1, dv]; /-> ⊢ vol p * (irtpi * √(1 / p) * rexp (-(p * D)) + (D + 1 / p / 2) * soft (1 / p) D) = … -/ ring
    rw [mo, this, m2, vs, v, mul_assoc (π / p), ← sq, s2]
    --> ⊢ 2 * π / p * ((D + 3 / (2 * p)) * boys 0 (p * D) - (2 * D + 3 / (2 * p)) * boys 1 (p * D) + D * boys 2 (p * D)) = π / p * (1 / p) * rexp (-(p * D)) + (D + 1 / p / 2) * (2 * π / p * boys 0 (p * D))
    field_simp; /-> ⊢ (2 * p * D + 3) * boys 0 (p * D) - (2 ^ 2 * p * D + 3) * boys 1 (p * D) + 2 * p * D * boys 2 (p * D) = rexp (-(p * D)) + boys 0 (p * D) * (2 * p * D + 1) -/ linear_combination 2 * b0 - b1
  | 3 =>
    --> ih : ∀ m < 3, Mo p P C m = vol p * mo (1 / p) D (soft (1 / p) D) m
    --> ⊢ Mo p P C 3 = vol p * mo (1 / p) D (soft (1 / p) D) 3
    have := st 0 1 1; rw [mo, ← m1]; norm_num at this; field_simp; /-> this : (3 + 2 * p * D) * Mo p P C 1 + -(2 * p * Mo p P C 3) = 0  ⊢ Mo p P C 3 * 2 * p = Mo p P C 1 * (D * 2 * p + 3) -/ linear_combination -this
  | k + 4 =>
    --> ih : ∀ m < k + 4, Mo p P C m = vol p * mo (1 / p) D (soft (1 / p) D) m
    --> ⊢ Mo p P C (k + 4) = vol p * mo (1 / p) D (soft (1 / p) D) (k + 4)
    rw [mo, mul_sub, mul_left_comm, ← ih (k + 2) (by omega), mul_left_comm, ← ih k (by omega)]
    --> ⊢ Mo p P C (k + 4) = (D + (↑k + 5 / 2) * (1 / p)) * Mo p P C (k + 2) - (↑k + 1) * (↑k + 2) / 4 * (1 / p) ^ 2 * Mo p P C k
    have := st (k + 1) 1 1; simp only [Nat.add_sub_cancel] at this; push_cast at this
    --> this : (3 * 1 + 2 * p * 1 * D + (↑k + 1) * 1) * Mo p P C (k + 1 + 1) + -2 * p * 1 * Mo p P C (k + 1 + 3) + 2 * p * (1 - 1) * No p P C (k + 1 + 1) + (↑k + 1) * 1 * No p P C k = 0
    field_simp; /-> ⊢ Mo p P C (k + 4) * 2 * p ^ 2 * 4 = p * (D * 2 * p + (↑k * 2 + 5)) * Mo p P C (k + 2) * 4 - 2 * (↑k + 1) * (↑k + 2) * Mo p P C k -/ linear_combination (-4 * p) * this + 2 * (k + 1) * N k

theorem av_inv (hp : 0 < p) : av (fun x => 1 / ‖x - C‖) p P = soft (1 / p) (‖P - C‖ ^ 2) := by
  have := Mo_eq P C hp 0
  --> this : Mo p P C 0 = vol p * mo (1 / p) (‖P - C‖ ^ 2) (soft (1 / p) (‖P - C‖ ^ 2)) 0
  simp only [Mo, pow_zero, one_mul, mo] at this
  --> this : ∫ (x : Space), 1 / ‖x - C‖ * G p P x = vol p * soft (1 / p) (‖P - C‖ ^ 2)
  rw [av, this, mul_div_cancel_left₀ _ (vol_pos hp).ne']
theorem av_pow (hp : 0 < p) (k : ℕ) :
    av (fun x => ‖x - C‖ ^ k) p P = mo (1 / p) (‖P - C‖ ^ 2) (soft (1 / p) (‖P - C‖ ^ 2)) (k + 1) := by
  rw [av, ← Mo_succ, Mo_eq P C hp, mul_div_cancel_left₀ _ (vol_pos hp).ne']
end

theorem av_sum {ι} (s : Finset ι) (c : ι → ℝ) {V : ι → Space → ℝ} (h : ∀ i ∈ s, Weight (V i)) (hp : 0 < p) (P) :
    av (fun x => ∑ i ∈ s, c i * V i x) p P = ∑ i ∈ s, c i * av (V i) p P := by
  have := trial_G hp P
  --> this : Trial fun x => G p P x
  simp only [av, sum_mul, mul_assoc]
  --> ⊢ (∫ (x : Space), ∑ x_1 ∈ s, c x_1 * (V x_1 x * G p P x)) / vol p = ∑ i ∈ s, c i * ((∫ (x : Space), V i x * G p P x) / vol p)
  rw [integral_finsetSum _ fun i hi => by have := h i hi; /-> i : ι;  hi : i ∈ s;  this : Weight (V i)  ⊢ Integrable (fun x => c i * (V i x * G p P x)) volume -/ fun_prop (disch := assumption)]
  --> ⊢ (∑ i ∈ s, ∫ (a : Space), c i * (V i a * G p P a)) / vol p = …
  simp only [integral_const_mul, sum_div, mul_div_assoc]

def cou : Bil := inter fun x => 1 / ‖x‖
theorem nice_cou : Nice cou := nice_inter (k := fun r => 1 / r) HermiteGaussian.weight_coulomb
theorem cou_apply (f g : TF) : cou f g = ∫ x, ∫ y, ev f x * ev g y / ‖x - y‖ := by
  simp only [cou, inter_apply HermiteGaussian.weight_coulomb, mul_one_div]
theorem inv_red (hp : 0 < p) (hq : 0 < q) : 1 / (p * q / (p + q)) = 1 / p + 1 / q := by field_simp; /-> ⊢ p + q = q + p -/ ring
theorem cou_gs (hp : 0 < p) (hq : 0 < q) (P Q) :
    cou (gs p P) (gs q Q) = vol p * vol q * soft (1 / p + 1 / q) (‖P - Q‖ ^ 2) := by
  rw [cou, inter_gs HermiteGaussian.weight_coulomb hp hq, av_inv P Q (by positivity), inv_red hp hq]

theorem bil_sum {M : Type*} [AddCommGroup M] [Module ℝ M] (Φ : M →ₗ[ℝ] M →ₗ[ℝ] ℝ) (n m : ℕ) (c d : ℕ → ℝ) (f g : ℕ → M) :
    Φ (∑ i ∈ range n, c i • f i) (∑ j ∈ range m, d j • g j) = ∑ i ∈ range n, ∑ j ∈ range m, c i * Φ (f i) (g j) * d j := by
  rw [LinearMap.map_sum₂]; simp only [map_sum, map_smul, LinearMap.smul_apply, smul_eq_mul]
  exact sum_congr rfl fun i _ => sum_congr rfl fun j _ => by ring
theorem sum_l {M : Type*} [AddCommGroup M] [Module ℝ M] (Φ : M →ₗ[ℝ] M →ₗ[ℝ] ℝ) {ι} (s : Finset ι) (c : ι → ℝ) (f : ι → M) (g : M) :
    Φ (∑ i ∈ s, c i • f i) g = ∑ i ∈ s, c i * Φ (f i) g := by simp
theorem sum_r {M : Type*} [AddCommGroup M] [Module ℝ M] (Φ : M →ₗ[ℝ] M →ₗ[ℝ] ℝ) {ι} (s : Finset ι) (c : ι → ℝ) (f : ι → M) (g : M) :
    Φ g (∑ i ∈ s, c i • f i) = ∑ i ∈ s, c i * Φ g (f i) := by simp
theorem sumc {M : Type*} [AddCommMonoid M] {n : ℕ} {f g : ℕ → M} (h : ∀ i < n, f i = g i) :
    ∑ i ∈ range n, f i = ∑ i ∈ range n, g i := sum_congr rfl fun i hi => h i (mem_range.1 hi)
theorem suml {n : ℕ} {f g : ℕ → ℝ} (h : ∀ i < n, f i ≤ g i) :
    ∑ i ∈ range n, f i ≤ ∑ i ∈ range n, g i := sum_le_sum fun i hi => h i (mem_range.1 hi)
theorem sumz {M : Type*} [AddCommMonoid M] {n : ℕ} {f : ℕ → M} (h : ∀ i < n, f i = 0) :
    ∑ i ∈ range n, f i = 0 := sum_eq_zero fun i hi => h i (mem_range.1 hi)
theorem sump {n : ℕ} {f : ℕ → ℝ} (h : ∀ i < n, 0 ≤ f i) :
    0 ≤ ∑ i ∈ range n, f i := sum_nonneg fun i hi => h i (mem_range.1 hi)
theorem sum2 {M : Type*} [AddCommMonoid M] (f : ℕ → M) : ∑ i ∈ range 2, f i = f 0 + f 1 := by simp [sum_range_succ]
theorem sum3 {M : Type*} [AddCommMonoid M] (f : ℕ → M) : ∑ i ∈ range 3, f i = f 0 + f 1 + f 2 := by simp [sum_range_succ]
end My
end
end

-- Module Env
def Env.Facts : Prop :=
  (∀ «k» : ℕ, «k» < (3 : ℕ) → (((0 : ℝ) < (Numerics.«wC» «k»)) ∧ (((0 : ℝ) < (Numerics.«wS» «k»)) ∧ ((Numerics.«wS» «k») < (100000 : ℝ))))) ∧
  (∀ «k» : ℕ, «k» < (6 : ℕ) → ((0 : ℝ) < (Numerics.«omg» «k»))) ∧
  (∀ «a» : ℕ, «a» < Numerics.«ncl» → (((Numerics.«clK» «a») < (3 : ℕ)) ∧ (((0 : ℝ) < (Numerics.«clS» «a»)) ∧ (((0 : ℝ) < (Numerics.«uC» «a»)) ∧ ((0 : ℝ) < (Numerics.«uG» «a»)))))) ∧
  (∀ «i» : ℕ, «i» < (400000 : ℕ) → (((Numerics.«wfun» (Numerics.«rpt» «i»)) * (((1 : ℝ) / (Numerics.«polyA» (Numerics.«rpt» «i»))) + (Numerics.«rpt» («i» + (1 : ℕ))))) < (1 : ℝ))) ∧
  (((∑ «k» ∈ Finset.range (3 : ℕ), ((Numerics.«wC» «k») * (Numerics.«wS» «k»))) < (800 : ℝ)) ∧ (((1 : ℝ) / (Numerics.«polyA» (0 : ℝ))) < (1600 : ℝ))) ∧
  True
section
set_option maxHeartbeats 100000
noncomputable section
namespace My
open QM Real Finset Numerics

def Rn (a : ℕ) : Space := !₂[nucX a, nucY a, 0]
def Cl (a : ℕ) : Space := !₂[clX a, clY a, 0]
def Uf (x : Space) : ℝ := ∑ a ∈ range ncl, uC a * G (uG a) (Cl a) x
def vN (x : Space) : ℝ := ∑ a ∈ range 3, -nucZ a * (1 / ‖x - Rn a‖)
def om (r : ℝ) : ℝ := r + r ^ 2 * polyA r
theorem nuclei_eq : nuclei = nucleiOf 3 nucZ fun a k => if k = 0 then nucX a else if k = 1 then nucY a else 0 := rfl
theorem vN_eq (x : Space) : -(nuclei.map fun n => n.1 / ‖x - n.2‖).sum = vN x := by
  rw [nuclei_eq, sum_nucleiOf]; /-> ⊢ -∑ a ∈ range 3, (nucZ a, !₂[if 0 = 0 then nucX a else if 0 = 1 then nucY a else 0, if 1 = 0 then nucX a else if 1 = 1 then nucY a else 0, if 2 = 0 then nucX a else if 2 = 1 then nucY a else 0]).1 / ‖x - (nucZ a, !₂[if 0 = 0 then nucX a else if 0 = 1 then nucY a else 0, if 1 = 0 then nucX a else if 1 = 1 then nucY a else 0, if 2 = 0 then nucX a else if 2 = 1 then nucY a else 0]).2‖ = vN x -/ simp [vN, Rn, div_eq_mul_inv]
theorem enuc_eq : nuclearRepulsion nuclei = enuc := by
  rw [nuclei_eq, nuclearRepulsion_nucleiOf, enuc]
  --> ⊢ ∑ a ∈ range 3, ∑ b ∈ range a, nucZ a * nucZ b / √(∑ k ∈ range 3, ((if k = 0 then nucX a else if k = 1 then nucY a else 0) - if k = 0 then nucX b else if k = 1 then nucY b else 0) ^ 2) = ∑ a ∈ range 3, ∑ b ∈ range a, nucZ a * nucZ b / √(dist2 (nucX a - nucX b) (nucY a - nucY b) 0)
  refine sumc fun a _ => sumc fun b _ => ?_
  --> a : ℕ;  x✝¹ : a < 3;  b : ℕ;  x✝ : b < a
  --> ⊢ nucZ a * nucZ b / √(∑ k ∈ range 3, ((if k = 0 then nucX a else if k = 1 then nucY a else 0) - if k = 0 then nucX b else if k = 1 then nucY b else 0) ^ 2) = nucZ a * nucZ b / √(dist2 (nucX a - nucX b) (nucY a - nucY b) 0)
  simp [sum3, dist2, sq]
theorem wt_inv (R : Space) : Weight fun x : Space => 1 / ‖x - R‖ := by fun_prop
theorem wt_vN : Weight vN := .sum _ fun _ _ => (wt_inv _).const_mul _
theorem trial_U (h : Env.Facts) : Trial Uf :=
  .sum _ fun a ha => (trial_G (h.2.2.1 a (mem_range.1 ha)).2.2.2 _).const_mul _
theorem U_mir (x) : Uf (mir x) = Uf x := by simp [Uf, G, Cl]
@[simp] theorem norm_mir_Rn (x a) : ‖mir x - Rn a‖ = ‖x - Rn a‖ := norm_mir_plane ..

theorem polyA_mono (h : Env.Facts) {r s : ℝ} (r0 : 0 ≤ r) (rs : r ≤ s) : polyA r ≤ polyA s :=
  suml fun k hk => by have := h.2.1 k hk; /-> this : 0 < omg k  ⊢ omg k * r ^ k ≤ omg k * s ^ k -/ gcongr
theorem polyA_pos (h : Env.Facts) {r : ℝ} (r0 : 0 ≤ r) : 0 < polyA r :=
  lt_of_lt_of_le (by simpa [polyA, sum_range_succ] using h.2.1 0 (by omega)) (polyA_mono h le_rfl r0)
theorem om_pos (h : Env.Facts) {r : ℝ} (r0 : 0 < r) : 0 < om r := by
  have := polyA_pos h r0.le; unfold om; /-> this : 0 < polyA r  ⊢ 0 < r + r ^ 2 * polyA r -/ positivity
theorem split_coulomb (h : Env.Facts) {r : ℝ} (r0 : 0 < r) : wfun r + 1 / om r ≤ 1 / r := by
  have A := polyA_pos h r0.le
  --> A : 0 < polyA r
  have w0 (r : ℝ) : 0 ≤ wfun r := sump fun k hk => by have := (h.1 k hk).1; /-> r0 : 0 < r✝;  A : 0 < polyA r✝;  k : ℕ;  hk : k < 3;  this : 0 < wC k  ⊢ 0 ≤ wC k * rexp (-r ^ 2 / wS k) -/ positivity
  suffices k : wfun r * (1 / polyA r + r) ≤ 1 by
    --> k : wfun r * (1 / polyA r + r) ≤ 1
    rw [← le_div_iff₀ (by positivity)] at k
    --> k : wfun r ≤ 1 / (1 / polyA r + r)
    grw [k]; apply le_of_eq; unfold om; field_simp; /-> ⊢ polyA r * r + 1 = 1 + polyA r * r -/ ring
  have step (n : ℕ) (hn : n ≤ 400000) (hr : r < rpt n) : wfun r * (1 / polyA r + r) ≤ 1 := by
    induction n with
    --> hn : 0 ≤ 400000;  hr : r < rpt 0
    | zero => simp [rpt] at hr; /-> hr : r < 0 -/ linarith
    | succ n ih =>
      --> ih : n ≤ 400000 → r < rpt n → wfun r * (1 / polyA r + r) ≤ 1;  hn : n + 1 ≤ 400000
      --> hr : r < rpt (n + 1)
      rcases lt_or_ge r (rpt n) with l | l
      --> l : r < rpt n
      · exact ih (by omega) l
      --> l : rpt n ≤ r
      have p : 0 ≤ rpt n := sq_nonneg _
      refine le_trans (mul_le_mul ?_ (add_le_add (one_div_le_one_div_of_le (polyA_pos h p) (polyA_mono h p l)) hr.le)
        (by positivity) (w0 _)) (h.2.2.2.1 n hn).le
      --> ⊢ wfun r ≤ wfun (rpt n)
      exact suml fun k hk => by obtain ⟨a, b, -⟩ := h.1 k hk; /-> k : ℕ;  hk : k < 3;  a : 0 < wC k;  b : 0 < wS k  ⊢ wC k * rexp (-r ^ 2 / wS k) ≤ wC k * rexp (-rpt n ^ 2 / wS k) -/ gcongr
  rcases lt_or_ge r 1600 with l | l
  --> l : r < 1600
  · exact step 400000 le_rfl (by norm_num [rpt, l])
  --> l : 1600 ≤ r
  obtain ⟨s, t⟩ := h.2.2.2.2.1
  --> s : ∑ k ∈ range 3, wC k * wS k < 800;  t : 1 / polyA 0 < 1600
  have a : 1 / polyA r ≤ r := by
    have := one_div_le_one_div_of_le (polyA_pos h le_rfl) (polyA_mono h le_rfl r0.le); /-> this : 1 / polyA r ≤ 1 / polyA 0 -/ linarith
  have b : wfun r * r ^ 2 ≤ 800 := by
    rw [wfun, sum_mul]
    --> ⊢ ∑ i ∈ range 3, wC i * rexp (-r ^ 2 / wS i) * r ^ 2 ≤ 800
    refine le_trans (suml fun k hk => ?_) s.le
    --> k : ℕ;  hk : k < 3  ⊢ wC k * rexp (-r ^ 2 / wS k) * r ^ 2 ≤ wC k * wS k
    obtain ⟨a, b, -⟩ := h.1 k hk
    --> a : 0 < wC k;  b : 0 < wS k
    rw [mul_assoc]; gcongr
    --> ⊢ rexp (-r ^ 2 / wS k) * r ^ 2 ≤ wS k
    rw [neg_div, exp_neg, inv_mul_le_iff₀ (exp_pos _), ← div_le_iff₀ b]
    --> ⊢ r ^ 2 / wS k ≤ rexp (r ^ 2 / wS k)
    linarith [add_one_le_exp (r ^ 2 / wS k)]
  have := mul_nonneg (w0 r) r0.le
  --> this : 0 ≤ wfun r * r
  nlinarith [mul_le_mul_of_nonneg_left a (w0 r), mul_le_mul_of_nonneg_left l this]

theorem onsager (h : Env.Facts) {N : ℕ} (x : Config N) :
    ∑ i, (Uf (x i) - wfun 0 / 2) - eref ≤ ∑ i, ∑ j ∈ Iio i, wfun ‖x i - x j‖ := by
  have key (k : ℕ) (hk : k < 3) : ∑ i, (∑ a ∈ range ncl, (if clK a = k then uC a * G (uG a) (Cl a) (x i) else 0) - wC k / 2) -
      wC k * √(wS k) ^ 3 * ((∑ a ∈ range ncl, ∑ b ∈ range ncl, clq k a * (exp (-dist2 (clX a - clX b) (clY a - clY b) 0 / (wS k + clS a + clS b)) / √(wS k + clS a + clS b) ^ 3) * clq k b) / 2) ≤
      ∑ i, ∑ j ∈ Iio i, wC k * exp (-‖x i - x j‖ ^ 2 / wS k) := by
    obtain ⟨c, s, -⟩ := h.1 k hk
    --> c : 0 < wC k;  s : 0 < wS k
    have := (posKernel_cloud_overlap (X := Space × ℝ) Prod.fst (s := fun p => wS k / 2 + |p.2|) fun _ => by positivity).onsager
      (fun i => (x i, 0)) (range ncl) (clq k) fun a => (Cl a, clS a)
    have ab (a : ℕ) (ha : a < ncl) : |clS a| = clS a := abs_of_pos (h.2.2.1 a ha).2.1
    simp only [abs_zero, add_zero, ← add_assoc, add_halves] at this
    refine le_of_eq_of_le ?_ (le_of_le_of_eq (mul_le_mul_of_nonneg_left this (by positivity : 0 ≤ wC k * √(wS k) ^ 3)) ?_)
    --> ⊢ … = wC k * √(wS k) ^ 3 * (∑ x_1, (∑ x_2 ∈ range ncl, clq k x_2 * (rexp (-‖x x_1 - Cl x_2‖ ^ 2 / (wS k + |clS x_2|)) / √(wS k + |clS x_2|) ^ 3) - rexp (-‖x x_1 - x x_1‖ ^ 2 / wS k) / √(wS k) ^ 3 / 2) - (∑ x ∈ range ncl, ∑ x_1 ∈ range ncl, clq k x * (rexp (-‖Cl x - Cl x_1‖ ^ 2 / (wS k / 2 + |clS x| + wS k / 2 + |clS x_1|)) / √(wS k / 2 + |clS x| + wS k / 2 + |clS x_1|) ^ 3) * clq k x_1) / 2)
    · rw [mul_sub, mul_sum]; congr 1
      --> ⊢ … = ∑ i, wC k * √(wS k) ^ 3 * (∑ x_1 ∈ range ncl, clq k x_1 * (rexp (-‖x i - Cl x_1‖ ^ 2 / (wS k + |clS x_1|)) / √(wS k + |clS x_1|) ^ 3) - rexp (-‖x i - x i‖ ^ 2 / wS k) / √(wS k) ^ 3 / 2)
      · refine sum_congr rfl fun i _ => ?_
        --> i : Fin N;  x✝ : i ∈ univ  ⊢ … - wC k / 2 = …
        rw [mul_sub, mul_sum]; congr 1
        --> ⊢ … = ∑ i_1 ∈ range ncl, wC k * √(wS k) ^ 3 * (clq k i_1 * (rexp (-‖x i - Cl i_1‖ ^ 2 / (wS k + |clS i_1|)) / √(wS k + |clS i_1|) ^ 3))
        · refine sumc fun a ha => ?_
          --> a : ℕ;  ha : a < ncl
          --> ⊢ (if clK a = k then uC a * G (uG a) (Cl a) (x i) else 0) = wC k * √(wS k) ^ 3 * (clq k a * (rexp (-‖x i - Cl a‖ ^ 2 / (wS k + |clS a|)) / √(wS k + |clS a|) ^ 3))
          rw [clq, ab a ha]; split_ifs with e
          --> e : clK a = k
          --> ⊢ uC a * G (uG a) (Cl a) (x i) = wC k * √(wS k) ^ 3 * (clQ a * (rexp (-‖x i - Cl a‖ ^ 2 / (wS k + clS a)) / √(wS k + clS a) ^ 3))
          · rw [uC, uG, G, e]; /-> ⊢ wC k * √(wS k) ^ 3 * clQ a / √(wS k + clS a) ^ 3 * rexp (-(1 / (wS k + clS a)) * ‖x i - Cl a‖ ^ 2) = … -/ ring_nf
          --> e : ¬clK a = k
          --> ⊢ 0 = wC k * √(wS k) ^ 3 * (0 * (rexp (-‖x i - Cl a‖ ^ 2 / (wS k + clS a)) / √(wS k + clS a) ^ 3))
          · simp
        --> ⊢ wC k / 2 = wC k * √(wS k) ^ 3 * (rexp (-‖x i - x i‖ ^ 2 / wS k) / √(wS k) ^ 3 / 2)
        · simp; /-> ⊢ wC k / 2 = wC k * √(wS k) ^ 3 * ((√(wS k) ^ 3)⁻¹ / 2) -/ field_simp
      --> ⊢ … = wC k * √(wS k) ^ 3 * (… / 2)
      · congr 2; refine sumc fun a ha => sumc fun b hb => ?_
        --> a : ℕ;  ha : a < ncl;  b : ℕ;  hb : b < ncl
        --> ⊢ … = clq k a * (rexp (-‖Cl a - Cl b‖ ^ 2 / (wS k / 2 + |clS a| + wS k / 2 + |clS b|)) / √(wS k / 2 + |clS a| + wS k / 2 + |clS b|) ^ 3) * clq k b
        rw [ab a ha, ab b hb, nsq, show wS k / 2 + clS a + wS k / 2 = wS k + clS a by ring]; /-> ⊢ … = clq k a * (rexp (-dist2 ((Cl a - Cl b).ofLp 0) ((Cl a - Cl b).ofLp 1) ((Cl a - Cl b).ofLp 2) / (wS k + clS a + clS b)) / √(wS k + clS a + clS b) ^ 3) * clq k b -/ simp [Cl]
    --> ⊢ wC k * √(wS k) ^ 3 * ∑ x_1, ∑ x_2 < x_1, rexp (-‖x x_1 - x x_2‖ ^ 2 / wS k) / √(wS k) ^ 3 = …
    · simp only [mul_sum]; refine sum_congr rfl fun i _ => sum_congr rfl fun j _ => ?_; /-> i : Fin N;  x✝¹ : i ∈ univ;  j : Fin N;  x✝ : j ∈ Iio i  ⊢ wC k * √(wS k) ^ 3 * (rexp (-‖x i - x j‖ ^ 2 / wS k) / √(wS k) ^ 3) = wC k * rexp (-‖x i - x j‖ ^ 2 / wS k) -/ field_simp
  refine le_of_eq_of_le ?_ (le_of_le_of_eq (suml key) ?_)
  --> ⊢ ∑ i, (Uf (x i) - wfun 0 / 2) - eref = ∑ i ∈ range 3, (∑ i_1, ((∑ a ∈ range ncl, if clK a = i then uC a * G (uG a) (Cl a) (x i_1) else 0) - wC i / 2) - wC i * √(wS i) ^ 3 * ((∑ a ∈ range ncl, ∑ b ∈ range ncl, clq i a * (rexp (-dist2 (clX a - clX b) (clY a - clY b) 0 / (wS i + clS a + clS b)) / √(wS i + clS a + clS b) ^ 3) * clq i b) / 2))
  · rw [sum_sub_distrib (s := range 3), sum_comm]; congr 1
    --> ⊢ ∑ i, (Uf (x i) - wfun 0 / 2) = ∑ y, ∑ x_1 ∈ range 3, ((∑ a ∈ range ncl, if clK a = x_1 then uC a * G (uG a) (Cl a) (x y) else 0) - wC x_1 / 2)
    refine sum_congr rfl fun i _ => ?_
    --> i : Fin N;  x✝ : i ∈ univ
    --> ⊢ Uf (x i) - wfun 0 / 2 = ∑ x_1 ∈ range 3, ((∑ a ∈ range ncl, if clK a = x_1 then uC a * G (uG a) (Cl a) (x i) else 0) - wC x_1 / 2)
    rw [sum_sub_distrib, sum_comm]; congr 1
    --> ⊢ Uf (x i) = ∑ y ∈ range ncl, ∑ x_1 ∈ range 3, if clK y = x_1 then uC y * G (uG y) (Cl y) (x i) else 0
    · exact sumc fun a ha => by rw [sum_ite_eq, if_pos (mem_range.2 (h.2.2.1 a ha).1)]
    --> ⊢ wfun 0 / 2 = ∑ x ∈ range 3, wC x / 2
    · simp [wfun, sum_div]
  --> ⊢ ∑ i ∈ range 3, ∑ i_1, ∑ j < i_1, wC i * rexp (-‖x i_1 - x j‖ ^ 2 / wS i) = ∑ i, ∑ j < i, wfun ‖x i - x j‖
  · rw [sum_comm (s := range 3)]; /-> ⊢ ∑ y, ∑ x_1 ∈ range 3, ∑ j < y, wC x_1 * rexp (-‖x y - x j‖ ^ 2 / wS x_1) = ∑ i, ∑ j < i, wfun ‖x i - x j‖ -/ exact sum_congr rfl fun i _ => sum_comm
end My
end
end

-- Module Oct
def Oct.Facts : Prop :=
  (((0 : ℕ) < (Numerics.«npo»)) ∧ (((0 : ℝ) < (Numerics.«lam»)) ∧ (((0 : ℝ) < (Numerics.«del0»)) ∧ ((((Numerics.«elev») + (Numerics.«del0»)) + (∑ «a» ∈ Finset.range (3 : ℕ), ((Numerics.«chZ» «a») / (250 : ℝ)))) < (0 : ℝ))))) ∧
  (∀ «k» : ℕ, «k» < (Numerics.«npo») → (((0 : ℝ) … (the rest restates the numerics in Lean)
section
set_option maxHeartbeats 100000
noncomputable section
namespace My
open QM Real Finset Numerics Filter Topology

def gp (x y z : ℕ) : Space := !₂[gpos x, gpos y, gpos z]
def Near (p m : Space) (h : ℝ) : Prop := |p 0 - m 0| ≤ h ∧ |p 1 - m 1| ≤ h ∧ |p 2 - m 2| ≤ h
def In1 (t : ℝ) (x h : ℕ) : Prop := gpos x ≤ t ∧ t ≤ gpos (x + 2 * h)
theorem In1.near {t x h} (H : In1 t x h) : |t - gpos (x + h)| ≤ h * gu := by
  obtain ⟨a, b⟩ := H
  --> a : gpos x ≤ t;  b : t ≤ gpos (x + 2 * h)
  simp only [gpos, gu] at *; push_cast at *; rw [abs_le]; /-> a : (↑x - 268435456) * (1 / 1048576) ≤ t;  b : t ≤ (↑x + 2 * ↑h - 268435456) * (1 / 1048576)  ⊢ -(↑h * (1 / 1048576)) ≤ t - (↑x + ↑h - 268435456) * (1 / 1048576) ∧ t - (↑x + ↑h - 268435456) * (1 / 1048576) ≤ ↑h * (1 / 1048576) -/ constructor <;> linarith
theorem In1.split {t x h} (H : In1 t x (h * 2)) : ∃ c < 2, In1 t (x + c * (h * 2)) h := by
  rcases le_total t (gpos (x + 2 * h)) with l | l
  --> l : t ≤ gpos (x + 2 * h)
  · exact ⟨0, by omega, by simpa [In1] using ⟨H.1, l⟩⟩
  --> l : gpos (x + 2 * h) ≤ t
  · exact ⟨1, by omega, by rwa [one_mul, mul_comm], by rw [show x + 1 * (h * 2) + 2 * h = x + 2 * (h * 2) by omega]; /-> ⊢ t ≤ gpos (x + 2 * (h * 2)) -/ exact H.2⟩
theorem octree_spec (mode : ℕ) (p : Space) (d : ℕ) : ∀ x y z, octree mode d x y z ≠ 0 →
    In1 (p 0) x (2 ^ d) → In1 (p 1) y (2 ^ d) → In1 (p 2) z (2 ^ d) →
    ∃ a b c h : ℕ, 0 < slack mode a b c h ∧ Near p (gp a b c) (h * gu) := by
  induction d using Nat.strong_induction_on with | _ d ih
  --> ih : ∀ m < d, ∀ (x y z : ℕ), octree mode m x y z ≠ 0 → In1 (p.ofLp 0) x (2 ^ m) → In1 (p.ofLp 1) y (2 ^ m) → In1 (p.ofLp 2) z (2 ^ m) → ∃ a b c h, 0 < slack mode a b c h ∧ Near p (gp a b c) (↑h * gu)
  intro x y z h hx hy hz
  --> x y z : ℕ;  h : octree mode d x y z ≠ 0;  hx : In1 (p.ofLp 0) x (2 ^ d)
  --> hy : In1 (p.ofLp 1) y (2 ^ d);  hz : In1 (p.ofLp 2) z (2 ^ d)
  rw [octree] at h
  --> h : (if 0 < slack mode (x + 2 ^ d) (y + 2 ^ d) (z + 2 ^ d) (2 ^ d) then 1 else if d = 0 then 0 else ∏ c ∈ range 8, octree mode (d - 1) (x + c % 2 * 2 ^ d) (y + c / 2 % 2 * 2 ^ d) (z + c / 4 * 2 ^ d)) ≠ 0
  split_ifs at h with s e
  --> s : 0 < slack mode (x + 2 ^ d) (y + 2 ^ d) (z + 2 ^ d) (2 ^ d);  h : 1 ≠ 0
  · exact ⟨_, _, _, _, s, hx.near, hy.near, hz.near⟩
  --> s : ¬0 < slack mode (x + 2 ^ d) (y + 2 ^ d) (z + 2 ^ d) (2 ^ d);  e : d = 0;  h : 0 ≠ 0
  · exact absurd rfl h
  --> s : ¬0 < slack mode (x + 2 ^ d) (y + 2 ^ d) (z + 2 ^ d) (2 ^ d);  e : ¬d = 0
  --> h : ∏ c ∈ range 8, octree mode (d - 1) (x + c % 2 * 2 ^ d) (y + c / 2 % 2 * 2 ^ d) (z + c / 4 * 2 ^ d) ≠ 0
  obtain ⟨d, rfl⟩ := Nat.exists_eq_succ_of_ne_zero e
  --> ih : ∀ m < d.succ, …;  hx : In1 (p.ofLp 0) x (2 ^ d.succ);  hy : In1 (p.ofLp 1) y (2 ^ d.succ)
  --> hz : In1 (p.ofLp 2) z (2 ^ d.succ)
  --> s : ¬0 < slack mode (x + 2 ^ d.succ) (y + 2 ^ d.succ) (z + 2 ^ d.succ) (2 ^ d.succ);  e : ¬d.succ = 0
  --> h : ∏ c ∈ range 8, octree mode (d.succ - 1) (x + c % 2 * 2 ^ d.succ) (y + c / 2 % 2 * 2 ^ d.succ) (z + c / 4 * 2 ^ d.succ) ≠ 0
  obtain ⟨a, ha, hx⟩ := In1.split (h := 2 ^ d) hx
  --> a : ℕ;  ha : a < 2;  hx : In1 (p.ofLp 0) (x + a * (2 ^ d * 2)) (2 ^ d)
  obtain ⟨b, hb, hy⟩ := In1.split (h := 2 ^ d) hy
  --> b : ℕ;  hb : b < 2;  hy : In1 (p.ofLp 1) (y + b * (2 ^ d * 2)) (2 ^ d)
  obtain ⟨c, hc, hz⟩ := In1.split (h := 2 ^ d) hz
  --> c : ℕ;  hc : c < 2;  hz : In1 (p.ofLp 2) (z + c * (2 ^ d * 2)) (2 ^ d)
  have := prod_ne_zero_iff.1 h (a + 2 * b + 4 * c) (mem_range.2 (by omega))
  --> this : octree mode (d.succ - 1) (x + (a + 2 * b + 4 * c) % 2 * 2 ^ d.succ) (y + (a + 2 * b + 4 * c) / 2 % 2 * 2 ^ d.succ) (z + (a + 2 * b + 4 * c) / 4 * 2 ^ d.succ) ≠ 0
  rw [show (a + 2 * b + 4 * c) % 2 = a by omega, show (a + 2 * b + 4 * c) / 2 % 2 = b by omega,
    show (a + 2 * b + 4 * c) / 4 = c by omega] at this
  --> this : octree mode (d.succ - 1) (x + a * 2 ^ d.succ) (y + b * 2 ^ d.succ) (z + c * 2 ^ d.succ) ≠ 0
  exact ih d (by omega) _ _ _ this hx hy hz
theorem octree_root {mode : ℕ} (h : octree mode 28 0 0 268435456 ≠ 0) {p : Space} (b : ∀ k, |p k| ≤ 256) (z : 0 ≤ p 2) :
    ∃ a b c h : ℕ, 0 < slack mode a b c h ∧ Near p (gp a b c) (h * gu) := by
  simp only [abs_le] at b
  --> b : ∀ (k : Fin 3), -256 ≤ p.ofLp k ∧ p.ofLp k ≤ 256
  refine octree_spec mode p 28 _ _ _ h ?_ ?_ ?_ <;> norm_num [In1, gpos, gu, b 0, b 1, z]
  --> ⊢ p.ofLp 2 ≤ 512
  linarith [(b 2).2]
theorem Near.sq {p m h} (H : Near p m h) : ‖p - m‖ ^ 2 ≤ 3 * h ^ 2 := by
  have k {t : ℝ} (e : |t| ≤ h) : t * t ≤ h ^ 2 := by rw [← _root_.sq, ← sq_abs]; /-> ⊢ |t| ^ 2 ≤ h ^ 2 -/ gcongr
  simp only [nsq, dist2, PiLp.sub_apply]; /-> ⊢ (p.ofLp 0 - m.ofLp 0) * (p.ofLp 0 - m.ofLp 0) + (p.ofLp 1 - m.ofLp 1) * (p.ofLp 1 - m.ofLp 1) + (p.ofLp 2 - m.ofLp 2) * (p.ofLp 2 - m.ofLp 2) ≤ 3 * h ^ 2 -/ linarith [k H.1, k H.2.1, k H.2.2]

def Pl (j : ℕ) : Space := gp (plX j) (plY j) (plZ j)
theorem gd2_eq (j x y z) : (gd2 j x y z : ℝ) * (gu * gu) = ‖gp x y z - Pl j‖ ^ 2 := by
  have (a b : ℕ) : (nd2 a b : ℝ) = (a - b) ^ 2 := by
    rcases le_total a b with h | h <;> simp [nd2, Nat.sub_eq_zero_of_le h, Nat.cast_sub h] <;> ring
  simp [gd2, this, nsq, dist2, Pl, gp, gpos]; /-> ⊢ ((↑x - ↑(plX j)) ^ 2 + (↑y - ↑(plY j)) ^ 2 + (↑z - ↑(plZ j)) ^ 2) * (gu * gu) = ((↑x - 268435456) * gu - (↑(plX j) - 268435456) * gu) * ((↑x - 268435456) * gu - (↑(plX j) - 268435456) * gu) + ((↑y - 268435456) * gu - (↑(plY j) - 268435456) * gu) * ((↑y - 268435456) * gu - (↑(plY j) - 268435456) * gu) + ((↑z - 268435456) * gu - (↑(plZ j) - 268435456) * gu) * ((↑z - 268435456) * gu - (↑(plZ j) - 268435456) * gu) -/ ring
def Po (k : ℕ) : Space := gp (poN k 0) (poN k 1) (poN k 2)
theorem pl_pos (h : Oct.Facts) (j) : 0 < plA j ∧ 0 < plC j :=
  have := h.2.1 _ (Nat.mod_lt j h.1.1)
  ⟨this.1, half_pos this.2.1⟩
theorem sum_pl (h : Oct.Facts) (F : ℝ → ℝ → Space → ℝ) : ∑ j ∈ range npl, F (plC j) (plA j) (Pl j) =
    ∑ k ∈ range npo, (F (poC k / 2) (poA k) (Po k) + F (poC k / 2) (poA k) (mir (Po k))) := by
  refine (sum_range_div_mod 2 npo fun s k => F (poC k / 2) (poA k)
    (gp (poN k 0) (poN k 1) (if s = 0 then poN k 2 else 536870912 - poN k 2))).trans ?_
  --> ⊢ ∑ i ∈ range 2, ∑ j ∈ range npo, F (poC j / 2) (poA j) (gp (poN j 0) (poN j 1) (if i = 0 then poN j 2 else 536870912 - poN j 2)) = …
  rw [sum2, ← sum_add_distrib]
  --> ⊢ ∑ x ∈ range npo, (F (poC x / 2) (poA x) (gp (poN x 0) (poN x 1) (if 0 = 0 then poN x 2 else 536870912 - poN x 2)) + F (poC x / 2) (poA x) (gp (poN x 0) (poN x 1) (if 1 = 0 then poN x 2 else 536870912 - poN x 2))) = …
  refine sumc fun k hk => ?_
  --> k : ℕ;  hk : k < npo
  --> ⊢ F (poC k / 2) (poA k) (gp (poN k 0) (poN k 1) (if 0 = 0 then poN k 2 else 536870912 - poN k 2)) + F (poC k / 2) (poA k) (gp (poN k 0) (poN k 1) (if 1 = 0 then poN k 2 else 536870912 - poN k 2)) = F (poC k / 2) (poA k) (Po k) + F (poC k / 2) (poA k) (mir (Po k))
  congr 2
  --> ⊢ gp (poN k 0) (poN k 1) (if 1 = 0 then poN k 2 else 536870912 - poN k 2) = mir (Po k)
  simp [mir_apply, Po, gp, gpos, Nat.cast_sub ((h.2.1 k hk).2.2 2 (by omega)).1.le]; /-> ⊢ (536870912 - ↑(poN k 2) - 268435456) * gu = -((↑(poN k 2) - 268435456) * gu) -/ ring
theorem G_mir (a C x) : G a C (mir x) = G a (mir C) x := by simp [G, norm_mir_sub]
def Sf (x : Space) : ℝ := ∑ j ∈ range npl, plC j * G (plA j) (Pl j) x
def Wf (x : Space) : ℝ := ∑ j ∈ range npl, plC j * plA j * G (plA j) (Pl j) x
theorem pl_mir (h : Oct.Facts) (F : ℝ → ℝ → ℝ) (x) :
    ∑ j ∈ range npl, F (plC j) (plA j) * G (plA j) (Pl j) (mir x) = ∑ j ∈ range npl, F (plC j) (plA j) * G (plA j) (Pl j) x := by
  rw [sum_pl h fun c a C => F c a * G a C (mir x), sum_pl h fun c a C => F c a * G a C x]
  --> ⊢ ∑ k ∈ range npo, (F (poC k / 2) (poA k) * G (poA k) (Po k) (mir x) + F (poC k / 2) (poA k) * G (poA k) (mir (Po k)) (mir x)) = ∑ k ∈ range npo, (F (poC k / 2) (poA k) * G (poA k) (Po k) x + F (poC k / 2) (poA k) * G (poA k) (mir (Po k)) x)
  simp only [G_mir, mir_mir, add_comm]
theorem Sf_le (h : Oct.Facts) (x : Space) : Sf x ≤ lam := by
  by_contra! H
  --> H : lam < Sf x  ⊢ False
  have P := pl_pos h
  --> P : ∀ (j : ℕ), 0 < plA j ∧ 0 < plC j
  have d : Differentiable ℝ Sf := by unfold Sf; /-> ⊢ Differentiable ℝ fun x => ∑ j ∈ range npl, plC j * G (plA j) (Pl j) x -/ fun_prop
  have t : Tendsto Sf (cocompact Space) (𝓝 0) := by
    have (j : ℕ) : Tendsto (fun x => plC j * G (plA j) (Pl j) x) (cocompact Space) (𝓝 (plC j * 0)) :=
      (tendsto_exp_atBot.comp (((tendsto_pow_atTop two_ne_zero).comp
        (by simpa only [dist_eq_norm] using tendsto_dist_right_cocompact_atTop (Pl j))).const_mul_atTop_of_neg (neg_neg_of_pos (P j).1))).const_mul _
    simpa using! tendsto_finsetSum (range npl) fun j _ => this j
  obtain ⟨p, z, mx⟩ : ∃ p : Space, 0 ≤ p 2 ∧ ∀ y, Sf y ≤ Sf p := by
    obtain ⟨p, hp⟩ := d.continuous.exists_forall_ge' x (t.eventually (ge_mem_nhds (h.1.2.1.trans H)))
    --> p : Space;  hp : ∀ (y : Space), Sf y ≤ Sf p
    rcases le_total 0 (p 2) with l | l
    --> l : 0 ≤ p.ofLp 2
    · exact ⟨p, l, hp⟩
    --> l : p.ofLp 2 ≤ 0
    · exact ⟨mir p, by simpa [mir_apply] using l, fun y => (hp y).trans (pl_mir h (fun c _ => c) p).ge⟩
  have cr (k : Fin 3) : ∑ j ∈ range npl, plC j * plA j * G (plA j) (Pl j) p * (p k - Pl j k) = 0 := by
    have : pd (unit k) Sf p = 0 := by simp [pd, IsLocalMax.fderiv_eq_zero (Eventually.of_forall mx)]
    unfold Sf at this
    --> this : pd (unit k) (fun x => ∑ j ∈ range npl, plC j * G (plA j) (Pl j) x) p = 0
    rw [pd_sum _ fun j _ => by fun_prop] at this
    --> this : ∑ i ∈ range npl, pd (unit k) (fun x => plC i * G (plA i) (Pl i) x) p = 0
    simp only [pd_const_mul, pd_G] at this
    --> this : ∑ x ∈ range npl, plC x * (-2 * plA x * (p.ofLp k - (Pl x).ofLp k) * G (plA x) (Pl x) p) = 0
    rw [← mul_right_inj' (show (-2 : ℝ) ≠ 0 by norm_num), mul_zero, ← this, mul_sum]
    --> ⊢ ∑ i ∈ range npl, -2 * (plC i * plA i * G (plA i) (Pl i) p * (p.ofLp k - (Pl i).ofLp k)) = ∑ x ∈ range npl, plC x * (-2 * plA x * (p.ofLp k - (Pl x).ofLp k) * G (plA x) (Pl x) p)
    exact sumc fun j _ => by ring
  have bx (k : Fin 3) : |p k| ≤ 256 := by
    have b (j : ℕ) : |Pl j k| ≤ 256 := by
      have (n : ℕ) (hn : n ≤ 536870912) : |gpos n| ≤ 256 := by
        have : (n : ℝ) ≤ 536870912 := by exact_mod_cast hn
        rw [gpos, gu, abs_le]; /-> ⊢ -256 ≤ (↑n - 268435456) * (1 / 1048576) ∧ (↑n - 268435456) * (1 / 1048576) ≤ 256 -/ constructor <;> linarith [n.cast_nonneg (α := ℝ)]
      have q (i hi) := ((h.2.1 _ (Nat.mod_lt j h.1.1)).2.2 i hi).1.le
      --> q : ∀ i < 3, poN (j % npo) i ≤ 536870912
      fin_cases k <;> refine this _ ?_
      --> ⊢ plX j ≤ 536870912
      exacts [q 0 (by omega), q 1 (by omega), by unfold plZ; have := q 2 (by omega); /-> this : poN (j % npo) 2 ≤ 536870912  ⊢ (if j / npo = 0 then poN (j % npo) 2 else 536870912 - poN (j % npo) 2) ≤ 536870912 -/ split <;> omega]
    have w (j : ℕ) : 0 < plC j * plA j * G (plA j) (Pl j) p := mul_pos (mul_pos (P j).2 (P j).1) (G_pos ..)
    have ne : (range npl).Nonempty := by simp [npl, h.1.1.ne']
    rw [abs_le]; constructor <;> by_contra! c
    --> c : p.ofLp k < -256  ⊢ False
    · exact (sum_neg (fun j _ => mul_neg_of_pos_of_neg (w j) (by linarith [(abs_le.1 (b j)).1])) ne).ne (cr k)
    --> c : 256 < p.ofLp k  ⊢ False
    · exact (sum_pos (fun j _ => mul_pos (w j) (by linarith [(abs_le.1 (b j)).2])) ne).ne' (cr k)
  obtain ⟨a, b, c, e, s, n⟩ := octree_root h.2.2.2.2.1 bx z
  --> a b c e : ℕ;  s : 0 < slack 0 a b c e;  n : Near p (gp a b c) (↑e * gu)
  rw [slack, if_pos rfl, lam1] at s
  --> s : 0 < lam - ∑ j ∈ range npl, plC j * rexp (-14) - upper_sum a b c e
  have : Sf p + ∑ k, 2 * (p k - gp a b c k) * ∑ j ∈ range npl, plC j * plA j * G (plA j) (Pl j) p * (p k - Pl j k) ≤
      ∑ j ∈ range npl, plC j * exp (-14) + upper_sum a b c e := by
    simp only [Sf, upper_sum, Fin.sum_univ_three, mul_sum, ← sum_add_distrib]
    refine suml fun j hj => ?_
    --> j : ℕ;  hj : j < npl  ⊢ (long)
    obtain ⟨A, C⟩ := P j
    --> A : 0 < plA j;  C : 0 < plC j  ⊢ (long)
    have g := gd2_eq j a b c
    --> g : ↑(gd2 j a b c) * (gu * gu) = ‖gp a b c - Pl j‖ ^ 2  ⊢ (long)
    have n := mul_le_mul_of_nonneg_left n.sq A.le
    --> n : plA j * ‖p - gp a b c‖ ^ 2 ≤ plA j * (3 * (↑e * gu) ^ 2)  ⊢ (long)
    generalize gp a b c = m at g n ⊢
    --> m : Space;  g : ↑(gd2 j a b c) * (gu * gu) = ‖m - Pl j‖ ^ 2
    --> n : plA j * ‖p - m‖ ^ 2 ≤ plA j * (3 * (↑e * gu) ^ 2)  ⊢ (long)
    refine le_trans (b := plC j * exp (plL j * ((3 * e * e : ℕ) - gd2 j a b c))) ?_ ?_
    --> ⊢ plC j * G (plA j) (Pl j) p + (2 * (p.ofLp 0 - m.ofLp 0) * (plC j * plA j * G (plA j) (Pl j) p * (p.ofLp 0 - (Pl j).ofLp 0)) + 2 * (p.ofLp 1 - m.ofLp 1) * (plC j * plA j * G (plA j) (Pl j) p * (p.ofLp 1 - (Pl j).ofLp 1)) + 2 * (p.ofLp 2 - m.ofLp 2) * (plC j * plA j * G (plA j) (Pl j) p * (p.ofLp 2 - (Pl j).ofLp 2))) ≤ plC j * rexp (plL j * (↑(3 * e * e) - ↑(gd2 j a b c)))
    · have : G (plA j) (Pl j) p * (2 * plA j * (∑ k, (p k - m k) * (p k - Pl j k)) + 1) ≤ exp (plL j * ((3 * e * e : ℕ) - gd2 j a b c)) := by
        refine (mul_le_mul_of_nonneg_left (add_one_le_exp _) (G_pos ..).le).trans ?_
        --> ⊢ G (plA j) (Pl j) p * rexp (2 * plA j * …) ≤ …
        rw [G, ← exp_add, exp_le_exp, plL]
        --> ⊢ -plA j * ‖p - Pl j‖ ^ 2 + 2 * plA j * … ≤ plA j * gu * gu * (↑(3 * e * e) - ↑(gd2 j a b c))
        simp only [nsq, dist2, PiLp.sub_apply, Fin.sum_univ_three] at g n ⊢
        --> g : ↑(gd2 j a b c) * (gu * gu) = (m.ofLp 0 - (Pl j).ofLp 0) * (m.ofLp 0 - (Pl j).ofLp 0) + (m.ofLp 1 - (Pl j).ofLp 1) * (m.ofLp 1 - (Pl j).ofLp 1) + (m.ofLp 2 - (Pl j).ofLp 2) * (m.ofLp 2 - (Pl j).ofLp 2)
        --> n : plA j * ((p.ofLp 0 - m.ofLp 0) * (p.ofLp 0 - m.ofLp 0) + (p.ofLp 1 - m.ofLp 1) * (p.ofLp 1 - m.ofLp 1) + (p.ofLp 2 - m.ofLp 2) * (p.ofLp 2 - m.ofLp 2)) ≤ plA j * (3 * (↑e * gu) ^ 2)
        --> ⊢ -plA j * ((p.ofLp 0 - (Pl j).ofLp 0) * (p.ofLp 0 - (Pl j).ofLp 0) + (p.ofLp 1 - (Pl j).ofLp 1) * (p.ofLp 1 - (Pl j).ofLp 1) + (p.ofLp 2 - (Pl j).ofLp 2) * (p.ofLp 2 - (Pl j).ofLp 2)) + 2 * plA j * ((p.ofLp 0 - m.ofLp 0) * (p.ofLp 0 - (Pl j).ofLp 0) + (p.ofLp 1 - m.ofLp 1) * (p.ofLp 1 - (Pl j).ofLp 1) + (p.ofLp 2 - m.ofLp 2) * (p.ofLp 2 - (Pl j).ofLp 2)) ≤ …
        push_cast; /-> ⊢ … ≤ plA j * gu * gu * (3 * ↑e * ↑e - ↑(gd2 j a b c)) -/ linear_combination n + plA j * g
      rw [Fin.sum_univ_three] at this
      --> this : G (plA j) (Pl j) p * (2 * plA j * ((p.ofLp 0 - m.ofLp 0) * (p.ofLp 0 - (Pl j).ofLp 0) + (p.ofLp 1 - m.ofLp 1) * (p.ofLp 1 - (Pl j).ofLp 1) + (p.ofLp 2 - m.ofLp 2) * (p.ofLp 2 - (Pl j).ofLp 2)) + 1) ≤ …
      linear_combination mul_le_mul_of_nonneg_left this C.le
    --> ⊢ plC j * rexp (plL j * (↑(3 * e * e) - ↑(gd2 j a b c))) ≤ plC j * rexp (-14) + if gd2 j a b c < 224 * plU j + 3 * e * e then plC j * rexp (plL j * (↑(3 * e * e) - ↑(gd2 j a b c))) else 0
    split_ifs with l
    --> l : gd2 j a b c < 224 * plU j + 3 * e * e  ⊢ … ≤ plC j * rexp (-14) + …
    · linarith [mul_pos C (exp_pos (-14))]
    --> l : ¬gd2 j a b c < 224 * plU j + 3 * e * e
    --> ⊢ plC j * rexp (plL j * (↑(3 * e * e) - ↑(gd2 j a b c))) ≤ plC j * rexp (-14) + 0
    rw [add_zero]; gcongr
    --> ⊢ plL j * (↑(3 * e * e) - ↑(gd2 j a b c)) ≤ -14
    have := h.2.2.1 j hj
    --> this : 14 < plL j * ↑(224 * plU j)
    have l := mul_le_mul_of_nonneg_left (Nat.cast_le (α := ℝ).2 (not_lt.1 l)) (show 0 ≤ plL j by unfold plL gu; /-> ⊢ 0 ≤ plA j * (1 / 1048576) * (1 / 1048576) -/ positivity)
    --> l : plL j * ↑(224 * plU j + 3 * e * e) ≤ plL j * ↑(gd2 j a b c)
    push_cast at this l ⊢; /-> this : 14 < plL j * (224 * ↑(plU j));  l : plL j * (224 * ↑(plU j) + 3 * ↑e * ↑e) ≤ plL j * ↑(gd2 j a b c)  ⊢ plL j * (3 * ↑e * ↑e - ↑(gd2 j a b c)) ≤ -14 -/ linarith
  simp only [cr, mul_zero, sum_const_zero] at this
  --> this : Sf p + 0 ≤ ∑ j ∈ range npl, plC j * rexp (-14) + upper_sum a b c e
  linarith [mx x]

def Dn (a : ℕ) (x : Space) : ℝ := 1 / (chA a * ‖x - Rn a‖ + chB a * ‖x - Rn a‖ ^ 2)
def Need (a : ℕ) (x : Space) : ℝ := nucZ a * (1 / ‖x - Rn a‖) + Dn a x + -(chE a / 8) * (1 / ‖x - Rn a‖ ^ 2)
theorem need_le (h : Oct.Facts) {a} (ha : a < 3) {x} (n : x ≠ Rn a) :
    Need a x ≤ chZ a / ‖x - Rn a‖ - chE a / 8 / ‖x - Rn a‖ ^ 2 := by
  obtain ⟨A, B, -⟩ := h.2.2.2.1 a ha
  --> A : 0 < chA a;  B : 0 < chB a
  have r := norm_sub_pos_iff.2 n
  --> r : 0 < ‖x - Rn a‖
  have : Dn a x ≤ 1 / (chA a * ‖x - Rn a‖) := one_div_le_one_div_of_le (by positivity) (le_add_of_nonneg_right (by positivity))
  rw [Need, chZ]; /-> ⊢ nucZ a * (1 / ‖x - Rn a‖) + Dn a x + -(chE a / 8) * (1 / ‖x - Rn a‖ ^ 2) ≤ (nucZ a + 1 / chA a) / ‖x - Rn a‖ - chE a / 8 / ‖x - Rn a‖ ^ 2 -/ linear_combination this
theorem need_tangent (h : Oct.Facts) {a} (ha : a < 3) {p m : Space} {H : ℝ} (n : p ≠ Rn a) (N : Near p m H) :
    -nval a ‖m - Rn a‖ (1.7321 * H) + ngrad a ‖m - Rn a‖ (1.7321 * H) * ∑ k, (m k - Rn a k) * (p k - m k) ≤ -Need a p := by
  obtain ⟨A, B, E, Z, -⟩ := h.2.2.2.1 a ha
  --> A : 0 < chA a;  B : 0 < chB a;  E : 0 < chE a;  Z : 0 < nucZ a
  have r := norm_sub_pos_iff.2 n
  --> r : 0 < ‖p - Rn a‖
  have H0 : 0 ≤ H := (abs_nonneg _).trans N.1
  have o : ‖p - m‖ ≤ 1.7321 * H := le_of_sq_le_sq (by nlinarith [N.sq, sq_nonneg H]) (by positivity)
  generalize 1.7321 * H = o' at *
  --> o' : ℝ;  o : ‖p - m‖ ≤ o'  ⊢ -nval a ‖m - Rn a‖ o' + ngrad a ‖m - Rn a‖ o' * … ≤ -Need a p
  have o0 := (norm_nonneg _).trans o
  --> o0 : 0 ≤ o'
  unfold nval ngrad; split_ifs with l
  --> l : ‖m - Rn a‖ < 2 * o' + chR a
  --> ⊢ -(2 * chZ a ^ 2 / chE a) + 0 * ∑ k, (m.ofLp k - (Rn a).ofLp k) * (p.ofLp k - m.ofLp k) ≤ -Need a p
  · have := need_le h ha n
    --> this : Need a p ≤ chZ a / ‖p - Rn a‖ - chE a / 8 / ‖p - Rn a‖ ^ 2
    have e : 2 * chZ a ^ 2 / chE a - (chZ a / ‖p - Rn a‖ - chE a / 8 / ‖p - Rn a‖ ^ 2) = 2 / chE a * (chZ a - chE a / 4 / ‖p - Rn a‖) ^ 2 := by
      field_simp; /-> ⊢ (2 * chZ a ^ 2 * ‖p - Rn a‖ ^ 2 * 8 - chE a * (chZ a * ‖p - Rn a‖ * 8 - chE a)) * 4 ^ 2 = 2 * 8 * (chZ a * ‖p - Rn a‖ * 4 - chE a) ^ 2 -/ ring
    linarith [(by positivity : 0 ≤ 2 / chE a * (chZ a - chE a / 4 / ‖p - Rn a‖) ^ 2)]
  --> l : ¬‖m - Rn a‖ < 2 * o' + chR a
  --> ⊢ -(nucZ a * (1 / ‖m - Rn a‖ + o' ^ 2 / (‖m - Rn a‖ ^ 2 * (‖m - Rn a‖ - o'))) + 1 / (chA a * (‖m - Rn a‖ - o') + chB a * (‖m - Rn a‖ - o') ^ 2)) + nucZ a / ‖m - Rn a‖ ^ 3 * … ≤ -Need a p
  have R : 0 < chR a := by unfold chR chZ; /-> ⊢ 0 < chE a / 2 / (nucZ a + 1 / chA a) -/ positivity
  have e : ∑ k, (m k - Rn a k) * (p k - m k) = inner ℝ (m - Rn a) (p - m) := by simp [PiLp.inner_apply, mul_comm]
  have c1 := abs_real_inner_le_norm (m - Rn a) (p - m)
  --> c1 : |inner ℝ (m - Rn a) (p - m)| ≤ ‖m - Rn a‖ * ‖p - m‖
  have c2 := real_inner_le_norm (m - Rn a) (p - Rn a)
  --> c2 : inner ℝ (m - Rn a) (p - Rn a) ≤ ‖m - Rn a‖ * ‖p - Rn a‖
  rw [← sub_add_sub_cancel p m, inner_add_right, real_inner_self_eq_norm_sq, sub_add_sub_cancel] at c2
  --> c2 : inner ℝ (m - Rn a) (p - m) + ‖m - Rn a‖ ^ 2 ≤ ‖m - Rn a‖ * ‖p - Rn a‖
  rw [e, Need, Dn]
  --> ⊢ … + nucZ a / ‖m - Rn a‖ ^ 3 * inner ℝ (m - Rn a) (p - m) ≤ -(nucZ a * (1 / ‖p - Rn a‖) + 1 / (chA a * ‖p - Rn a‖ + chB a * ‖p - Rn a‖ ^ 2) + -(chE a / 8) * (1 / ‖p - Rn a‖ ^ 2))
  generalize ‖m - Rn a‖ = s at *; generalize ‖p - Rn a‖ = t at *
  --> s : ℝ;  l : ¬s < 2 * o' + chR a;  c1 : |inner ℝ (m - Rn a) (p - m)| ≤ s * ‖p - m‖;  t : ℝ;  r : 0 < t
  --> c2 : inner ℝ (m - Rn a) (p - m) + s ^ 2 ≤ s * t
  --> ⊢ -(nucZ a * (1 / s + o' ^ 2 / (s ^ 2 * (s - o'))) + 1 / (chA a * (s - o') + chB a * (s - o') ^ 2)) + nucZ a / s ^ 3 * inner ℝ (m - Rn a) (p - m) ≤ -(nucZ a * (1 / t) + 1 / (chA a * t + chB a * t ^ 2) + -(chE a / 8) * (1 / t ^ 2))
  have s0 : 0 < s := by linarith
  have so : 0 < s - o' := by linarith
  obtain ⟨ξ, hξ⟩ : ∃ ξ, inner ℝ (m - Rn a) (p - m) = s * ξ := ⟨_ / s, (mul_div_cancel₀ _ s0.ne').symm⟩
  rw [hξ] at c1 c2 ⊢
  --> c2 : s * ξ + s ^ 2 ≤ s * t;  c1 : |s * ξ| ≤ s * ‖p - m‖  ⊢ … + nucZ a / s ^ 3 * (s * ξ) ≤ …
  rw [abs_mul, abs_of_pos s0] at c1
  --> c1 : s * |ξ| ≤ s * ‖p - m‖
  have c1 := (le_of_mul_le_mul_left c1 s0).trans o
  --> c1 : |ξ| ≤ o'
  have c2 : s + ξ ≤ t := le_of_mul_le_mul_left (by linarith) s0
  have c3 : s - o' ≤ s + ξ := by linarith [(abs_le.1 c1).1]
  have c4 := so.trans_le c3
  --> c4 : 0 < s + ξ
  have c5 := c3.trans c2
  --> c5 : s - o' ≤ t
  have b1 : 1 / t ≤ 1 / s - ξ / s ^ 2 + o' ^ 2 / (s ^ 2 * (s - o')) :=
    calc 1 / t ≤ 1 / (s + ξ) := by gcongr
      _ = 1 / s - ξ / s ^ 2 + |ξ| ^ 2 / (s ^ 2 * (s + ξ)) := by rw [sq_abs]; field_simp; /-> ⊢ s ^ 2 = (s + ξ) * (s - ξ) + ξ ^ 2 -/ ring
      _ ≤ _ := by gcongr
  have b2 : 1 / (chA a * t + chB a * t ^ 2) ≤ 1 / (chA a * (s - o') + chB a * (s - o') ^ 2) := by gcongr
  rw [show nucZ a / s ^ 3 * (s * ξ) = nucZ a * (ξ / s ^ 2) by field_simp]
  --> ⊢ … + nucZ a * (ξ / s ^ 2) ≤ …
  linarith [mul_le_mul_of_nonneg_left b1 Z.le, (by positivity : 0 ≤ chE a / 8 * (1 / t ^ 2))]
theorem G_tangent {a : ℝ} (ha : 0 < a) (C : Space) {p m : Space} {H : ℝ} (N : Near p m H) (s : ℝ) :
    exp (-s) * (1 + s - a * (‖m - C‖ ^ 2 + 3 * H ^ 2) + 2 * a * ∑ k, (C k - m k) * (p k - m k)) ≤ G a C p := by
  rw [show G a C p = exp (-s) * exp (s - a * ‖p - C‖ ^ 2) by rw [G, ← exp_add]; congr 1; /-> ⊢ -a * ‖p - C‖ ^ 2 = -s + (s - a * ‖p - C‖ ^ 2) -/ ring]
  --> ⊢ … ≤ rexp (-s) * rexp (s - a * ‖p - C‖ ^ 2)
  gcongr
  --> ⊢ … + … ≤ rexp (s - a * ‖p - C‖ ^ 2)
  refine le_trans ?_ (add_one_le_exp _)
  --> ⊢ … ≤ s - a * ‖p - C‖ ^ 2 + 1
  have n := mul_le_mul_of_nonneg_left N.sq ha.le
  --> n : a * ‖p - m‖ ^ 2 ≤ a * (3 * H ^ 2)
  simp only [nsq, dist2, PiLp.sub_apply, Fin.sum_univ_three] at n ⊢
  --> n : a * ((p.ofLp 0 - m.ofLp 0) * (p.ofLp 0 - m.ofLp 0) + (p.ofLp 1 - m.ofLp 1) * (p.ofLp 1 - m.ofLp 1) + (p.ofLp 2 - m.ofLp 2) * (p.ofLp 2 - m.ofLp 2)) ≤ a * (3 * H ^ 2)
  --> ⊢ (long)
  linear_combination n
theorem Wf_ge (he : Env.Facts) (h : Oct.Facts) (p : Space) (n : ∀ a, p ≠ Rn a) :
    elev + del0 + ∑ a ∈ range 3, Need a p ≤ Wf p + Uf p := by
  wlog z : 0 ≤ p 2
  --> this : Env.Facts → Oct.Facts → ∀ (p : Space), (∀ (a : ℕ), p ≠ Rn a) → 0 ≤ p.ofLp 2 → elev + del0 + ∑ a ∈ range 3, Need a p ≤ Wf p + Uf p
  --> z : ¬0 ≤ p.ofLp 2
  · have := this he h (mir p) (fun a => by rw [← norm_sub_pos_iff, norm_mir_Rn]; /-> a : ℕ  ⊢ 0 < ‖p - Rn a‖ -/ exact norm_sub_pos_iff.2 (n a))
      (by simp [mir_apply]; /-> ⊢ p.ofLp 2 ≤ 0 -/ linarith)
    --> this : elev + del0 + ∑ a ∈ range 3, Need a (mir p) ≤ Wf (mir p) + Uf (mir p)
    simpa only [Need, Dn, norm_mir_Rn, U_mir, Wf, pl_mir h (· * ·)] using this
  --> z : 0 ≤ p.ofLp 2
  have w (j : ℕ) : 0 ≤ plC j * plA j * G (plA j) (Pl j) p := (mul_pos (mul_pos (pl_pos h j).2 (pl_pos h j).1) (G_pos ..)).le
  by_cases! bx : ∃ k, 256 < |p k|
  --> bx : ∃ k, 256 < |p.ofLp k|
  · obtain ⟨k, hk⟩ := bx
    --> k : Fin 3;  hk : 256 < |p.ofLp k|
    have a : 0 ≤ Wf p := sump fun j _ => w j
    have b : 0 ≤ Uf p := sump fun j hj => (mul_pos (he.2.2.1 j hj).2.2.1 (G_pos ..)).le
    have : ∑ a ∈ range 3, Need a p ≤ ∑ a ∈ range 3, chZ a / 250 := suml fun a ha => by
      --> a : ℕ;  ha : a < 3  ⊢ Need a p ≤ chZ a / 250
      obtain ⟨A, B, E, Z, X, Y⟩ := h.2.2.2.1 a ha
      --> A : 0 < chA a;  B : 0 < chB a;  E : 0 < chE a;  Z : 0 < nucZ a;  X : |nucX a| < 6;  Y : |nucY a| < 6
      have r : |Rn a k| < 6 := by fin_cases k <;> simp [Rn, X, Y]
      have : |p k - Rn a k| ≤ ‖p - Rn a‖ := PiLp.norm_apply_le (p - Rn a) k
      refine (need_le h ha (n a)).trans ((sub_le_self _ (by positivity)).trans ?_)
      --> ⊢ chZ a / ‖p - Rn a‖ ≤ chZ a / 250
      exact div_le_div_of_nonneg_left (by unfold chZ; positivity) (by norm_num) (by linarith [abs_sub_abs_le_abs_sub (p k) (Rn a k)])
    linarith [h.1.2.2.2]
  --> bx : ∀ (k : Fin 3), |p.ofLp k| ≤ 256
  obtain ⟨x, y, z, e, s, N⟩ := octree_root h.2.2.2.2.2.1 bx z
  --> x y z e : ℕ;  s : 0 < slack 1 x y z e;  N : Near p (gp x y z) (↑e * gu)
  have g0 : gp x y z 0 = gpos x := rfl
  have g1 : gp x y z 1 = gpos y := rfl
  have g2 : gp x y z 2 = gpos z := rfl
  have k1 : psum 0 x y z e + psum 1 x y z e * (p 0 - gpos x) + psum 2 x y z e * (p 1 - gpos y) + psum 3 x y z e * (p 2 - gpos z) ≤ Wf p := by
    have : Wf p = ∑ b ∈ range (npl / 24 + 1), ∑ i ∈ range 24, (fun j => if j < npl then plC j * plA j * G (plA j) (Pl j) p else 0) (24 * b + i) := by
      rw [← sum_range_div_mod]; simp only [Nat.div_add_mod]; rw [← sum_filter, Wf]
      --> ⊢ ∑ j ∈ range npl, plC j * plA j * G (plA j) (Pl j) p = ∑ a ∈ range ((npl / 24 + 1) * 24) with a < npl, plC a * plA a * G (plA a) (Pl a) p
      congr 1; ext j; simp; /-> j : ℕ  ⊢ j < npl → j < (npl / 24 + 1) * 24 -/ omega
    rw [this]; simp only [psum, sum_mul, ← sum_add_distrib]
    --> ⊢ ∑ x_1 ∈ range (npl / 24 + 1), (pblock 0 x_1 x y z e + pblock 1 x_1 x y z e * (p.ofLp 0 - gpos x) + pblock 2 x_1 x y z e * (p.ofLp 1 - gpos y) + pblock 3 x_1 x y z e * (p.ofLp 2 - gpos z)) ≤ ∑ x ∈ range (npl / 24 + 1), ∑ x_1 ∈ range 24, if 24 * x + x_1 < npl then plC (24 * x + x_1) * plA (24 * x + x_1) * G (plA (24 * x + x_1)) (Pl (24 * x + x_1)) p else 0
    refine suml fun b _ => ?_
    --> b : ℕ;  x✝ : b < npl / 24 + 1
    --> ⊢ pblock 0 b x y z e + pblock 1 b x y z e * (p.ofLp 0 - gpos x) + pblock 2 b x y z e * (p.ofLp 1 - gpos y) + pblock 3 b x y z e * (p.ofLp 2 - gpos z) ≤ ∑ x ∈ range 24, if 24 * b + x < npl then plC (24 * b + x) * plA (24 * b + x) * G (plA (24 * b + x)) (Pl (24 * b + x)) p else 0
    unfold pblock; split
    swap; /-> h✝ : ¬(nd2 x (poB b 0) + nd2 y (poB b 1) + nd2 z (poB b 2) < poB b 3 ∧ 0 < ∑ i ∈ range 24, if 24 * b + i < npl ∧ gd2 (24 * b + i) x y z < 120 * plU (24 * b + i) then 1 else 0)  ⊢ 0 + 0 * (p.ofLp 0 - gpos x) + 0 * (p.ofLp 1 - gpos y) + 0 * (p.ofLp 2 - gpos z) ≤ … -/ · simp only [zero_mul, add_zero]; /-> ⊢ 0 ≤ ∑ x ∈ range 24, if 24 * b + x < npl then plC (24 * b + x) * plA (24 * b + x) * G (plA (24 * b + x)) (Pl (24 * b + x)) p else 0 -/ exact sump fun i _ => by split; /-> i : ℕ;  x✝ : i < 24;  h✝ : 24 * b + i < npl  ⊢ 0 ≤ plC (24 * b + i) * plA (24 * b + i) * G (plA (24 * b + i)) (Pl (24 * b + i)) p -/ exacts [w _, le_rfl]
    --> h✝ : nd2 x (poB b 0) + nd2 y (poB b 1) + nd2 z (poB b 2) < poB b 3 ∧ 0 < ∑ i ∈ range 24, if 24 * b + i < npl ∧ gd2 (24 * b + i) x y z < 120 * plU (24 * b + i) then 1 else 0
    --> ⊢ ∑ i ∈ range 24, pterm 0 (24 * b + i) x y z e + (∑ i ∈ range 24, pterm 1 (24 * b + i) x y z e) * (p.ofLp 0 - gpos x) + (∑ i ∈ range 24, pterm 2 (24 * b + i) x y z e) * (p.ofLp 1 - gpos y) + (∑ i ∈ range 24, pterm 3 (24 * b + i) x y z e) * (p.ofLp 2 - gpos z) ≤ …
    simp only [sum_mul, ← sum_add_distrib]
    --> ⊢ ∑ x_1 ∈ range 24, (pterm 0 (24 * b + x_1) x y z e + pterm 1 (24 * b + x_1) x y z e * (p.ofLp 0 - gpos x) + pterm 2 (24 * b + x_1) x y z e * (p.ofLp 1 - gpos y) + pterm 3 (24 * b + x_1) x y z e * (p.ofLp 2 - gpos z)) ≤ …
    refine suml fun i _ => ?_
    --> i : ℕ;  x✝ : i < 24
    --> ⊢ pterm 0 (24 * b + i) x y z e + pterm 1 (24 * b + i) x y z e * (p.ofLp 0 - gpos x) + pterm 2 (24 * b + i) x y z e * (p.ofLp 1 - gpos y) + pterm 3 (24 * b + i) x y z e * (p.ofLp 2 - gpos z) ≤ if 24 * b + i < npl then plC (24 * b + i) * plA (24 * b + i) * G (plA (24 * b + i)) (Pl (24 * b + i)) p else 0
    generalize 24 * b + i = j
    --> j : ℕ
    --> ⊢ pterm 0 j x y z e + pterm 1 j x y z e * (p.ofLp 0 - gpos x) + pterm 2 j x y z e * (p.ofLp 1 - gpos y) + pterm 3 j x y z e * (p.ofLp 2 - gpos z) ≤ if j < npl then plC j * plA j * G (plA j) (Pl j) p else 0
    unfold pterm; split
    swap; /-> h✝ : ¬(j < npl ∧ gd2 j x y z < 120 * plU j)  ⊢ 0 + 0 * (p.ofLp 0 - gpos x) + 0 * (p.ofLp 1 - gpos y) + 0 * (p.ofLp 2 - gpos z) ≤ … -/ · simp only [zero_mul, add_zero]; split; /-> h✝ : j < npl  ⊢ 0 ≤ plC j * plA j * G (plA j) (Pl j) p -/ exacts [w _, le_rfl]
    --> h✝ : j < npl ∧ gd2 j x y z < 120 * plU j
    --> ⊢ etab (gd2 j x y z / plU j) * feat 0 j x y z e + etab (gd2 j x y z / plU j) * feat 1 j x y z e * (p.ofLp 0 - gpos x) + etab (gd2 j x y z / plU j) * feat 2 j x y z e * (p.ofLp 1 - gpos y) + etab (gd2 j x y z / plU j) * feat 3 j x y z e * (p.ofLp 2 - gpos z) ≤ …
    rename_i l
    --> l : j < npl ∧ gd2 j x y z < 120 * plU j
    have := mul_le_mul_of_nonneg_left (G_tangent (pl_pos h j).1 (Pl j) N ((gd2 j x y z / plU j : ℕ) / 16)) (mul_pos (pl_pos h j).2 (pl_pos h j).1).le
    --> this : plC j * plA j * (rexp (-(↑(gd2 j x y z / plU j) / 16)) * (1 + ↑(gd2 j x y z / plU j) / 16 - plA j * (‖gp x y z - Pl j‖ ^ 2 + 3 * (↑e * gu) ^ 2) + 2 * plA j * ∑ k, ((Pl j).ofLp k - (gp x y z).ofLp k) * (p.ofLp k - (gp x y z).ofLp k))) ≤ plC j * plA j * G (plA j) (Pl j) p
    rw [if_pos l.1]; refine le_trans (le_of_eq ?_) this
    --> ⊢ … = plC j * plA j * (rexp (-(↑(gd2 j x y z / plU j) / 16)) * (1 + ↑(gd2 j x y z / plU j) / 16 - plA j * (‖gp x y z - Pl j‖ ^ 2 + 3 * (↑e * gu) ^ 2) + 2 * plA j * ∑ k, ((Pl j).ofLp k - (gp x y z).ofLp k) * (p.ofLp k - (gp x y z).ofLp k)))
    rw [← gd2_eq]; simp [feat, etab, ltab, plK, plL, plM, Fin.sum_univ_three, Pl, gp, gpos]; ring
  generalize hH : (e : ℝ) * gu = H at N
  --> H : ℝ;  hH : ↑e * gu = H;  N : Near p (gp x y z) H
  have k2 : ∑ a ∈ range ncl, uval a (gpos x) (gpos y) (gpos z) * (1 - 3 * uG a * H ^ 2) +
      (∑ a ∈ range ncl, uval a (gpos x) (gpos y) (gpos z) * (2 * uG a * (clX a - gpos x))) * (p 0 - gpos x) +
      (∑ a ∈ range ncl, uval a (gpos x) (gpos y) (gpos z) * (2 * uG a * (clY a - gpos y))) * (p 1 - gpos y) +
      (∑ a ∈ range ncl, uval a (gpos x) (gpos y) (gpos z) * (2 * uG a * (0 - gpos z))) * (p 2 - gpos z) ≤ Uf p := by
    simp only [sum_mul, ← sum_add_distrib]
    --> ⊢ ∑ x_1 ∈ range ncl, (uval x_1 (gpos x) (gpos y) (gpos z) * (1 - 3 * uG x_1 * H ^ 2) + uval x_1 (gpos x) (gpos y) (gpos z) * (2 * uG x_1 * (clX x_1 - gpos x)) * (p.ofLp 0 - gpos x) + uval x_1 (gpos x) (gpos y) (gpos z) * (2 * uG x_1 * (clY x_1 - gpos y)) * (p.ofLp 1 - gpos y) + uval x_1 (gpos x) (gpos y) (gpos z) * (2 * uG x_1 * (0 - gpos z)) * (p.ofLp 2 - gpos z)) ≤ Uf p
    refine suml fun a ha => le_trans (le_of_eq ?_) (mul_le_mul_of_nonneg_left
      (G_tangent (he.2.2.1 a ha).2.2.2 (Cl a) N (uG a * ‖gp x y z - Cl a‖ ^ 2)) (he.2.2.1 a ha).2.2.1.le)
    --> a : ℕ;  ha : a < ncl  ⊢ (long)
    simp [uval, nsq, Fin.sum_univ_three, Cl, gp]; ring
  have nr (a : ℕ) : √(dist2 (gpos x - nucX a) (gpos y - nucY a) (gpos z - 0)) = ‖gp x y z - Rn a‖ := by
    rw [← sqrt_sq (norm_nonneg (gp x y z - Rn a)), nsq]; /-> ⊢ … = √(dist2 ((gp x y z - Rn a).ofLp 0) ((gp x y z - Rn a).ofLp 1) ((gp x y z - Rn a).ofLp 2)) -/ rfl
  have k3 : ∑ a ∈ range 3, -nval a ‖gp x y z - Rn a‖ (1.7321 * H) +
      (∑ a ∈ range 3, ngrad a ‖gp x y z - Rn a‖ (1.7321 * H) * (gpos x - nucX a)) * (p 0 - gpos x) +
      (∑ a ∈ range 3, ngrad a ‖gp x y z - Rn a‖ (1.7321 * H) * (gpos y - nucY a)) * (p 1 - gpos y) +
      (∑ a ∈ range 3, ngrad a ‖gp x y z - Rn a‖ (1.7321 * H) * (gpos z - 0)) * (p 2 - gpos z) ≤ -∑ a ∈ range 3, Need a p := by
    simp only [sum_mul, ← sum_add_distrib, ← sum_neg_distrib]
    --> ⊢ ∑ x_1 ∈ range 3, (-nval x_1 ‖gp x y z - Rn x_1‖ (1.7321 * H) + ngrad x_1 ‖gp x y z - Rn x_1‖ (1.7321 * H) * (gpos x - nucX x_1) * (p.ofLp 0 - gpos x) + ngrad x_1 ‖gp x y z - Rn x_1‖ (1.7321 * H) * (gpos y - nucY x_1) * (p.ofLp 1 - gpos y) + ngrad x_1 ‖gp x y z - Rn x_1‖ (1.7321 * H) * (gpos z - 0) * (p.ofLp 2 - gpos z)) ≤ ∑ x ∈ range 3, -Need x p
    refine suml fun a ha => le_trans (le_of_eq ?_) (need_tangent h ha (n a) N)
    --> a : ℕ;  ha : a < 3  ⊢ (long)
    rw [Fin.sum_univ_three, g0, g1, g2, show Rn a 0 = nucX a from rfl, show Rn a 1 = nucY a from rfl, show Rn a 2 = 0 from rfl]; ring
  simp only [slack, one_ne_zero, if_false, lower_sum, nr, hH] at s
  have fin {v a b c : ℝ} (s : 0 < v - H * (|a| + |b| + |c|) - elev - del0) :
      elev + del0 ≤ v + a * (p 0 - gpos x) + b * (p 1 - gpos y) + c * (p 2 - gpos z) := by
    have (a : ℝ) {t : ℝ} (h : |t| ≤ H) : -(a * t) ≤ |a| * H := (neg_le_abs _).trans (by rw [abs_mul]; /-> s : 0 < v - H * (|a✝| + |b| + |c|) - elev - del0;  t : ℝ;  h : |t| ≤ H  ⊢ |a| * |t| ≤ |a| * H -/ gcongr)
    rw [Near, g0, g1, g2] at N
    --> N : |p.ofLp 0 - gpos x| ≤ H ∧ |p.ofLp 1 - gpos y| ≤ H ∧ |p.ofLp 2 - gpos z| ≤ H
    linarith only [s, this a N.1, this b N.2.1, this c N.2.2]
  linear_combination fin s + k1 + k2 + k3
end My
end
end

-- Module Sob
section
set_option maxHeartbeats 100000
noncomputable section
namespace My
open QM Real Finset Numerics

theorem wt_field (k : Fin 3) : Weight fun x : Space => -(1 / ‖x‖ ^ 2 * (x k / ‖x‖)) := by
  have hs : Slow fun x : Space => x k / ‖x‖ := .of_bounded (by fun_prop) 1 fun x => by
    --> x : Space  ⊢ |x.ofLp k / ‖x‖| ≤ 1
    rw [abs_div, abs_norm]; /-> ⊢ |x.ofLp k| / ‖x‖ ≤ 1 -/ exact div_le_one_of_le₀ (PiLp.norm_apply_le x k) (norm_nonneg _)
  simpa using ((Weight.inv_norm_sq (Onto.id (E := Space))).mul_slow hs).neg

theorem weak_inv (k : Fin 3) : WeakDeriv (unit k) (fun x : Space => 1 / ‖x‖) fun x => -(1 / ‖x‖ ^ 2 * (x k / ‖x‖)) := …  -- left out, as it's proved elsewhere

theorem fundamental₀ {u : Space → ℝ} (hu : Test u) : ∫ x, 1 / ‖x‖ * lap u x = -(4 * π) * u 0 := …  -- left out, as it's proved elsewhere

theorem fundamental {u : Space → ℝ} (hu : Test u) (c : Space) : ∫ y, lap u y / ‖c - y‖ = -(4 * π) * u c := by
  have t : Test fun y => u (y - -c) := hu.comp (.sub_const .id _) (by fun_prop)
  have := fundamental₀ t
  have e (v : Space) (f : Space → ℝ) : pd v (fun y => f (y - -c)) = fun y => pd v f (y - -c) := funext fun _ => pd_translate _
  simp only [lap, e] at this
  rw [← integral_add_right_eq_self _ c]
  simpa [lap, div_eq_inv_mul] using this

theorem sobolev (f q : TF) : 2 * ov f q - cou f f / (2 * π) ≤ kin q q := by
  have key (u : Space → ℝ) (hu : Test u) : 2 * (∫ x, ev f x * u x) - cou f f / (2 * π) ≤ (∫ x, gradSq u x) / 2 := by
    have := coulomb_tangent_le (rapid_ev f) (hu.lap.rapid.const_mul (-1 / 2))
    --> this : (2 * ∫ (x : Space) (y : Space), ev f x * (-1 / 2 * lap u y) / ‖x - y‖) - ∫ (x : Space) (y : Space), -1 / 2 * lap u x * (-1 / 2 * lap u y) / ‖x - y‖ ≤ ∫ (x : Space) (y : Space), ev f x * ev f y / ‖x - y‖
    have e (g : Space → ℝ) : ∫ x, ∫ y, g x * (-1 / 2 * lap u y) / ‖x - y‖ = 2 * π * ∫ x, g x * u x := by
      rw [← integral_const_mul]; congr 1; ext x
      --> x : Space  ⊢ ∫ (y : Space), g x * (-1 / 2 * lap u y) / ‖x - y‖ = 2 * π * (g x * u x)
      simp only [mul_div_assoc, integral_const_mul, fundamental hu]; /-> ⊢ g x * (-1 / 2 * (-(4 * π) * u x)) = 2 * π * (g x * u x) -/ ring
    have l : ∫ x, -1 / 2 * lap u x * u x = (∫ x, gradSq u x) / 2 := by
      simp only [mul_assoc, integral_const_mul, lap, gradSq, sum_mul]
      --> ⊢ -1 / 2 * ∫ (a : Space), ∑ i, pd (unit i) (pd (unit i) u) a * u a = (∫ (x : Space), ∑ k, pd (unit k) u x ^ 2) / 2
      rw [integral_finsetSum _ fun k _ => by fun_prop, integral_finsetSum _ fun k _ => by fun_prop]
      --> ⊢ -1 / 2 * ∑ i, ∫ (a : Space), pd (unit i) (pd (unit i) u) a * u a = (∑ i, ∫ (a : Space), pd (unit i) u a ^ 2) / 2
      simp only [sq, by_parts (hu.pd _).tempered hu.trial, sum_neg_distrib]; /-> ⊢ … = (-∑ x, ∫ (x_1 : Space), pd (unit x) (pd (unit x) u) x_1 * u x_1) / 2 -/ ring
    rw [e, e, l, ← cou_apply] at this
    --> this : 2 * (2 * π * ∫ (x : Space), ev f x * u x) - 2 * π * ((∫ (x : Space), gradSq u x) / 2) ≤ (cou f) f
    rw [sub_le_comm, le_div_iff₀ (by positivity)]; /-> ⊢ ((2 * ∫ (x : Space), ev f x * u x) - (∫ (x : Space), gradSq u x) / 2) * (2 * π) ≤ (cou f) f -/ linarith
  obtain ⟨F, hF⟩ := (trial_ev q).exists_approximates
  --> F : ℕ → Space → ℝ;  hF : Approximates F fun x => ev q x
  rw [ov_apply, kin_self]
  --> ⊢ (2 * ∫ (x : Space), ev f x * ev q x) - (cou f) f / (2 * π) ≤ (∫ (x : Space), gradSq (ev q) x) / 2
  exact le_of_tendsto_of_tendsto' (((hF.value.integral_mul (trial_ev f).weight).const_mul 2).sub_const _)
    (hF.gradSq.integral.div_const 2) fun n => key _ (hF.test n)

theorem hardy_tf (q : TF) (R : Space) : pot (fun x => 1 / ‖x - R‖ ^ 2) q q ≤ 8 * kin q q := by
  have w : Weight fun x : Space => 1 / ‖x - R‖ ^ 2 := by fun_prop
  obtain ⟨F, hF⟩ := (trial_ev q).exists_approximates
  --> F : ℕ → Space → ℝ;  hF : Approximates F fun x => ev q x
  have := le_of_tendsto_of_tendsto' (hF.value.sq.integral_mul w) (hF.gradSq.integral.const_mul 4) fun n => hardy (hF.test n) R
  --> this : ∫ (x : Space), 1 / ‖x - R‖ ^ 2 * ev q x ^ 2 ≤ 4 * ∫ (x : Space), gradSq (fun x => ev q x) x
  rw [pot_apply w, kin_self]; simp only [← sq]; /-> ⊢ ∫ (x : Space), 1 / ‖x - R‖ ^ 2 * ev q x ^ 2 ≤ 8 * ((∫ (x : Space), gradSq (ev q) x) / 2) -/ linarith

theorem poincare1 {a : ℝ} (ha : 0 < a) (C : Space) (q : TF) :
    a * pot (G a C) q q - a / vol a * ov (gs a C) q ^ 2 ≤ (∫ x, G a C x * gradSq (ev q) x) / 2 := by
  have := gaussian_poincare ha C 1 (trial_ev q)
  --> this : (2 * a * ↑1 * ∫ (x : Space), rexp (-a * ‖x - C‖ ^ 2) * ev q x ^ 2) - ∑ m ∈ shellsBelow 1, 2 * a * (↑1 - ↑(m 0) - ↑(m 1) - ↑(m 2)) * (∫ (x : Space), oscillatorState (fun x => a) C m x * rexp (-(a / 2) * ‖x - C‖ ^ 2) * ev q x) ^ 2 ≤ ∫ (x : Space), rexp (-a * ‖x - C‖ ^ 2) * gradSq (fun x => ev q x) x
  have s : shellsBelow 1 = {0} := by
    ext m; /-> m : Fin 3 → ℕ  ⊢ m ∈ shellsBelow 1 ↔ m ∈ {0} -/ simp [mem_shellsBelow, funext_iff, Fin.forall_fin_succ, and_assoc]
  have e (x : Space) : oscillatorState (fun _ => a) C 0 x * exp (-(a / 2) * ‖x - C‖ ^ 2) * ev q x = √√(a / π) ^ 3 * (G a C x * ev q x) := by
    have : G a C x = (∏ k, exp (-(a / 2) * (x k - C k) ^ 2)) * exp (-(a / 2) * ‖x - C‖ ^ 2) := by
      rw [G, ← exp_sum, ← exp_add, nsq]; congr 1; simp only [dist2, Fin.sum_univ_three, PiLp.sub_apply]; ring
    simp only [this, oscillatorState, oscillatorMode, Fin.prod_univ_three, Pi.zero_apply, Nat.factorial_zero, Nat.cast_one,
      div_one, Polynomial.hermite_zero, map_one]; ring
  --> e : ∀ (x : Space), oscillatorState (fun x => a) C 0 x * rexp (-(a / 2) * ‖x - C‖ ^ 2) * ev q x = √√(a / π) ^ 3 * (G a C x * ev q x)
  have v : (√√(a / π) ^ 3) ^ 2 = 1 / vol a := by
    rw [pow_right_comm, sq_sqrt (sqrt_nonneg _), vol_eq, one_div, ← inv_pow, ← sqrt_inv, inv_div]
  simp only [s, sum_singleton, e, integral_const_mul, mul_pow, v, Pi.zero_apply, Nat.cast_zero, Nat.cast_one] at this
  --> this : (2 * a * 1 * …) - 2 * a * (1 - 0 - 0 - 0) * (1 / vol a * (∫ (a_1 : Space), G a C a_1 * ev q a_1) ^ 2) ≤ …
  rw [pot_apply (trial_G ha C).weight, ov_apply, ev_gs ha]
  --> ⊢ (a * ∫ (x : Space), G a C x * (ev q x * ev q x)) - a / vol a * (∫ (x : Space), G a C x * ev q x) ^ 2 ≤ …
  simp only [← sq]; unfold G at *; /-> e : ∀ (x : Space), … = √√(a / π) ^ 3 * (rexp (-a * ‖x - C‖ ^ 2) * ev q x);  this : … - 2 * a * (1 - 0 - 0 - 0) * (1 / vol a * (∫ (a_1 : Space), rexp (-a * ‖a_1 - C‖ ^ 2) * ev q a_1) ^ 2) ≤ …  ⊢ (a * ∫ (x : Space), rexp (-a * ‖x - C‖ ^ 2) * ev q x ^ 2) - a / vol a * (∫ (x : Space), rexp (-a * ‖x - C‖ ^ 2) * ev q x) ^ 2 ≤ (∫ (x : Space), rexp (-a * ‖x - C‖ ^ 2) * gradSq (ev q) x) / 2 -/ linear_combination this / 2

theorem poincare {n : ℕ} {a c : ℕ → ℝ} {C : ℕ → Space} {l : ℝ} (ha : ∀ j < n, 0 < a j ∧ 0 < c j)
    (h : ∀ x, ∑ j ∈ range n, c j * G (a j) (C j) x ≤ l) (q : TF) :
    pot (fun x => ∑ j ∈ range n, c j * a j * G (a j) (C j) x) q q ≤
      l * kin q q + ∑ j ∈ range n, c j * a j / vol (a j) * ov (gs (a j) (C j)) q ^ 2 := by
  have t (j : ℕ) (hj : j ∈ range n) := trial_G (ha j (mem_range.1 hj)).1 (C j)
  --> t : ∀ j ∈ range n, Trial fun x => G (a j) (C j) x
  have r := Rapid.gradSq (trial_ev q)
  --> r : Rapid (gradSq fun x => ev q x)
  have i (j : ℕ) (hj : j ∈ range n) : Integrable fun x => c j * (G (a j) (C j) x * gradSq (ev q) x) :=
    ((r.slow_mul (t j hj).slow).const_mul _).integrable
  have k : ∑ j ∈ range n, c j * ∫ x, G (a j) (C j) x * gradSq (ev q) x ≤ l * ∫ x, gradSq (ev q) x := by
    simp only [← integral_const_mul]
    --> ⊢ ∑ x ∈ range n, ∫ (a_1 : Space), c x * (G (a x) (C x) a_1 * gradSq (ev q) a_1) ≤ ∫ (a : Space), l * gradSq (ev q) a
    rw [← integral_finsetSum _ i]
    --> ⊢ ∫ (a_1 : Space), ∑ i ∈ range n, c i * (G (a i) (C i) a_1 * gradSq (ev q) a_1) ≤ ∫ (a : Space), l * gradSq (ev q) a
    refine integral_mono (integrable_finsetSum _ i) (r.const_mul l).integrable fun x => ?_
    --> x : Space  ⊢ ∑ i ∈ range n, c i * (G (a i) (C i) x * gradSq (ev q) x) ≤ l * gradSq (ev q) x
    simp only [← mul_assoc, ← sum_mul]
    --> ⊢ (∑ i ∈ range n, c i * G (a i) (C i) x) * gradSq (ev q) x ≤ l * gradSq (ev q) x
    exact mul_le_mul_of_nonneg_right (h x) (by unfold gradSq; /-> ⊢ 0 ≤ ∑ k, pd (unit k) (ev q) x ^ 2 -/ positivity)
  rw [pot_sum _ fun j hj => (t j hj).weight.const_mul _, kin_self, ← mul_div_assoc]
  --> ⊢ ∑ i ∈ range n, ((pot fun x => c i * a i * G (a i) (C i) x) q) q ≤ (l * ∫ (x : Space), gradSq (ev q) x) / 2 + …
  grw [← k]
  --> ⊢ … ≤ (∑ j ∈ range n, c j * ∫ (x : Space), G (a j) (C j) x * gradSq (ev q) x) / 2 + …
  rw [sum_div, ← sum_add_distrib]
  --> ⊢ … ≤ ∑ x ∈ range n, ((c x * ∫ (x_1 : Space), G (a x) (C x) x_1 * gradSq (ev q) x_1) / 2 + c x * a x / vol (a x) * (ov (gs (a x) (C x))) q ^ 2)
  refine suml fun j hj => ?_
  --> j : ℕ;  hj : j < n
  --> ⊢ ((pot fun x => c j * a j * G (a j) (C j) x) q) q ≤ (c j * ∫ (x : Space), G (a j) (C j) x * gradSq (ev q) x) / 2 + c j * a j / vol (a j) * (ov (gs (a j) (C j))) q ^ 2
  rw [pot_mul (t j (mem_range.2 hj)).weight]
  --> ⊢ c j * a j * ((pot fun x => G (a j) (C j) x) q) q ≤ …
  linear_combination mul_le_mul_of_nonneg_left (poincare1 (ha j hj).1 (C j) q) (ha j hj).2.le

theorem pot_mono {V W : Space → ℝ} (hV : Weight V) (hW : Weight W) (h : ∀ᵐ x, V x ≤ W x) (q : TF) : pot V q q ≤ pot W q q := by
  rw [pot_apply hV, pot_apply hW]
  --> ⊢ ∫ (x : Space), V x * (ev q x * ev q x) ≤ ∫ (x : Space), W x * (ev q x * ev q x)
  refine integral_mono_ae (by fun_prop) (by fun_prop) ?_
  --> ⊢ (fun x => V x * (ev q x * ev q x)) ≤ᵐ[volume] fun x => W x * (ev q x * ev q x)
  filter_upwards [h] with x hx using mul_le_mul_of_nonneg_right hx (mul_self_nonneg _)

theorem channel {V W0 W1 W2 D : Space → ℝ} (hV : Weight V) (h0 : Weight W0) (h1 : Weight W1) (h2 : Weight W2) (hD : Weight D)
    (h : ∀ᵐ x, 0 < W0 x ∧ D x = 1 / W0 x ∧ W1 x = W0 x * V x ∧ W2 x = W0 x * V x ^ 2) (p f q : TF) :
    2 * ov f q + 2 * pot W1 p f ≤ pot W2 p p + pot W0 f f + 2 * pot V p q + pot D q q := by
  have i {V : Space → ℝ} (h : Weight V) (f g : TF) : Integrable fun x => V x * (ev f x * ev g x) := by fun_prop
  have j := i (.const 1) f q
  --> j : Integrable (fun x => 1 * (ev f x * ev q x)) volume
  rw [ov, pot_apply (.const 1), pot_apply hV, pot_apply h0, pot_apply h1, pot_apply h2, pot_apply hD]
  --> ⊢ (2 * ∫ (x : Space), 1 * (ev f x * ev q x)) + 2 * ∫ (x : Space), W1 x * (ev p x * ev f x) ≤ (((∫ (x : Space), W2 x * (ev p x * ev p x)) + ∫ (x : Space), W0 x * (ev f x * ev f x)) + 2 * ∫ (x : Space), V x * (ev p x * ev q x)) + ∫ (x : Space), D x * (ev q x * ev q x)
  simp only [← integral_const_mul]
  --> ⊢ (∫ (a : Space), 2 * (1 * (ev f a * ev q a))) + ∫ (a : Space), 2 * (W1 a * (ev p a * ev f a)) ≤ (… + ∫ (a : Space), 2 * (V a * (ev p a * ev q a))) + …
  have a := (i h2 p p).fun_add (i h0 f f)
  --> a : Integrable (fun i => W2 i * (ev p i * ev p i) + W0 i * (ev f i * ev f i)) volume
  have b := a.fun_add ((i hV p q).const_mul 2)
  --> b : Integrable (fun i => W2 i * (ev p i * ev p i) + W0 i * (ev f i * ev f i) + 2 * (V i * (ev p i * ev q i))) volume
  rw [← integral_add (j.const_mul 2) ((i h1 p f).const_mul 2), ← integral_add (i h2 p p) (i h0 f f),
    ← integral_add a ((i hV p q).const_mul 2), ← integral_add b (i hD q q)]
  --> ⊢ ∫ (a : Space), 2 * (1 * (ev f a * ev q a)) + 2 * (W1 a * (ev p a * ev f a)) ≤ ∫ (a : Space), W2 a * (ev p a * ev p a) + W0 a * (ev f a * ev f a) + 2 * (V a * (ev p a * ev q a)) + D a * (ev q a * ev q a)
  refine integral_mono_ae ((j.const_mul 2).add ((i h1 p f).const_mul 2)) (b.add (i hD q q)) ?_
  --> ⊢ (fun a => …) ≤ᵐ[volume] fun a => …
  filter_upwards [h] with x ⟨w, e1, e2, e3⟩
  --> x : Space;  w : 0 < W0 x;  e1 : D x = 1 / W0 x;  e2 : W1 x = W0 x * V x;  e3 : W2 x = W0 x * V x ^ 2
  --> ⊢ 2 * (1 * (ev f x * ev q x)) + 2 * (W1 x * (ev p x * ev f x)) ≤ W2 x * (ev p x * ev p x) + W0 x * (ev f x * ev f x) + 2 * (V x * (ev p x * ev q x)) + D x * (ev q x * ev q x)
  rw [e1, e2, e3, ← sub_nonneg]
  --> ⊢ 0 ≤ W0 x * V x ^ 2 * (ev p x * ev p x) + W0 x * (ev f x * ev f x) + 2 * (V x * (ev p x * ev q x)) + 1 / W0 x * (ev q x * ev q x) - (2 * (1 * (ev f x * ev q x)) + 2 * (W0 x * V x * (ev p x * ev f x)))
  refine le_of_le_of_eq (by positivity : 0 ≤ (W0 x * (V x * ev p x - ev f x) + ev q x) ^ 2 / W0 x) ?_
  --> ⊢ (W0 x * (V x * ev p x - ev f x) + ev q x) ^ 2 / W0 x = …
  field_simp; /-> ⊢ … = W0 x * (W0 x * (V x ^ 2 * ev p x ^ 2 + ev f x ^ 2) + V x * ev p x * ev q x * 2) + ev q x ^ 2 - W0 x * ev f x * 2 * (ev q x + W0 x * V x * ev p x) -/ ring
end My
end
end

-- Module Prim
def Prim.Facts : Prop :=
  (∀ «i» : ℕ, «i» < Numerics.«norb» → ((0 : ℝ) < (Numerics.«orbW» «i» «i»))) ∧
  (∀ «p» : ℕ, «p» < Numerics.«norb» → (((Numerics.«orbP» «p») < (2 : ℕ)) ∧ (∀ «u» : ℕ, «u» < Numerics.«nao» → (((«u» / (85 : ℕ)) = (Numerics.«orbP» «p»)) ∨ ((Numerics.«orbU» «p» «u») = (0 : ℝ)))))) ∧
  True
section
set_option maxHeartbeats 100000
noncomputable section
namespace My
open QM Real Finset Numerics

theorem mA_pos (i) : 0 < mA i := by unfold mA; /-> ⊢ 0 < if 0 < mA0 i then mA0 i else 1 -/ split <;> simp [*]
def Mp (i m : ℕ) : Space := !₂[mX i, mY i, mZs i m]
def pg (i m : ℕ) : TF := gs (mA i) (Mp i m)
theorem rf_pg0 (i) : rf (pg i 0) = pg i 1 := by simp [pg, rf_gs, Mp, mir_apply, mZs]
theorem rf_pg1 (i) : rf (pg i 1) = pg i 0 := by rw [← rf_pg0, rf_rf]
theorem md2_eq (i j m) : ‖Mp i 0 - Mp j m‖ ^ 2 = md2 i j m := by simp [nsq, md2, Mp, mZs]
def bf (s i : ℕ) : TF := mW i • sy s (pg i 0)
theorem bf_par (s i) : bf s i ∈ Par s := Submodule.smul_mem _ _ (sy_par _ _)
variable {Φ : Bil}
theorem Nice.bf (h : Nice Φ) (s i j) : Φ (bf s i) (bf s j) = symc s i j (Φ (pg i 0) (pg j 0)) (Φ (pg i 0) (pg j 1)) := by
  simp only [My.bf, map_smul, LinearMap.smul_apply, h.sy, rf_pg0, symc, smul_eq_mul]; /-> ⊢ mW j * (mW i * (((Φ (pg i 0)) (pg j 0) + sgn s * (Φ (pg i 0)) (pg j 1)) / 2)) = mW i * mW j * (((Φ (pg i 0)) (pg j 0) + sgn s * (Φ (pg i 0)) (pg j 1)) / 2) -/ ring
theorem Nice.sort (h : Nice Φ) (f : ℕ → TF) (i j) : Φ (f i) (f j) = Φ (f (max i j)) (f (min i j)) := by
  rcases le_total i j with l | l <;> simp [l, h.1 (f j)]
theorem kS_eq (s i j) : ov (bf s i) (bf s j) = kS s i j := by
  simp only [nice_ov.bf, pg, ov_gs (mA_pos _) (mA_pos _), md2_eq, kS]
def ao (u : ℕ) : TF := bf (u / 85) (u % 85)
theorem ao_par (u) : ao u ∈ Par (u / 85) := bf_par _ _
theorem aoS_eq {u v} (hu : u < nao) (hv : v < nao) : ov (ao u) (ao v) = aoS u v := by
  unfold aoS; split_ifs with e
  --> e : u / 85 = v / 85  ⊢ (ov (ao u)) (ao v) = kS (u / 85) (u % 85) (v % 85)
  · rw [ao, ao, ← e, kS_eq]
  --> e : ¬u / 85 = v / 85  ⊢ (ov (ao u)) (ao v) = 0
  · exact nice_ov.zero (ao_par u) (ao_par v) (by unfold nao nodd at *; /-> hu : u < 85 + min (size 0) 85;  hv : v < 85 + min (size 0) 85  ⊢ u / 85 % 2 ≠ v / 85 % 2 -/ omega)
def orb (p : ℕ) : TF := ∑ u ∈ range nao, orbU p u • ao u
theorem orb_on (h : Prim.Facts) {p q} (hp : p < norb) (hq : q < norb) : ov (orb p) (orb q) = if p = q then 1 else 0 := by
  have := orbitals_of_gramSchmidt (M := nao) (n := norb) (b := fun u => ev (ao u)) (U := orbU) (fun _ _ => trial_ev _) aoS orbC orbW
    (fun u hu v hv => by rw [← ov_apply, aoS_eq hu hv]) (fun j _ i _ => by rw [orbW]; rfl) (fun i p => by rw [orbU]) h.1
  --> this : Orbitals norb (combine nao (fun u => ev (ao u)) orbU)
  rw [← this.overlap p hp q hq, ov_apply]; /-> ⊢ ∫ (x : Space), ev (orb p) x * ev (orb q) x = ∫ (y : Space), combine nao (fun u => ev (ao u)) orbU p y * combine nao (fun u => ev (ao u)) orbU q y -/ simp only [orb, ev_sum, ev_smul, combine]
theorem npr_le {s j} (hs : s < 2) (hj : j < npr s) : 85 * s + j < nao ∧ (85 * s + j) / 85 = s ∧ (85 * s + j) % 85 = j := by
  unfold npr nodd at hj; unfold nao nodd; /-> hj : j < if s = 0 then 85 else min (size 0) 85  ⊢ 85 * s + j < 85 + min (size 0) 85 ∧ (85 * s + j) / 85 = s ∧ (85 * s + j) % 85 = j -/ split at hj <;> omega
theorem sum_ao {M : Type*} [AddCommMonoid M] (F : ℕ → M) :
    ∑ u ∈ range nao, F u = ∑ s ∈ range 2, ∑ j ∈ range (npr s), F (85 * s + j) := by
  rw [sum2, show nao = npr 0 + npr 1 from rfl, sum_range_add]; simp only [mul_zero, zero_add]; /-> ⊢ ∑ x ∈ range (npr 0), F x + ∑ x ∈ range (npr 1), F (npr 0 + x) = ∑ x ∈ range (npr 0), F x + ∑ j ∈ range (npr 1), F (85 * 1 + j) -/ rfl
theorem sum_par {M : Type*} [AddCommMonoid M] {F : ℕ → M} {s} (hs : s < 2) (h : ∀ u < nao, u / 85 ≠ s → F u = 0) :
    ∑ u ∈ range nao, F u = ∑ j ∈ range (npr s), F (85 * s + j) := by
  rw [sum_ao]
  --> ⊢ ∑ s ∈ range 2, ∑ j ∈ range (npr s), F (85 * s + j) = ∑ j ∈ range (npr s), F (85 * s + j)
  refine sum_eq_single_of_mem s (mem_range.2 hs) fun t ht n => sumz fun j hj => ?_
  --> t : ℕ;  ht : t ∈ range 2;  n : t ≠ s;  j : ℕ;  hj : j < npr t  ⊢ F (85 * t + j) = 0
  have := npr_le (mem_range.1 ht) hj
  --> this : 85 * t + j < nao ∧ (85 * t + j) / 85 = t ∧ (85 * t + j) % 85 = j
  exact h _ this.1 (by omega)
theorem orb_eq (h : Prim.Facts) {p} (hp : p < norb) :
    orb p = ∑ j ∈ range (npr (orbP p)), orbU p (85 * orbP p + j) • ao (85 * orbP p + j) :=
  sum_par (h.2.1 p hp).1 fun u hu n => by rw [((h.2.1 p hp).2 u hu).resolve_left n, zero_smul]
theorem ao_eq {s j} (hs : s < 2) (hj : j < npr s) : ao (85 * s + j) = bf s j := by
  rw [ao, (npr_le hs hj).2.1, (npr_le hs hj).2.2]
theorem par_sum {s n} {c : ℕ → ℝ} {f : ℕ → TF} (h : ∀ i < n, f i ∈ Par s) : ∑ i ∈ range n, c i • f i ∈ Par s :=
  Submodule.sum_mem _ fun i hi => Submodule.smul_mem _ _ (h i (mem_range.1 hi))
theorem orb_par (h : Prim.Facts) {p} (hp : p < norb) : orb p ∈ Par (orbP p) := by
  rw [orb_eq h hp]; /-> ⊢ ∑ j ∈ range (npr (orbP p)), orbU p (85 * orbP p + j) • ao (85 * orbP p + j) ∈ Par (orbP p) -/ exact par_sum fun j hj => by rw [ao_eq (h.2.1 p hp).1 hj]; /-> j : ℕ;  hj : j < npr (orbP p)  ⊢ bf (orbP p) j ∈ Par (orbP p) -/ exact bf_par _ _
end My
end
end

-- Module Util
section
set_option maxHeartbeats 100000
noncomputable section
namespace My
open QM Real Finset Numerics

theorem quad_bil {M : Type*} [AddCommGroup M] [Module ℝ M] (Φ : M →ₗ[ℝ] M →ₗ[ℝ] ℝ) (n : ℕ) (c : ℕ → ℝ) (f g : ℕ → M) :
    quad n (fun i j => Φ (f i) (g j)) c = Φ (∑ i ∈ range n, c i • f i) (∑ j ∈ range n, c j • g j) := (bil_sum ..).symm
theorem psd_half {n} {A : ℕ → ℕ → ℝ} (h : psd n fun i j => if j < i then 2 * A i j else if i = j then A i j else 0)
    (s : ∀ i < n, ∀ j < n, A i j = A j i) : psd n A := …  -- left out, as it's much like another proof

theorem dual_factor {n : ℕ} {B : ℕ → ℕ → ℝ} (s : ∀ i j, B i j = B j i) {ε : ℝ} (hε : 0 < ε) (f : ℕ → TF) (Q : TF → ℝ) (z : Q 0 = 0)
    (h : ∀ u (y : ℕ → ℝ), 2 * ∑ m ∈ range n, y m * ov (f m) u - quad n B y ≤ Q u) :
    ∃ (g : Fin n → TF) (L : ℕ → Fin n → ℝ), (∀ i < n, f i = ∑ k, L i k • g k ∧
      ∀ j < n, ∑ k, L i k * L j k = B i j + if i = j then ε else 0) ∧ ∀ u, ∑ k, ov (g k) u ^ 2 ≤ Q u := by
  have p (y) : 0 ≤ quad n B y := by simpa [z] using h 0 y
  have q (y) : quad n (fun i j => B i j + if i = j then ε else 0) y = quad n B y + ∑ i ∈ range n, ε * y i ^ 2 := by
    rw [quad_add, quad_diagonal (d := fun _ => ε)]
  obtain ⟨L, hL⟩ := psd_factor (n := n) (A := fun i j => B i j + if i = j then ε else 0)
    (fun y => le_of_le_of_eq (add_nonneg (p y) (by positivity)) (q y).symm) (fun i _ j _ => by simp only [s i j, eq_comm (a := i)])
  --> L : ℕ → Fin n → ℝ;  hL : ∀ i < n, ∀ j < n, (B i j + if i = j then ε else 0) = ∑ a, L i a * L j a
  let M : Matrix (Fin n) (Fin n) ℝ := .of fun i k => L i k
  let ex (y : Fin n → ℝ) (i : ℕ) : ℝ := if h : i < n then y ⟨i, h⟩ else 0
  have r (y : Fin n → ℝ) : quad n B (ex y) + ∑ i, ε * y i ^ 2 = ∑ k, Matrix.vecMul y M k ^ 2 := by
    have := q (ex y)
    --> this : quad n (fun i j => B i j + if i = j then ε else 0) (ex y) = quad n B (ex y) + ∑ i ∈ range n, ε * ex y i ^ 2
    rw [quad_congr hL, quad_sum] at this
    --> this : ∑ a, quad n (fun i j => L i a * L j a) (ex y) = quad n B (ex y) + ∑ i ∈ range n, ε * ex y i ^ 2
    simp only [quad_outer] at this
    --> this : ∑ x, (∑ i ∈ range n, L i x * ex y i) * ∑ i ∈ range n, L i x * ex y i = …
    simpa [sum_range, ex, Matrix.vecMul, dotProduct, M, sq, mul_comm] using this.symm
  have u : IsUnit M.det := by
    rw [isUnit_iff_ne_zero, Ne, ← Matrix.exists_vecMul_eq_zero_iff]
    --> ⊢ ¬∃ v, v ≠ 0 ∧ Matrix.vecMul v M = 0
    rintro ⟨y, n0, e⟩
    --> y : Fin n → ℝ;  n0 : y ≠ 0;  e : Matrix.vecMul y M = 0  ⊢ False
    obtain ⟨i, hi⟩ := Function.ne_iff.1 n0
    --> i : Fin n;  hi : y i ≠ 0 i
    have hi : y i ≠ 0 := hi
    have a := r y; simp only [e, Pi.zero_apply, zero_pow two_ne_zero, sum_const_zero] at a
    --> a : quad n B (ex y) + ∑ i, ε * y i ^ 2 = 0
    have : 0 < ∑ i, ε * y i ^ 2 := sum_pos' (fun _ _ => by positivity) ⟨i, mem_univ _, by positivity⟩
    linarith [p (ex y)]
  let g (k : Fin n) : TF := ∑ j, M⁻¹ k j • f j
  have e (i : Fin n) : f i = ∑ k, M i k • g k := by
    simp only [g, smul_sum, smul_smul]; rw [sum_comm]
    --> ⊢ f ↑i = ∑ y, ∑ x, (M i x * M⁻¹ x y) • f ↑y
    simp only [← sum_smul, ← Matrix.mul_apply, M.mul_nonsing_inv u, Matrix.one_apply]; /-> ⊢ f ↑i = ∑ x, (if i = x then 1 else 0) • f ↑x -/ simp
  refine ⟨g, L, fun i hi => ⟨e ⟨i, hi⟩, fun j hj => (hL i hi j hj).symm⟩, fun w => ?_⟩
  --> w : TF  ⊢ ∑ k, (ov (g k)) w ^ 2 ≤ Q w
  obtain ⟨y, hy⟩ : ∃ y, Matrix.vecMul y M = fun k => ov (g k) w :=
    ⟨Matrix.vecMul (fun k => ov (g k) w) M⁻¹, by rw [Matrix.vecMul_vecMul, M.nonsing_inv_mul u, Matrix.vecMul_one]⟩
  have a := r y; rw [hy] at a
  --> a : quad n B (ex y) + ∑ i, ε * y i ^ 2 = ∑ k, (fun k => (ov (g k)) w) k ^ 2
  have b : ∑ m ∈ range n, ex y m * ov (f m) w = ∑ k, ov (g k) w ^ 2 := by
    simp only [sum_range, ex, Fin.is_lt, dite_true, e, sum_l, mul_sum]; rw [sum_comm]
    --> ⊢ ∑ y_1, ∑ x, y ⟨↑x, ⋯⟩ * (M x y_1 * (ov (g y_1)) w) = ∑ k, (ov (g k)) w ^ 2
    refine sum_congr rfl fun k _ => ?_
    --> k : Fin n;  x✝ : k ∈ univ  ⊢ ∑ x, y ⟨↑x, ⋯⟩ * (M x k * (ov (g k)) w) = (ov (g k)) w ^ 2
    simp only [← mul_assoc, ← sum_mul, sq]; /-> ⊢ (∑ i, y ⟨↑i, ⋯⟩ * M i k) * (ov (g k)) w = (ov (g k)) w * (ov (g k)) w -/ exact congrArg (· * _) (congrFun hy k)
  linarith [h w (ex y), (by positivity : 0 ≤ ∑ i, ε * y i ^ 2)]
end My
end
end

-- Module One
def One.Facts : Prop :=
  ((0 : ℝ) < Numerics.«tkin») ∧
  (∀ «k» : ℕ, «k» < (Numerics.«npo») → (((Numerics.«mA» (Numerics.«nex» + «k»)) = (Numerics.«poA» «k»)) ∧ (((Numerics.«mX» (Numerics.«nex» + «k»)) = (Numerics.«gpos» (Numerics.«poN» «k» (0 : ℕ)))) ∧ (((Numerics.«mY» (Numerics.«nex» + «k»)) = … (the rest restates the numerics in Lean)
section
set_option maxHeartbeats 100000
noncomputable section
namespace My
open QM Real Finset Numerics

def bpot (e : ℕ) (x : Space) : ℝ := if e < 9 then (if e % 3 = 0 then 1 / ‖x - Rn (e / 3)‖ else ‖x - Rn (e / 3)‖ ^ (e % 3))
  else if e = 9 then Uf x else if e = 10 then Uf x ^ 2 else 1
theorem wt_pow (R : Space) (k : ℕ) : Weight fun x : Space => ‖x - R‖ ^ k := by fun_prop
theorem wt_bpot (he : Env.Facts) (e) : Weight (bpot e) :=
  .ite (.ite (wt_inv _) (wt_pow ..)) (.ite (trial_U he).weight (.ite ((trial_U he).pow 2).weight (.const 1)))
def bas (e : ℕ) : Bil := if e = 12 then kin else pot (bpot e)
theorem nice_bas (he : Env.Facts) (e) : Nice (bas e) := by
  unfold bas; split; /-> h✝ : e = 12  ⊢ Nice kin -/ exacts [nice_kin, nice_pot (wt_bpot he e) fun x => by simp only [bpot, U_mir, norm_mir_Rn]]
theorem avg_eq (he : Env.Facts) (e) {p : ℝ} (hp : 0 < p) (P : Space) : av (bpot e) p P = avg e p (P 0) (P 1) (P 2) := by
  have g (a : ℕ) (ha : a ∈ range ncl) := (he.2.2.1 a (mem_range.1 ha)).2.2.2
  --> g : ∀ a ∈ range ncl, 0 < uG a
  unfold bpot avg
  by_cases a : e < 9
  --> a : e < 9  ⊢ (long)
  · have d : ‖P - Rn (e / 3)‖ ^ 2 = dist2 (P 0 - nucX (e / 3)) (P 1 - nucY (e / 3)) (P 2) := by simp [nsq, Rn]
    simp only [a, if_true, radial, ← d]
    --> ⊢ av (fun x => if e % 3 = 0 then 1 / ‖x - Rn (e / 3)‖ else ‖x - Rn (e / 3)‖ ^ (e % 3)) p P = if e % 3 = 0 then soft (1 / p) (‖P - Rn (e / 3)‖ ^ 2) else if e % 3 = 1 then mean1 (1 / p) (‖P - Rn (e / 3)‖ ^ 2) (soft (1 / p) (‖P - Rn (e / 3)‖ ^ 2)) else ‖P - Rn (e / 3)‖ ^ 2 + 3 / 2 * (1 / p)
    rcases (by omega : e % 3 = 0 ∨ e % 3 = 1 ∨ e % 3 = 2) with h | h | h <;> simp only [h, Nat.reduceEqDiff, ↓reduceIte]
    --> h : e % 3 = 0  ⊢ av (fun x => 1 / ‖x - Rn (e / 3)‖) p P = soft (1 / p) (‖P - Rn (e / 3)‖ ^ 2)
    exacts [av_inv _ _ hp, av_pow _ _ hp 1, av_pow _ _ hp 2]
  --> a : ¬e < 9  ⊢ (long)
  by_cases b : e = 9
  --> b : e = 9  ⊢ (long)
  · simp only [if_neg a, if_pos b, Uf]
    --> ⊢ av (fun x => ∑ a ∈ range ncl, uC a * G (uG a) (Cl a) x) p P = (∑ x ∈ range ncl, uC x * ovl (uG x) p (dist2 (clX x - P.ofLp 0) (clY x - P.ofLp 1) (-P.ofLp 2))) / vol p
    rw [av_sum _ _ (fun a ha => (trial_G (g a ha) _).weight) hp, sum_div]
    --> ⊢ ∑ i ∈ range ncl, uC i * av (fun x => G (uG i) (Cl i) x) p P = ∑ i ∈ range ncl, uC i * ovl (uG i) p (dist2 (clX i - P.ofLp 0) (clY i - P.ofLp 1) (-P.ofLp 2)) / vol p
    exact sum_congr rfl fun a ha => by rw [av_G (g a ha) hp]; /-> a : ℕ;  ha : a ∈ range ncl  ⊢ uC a * (ovl (uG a) p (‖Cl a - P‖ ^ 2) / vol p) = uC a * ovl (uG a) p (dist2 (clX a - P.ofLp 0) (clY a - P.ofLp 1) (-P.ofLp 2)) / vol p -/ simp [nsq, Cl, mul_div_assoc]
  --> b : ¬e = 9  ⊢ (long)
  by_cases c : e = 10
  --> c : e = 10  ⊢ (long)
  · have (x : Space) : Uf x ^ 2 = ∑ a ∈ range ncl, uC a * ∑ b ∈ range ncl, uuC a b * G (uG a + uG b) !₂[uuX a b, uuY a b, 0] x := by
      rw [sq, Uf, sum_mul_sum]; simp only [mul_sum]
      --> ⊢ ∑ i ∈ range ncl, ∑ j ∈ range ncl, uC i * G (uG i) (Cl i) x * (uC j * G (uG j) (Cl j) x) = ∑ x_1 ∈ range ncl, ∑ i ∈ range ncl, uC x_1 * (uuC x_1 i * G (uG x_1 + uG i) !₂[uuX x_1 i, uuY x_1 i, 0] x)
      refine sum_congr rfl fun a ha => sum_congr rfl fun b hb => ?_
      --> a : ℕ;  ha : a ∈ range ncl;  b : ℕ;  hb : b ∈ range ncl
      --> ⊢ uC a * G (uG a) (Cl a) x * (uC b * G (uG b) (Cl b) x) = uC a * (uuC a b * G (uG a + uG b) !₂[uuX a b, uuY a b, 0] x)
      rw [mul_mul_mul_comm, G_mul (add_pos (g a ha) (g b hb))]; /-> ⊢ uC a * uC b * (rexp (-(uG a * uG b / (uG a + uG b) * ‖Cl a - Cl b‖ ^ 2)) * G (uG a + uG b) (cen (uG a) (Cl a) (uG b) (Cl b)) x) = … -/ simp [uuC, nsq, cen, Cl, uuX, uuY, mul_assoc]
    have w (a : ℕ) (ha : a ∈ range ncl) (b : ℕ) (hb : b ∈ range ncl) := (trial_G (add_pos (g a ha) (g b hb)) !₂[uuX a b, uuY a b, 0]).weight
    --> w : ∀ a ∈ range ncl, ∀ b ∈ range ncl, Weight fun x => G (uG a + uG b) !₂[uuX a b, uuY a b, 0] x
    --> ⊢ (long)
    simp only [if_neg a, if_neg b, if_pos c, this]
    --> ⊢ av (fun x => ∑ a ∈ range ncl, uC a * ∑ b ∈ range ncl, uuC a b * G (uG a + uG b) !₂[uuX a b, uuY a b, 0] x) p P = (∑ x ∈ range ncl, uC x * ∑ x_1 ∈ range ncl, uuC x x_1 * ovl (uG x + uG x_1) p (dist2 (uuX x x_1 - P.ofLp 0) (uuY x x_1 - P.ofLp 1) (-P.ofLp 2))) / vol p
    rw [av_sum _ _ (fun a ha => .sum _ fun b hb => (w a ha b hb).const_mul _) hp, sum_div]
    --> ⊢ ∑ i ∈ range ncl, uC i * av (fun x => ∑ i_1 ∈ range ncl, uuC i i_1 * G (uG i + uG i_1) !₂[uuX i i_1, uuY i i_1, 0] x) p P = ∑ i ∈ range ncl, (uC i * ∑ x ∈ range ncl, uuC i x * ovl (uG i + uG x) p (dist2 (uuX i x - P.ofLp 0) (uuY i x - P.ofLp 1) (-P.ofLp 2))) / vol p
    refine sum_congr rfl fun a ha => ?_
    --> a : ℕ;  ha : a ∈ range ncl
    --> ⊢ uC a * av (fun x => ∑ i ∈ range ncl, uuC a i * G (uG a + uG i) !₂[uuX a i, uuY a i, 0] x) p P = (uC a * ∑ x ∈ range ncl, uuC a x * ovl (uG a + uG x) p (dist2 (uuX a x - P.ofLp 0) (uuY a x - P.ofLp 1) (-P.ofLp 2))) / vol p
    rw [av_sum _ _ (w a ha) hp, mul_div_assoc, sum_div]; congr 1
    --> ⊢ ∑ i ∈ range ncl, uuC a i * av (fun x => …) p P = ∑ i ∈ range ncl, uuC a i * ovl (uG a + uG i) p (dist2 (uuX a i - P.ofLp 0) (uuY a i - P.ofLp 1) (-P.ofLp 2)) / vol p
    exact sum_congr rfl fun b hb => by rw [av_G (add_pos (g a ha) (g b hb)) hp]; /-> b : ℕ;  hb : b ∈ range ncl  ⊢ uuC a b * (ovl (uG a + uG b) p (‖!₂[uuX a b, uuY a b, 0] - P‖ ^ 2) / vol p) = uuC a b * ovl (uG a + uG b) p (dist2 (uuX a b - P.ofLp 0) (uuY a b - P.ofLp 1) (-P.ofLp 2)) / vol p -/ simp [nsq, mul_div_assoc]
  --> c : ¬e = 10  ⊢ (long)
  simp only [if_neg a, if_neg b, if_neg c, av, one_mul, int_G hp, div_self (vol_pos hp).ne']
def bb (s j : ℕ) : TF := bf s (oB + j)
theorem kBs_eq (he : Env.Facts) (s i j e) : bas e (bb s i) (bb s j) = kBs s i j e := by
  have (i j m : ℕ) : bas e (pg i 0) (pg j m) = kbase e i j m := by
    unfold bas kbase pg; split
    --> h✝ : e = 12
    --> ⊢ (kin (gs (mA i) (Mp i 0))) (gs (mA j) (Mp j m)) = ovl (mA i) (mA j) (md2 i j m) * (mA i * mA j / (mA i + mA j) * (3 - 2 * (mA i * mA j / (mA i + mA j)) * md2 i j m))
    · rw [kin_gs (mA_pos _) (mA_pos _), md2_eq]
    --> h✝ : ¬e = 12
    --> ⊢ ((pot (bpot e)) (gs (mA i) (Mp i 0))) (gs (mA j) (Mp j m)) = ovl (mA i) (mA j) (md2 i j m) * avg e (mA i + mA j) ((mA i * mX i + mA j * mX j) / (mA i + mA j)) ((mA i * mY i + mA j * mY j) / (mA i + mA j)) ((mA i * mZ i + mA j * mZs j m) / (mA i + mA j))
    · rw [pot_gs (wt_bpot he e) (mA_pos _) (mA_pos _), md2_eq, avg_eq he e (add_pos (mA_pos _) (mA_pos _))]
      --> ⊢ ovl (mA i) (mA j) (md2 i j m) * avg e (mA i + mA j) ((cen (mA i) (Mp i 0) (mA j) (Mp j m)).ofLp 0) ((cen (mA i) (Mp i 0) (mA j) (Mp j m)).ofLp 1) ((cen (mA i) (Mp i 0) (mA j) (Mp j m)).ofLp 2) = …
      simp [cen, Mp, mZs]
  rw [(nice_bas he e).sort (bb s), bb, bb, (nice_bas he e).bf, this, this]
  --> ⊢ symc s (oB + max i j) (oB + min i j) (kbase e (oB + max i j) (oB + min i j) 0) (kbase e (oB + max i j) (oB + min i j) 1) = kBs s i j e
  simp only [kBs, kB, min_le_max, if_true]
def Phi (f : ℕ) : Bil := if f < 3 then chA f • bas (3 * f + 1) + chB f • bas (3 * f + 2) else if f = 3 then (1 / del0) • bas 11
  else if f < 7 then (2 * nucZ (f - 4)) • (chA (f - 4) • bas 11 + chB (f - 4) • bas (3 * (f - 4) + 1)) else if f = 7 then (-2 / del0) • bas 9
  else (1 / tkin - 1) • bas 12 + elev • bas 11 + (-1 : ℝ) • bas 9 + (1 / del0) • bas 10 +
    ∑ a ∈ range 3, ((nucZ a + nucZ a ^ 2 * chA a) • bas (3 * a) + (nucZ a ^ 2 * chB a) • bas 11)
theorem kPhi_eq (he : Env.Facts) (s f i j) : Phi f (bb s i) (bb s j) = kPhi s f i j := by
  unfold Phi kPhi
  split_ifs <;> simp only [LinearMap.add_apply, LinearMap.smul_apply, LinearMap.sum_apply, smul_eq_mul, kBs_eq he]

/-- The screened one-body form, less its threshold. -/
def FF : Bil := kin + ∑ a ∈ range 3, (-nucZ a) • bas (3 * a) + bas 9 + (-elev) • ov
theorem nice_FF (he : Env.Facts) : Nice FF := by
  have := nice_bas he
  --> this : ∀ (e : ℕ), Nice (bas e)
  rw [FF, sum3]
  --> ⊢ Nice (kin + (-nucZ 0 • bas (3 * 0) + -nucZ 1 • bas (3 * 1) + -nucZ 2 • bas (3 * 2)) + bas 9 + -elev • ov)
  exact ((nice_kin.add ((((this _).smul _).add ((this _).smul _)).add ((this _).smul _))).add (this _)).add (nice_ov.smul _)
theorem FF_apply (f g) : FF f g = kin f g + ∑ a ∈ range 3, -nucZ a * bas (3 * a) f g + bas 9 f g + -elev * ov f g := by
  simp only [FF, LinearMap.add_apply, LinearMap.smul_apply, LinearMap.sum_apply, smul_eq_mul]
theorem bas_r {a} (ha : a < 3) : bas (3 * a) = pot (fun x => 1 / ‖x - Rn a‖) ∧ bas (3 * a + 1) = pot (fun x => ‖x - Rn a‖ ^ 1) ∧
    bas (3 * a + 2) = pot (fun x => ‖x - Rn a‖ ^ 2) := by interval_cases a <;> exact ⟨rfl, rfl, rfl⟩
theorem bas9 : bas 9 = pot Uf := rfl
theorem bas10 : bas 10 = pot fun x => Uf x ^ 2 := rfl
theorem bas11 : bas 11 = ov := rfl
theorem bas12 : bas 12 = kin := rfl
theorem pot_const (c : ℝ) (f g) : pot (fun _ => c) f g = c * ov f g := by rw [ov, ← pot_mul (.const 1), mul_one]
theorem wt_Dn (h : Oct.Facts) {a} (ha : a < 3) : Weight (Dn a) := by
  obtain ⟨A, B, -⟩ := h.2.2.2.1 a ha
  --> A : 0 < chA a;  B : 0 < chB a
  refine ((wt_inv (Rn a)).const_mul (1 / chA a)).mono (Measurable.aestronglyMeasurable (by unfold Dn; fun_prop)) fun x => ?_
  --> x : Space  ⊢ |Dn a x| ≤ 1 / chA a * (1 / ‖x - Rn a‖)
  rw [Dn, abs_of_nonneg (by positivity), one_div_mul_one_div]
  --> ⊢ 1 / (chA a * ‖x - Rn a‖ + chB a * ‖x - Rn a‖ ^ 2) ≤ 1 / (chA a * ‖x - Rn a‖)
  rcases (norm_nonneg (x - Rn a)).eq_or_lt with e | e
  --> e : 0 = ‖x - Rn a‖
  · simp [← e]
  --> e : 0 < ‖x - Rn a‖
  · exact one_div_le_one_div_of_le (by positivity) (le_add_of_nonneg_right (by positivity))

theorem base_ineq (he : Env.Facts) (ho : Oct.Facts) (h : One.Facts) {s} (hs : s < 2) {q} (hq : q ∈ Par s) :
    tkin * kin q q + ∑ a ∈ range 3, pot (Dn a) q q + del0 * ov q q ≤ FF q q + ∑ k ∈ range (nG s), poD k * ov (bf s (nex + k)) q ^ 2 := by
  have w2 (a : ℕ) : Weight fun x : Space => 1 / ‖x - Rn a‖ ^ 2 := by fun_prop
  have wN (a : ℕ) (ha : a ∈ range 3) : Weight (Need a) := (((wt_inv _).const_mul _).add (wt_Dn ho (mem_range.1 ha))).add ((w2 a).const_mul _)
  have wW : Weight Wf := .sum _ fun j _ => (trial_G (pl_pos ho j).1 _).weight.const_mul _
  have k1 : pot Wf q q ≤ _ := poincare (fun j _ => pl_pos ho j) (Sf_le ho) q
  --> k1 : ((pot Wf) q) q ≤ lam * (kin q) q + ∑ j ∈ range npl, plC j * plA j / vol (plA j) * (ov (gs (plA j) (Pl j))) q ^ 2
  have k2 := pot_mono ((Weight.const (elev + del0)).add (.sum _ wN)) (wW.add (trial_U he).weight)
    (by filter_upwards [ae_all_iff.2 fun a => volume.ae_ne (Rn a)] with x hx using Wf_ge he ho x hx) q
  --> k2 : ((pot fun x => elev + del0 + ∑ i ∈ range 3, Need i x) q) q ≤ ((pot fun x => Wf x + Uf x) q) q
  rw [pot_add (.const _) (.sum _ wN), pot_add wW (trial_U he).weight, pot_sum _ wN, pot_const] at k2
  --> k2 : (elev + del0) * (ov q) q + ∑ i ∈ range 3, ((pot (Need i)) q) q ≤ ((pot Wf) q) q + ((pot Uf) q) q
  have k3 (a : ℕ) (ha : a < 3) : nucZ a * bas (3 * a) q q + pot (Dn a) q q - chE a * kin q q ≤ pot (Need a) q q := by
    unfold Need
    --> ⊢ … ≤ ((pot fun x => nucZ a * (1 / ‖x - Rn a‖) + Dn a x + -(chE a / 8) * (1 / ‖x - Rn a‖ ^ 2)) q) q
    rw [pot_add (((wt_inv _).const_mul _).add (wt_Dn ho ha)) ((w2 a).const_mul _), pot_add ((wt_inv _).const_mul _) (wt_Dn ho ha),
      pot_mul (wt_inv _), pot_mul (w2 a), (bas_r ha).1]
    --> ⊢ nucZ a * ((pot fun x => 1 / ‖x - Rn a‖) q) q + ((pot (Dn a)) q) q - chE a * (kin q) q ≤ nucZ a * ((pot fun x => 1 / ‖x - Rn a‖) q) q + ((pot (Dn a)) q) q + -(chE a / 8) * ((pot fun x => 1 / ‖x - Rn a‖ ^ 2) q) q
    linear_combination mul_le_mul_of_nonneg_left (hardy_tf q (Rn a)) (ho.2.2.2.1 a ha).2.2.1.le / 8
  have k4 : ∑ j ∈ range npl, plC j * plA j / vol (plA j) * ov (gs (plA j) (Pl j)) q ^ 2 = ∑ k ∈ range (nG s), poD k * ov (bf s (nex + k)) q ^ 2 := by
    obtain ⟨l, z, -⟩ := h.2.2.1 s hs
    --> l : nG s ≤ npo;  z : ∀ k < npo, k < nG s ∨ mZ (nex + k) = 0 ∧ s = 1
    rw [sum_pl ho fun c a C => c * a / vol a * ov (gs a C) q ^ 2, sum_subset (range_subset_range.2 l)]
    --> ⊢ ∑ k ∈ range npo, (poC k / 2 * poA k / vol (poA k) * (ov (gs (poA k) (Po k))) q ^ 2 + poC k / 2 * poA k / vol (poA k) * (ov (gs (poA k) (mir (Po k)))) q ^ 2) = ∑ x ∈ range npo, poD x * (ov (bf s (nex + x))) q ^ 2
    · refine sumc fun k hk => ?_
      --> k : ℕ;  hk : k < npo  ⊢ … + … = poD k * (ov (bf s (nex + k))) q ^ 2
      obtain ⟨a, x, y, z, w⟩ := h.2.1 k hk
      --> a : mA (nex + k) = poA k;  x : mX (nex + k) = gpos (poN k 0);  y : mY (nex + k) = gpos (poN k 1)
      --> z : mZ (nex + k) = gpos (poN k 2);  w : 0 < mW (nex + k)
      have : pg (nex + k) 0 = gs (poA k) (Po k) := by simp [pg, Mp, mZs, a, x, y, z, Po, gp]
      simp only [bf, sy, this, ← rf_gs, map_smul, map_add, LinearMap.smul_apply, LinearMap.add_apply, nice_ov.move, mem_par.1 hq, smul_eq_mul, poD]
      --> ⊢ … + poC k / 2 * poA k / vol (poA k) * (sgn s * (ov (gs (poA k) (Po k))) q) ^ 2 = poC k * poA k / vol (poA k) / mW (nex + k) ^ 2 * (mW (nex + k) * (1 / 2 * ((ov (gs (poA k) (Po k))) q + sgn s * (sgn s * (ov (gs (poA k) (Po k))) q)))) ^ 2
      rcases sgn_cases s with e | e <;> rw [e] <;> field_simp <;> ring
    --> ⊢ ∀ x ∈ range npo, x ∉ range (nG s) → poD x * (ov (bf s (nex + x))) q ^ 2 = 0
    · intro k hk n
      --> k : ℕ;  hk : k ∈ range npo;  n : k ∉ range (nG s)  ⊢ poD k * (ov (bf s (nex + k))) q ^ 2 = 0
      obtain ⟨z0, rfl⟩ := (z k (mem_range.1 hk)).resolve_left (by simpa using n)
      --> z0 : mZ (nex + k) = 0;  hs : 1 < 2;  hq : q ∈ Par 1;  l : nG 1 ≤ npo
      --> z : ∀ k < npo, k < nG 1 ∨ mZ (nex + k) = 0 ∧ 1 = 1;  n : k ∉ range (nG 1)
      --> ⊢ poD k * (ov (bf 1 (nex + k))) q ^ 2 = 0
      have : pg (nex + k) 1 = pg (nex + k) 0 := by simp [pg, Mp, mZs, z0]
      simp [bf, sy, rf_pg0, this]
  rw [k4] at k1
  --> k1 : ((pot Wf) q) q ≤ lam * (kin q) q + ∑ k ∈ range (nG s), poD k * (ov (bf s (nex + k))) q ^ 2
  simp only [FF_apply, bas9, tkin, sum3] at k2 ⊢
  --> k2 : (elev + del0) * (ov q) q + (((pot (Need 0)) q) q + ((pot (Need 1)) q) q + ((pot (Need 2)) q) q) ≤ ((pot Wf) q) q + ((pot Uf) q) q
  --> ⊢ (1 - lam - (chE 0 + chE 1 + chE 2)) * (kin q) q + (((pot (Dn 0)) q) q + ((pot (Dn 1)) q) q + ((pot (Dn 2)) q) q) + del0 * (ov q) q ≤ (kin q) q + (-nucZ 0 * ((bas (3 * 0)) q) q + -nucZ 1 * ((bas (3 * 1)) q) q + -nucZ 2 * ((bas (3 * 2)) q) q) + ((pot Uf) q) q + -elev * (ov q) q + …
  linear_combination k1 + k2 + k3 0 (by omega) + k3 1 (by omega) + k3 2 (by omega)

theorem Phi_apply (f : ℕ) (p q : TF) : Phi f p q = if f < 3 then chA f * bas (3 * f + 1) p q + chB f * bas (3 * f + 2) p q else if f = 3 then (1 / del0) * bas 11 p q
    else if f < 7 then (2 * nucZ (f - 4)) * (chA (f - 4) * bas 11 p q + chB (f - 4) * bas (3 * (f - 4) + 1) p q) else if f = 7 then (-2 / del0) * bas 9 p q
    else (1 / tkin - 1) * bas 12 p q + elev * bas 11 p q + (-1 : ℝ) * bas 9 p q + (1 / del0) * bas 10 p q +
    ∑ a ∈ range 3, ((nucZ a + nucZ a ^ 2 * chA a) * bas (3 * a) p q + (nucZ a ^ 2 * chB a) * bas 11 p q) := by
  unfold Phi
  split_ifs <;> simp only [LinearMap.add_apply, LinearMap.smul_apply, LinearMap.sum_apply, smul_eq_mul]
theorem channels (he : Env.Facts) (ho : Oct.Facts) (v : ℕ → TF) (q : TF) :
    2 * ov (∑ c ∈ range 4, v c - elev • v 4) q + 2 * kin (v 4) q + kin (v 4) (v 4) / tkin - ∑ f ∈ range 9, Phi f (v (min f 4)) (v (if f = 8 then 4 else f % 4)) ≤
      FF (v 4) (v 4) + 2 * FF (v 4) q + ∑ a ∈ range 3, pot (Dn a) q q + del0 * ov q q := by
  have k (a : ℕ) (ha : a < 3) : 2 * ov (v a) q - 2 * nucZ a * (chA a * ov (v 4) (v a) + chB a * bas (3 * a + 1) (v 4) (v a)) ≤
      nucZ a ^ 2 * (chA a * bas (3 * a) (v 4) (v 4) + chB a * ov (v 4) (v 4)) + (chA a * bas (3 * a + 1) (v a) (v a) + chB a * bas (3 * a + 2) (v a) (v a))
      - 2 * nucZ a * bas (3 * a) (v 4) q + pot (Dn a) q q := by
    obtain ⟨A, B, -⟩ := ho.2.2.2.1 a ha
    --> A : 0 < chA a;  B : 0 < chB a
    have wi := wt_inv (Rn a); have wp := wt_pow (Rn a)
    --> wi : Weight fun x => 1 / ‖x - Rn a‖;  wp : ∀ (k : ℕ), Weight fun x => ‖x - Rn a‖ ^ k
    have w1 := (Weight.const (chA a)).add ((wp 1).const_mul (chB a))
    --> w1 : Weight fun x => chA a + chB a * ‖x - Rn a‖ ^ 1
    have w2 := (wi.const_mul (chA a)).add (.const (chB a))
    --> w2 : Weight fun x => chA a * (1 / ‖x - Rn a‖) + chB a
    have := channel (wi.const_mul (-nucZ a)) (((wp 1).const_mul (chA a)).add ((wp 2).const_mul (chB a))) (w1.const_mul (-nucZ a))
      (w2.const_mul (nucZ a ^ 2)) (wt_Dn ho ha) (by
        --> ⊢ ∀ᵐ (x : Space), 0 < chA a * ‖x - Rn a‖ ^ 1 + chB a * ‖x - Rn a‖ ^ 2 ∧ Dn a x = 1 / (chA a * ‖x - Rn a‖ ^ 1 + chB a * ‖x - Rn a‖ ^ 2) ∧ -nucZ a * (chA a + chB a * ‖x - Rn a‖ ^ 1) = (chA a * ‖x - Rn a‖ ^ 1 + chB a * ‖x - Rn a‖ ^ 2) * (-nucZ a * (1 / ‖x - Rn a‖)) ∧ nucZ a ^ 2 * (chA a * (1 / ‖x - Rn a‖) + chB a) = (chA a * ‖x - Rn a‖ ^ 1 + chB a * ‖x - Rn a‖ ^ 2) * (-nucZ a * (1 / ‖x - Rn a‖)) ^ 2
        filter_upwards [volume.ae_ne (Rn a)] with x hx
        --> x : Space;  hx : x ≠ Rn a
        have := norm_sub_pos_iff.2 hx
        --> this : 0 < ‖x - Rn a‖
        exact ⟨by positivity, by rw [Dn, pow_one], by field_simp, by field_simp⟩) (v 4) (v a) q
    --> this : 2 * (ov (v a)) q + 2 * ((pot fun x => -nucZ a * (chA a + chB a * ‖x - Rn a‖ ^ 1)) (v 4)) (v a) ≤ ((pot fun x => nucZ a ^ 2 * (chA a * (1 / ‖x - Rn a‖) + chB a)) (v 4)) (v 4) + ((pot fun x => chA a * ‖x - Rn a‖ ^ 1 + chB a * ‖x - Rn a‖ ^ 2) (v a)) (v a) + 2 * ((pot fun x => -nucZ a * (1 / ‖x - Rn a‖)) (v 4)) q + ((pot (Dn a)) q) q
    rw [pot_mul w1, pot_mul w2, pot_add (.const _) ((wp 1).const_mul _), pot_add (wi.const_mul _) (.const _),
      pot_add ((wp 1).const_mul _) ((wp 2).const_mul _)] at this
    --> this : 2 * (ov (v a)) q + 2 * (-nucZ a * (((pot fun x => chA a) (v 4)) (v a) + ((pot fun x => chB a * ‖x - Rn a‖ ^ 1) (v 4)) (v a))) ≤ nucZ a ^ 2 * (((pot fun x => chA a * (1 / ‖x - Rn a‖)) (v 4)) (v 4) + ((pot fun x => chB a) (v 4)) (v 4)) + (((pot fun x => chA a * ‖x - Rn a‖ ^ 1) (v a)) (v a) + ((pot fun x => chB a * ‖x - Rn a‖ ^ 2) (v a)) (v a)) + … + ((pot (Dn a)) q) q
    simp only [pot_mul wi, pot_mul (wp _), pot_const] at this
    --> this : 2 * (ov (v a)) q + 2 * (-nucZ a * (chA a * (ov (v 4)) (v a) + chB a * ((pot fun x => ‖x - Rn a‖ ^ 1) (v 4)) (v a))) ≤ nucZ a ^ 2 * (chA a * ((pot fun x => 1 / ‖x - Rn a‖) (v 4)) (v 4) + chB a * (ov (v 4)) (v 4)) + (chA a * ((pot fun x => ‖x - Rn a‖ ^ 1) (v a)) (v a) + chB a * ((pot fun x => ‖x - Rn a‖ ^ 2) (v a)) (v a)) + 2 * (-nucZ a * ((pot fun x => 1 / ‖x - Rn a‖) (v 4)) q) + ((pot (Dn a)) q) q
    rw [(bas_r ha).1, (bas_r ha).2.1, (bas_r ha).2.2]; /-> ⊢ 2 * (ov (v a)) q - 2 * nucZ a * (chA a * (ov (v 4)) (v a) + chB a * ((pot fun x => ‖x - Rn a‖ ^ 1) (v 4)) (v a)) ≤ nucZ a ^ 2 * (chA a * ((pot fun x => 1 / ‖x - Rn a‖) (v 4)) (v 4) + chB a * (ov (v 4)) (v 4)) + (chA a * ((pot fun x => ‖x - Rn a‖ ^ 1) (v a)) (v a) + chB a * ((pot fun x => ‖x - Rn a‖ ^ 2) (v a)) (v a)) - 2 * nucZ a * ((pot fun x => 1 / ‖x - Rn a‖) (v 4)) q + ((pot (Dn a)) q) q -/ linear_combination this
  have wU := (trial_U he).weight; have wU2 := ((trial_U he).pow 2).weight
  --> wU : Weight Uf;  wU2 : Weight fun x => Uf x ^ 2
  have u := channel wU (.const (1 / del0)) (wU.const_mul (1 / del0)) (wU2.const_mul (1 / del0)) (.const del0)
    (.of_forall fun x => ⟨one_div_pos.2 ho.1.2.2.1, by simp, rfl, rfl⟩) (v 4) (v 3) q
  --> u : 2 * (ov (v 3)) q + 2 * ((pot fun x => 1 / del0 * Uf x) (v 4)) (v 3) ≤ ((pot fun x => 1 / del0 * Uf x ^ 2) (v 4)) (v 4) + ((pot fun x => 1 / del0) (v 3)) (v 3) + 2 * ((pot Uf) (v 4)) q + ((pot fun x => del0) q) q
  rw [pot_mul wU, pot_mul wU2, pot_const, pot_const, ← bas9, ← bas10] at u
  --> u : 2 * (ov (v 3)) q + 2 * (1 / del0 * ((bas 9) (v 4)) (v 3)) ≤ 1 / del0 * ((bas 10) (v 4)) (v 4) + 1 / del0 * (ov (v 3)) (v 3) + 2 * ((bas 9) (v 4)) q + del0 * (ov q) q
  have k0 := k 0 (by omega); have k1 := k 1 (by omega); have k2 := k 2 (by omega)
  --> k0 : 2 * (ov (v 0)) q - 2 * nucZ 0 * (chA 0 * (ov (v 4)) (v 0) + chB 0 * ((bas (3 * 0 + 1)) (v 4)) (v 0)) ≤ nucZ 0 ^ 2 * (chA 0 * ((bas (3 * 0)) (v 4)) (v 4) + chB 0 * (ov (v 4)) (v 4)) + (chA 0 * ((bas (3 * 0 + 1)) (v 0)) (v 0) + chB 0 * ((bas (3 * 0 + 2)) (v 0)) (v 0)) - 2 * nucZ 0 * ((bas (3 * 0)) (v 4)) q + ((pot (Dn 0)) q) q
  --> k1 : 2 * (ov (v 1)) q - 2 * nucZ 1 * (chA 1 * (ov (v 4)) (v 1) + chB 1 * ((bas (3 * 1 + 1)) (v 4)) (v 1)) ≤ nucZ 1 ^ 2 * (chA 1 * ((bas (3 * 1)) (v 4)) (v 4) + chB 1 * (ov (v 4)) (v 4)) + (chA 1 * ((bas (3 * 1 + 1)) (v 1)) (v 1) + chB 1 * ((bas (3 * 1 + 2)) (v 1)) (v 1)) - 2 * nucZ 1 * ((bas (3 * 1)) (v 4)) q + ((pot (Dn 1)) q) q
  --> k2 : 2 * (ov (v 2)) q - 2 * nucZ 2 * (chA 2 * (ov (v 4)) (v 2) + chB 2 * ((bas (3 * 2 + 1)) (v 4)) (v 2)) ≤ nucZ 2 ^ 2 * (chA 2 * ((bas (3 * 2)) (v 4)) (v 4) + chB 2 * (ov (v 4)) (v 4)) + (chA 2 * ((bas (3 * 2 + 1)) (v 2)) (v 2) + chB 2 * ((bas (3 * 2 + 2)) (v 2)) (v 2)) - 2 * nucZ 2 * ((bas (3 * 2)) (v 4)) q + ((pot (Dn 2)) q) q
  clear k; rw [LinearMap.map_sub₂, LinearMap.map_sum₂, LinearMap.map_smul₂]
  --> ⊢ 2 * (∑ i ∈ range 4, (ov (v i)) q - elev • (ov (v 4)) q) + 2 * (kin (v 4)) q + (kin (v 4)) (v 4) / tkin - … ≤ …
  simp only [sum_range_succ, sum_range_zero, FF_apply, Phi_apply, Nat.reduceLT, Nat.reduceEqDiff, ↓reduceIte, Nat.reduceSub, Nat.reduceMod, Nat.reduceMul, Nat.reduceAdd,
    Nat.min_def, Nat.reduceLeDiff, le_refl, zero_le, bas11, bas12, smul_eq_mul, zero_add] at k0 k1 k2 ⊢
  --> k1 : 2 * (ov (v 1)) q - 2 * nucZ 1 * (chA 1 * (ov (v 4)) (v 1) + chB 1 * ((bas 4) (v 4)) (v 1)) ≤ nucZ 1 ^ 2 * (chA 1 * ((bas 3) (v 4)) (v 4) + chB 1 * (ov (v 4)) (v 4)) + (chA 1 * ((bas 4) (v 1)) (v 1) + chB 1 * ((bas 5) (v 1)) (v 1)) - 2 * nucZ 1 * ((bas 3) (v 4)) q + ((pot (Dn 1)) q) q
  --> k2 : 2 * (ov (v 2)) q - 2 * nucZ 2 * (chA 2 * (ov (v 4)) (v 2) + chB 2 * ((bas 7) (v 4)) (v 2)) ≤ nucZ 2 ^ 2 * (chA 2 * ((bas 6) (v 4)) (v 4) + chB 2 * (ov (v 4)) (v 4)) + (chA 2 * ((bas 7) (v 2)) (v 2) + chB 2 * ((bas 8) (v 2)) (v 2)) - 2 * nucZ 2 * ((bas 6) (v 4)) q + ((pot (Dn 2)) q) q
  --> k0 : 2 * (ov (v 0)) q - 2 * nucZ 0 * (chA 0 * (ov (v 4)) (v 0) + chB 0 * ((bas 1) (v 4)) (v 0)) ≤ nucZ 0 ^ 2 * (chA 0 * ((bas 0) (v 4)) (v 4) + chB 0 * (ov (v 4)) (v 4)) + (chA 0 * ((bas 1) (v 0)) (v 0) + chB 0 * ((bas 2) (v 0)) (v 0)) - 2 * nucZ 0 * ((bas 0) (v 4)) q + ((pot (Dn 0)) q) q
  --> ⊢ (long)
  generalize hb : (fun (e : ℕ) (f g : TF) => bas e f g) = B
  --> B : ℕ → TF → TF → ℝ;  hb : (fun e f g => ((bas e) f) g) = B  ⊢ (long)
  have hb (e f g) : bas e f g = B e f g := by rw [← hb]
  obtain ⟨O, hO⟩ : ∃ O : TF → TF → ℝ, ∀ f g, ov f g = O f g := ⟨_, fun _ _ => rfl⟩
  simp only [hb, hO] at u k0 k1 k2 ⊢
  --> u : 2 * O (v 3) q + 2 * (1 / del0 * B 9 (v 4) (v 3)) ≤ 1 / del0 * B 10 (v 4) (v 4) + 1 / del0 * O (v 3) (v 3) + 2 * B 9 (v 4) q + del0 * O q q
  --> k0 : 2 * O (v 0) q - 2 * nucZ 0 * (chA 0 * O (v 4) (v 0) + chB 0 * B 1 (v 4) (v 0)) ≤ nucZ 0 ^ 2 * (chA 0 * B 0 (v 4) (v 4) + chB 0 * O (v 4) (v 4)) + (chA 0 * B 1 (v 0) (v 0) + chB 0 * B 2 (v 0) (v 0)) - 2 * nucZ 0 * B 0 (v 4) q + ((pot (Dn 0)) q) q
  --> k1 : 2 * O (v 1) q - 2 * nucZ 1 * (chA 1 * O (v 4) (v 1) + chB 1 * B 4 (v 4) (v 1)) ≤ nucZ 1 ^ 2 * (chA 1 * B 3 (v 4) (v 4) + chB 1 * O (v 4) (v 4)) + (chA 1 * B 4 (v 1) (v 1) + chB 1 * B 5 (v 1) (v 1)) - 2 * nucZ 1 * B 3 (v 4) q + ((pot (Dn 1)) q) q
  --> k2 : 2 * O (v 2) q - 2 * nucZ 2 * (chA 2 * O (v 4) (v 2) + chB 2 * B 7 (v 4) (v 2)) ≤ nucZ 2 ^ 2 * (chA 2 * B 6 (v 4) (v 4) + chB 2 * O (v 4) (v 4)) + (chA 2 * B 7 (v 2) (v 2) + chB 2 * B 8 (v 2) (v 2)) - 2 * nucZ 2 * B 6 (v 4) q + ((pot (Dn 2)) q) q
  --> ⊢ (long)
  linear_combination u + k0 + k1 + k2

def hf (s m : ℕ) : TF := ∑ j ∈ range (hN s m), hCo s m j • bf s (hI s m + j)
theorem hf_ex {s m} (h : m < nex) : hf s m = bf s m := by simp [hf, hN, hCo, hI, h, h.not_ge]
theorem hf_po {s k} (h : k < nG s) : hf s (nex + (nL s + k)) = bf s (nex + k) := by
  simp [hf, hN, hCo, hI, nD, h]; congr 1; /-> ⊢ nex + (nL s + k) - nL s = nex + k -/ omega
theorem hf_B (s k) : hf s (nex + (nD s + k)) = bb s k := by
  have : ¬ nD s + k < nL s := by unfold nD; /-> ⊢ ¬nL s + nG s + k < nL s -/ omega
  simp [hf, hN, hCo, hI, this, bb]
def Lf (s k : ℕ) : TF := ∑ p ∈ range norb, lV s k p • orb p
theorem hf_L (hp : Prim.Facts) (h : One.Facts) {s k} (hs : s < 2) (hk : k < nL s) : hf s (nex + k) = Lf s k := by
  have : hf s (nex + k) = ∑ j ∈ range (npr s), ∑ p ∈ range norb, lV s k p • orbU p (85 * s + j) • ao (85 * s + j) := by
    simp only [hf, hN, hCo, hI, le_add_iff_nonneg_right, zero_le, add_lt_add_iff_left, hk, and_self, if_true, add_lt_iff_neg_left, not_lt_zero, if_false, zero_add]
    --> ⊢ ∑ x ∈ range (npr s), lC s (nex + k - nex) x • bf s x = …
    exact sumc fun j hj => by simp only [lC, if_pos hj, ao_eq hs hj, Nat.add_sub_cancel_left, sum_smul, mul_smul]
  rw [this, sum_comm]
  --> ⊢ ∑ y ∈ range norb, ∑ x ∈ range (npr s), lV s k y • orbU y (85 * s + x) • ao (85 * s + x) = Lf s k
  refine sumc fun p l => ?_
  --> p : ℕ;  l : p < norb
  --> ⊢ ∑ x ∈ range (npr s), lV s k p • orbU p (85 * s + x) • ao (85 * s + x) = lV s k p • orb p
  rcases (h.2.2.1 s hs).2.2.2 k hk p l with e | e
  --> e : orbP p = s
  · rw [orb_eq hp l, e, smul_sum]
  --> e : lV s k p = 0
  · simp [e]
def vf (s c a : ℕ) : TF := ∑ j ∈ range (nB s), vec s c a j • bb s j
def phOf (s : ℕ) (v : ℕ → TF) : TF :=
  ∑ k ∈ range (nD s), (wD s k * ov (hf s (nex + k)) (v 4)) • hf s (nex + k) + (∑ c ∈ range 4, v c - elev • v 4)
def phL (s : ℕ) : (ℕ → TF) →ₗ[ℝ] TF :=
  ∑ k ∈ range (nD s), (wD s k • (ov (hf s (nex + k)) ∘ₗ LinearMap.proj 4)).smulRight (hf s (nex + k)) +
    (∑ c ∈ range 4, LinearMap.proj (R := ℝ) (φ := fun _ : ℕ => TF) c - elev • LinearMap.proj 4)
theorem phL_eq (s v) : phL s v = phOf s v := by
  simp only [phL, phOf, LinearMap.add_apply, LinearMap.sub_apply, LinearMap.sum_apply, LinearMap.smul_apply, LinearMap.smulRight_apply, LinearMap.comp_apply, LinearMap.proj_apply, smul_eq_mul]
def HH (s : ℕ) (v w : ℕ → TF) : ℝ := ∑ f ∈ range 9, Phi f (v (min f 4)) (w (if f = 8 then 4 else f % 4)) +
  (ckin * cou (phOf s v) (phOf s w) + 2 / tkin * ov (phOf s v) (w 4)) -
  ∑ k ∈ range (nD s), wD s k * (ov (hf s (nex + k)) (v 4) * ov (hf s (nex + k)) (w 4))

theorem one_core (he : Env.Facts) (ho : Oct.Facts) (h : One.Facts) (hd : ∀ s < 2, ∀ k < nL s, 0 ≤ lD s k) {s} (hs : s < 2) {u} (hu : u ∈ Par s) {v : ℕ → TF} (hv : v 4 ∈ Par s) (g : TF) :
    2 * ov g u - ckin * cou g g + 2 * (ckin * cou g (phOf s v) + (1 / tkin - 1) * ov g (v 4)) - HH s v v ≤
      FF u u + ∑ k ∈ range (nD s), wD s k * ov (hf s (nex + k)) u ^ 2 := by
  obtain ⟨q, rfl⟩ : ∃ q, u = v 4 + q := ⟨u - v 4, by abel⟩
  --> ⊢ 2 * (ov g) (v 4 + q) - ckin * (cou g) g + … - HH s v v ≤ (FF (v 4 + q)) (v 4 + q) + ∑ k ∈ range (nD s), wD s k * (ov (hf s (nex + k))) (v 4 + q) ^ 2
  have t := h.1
  --> t : 0 < tkin
  have b := base_ineq he ho h hs ((Submodule.add_mem_iff_right _ hv).1 hu)
  --> b : tkin * (kin q) q + ∑ a ∈ range 3, ((pot (Dn a)) q) q + del0 * (ov q) q ≤ (FF q) q + ∑ k ∈ range (nG s), poD k * (ov (bf s (nex + k))) q ^ 2
  have b2 : ∑ k ∈ range (nG s), poD k * ov (bf s (nex + k)) q ^ 2 ≤ ∑ k ∈ range (nD s), wD s k * ov (hf s (nex + k)) q ^ 2 := by
    rw [nD, sum_range_add]
    --> ⊢ … ≤ ∑ x ∈ range (nL s), wD s x * (ov (hf s (nex + x))) q ^ 2 + ∑ x ∈ range (nG s), wD s (nL s + x) * (ov (hf s (nex + (nL s + x)))) q ^ 2
    refine le_add_of_nonneg_of_le (sump fun k hk => mul_nonneg (by rw [wD, if_pos hk]; exact hd s hs k hk) (sq_nonneg _)) (suml fun k hk => ?_)
    --> k : ℕ;  hk : k < nG s
    --> ⊢ poD k * (ov (bf s (nex + k))) q ^ 2 ≤ wD s (nL s + k) * (ov (hf s (nex + (nL s + k)))) q ^ 2
    simp [wD, hf_po hk]
  have c := channels he ho v q
  --> c : 2 * (ov (∑ c ∈ range 4, v c - elev • v 4)) q + 2 * (kin (v 4)) q + (kin (v 4)) (v 4) / tkin - ∑ f ∈ range 9, ((Phi f) (v (min f 4))) (v (if f = 8 then 4 else f % 4)) ≤ (FF (v 4)) (v 4) + 2 * (FF (v 4)) q + ∑ a ∈ range 3, ((pot (Dn a)) q) q + del0 * (ov q) q
  have e : ∑ k ∈ range (nD s), wD s k * ov (hf s (nex + k)) (v 4 + q) ^ 2 = ∑ k ∈ range (nD s), wD s k * ov (hf s (nex + k)) q ^ 2 +
      ∑ k ∈ range (nD s), wD s k * (ov (hf s (nex + k)) (v 4) * ov (hf s (nex + k)) (v 4)) + 2 * (ov (phOf s v) q - ov (∑ c ∈ range 4, v c - elev • v 4) q) := by
    rw [phOf, LinearMap.map_add₂, add_sub_cancel_right, sum_l]; simp only [mul_sum, ← sum_add_distrib, map_add]
    --> ⊢ ∑ x ∈ range (nD s), wD s x * ((ov (hf s (nex + x))) (v 4) + (ov (hf s (nex + x))) q) ^ 2 = ∑ x ∈ range (nD s), (wD s x * (ov (hf s (nex + x))) q ^ 2 + wD s x * ((ov (hf s (nex + x))) (v 4) * (ov (hf s (nex + x))) (v 4)) + 2 * (wD s x * (ov (hf s (nex + x))) (v 4) * (ov (hf s (nex + x))) q))
    exact sumc fun k _ => by ring
  rw [HH, e]; generalize phOf s v = φ
  --> φ : TF  ⊢ (long)
  have so : 2 * (ov g q - ov φ q) + 2 / tkin * (ov g (v 4) - ov φ (v 4)) - ckin * (cou g g - 2 * cou g φ + cou φ φ) ≤
      tkin * kin q q + 2 * kin (v 4) q + kin (v 4) (v 4) / tkin := by
    refine le_of_eq_of_le ?_ (le_of_le_of_eq (div_le_div_of_nonneg_right (sobolev (g - φ) (tkin • q + v 4)) t.le) ?_) <;>
    · simp only [map_add, map_sub, map_smul, LinearMap.add_apply, LinearMap.sub_apply, LinearMap.smul_apply, smul_eq_mul, ckin, nice_cou.1 φ g, nice_kin.1 q (v 4)]
      field_simp; ring
  simp only [map_add, LinearMap.add_apply, (nice_FF he).1 q (v 4)]
  linear_combination b + b2 + c + so
end My
end
end

-- Module OneB
section
set_option maxHeartbeats 100000
noncomputable section
namespace My
open QM Real Finset Numerics

theorem sX_eq {s a m} (ha : a < nK s) (hm : m < nex + nD s + nB s) : sX s a m = ov (hf s m) (vf s 4 a) := by
  rw [sX, if_pos hm, hf, sum_l]; refine sumc fun j _ => ?_
  --> j : ℕ;  x✝ : j < hN s m
  --> ⊢ hCo s m j * sP s a (hI s m + j) = hCo s m j * (ov (bf s (hI s m + j))) (vf s 4 a)
  rw [sP, if_pos ha, vf, sum_r]; congr 1
  --> ⊢ ∑ j_1 ∈ range (nB s), vec s 4 a j_1 * kSB s (hI s m + j) j_1 = ∑ i ∈ range (nB s), vec s 4 a i * (ov (bf s (hI s m + j))) (bb s i)
  exact sumc fun i hi => by rw [kSB, if_pos hi, bb, kS_eq]
theorem hC_eq {s m n} (hm : m < nex + nD s + nB s) (hn : n < nex + nD s + nB s) : hC s (max m n) (min m n) = cou (hf s m) (hf s n) := by
  have (i j : ℕ) : cou (bf s i) (bf s j) = kCs s i j := by
    rw [nice_cou.sort (bf s), nice_cou.bf]
    --> ⊢ symc s (max i j) (min i j) ((cou (pg (max i j) 0)) (pg (min i j) 0)) ((cou (pg (max i j) 0)) (pg (min i j) 1)) = kCs s i j
    simp only [pg, cou_gs (mA_pos _) (mA_pos _), md2_eq, kCs, kC, min_le_max, if_true, mV]
  rw [nice_cou.sort (hf s), hC, if_pos ⟨min_le_max, max_lt hm hn⟩, hf, sum_l]; /-> ⊢ ∑ i ∈ range (hN s (max m n)), hCo s (max m n) i * ∑ j ∈ range (hN s (min m n)), hCo s (min m n) j * kCs s (hI s (max m n) + i) (hI s (min m n) + j) = ∑ i ∈ range (hN s (max m n)), hCo s (max m n) i * (cou (bf s (hI s (max m n) + i))) (hf s (min m n)) -/ simp only [hf, sum_r, this]
theorem ph_eq {s a} (ha : a < nK s) : phOf s (vf s · a) = ∑ k ∈ range (nD s + nB s), phC s a k • hf s (nex + k) := by
  rw [sum_range_add, phOf]; congr 1
  --> ⊢ ∑ k ∈ range (nD s), (wD s k * (ov (hf s (nex + k))) (vf s 4 a)) • hf s (nex + k) = ∑ x ∈ range (nD s), phC s a x • hf s (nex + x)
  · exact sumc fun k hk => by rw [phC, if_pos hk, sX_eq ha (by omega)]
  --> ⊢ ∑ c ∈ range 4, vf s c a - elev • vf s 4 a = ∑ x ∈ range (nB s), phC s a (nD s + x) • hf s (nex + (nD s + x))
  simp only [vf]; rw [sum_comm, smul_sum, ← sum_sub_distrib]
  --> ⊢ ∑ x ∈ range (nB s), (∑ x_1 ∈ range 4, vec s x_1 a x • bb s x - elev • vec s 4 a x • bb s x) = …
  refine sumc fun k hk => ?_
  --> k : ℕ;  hk : k < nB s
  --> ⊢ ∑ x ∈ range 4, vec s x a k • bb s k - elev • vec s 4 a k • bb s k = phC s a (nD s + k) • hf s (nex + (nD s + k))
  rw [phC, if_neg (by omega), if_pos (by omega), hf_B, Nat.add_sub_cancel_left, sub_smul, sum_smul, mul_smul]
theorem cPh_eq {s a m} (ha : a < nK s) (hm : m < nex + nD s + nB s) : cPh s m a = cou (hf s m) (phOf s (vf s · a)) := by
  rw [cPh, if_pos ⟨ha, hm⟩, ph_eq ha, sum_r]
  --> ⊢ ∑ k ∈ range (nD s + nB s), phC s a k * hCs s m k = ∑ i ∈ range (nD s + nB s), phC s a i * (cou (hf s m)) (hf s (nex + i))
  exact sumc fun k hk => by rw [hCs, hC_eq hm (by omega)]
theorem matH_eq (he : Env.Facts) {s a b} (ha : a < nK s) (hb : b < nK s) : matH s a b = HH s (vf s · a) (vf s · b) := by
  rw [matH, HH]; refine congrArg₂ _ (congrArg₂ _ ?_ ?_) ?_
  --> ⊢ ∑ f ∈ range 9, ∑ i ∈ range (nB s), vec s (min f 4) a i * hPhi s f b i = ∑ f ∈ range 9, ((Phi f) (vf s (min f 4) a)) (vf s (if f = 8 then 4 else f % 4) b)
  · refine sumc fun f _ => ?_
    --> f : ℕ;  x✝ : f < 9
    --> ⊢ ∑ i ∈ range (nB s), vec s (min f 4) a i * hPhi s f b i = ((Phi f) (vf s (min f 4) a)) (vf s (if f = 8 then 4 else f % 4) b)
    rw [vf, sum_l]; refine sumc fun i hi => congrArg _ ?_
    --> i : ℕ;  hi : i < nB s  ⊢ hPhi s f b i = ((Phi f) (bb s i)) (vf s (if f = 8 then 4 else f % 4) b)
    rw [hPhi, if_pos ⟨hb, hi⟩, vf, sum_r]
    --> ⊢ ∑ j ∈ range (nB s), vec s (if f = 8 then 4 else f % 4) b j * tPhi s f i j = ∑ i_1 ∈ range (nB s), vec s (if f = 8 then 4 else f % 4) b i_1 * ((Phi f) (bb s i)) (bb s i_1)
    exact sumc fun j hj => by rw [tPhi, if_pos (And.intro hi hj), kPhi_eq he]
  --> ⊢ ∑ k ∈ range (nD s + nB s), phC s a k * (ckin * cPh s (nex + k) b + 2 / tkin * sX s b (nex + k)) = ckin * (cou (phOf s fun x => vf s x a)) (phOf s fun x => vf s x b) + 2 / tkin * (ov (phOf s fun x => vf s x a)) (vf s 4 b)
  · rw [ph_eq ha, sum_l, sum_l, mul_sum, mul_sum, ← sum_add_distrib]
    --> ⊢ … = ∑ x ∈ range (nD s + nB s), (ckin * (phC s a x * (cou (hf s (nex + x))) (phOf s fun x => vf s x b)) + 2 / tkin * (phC s a x * (ov (hf s (nex + x))) (vf s 4 b)))
    exact sumc fun k hk => by rw [cPh_eq hb (by omega), sX_eq hb (by omega)]; /-> k : ℕ;  hk : k < nD s + nB s  ⊢ phC s a k * (ckin * (cou (hf s (nex + k))) (phOf s fun x => vf s x b) + 2 / tkin * (ov (hf s (nex + k))) (vf s 4 b)) = ckin * (phC s a k * (cou (hf s (nex + k))) (phOf s fun x => vf s x b)) + 2 / tkin * (phC s a k * (ov (hf s (nex + k))) (vf s 4 b)) -/ ring
  --> ⊢ ∑ k ∈ range (nD s), wD s k * (sX s a (nex + k) * sX s b (nex + k)) = ∑ k ∈ range (nD s), wD s k * ((ov (hf s (nex + k))) (vf s 4 a) * (ov (hf s (nex + k))) (vf s 4 b))
  · exact sumc fun k hk => by rw [sX_eq ha (by omega), sX_eq hb (by omega)]
theorem matB0_symm (s i j) : matB0 s i j = matB0 s j i := by rw [matB0, matB0, max_comm, min_comm]

theorem one_dual (he : Env.Facts) (ho : Oct.Facts) (h : One.Facts) {s} (hs : s < 2) {u} (hu : u ∈ Par s) (y : ℕ → ℝ) :
    2 * ∑ m ∈ range (nex + nD s), y m * ov (hf s m) u -
      quad (nex + nD s) (fun i j => if i < nex ∧ j < nex then matB0 s i j else if i = j then 1 / wR s (i - nex) else 0) y ≤
      FF u u + ∑ k ∈ range (nD s), wD s k * ov (hf s (nex + k)) u ^ 2 := by
  obtain ⟨c, hc⟩ : ∃ c : ℕ → ℝ, ∀ a, ∑ m ∈ range (nex + nD s), ell s m a * y m = c a := ⟨_, fun _ => rfl⟩
  have ph : phOf s (fun i => ∑ a ∈ range (nK s), c a • vf s i a) = ∑ a ∈ range (nK s), c a • phOf s (vf s · a) := by
    simp only [← phL_eq, ← map_smul, ← map_sum]; congr 1; funext i; /-> i : ℕ  ⊢ ∑ a ∈ range (nK s), c a • vf s i a = (∑ x ∈ range (nK s), c x • fun x_1 => vf s x_1 x) i -/ simp only [Finset.sum_apply, Pi.smul_apply]
  have k := one_core he ho h h.2.2.2.2.2.1 hs hu (v := fun i => ∑ a ∈ range (nK s), c a • vf s i a)
    (par_sum fun _ _ => par_sum fun _ _ => bf_par _ _) (∑ m ∈ range (nex + nD s), y m • hf s m)
  have k1 := quad_le (h.2.2.2.1 s hs) c
  --> k1 : quad (nK s) (matH s) c ≤ quad (nK s) (fun i j => if i = j then 1 else 0) c
  rw [quad_diagonal (d := fun _ => 1), quad_congr fun a ha b hb => matH_eq he ha hb] at k1
  --> k1 : quad (nK s) (fun a b => HH s (fun x => vf s x a) fun x => vf s x b) c ≤ ∑ i ∈ range (nK s), 1 * c i ^ 2
  have k2 := quad_nonneg (psd_half (h.2.2.2.2.1 s hs) fun i _ j _ => by
    --> i : ℕ;  x✝¹ : i < nex + nD s;  j : ℕ;  x✝ : j < nex + nD s  ⊢ matBig s i j = matBig s j i
    unfold matBig; rw [matB0_symm, max_comm, min_comm]; simp only [mul_comm (ell s i _), and_comm]
    --> ⊢ (if i < nex ∧ j < nex then matB0 s j i else if i = j then 1 / wR s (i - nex) else 0) - ckin * hC s (max j i) (min j i) + ∑ x ∈ range (nK s), ell s j x * ell s i x = (if i < nex ∧ j < nex then matB0 s j i else if j = i then 1 / wR s (j - nex) else 0) - ckin * hC s (max j i) (min j i) + ∑ a ∈ range (nK s), ell s j a * ell s i a
    by_cases e : i = j <;> simp [e, eq_comm (a := j)]) y
  --> k2 : 0 ≤ quad (nex + nD s) (matBig s) y
  unfold matBig at k2
  --> k2 : 0 ≤ quad (nex + nD s) (fun i j => (if i < nex ∧ j < nex then matB0 s i j else if i = j then 1 / wR s (i - nex) else 0) - ckin * hC s (max i j) (min i j) + ∑ a ∈ range (nK s), ell s i a * ell s j a) y
  rw [quad_add, quad_sub, quad_mul, quad_sum, quad_congr (A := fun i j => hC s (max i j) (min i j)) fun i hi j hj => hC_eq (by omega) (by omega), quad_bil] at k2
  --> k2 : 0 ≤ quad (nex + nD s) (fun i j => if i < nex ∧ j < nex then matB0 s i j else …) y - ckin * (cou (∑ i ∈ range (nex + nD s), y i • hf s i)) (∑ j ∈ range (nex + nD s), y j • hf s j) + ∑ a ∈ range (nK s), quad (nex + nD s) (fun i j => ell s i a * ell s j a) y
  simp only [quad_outer, hc] at k2
  --> k2 : 0 ≤ … - ckin * … (∑ i ∈ range (nex + nD s), y i • hf s i) + ∑ x ∈ range (nK s), c x * c x
  simp only [HH, quad_add, quad_sub, quad_sum, quad_mul, quad_outer, quad_bil, one_mul, sq] at k1
  have e : ckin * cou (∑ m ∈ range (nex + nD s), y m • hf s m) (∑ a ∈ range (nK s), c a • phOf s (vf s · a)) +
      (1 / tkin - 1) * ov (∑ m ∈ range (nex + nD s), y m • hf s m) (∑ a ∈ range (nK s), c a • vf s 4 a) = ∑ a ∈ range (nK s), c a * c a := by
    rw [sum_r, sum_r, mul_sum, mul_sum, ← sum_add_distrib]; refine sumc fun a ha => ?_
    --> a : ℕ;  ha : a < nK s
    --> ⊢ ckin * (c a * … (phOf s fun x => vf s x a)) + (1 / tkin - 1) * (c a * … (vf s 4 a)) = c a * c a
    conv_rhs => rhs; rw [← hc]
    --> ⊢ … = c a * ∑ m ∈ range (nex + nD s), ell s m a * y m
    simp only [sum_l, mul_sum, ← sum_add_distrib]
    --> ⊢ ∑ x ∈ range (nex + nD s), (ckin * (c a * (y x * (cou (hf s x)) (phOf s fun x => vf s x a))) + (1 / tkin - 1) * (c a * (y x * (ov (hf s x)) (vf s 4 a)))) = ∑ i ∈ range (nex + nD s), c a * (ell s i a * y i)
    exact sumc fun m hm => by rw [ell, cPh_eq ha (by omega), sX_eq ha (by omega)]; /-> m : ℕ;  hm : m < nex + nD s  ⊢ ckin * (c a * (y m * (cou (hf s m)) (phOf s fun x => vf s x a))) + (1 / tkin - 1) * (c a * (y m * (ov (hf s m)) (vf s 4 a))) = c a * ((ckin * (cou (hf s m)) (phOf s fun x => vf s x a) + (1 / tkin - 1) * (ov (hf s m)) (vf s 4 a)) * y m) -/ ring
  have e2 (f : TF) : ∑ a ∈ range (nK s), ov f (vf s 4 a) * c a = ov f (∑ a ∈ range (nK s), c a • vf s 4 a) := by simp only [sum_r, mul_comm]
  simp only [e2] at k1
  rw [HH, ph, e, sum_l ov] at k
  linear_combination k + k1 + k2

theorem one_par (he : Env.Facts) (ho : Oct.Facts) (hp : Prim.Facts) (h : One.Facts) {s} (hs : s < 2) {u} (hu : u ∈ Par s) (y : ℕ → ℝ) :
    2 * ∑ m ∈ range nex, y m * ov (bf s m) u - quad nex (matB0 s) y ≤ FF u u - ∑ k ∈ range (nL s), (lR s k - lD s k) * ov (Lf s k) u ^ 2 := by
  have k := one_dual he ho h hs hu fun m => if m < nex then y m else wR s (m - nex) * ov (hf s m) u
  --> k : (2 * ∑ m ∈ range (nex + nD s), (if m < nex then y m else wR s (m - nex) * (ov (hf s m)) u) * (ov (hf s m)) u - quad (nex + nD s) (fun i j => if i < nex ∧ j < nex then matB0 s i j else if i = j then 1 / wR s (i - nex) else 0) fun m => if m < nex then y m else wR s (m - nex) * (ov (hf s m)) u) ≤ (FF u) u + ∑ k ∈ range (nD s), wD s k * (ov (hf s (nex + k))) u ^ 2
  have n (k : ℕ) : ¬ nex + k < nex := by omega
  have q : quad (nex + nD s) (fun i j => if i < nex ∧ j < nex then matB0 s i j else if i = j then 1 / wR s (i - nex) else 0)
      (fun m => if m < nex then y m else wR s (m - nex) * ov (hf s m) u) = quad nex (matB0 s) y + ∑ k ∈ range (nD s), wR s k * ov (hf s (nex + k)) u ^ 2 := by
    rw [quad, sum_range_add]; congr 1
    --> ⊢ (∑ x ∈ range nex, ∑ j ∈ range (nex + nD s), ((if x < nex then y x else wR s (x - nex) * (ov (hf s x)) u) * if x < nex ∧ j < nex then matB0 s x j else if x = j then 1 / wR s (x - nex) else 0) * if j < nex then y j else wR s (j - nex) * (ov (hf s j)) u) = quad nex (matB0 s) y
    · refine sumc fun i hi => ?_
      --> i : ℕ;  hi : i < nex
      --> ⊢ (∑ j ∈ range (nex + nD s), ((if i < nex then y i else wR s (i - nex) * (ov (hf s i)) u) * if i < nex ∧ j < nex then matB0 s i j else if i = j then 1 / wR s (i - nex) else 0) * …) = ∑ j ∈ range nex, y i * matB0 s i j * y j
      rw [sum_range_add, sumz (n := nD s) fun j _ => by simp [show i ≠ nex + j by omega], add_zero]
      --> ⊢ (∑ x ∈ range nex, (… * if i < nex ∧ x < nex then matB0 s i x else if i = x then 1 / wR s (i - nex) else 0) * if x < nex then y x else wR s (x - nex) * (ov (hf s x)) u) = …
      exact sumc fun j hj => by simp [hi, hj]
    --> ⊢ (∑ x ∈ range (nD s), ∑ j ∈ range (nex + nD s), ((if nex + x < nex then y (nex + x) else wR s (nex + x - nex) * (ov (hf s (nex + x))) u) * if nex + x < nex ∧ j < nex then matB0 s (nex + x) j else if nex + x = j then 1 / wR s (nex + x - nex) else 0) * if j < nex then y j else wR s (j - nex) * (ov (hf s j)) u) = …
    · refine sumc fun i hi => ?_
      --> i : ℕ;  hi : i < nD s
      --> ⊢ (∑ j ∈ range (nex + nD s), ((if nex + i < nex then y (nex + i) else wR s (nex + i - nex) * (ov (hf s (nex + i))) u) * if nex + i < nex ∧ j < nex then matB0 s (nex + i) j else if nex + i = j then 1 / wR s (nex + i - nex) else 0) * …) = wR s i * (ov (hf s (nex + i))) u ^ 2
      have := (h.2.2.1 s hs).2.2.1 i hi
      --> this : 0 < wR s i
      rw [sum_eq_single_of_mem (nex + i) (by simpa) fun j _ n => by simp [n.symm]]
      --> ⊢ ((… * if nex + i < nex ∧ nex + i < nex then matB0 s (nex + i) (nex + i) else if nex + i = nex + i then 1 / wR s (nex + i - nex) else 0) * if nex + i < nex then y (nex + i) else wR s (nex + i - nex) * (ov (hf s (nex + i))) u) = …
      simp; /-> ⊢ wR s i * (ov (hf s (nex + i))) u * (wR s i)⁻¹ * (wR s i * (ov (hf s (nex + i))) u) = … -/ field_simp
  rw [q, sum_range_add, sumc (g := fun m => y m * ov (bf s m) u) fun m hm => by rw [if_pos hm, hf_ex hm]] at k
  --> k : 2 * (∑ i ∈ range nex, y i * (ov (bf s i)) u + ∑ x ∈ range (nD s), (if nex + x < nex then y (nex + x) else wR s (nex + x - nex) * (ov (hf s (nex + x))) u) * (ov (hf s (nex + x))) u) - (quad nex (matB0 s) y + ∑ k ∈ range (nD s), wR s k * (ov (hf s (nex + k))) u ^ 2) ≤ …
  simp only [n, if_false, Nat.add_sub_cancel_left, mul_assoc, ← sq] at k
  --> k : 2 * (… + ∑ x ∈ range (nD s), wR s x * (ov (hf s (nex + x))) u ^ 2) - … ≤ …
  have e : ∑ k ∈ range (nD s), wR s k * ov (hf s (nex + k)) u ^ 2 - ∑ k ∈ range (nD s), wD s k * ov (hf s (nex + k)) u ^ 2 =
      ∑ k ∈ range (nL s), (lR s k - lD s k) * ov (Lf s k) u ^ 2 := by
    rw [← sum_sub_distrib, nD, sum_range_add, sumz (n := nG s) fun k _ => by simp [wR, wD], add_zero]
    --> ⊢ ∑ x ∈ range (nL s), (wR s x * (ov (hf s (nex + x))) u ^ 2 - wD s x * (ov (hf s (nex + x))) u ^ 2) = …
    exact sumc fun k hk => by rw [hf_L hp h hs hk, wR, wD, if_pos hk, if_pos hk, sub_mul]
  linarith

theorem FF_eq (he : Env.Facts) (u : TF) : FF u u = form₁ (fun x => vN x + Uf x) (ev u) (ev u) - elev * ov u u := by
  rw [form₁_ev (wt_vN.add (trial_U he).weight), pot_add wt_vN (trial_U he).weight, FF_apply, bas9]
  --> ⊢ (kin u) u + ∑ a ∈ range 3, -nucZ a * ((bas (3 * a)) u) u + ((pot Uf) u) u + -elev * (ov u) u = (kin u) u + (((pot vN) u) u + ((pot Uf) u) u) - elev * (ov u) u
  unfold vN
  --> ⊢ … = (kin u) u + (((pot fun x => ∑ a ∈ range 3, -nucZ a * (1 / ‖x - Rn a‖)) u) u + ((pot Uf) u) u) - elev * (ov u) u
  rw [pot_sum _ fun _ _ => (wt_inv _).const_mul _, sumc fun a ha => by rw [(bas_r ha).1]]
  --> ⊢ (kin u) u + ∑ i ∈ range 3, -nucZ i * ((pot fun x => 1 / ‖x - Rn i‖) u) u + ((pot Uf) u) u + -elev * (ov u) u = (kin u) u + (∑ i ∈ range 3, ((pot fun x => -nucZ i * (1 / ‖x - Rn i‖)) u) u + ((pot Uf) u) u) - elev * (ov u) u
  simp only [pot_mul (wt_inv _)]; /-> ⊢ … = (kin u) u + (∑ i ∈ range 3, -nucZ i * ((pot fun x => 1 / ‖x - Rn i‖) u) u + ((pot Uf) u) u) - elev * (ov u) u -/ ring
end My
end
end

-- Module Car
section
set_option maxHeartbeats 200000
noncomputable section
namespace My
open QM Real Finset Numerics

section Abstract
variable {V ι : Type*} [SeminormedAddCommGroup V] [InnerProductSpace ℝ V] [DecidableEq ι]
/-- The inner product, as a bilinear map. -/
def ip : V →ₗ[ℝ] V →ₗ[ℝ] ℝ := innerₗ V
theorem ip_eq (u w : V) : ip u w = inner ℝ u w := rfl
theorem ip_comm (u w : V) : ip u w = ip w u := real_inner_comm w u
theorem ip_nn (u : V) : 0 ≤ ip u u := real_inner_self_nonneg
theorem ip_le (u w : V) {t : ℝ} (h : 0 < t) : 2 * ip u w ≤ t * ip u u + 1 / t * ip w w := by
  rw [← sub_nonneg]; refine le_of_le_of_eq (div_nonneg (ip_nn (t • u - w)) h.le) ?_
  --> ⊢ (ip (t • u - w)) (t • u - w) / t = t * (ip u) u + 1 / t * (ip w) w - 2 * (ip u) w
  simp only [map_sub, map_smul, LinearMap.sub_apply, LinearMap.smul_apply, smul_eq_mul, ip_comm w u]; field_simp; /-> ⊢ t * (t * (ip u) u - (ip u) w) - (t * (ip u) w - (ip w) w) = t ^ 2 * (ip u) u + (ip w) w - t * (ip u) w * 2 -/ ring
theorem ip_sum_sum {κ κ' : Type*} (s : Finset κ) (t : Finset κ') (u : κ → V) (w : κ' → V) :
    ip (∑ i ∈ s, u i) (∑ j ∈ t, w j) = ∑ i ∈ s, ∑ j ∈ t, ip (u i) (w j) := by
  rw [LinearMap.map_sum₂]; /-> ⊢ ∑ i ∈ s, (ip (u i)) (∑ j ∈ t, w j) = ∑ i ∈ s, ∑ j ∈ t, (ip (u i)) (w j) -/ simp only [map_sum]
def dl (i j : ι) : ℝ := if i = j then 1 else 0
structure CAR (s : Finset ι) (a c : ι → Module.End ℝ V) : Prop where
  adj : ∀ i u w, ip (c i u) w = ip u (a i w)
  aa : ∀ i j u, a i (a j u) = -a j (a i u)
  ac : ∀ i ∈ s, ∀ j ∈ s, ∀ u, a i (c j u) = dl i j • u - c j (a i u)
variable {s : Finset ι} {a c : ι → Module.End ℝ V} (h : CAR s a c) {i j k l : ι}
include h
theorem CAR.adj' (i u w) : ip u (c i w) = ip (a i u) w := by rw [ip_comm, h.adj, ip_comm]
theorem CAR.a2 (i u) : a i (a i u) = 0 := by
  have := h.aa i i u; rw [eq_neg_iff_add_eq_zero, ← two_smul ℝ] at this; /-> this : 2 • (a i) ((a i) u) = 0 -/ simpa using this
theorem CAR.ipc (hi : i ∈ s) (hj : j ∈ s) (u w) : ip (c i u) (c j w) = dl i j * ip u w - ip (a j u) (a i w) := by
  rw [h.adj, h.ac i hi j hj, map_sub, map_smul, h.adj', smul_eq_mul]
theorem CAR.ipcc (hi : i ∈ s) (hj : j ∈ s) (hk : k ∈ s) (hl : l ∈ s) (u w) : ip (c i (c j u)) (c k (c l w)) =
    (dl i k * dl j l - dl i l * dl j k) * ip u w - dl i k * ip (a l u) (a j w) - dl j l * ip (a k u) (a i w) +
      dl i l * ip (a k u) (a j w) + dl j k * ip (a l u) (a i w) + ip (a l (a k u)) (a j (a i w)) := by
  rw [h.adj, h.adj]
  --> ⊢ (ip u) ((a j) ((a i) ((c k) ((c l) w)))) = …
  simp only [h.ac i hi k hk, h.ac i hi l hl, h.ac j hj k hk, h.ac j hj l hl, map_sub, map_smul, h.adj', smul_eq_mul]; ring
theorem CAR.split (hi : i ∈ s) (u w) : ip u w = ip (a i u) (a i w) + ip (a i (c i u)) (a i (c i w)) := by
  rw [← h.adj i (a i (c i u)), h.ipc hi hi, h.a2, ip_comm (a i (c i u)), ← h.adj i w, h.ipc hi hi, ip_comm w]
  --> ⊢ (ip u) w = (ip ((a i) u)) ((a i) w) + (dl i i * (dl i i * (ip u) w - (ip ((a i) w)) ((a i) u)) - (ip 0) ((a i) w))
  simp [dl, ip_comm (a i w)]
theorem CAR.comm (hi : i ∈ s) (hj : j ∈ s) (n : j ≠ i) (u) : a j (a i (c i u)) = a i (c i (a j u)) := by
  rw [h.aa, h.ac j hj i hi]; /-> ⊢ -(a i) (dl j i • u - (c i) ((a j) u)) = (a i) ((c i) ((a j) u)) -/ simp [dl, n]
/-- Numbers are integers. -/
theorem CAR.integer (t : Finset ι) (ht : t ⊆ s) (m : ℤ) (u) :
    0 ≤ ∑ i ∈ t, ∑ j ∈ t, ip (a j (a i u)) (a j (a i u)) - 2 * m * ∑ i ∈ t, ip (a i u) (a i u) + m * (m + 1) * ip u u := by
  induction t using Finset.induction_on generalizing m u with
  | empty =>
    --> ht : ∅ ⊆ s
    --> ⊢ 0 ≤ ∑ i ∈ ∅, ∑ j ∈ ∅, … - 2 * ↑m * ∑ i ∈ ∅, (ip ((a i) u)) ((a i) u) + ↑m * (↑m + 1) * (ip u) u
    have : 0 ≤ m * (m + 1) := by rcases le_or_gt 0 m with l | l <;> nlinarith
    simpa using mul_nonneg (show (0 : ℝ) ≤ m * (m + 1) by exact_mod_cast this) (ip_nn u)
  | insert k t n ih =>
    --> k : ι;  n : k ∉ t
    --> ih : t ⊆ s → ∀ (m : ℤ) (u : V), 0 ≤ ∑ i ∈ t, ∑ j ∈ t, (ip ((a j) ((a i) u))) ((a j) ((a i) u)) - 2 * ↑m * ∑ i ∈ t, (ip ((a i) u)) ((a i) u) + ↑m * (↑m + 1) * (ip u) u
    --> ht : insert k t ⊆ s
    --> ⊢ 0 ≤ ∑ i ∈ insert k t, ∑ j ∈ insert k t, … - 2 * ↑m * ∑ i ∈ insert k t, (ip ((a i) u)) ((a i) u) + ↑m * (↑m + 1) * (ip u) u
    obtain ⟨hk, ht⟩ := insert_subset_iff.1 ht
    --> hk : k ∈ s;  ht : t ⊆ s
    have e1 (j) (hj : j ∈ t) (u) : ip (a j (a k (c k u))) (a j (a k (c k u))) = ip (a j u) (a j u) - ip (a j (a k u)) (a j (a k u)) := by
      rw [h.split hk (a j u), h.comm hk (ht hj) (ne_of_mem_of_not_mem hj n), h.aa j k]; /-> ⊢ (ip ((a k) ((c k) ((a j) u)))) ((a k) ((c k) ((a j) u))) = (ip ((a k) ((a j) u))) ((a k) ((a j) u)) + (ip ((a k) ((c k) ((a j) u)))) ((a k) ((c k) ((a j) u))) - (ip (-(a k) ((a j) u))) (-(a k) ((a j) u)) -/ simp
    have e2 (i) (hi : i ∈ t) : ∑ j ∈ t, ip (a j (a i (a k (c k u)))) (a j (a i (a k (c k u)))) =
        ∑ j ∈ t, ip (a j (a i u)) (a j (a i u)) - ∑ j ∈ t, ip (a j (a i (a k u))) (a j (a i (a k u))) := by
      rw [h.comm hk (ht hi) (ne_of_mem_of_not_mem hi n), sum_congr rfl (e1 · · _), h.aa k i]; /-> ⊢ ∑ x1 ∈ t, ((ip ((a x1) ((a i) u))) ((a x1) ((a i) u)) - (ip ((a x1) (-(a i) ((a k) u)))) ((a x1) (-(a i) ((a k) u)))) = … -/ simp
    have A := ih ht (m - 1) (a k u); have B := ih ht m (a k (c k u))
    --> A : 0 ≤ ∑ i ∈ t, ∑ j ∈ t, (ip ((a j) ((a i) ((a k) u)))) ((a j) ((a i) ((a k) u))) - 2 * ↑(m - 1) * ∑ i ∈ t, (ip ((a i) ((a k) u))) ((a i) ((a k) u)) + ↑(m - 1) * (↑(m - 1) + 1) * (ip ((a k) u)) ((a k) u)
    --> B : 0 ≤ ∑ i ∈ t, ∑ j ∈ t, (ip ((a j) ((a i) ((a k) ((c k) u))))) ((a j) ((a i) ((a k) ((c k) u)))) - 2 * ↑m * ∑ i ∈ t, (ip ((a i) ((a k) ((c k) u)))) ((a i) ((a k) ((c k) u))) + ↑m * (↑m + 1) * (ip ((a k) ((c k) u))) ((a k) ((c k) u))
    rw [sum_congr rfl e2, sum_congr rfl (e1 · · u), sum_sub_distrib, sum_sub_distrib] at B
    --> B : 0 ≤ ∑ x ∈ t, ∑ j ∈ t, (ip ((a j) ((a x) u))) ((a j) ((a x) u)) - ∑ x ∈ t, ∑ j ∈ t, (ip ((a j) ((a x) ((a k) u)))) ((a j) ((a x) ((a k) u))) - 2 * ↑m * (∑ x ∈ t, (ip ((a x) u)) ((a x) u) - ∑ x ∈ t, (ip ((a x) ((a k) u))) ((a x) ((a k) u))) + …
    have e3 (i) : ip (a k (a i u)) (a k (a i u)) = ip (a i (a k u)) (a i (a k u)) := by rw [h.aa]; /-> ⊢ (ip (-(a i) ((a k) u))) (-(a i) ((a k) u)) = (ip ((a i) ((a k) u))) ((a i) ((a k) u)) -/ simp
    simp only [sum_insert n, sum_add_distrib, h.a2, map_zero]
    --> ⊢ 0 ≤ 0 + ∑ j ∈ t, (ip ((a j) ((a k) u))) ((a j) ((a k) u)) + (∑ x ∈ t, (ip ((a k) ((a x) u))) ((a k) ((a x) u)) + ∑ x ∈ t, ∑ j ∈ t, (ip ((a j) ((a x) u))) ((a j) ((a x) u))) - 2 * ↑m * ((ip ((a k) u)) ((a k) u) + ∑ i ∈ t, (ip ((a i) u)) ((a i) u)) + ↑m * (↑m + 1) * (ip u) u
    rw [sum_congr rfl fun i _ => e3 i]
    --> ⊢ 0 ≤ … + (∑ i ∈ t, (ip ((a i) ((a k) u))) ((a i) ((a k) u)) + …) - … + ↑m * (↑m + 1) * (ip u) u
    push_cast at A; /-> A : 0 ≤ … - 2 * (↑m - 1) * … + (↑m - 1) * (↑m - 1 + 1) * (ip ((a k) u)) ((a k) u) -/ linear_combination A + B - m * (m + 1) * h.split hk u u
theorem CAR.create_le (W : ι → V) : ip (∑ i ∈ s, c i (W i)) (∑ i ∈ s, c i (W i)) ≤ ∑ i ∈ s, (ip (W i) (W i) + ∑ j ∈ s, ip (a j (W i)) (a j (W i))) := by
  rw [ip_sum_sum]
  --> ⊢ ∑ i ∈ s, ∑ j ∈ s, (ip ((c i) (W i))) ((c j) (W j)) ≤ …
  refine (sum_le_sum fun i hi => sum_le_sum (g := fun j => dl i j * ip (W i) (W j) + (ip (a j (W i)) (a j (W i)) + ip (a i (W j)) (a i (W j))) / 2) fun j hj => ?_).trans_eq ?_
  --> i : ι;  hi : i ∈ s;  j : ι;  hj : j ∈ s
  --> ⊢ (ip ((c i) (W i))) ((c j) (W j)) ≤ dl i j * (ip (W i)) (W j) + ((ip ((a j) (W i))) ((a j) (W i)) + (ip ((a i) (W j))) ((a i) (W j))) / 2
  · have := ip_le (-a j (W i)) (a i (W j)) one_pos
    --> this : 2 * (ip (-(a j) (W i))) ((a i) (W j)) ≤ 1 * (ip (-(a j) (W i))) (-(a j) (W i)) + 1 / 1 * (ip ((a i) (W j))) ((a i) (W j))
    simp only [map_neg, LinearMap.neg_apply] at this; rw [h.ipc hi hj]; /-> this : 2 * -(ip ((a j) (W i))) ((a i) (W j)) ≤ 1 * - -(ip ((a j) (W i))) ((a j) (W i)) + …  ⊢ dl i j * (ip (W i)) (W j) - (ip ((a j) (W i))) ((a i) (W j)) ≤ … -/ linarith
  --> ⊢ ∑ i ∈ s, ∑ i_1 ∈ s, (dl i i_1 * (ip (W i)) (W i_1) + ((ip ((a i_1) (W i))) ((a i_1) (W i)) + (ip ((a i) (W i_1))) ((a i) (W i_1))) / 2) = …
  · simp only [sum_add_distrib, ← sum_div]; rw [sum_comm (f := fun i j => ip (a i (W j)) (a i (W j)))]
    --> ⊢ ∑ x ∈ s, ∑ x_1 ∈ s, dl x x_1 * (ip (W x)) (W x_1) + (∑ x ∈ s, ∑ x_1 ∈ s, (ip ((a x_1) (W x))) ((a x_1) (W x)) + ∑ y ∈ s, ∑ x ∈ s, (ip ((a x) (W y))) ((a x) (W y))) / 2 = ∑ x ∈ s, (ip (W x)) (W x) + ∑ x ∈ s, ∑ j ∈ s, (ip ((a j) (W x))) ((a j) (W x))
    simp +contextual [dl]
/-- The T2 condition. -/
theorem CAR.t2 (b d : ι → ι → Module.End ℝ V) (S : ι → ι → ι → ι → ℝ) (adj : ∀ i j u w, ip (d i j u) w = ip u (b i j w))
    (ba : ∀ i j k u, b i j (a k u) = -a k (b i j u)) (bd : ∀ i j k l u, b i j (d k l u) = S i j k l • u - d k l (b i j u)) (u : V) :
    ip (∑ i ∈ s, ∑ j ∈ s, d i j (a j (a i u))) (∑ i ∈ s, ∑ j ∈ s, d i j (a j (a i u))) ≤
      ∑ i ∈ s, ∑ j ∈ s, ∑ k ∈ s, ∑ l ∈ s, S i j k l * ip (a j (a i u)) (a l (a k u)) +
      ∑ j ∈ s, ip (∑ i ∈ s, c i (b i j u - b j i u)) (∑ i ∈ s, c i (b i j u - b j i u)) := by
  have e (m) (hm : m ∈ s) : ∑ i ∈ s, c i (b i m u - b m i u) = ∑ x ∈ s ×ˢ s, (dl x.2 m • c x.1 (b x.1 x.2 u) - dl x.1 m • c x.2 (b x.1 x.2 u)) := by
    simp [sum_product, dl, hm]
  rw [sum_congr rfl fun m hm => congrArg (fun v => ip v v) (e m hm)]
  --> ⊢ … ≤ … + ∑ m ∈ s, (ip (∑ x ∈ s ×ˢ s, (dl x.2 m • (c x.1) ((b x.1 x.2) u) - dl x.1 m • (c x.2) ((b x.1 x.2) u)))) (∑ x ∈ s ×ˢ s, (dl x.2 m • (c x.1) ((b x.1 x.2) u) - dl x.1 m • (c x.2) ((b x.1 x.2) u)))
  refine (le_add_of_nonneg_right (ip_nn (∑ x ∈ s ×ˢ s, c x.1 (c x.2 (b x.1 x.2 u))))).trans ?_
  --> ⊢ … + (ip (∑ x ∈ s ×ˢ s, (c x.1) ((c x.2) ((b x.1 x.2) u)))) (∑ x ∈ s ×ˢ s, (c x.1) ((c x.2) ((b x.1 x.2) u))) ≤ …
  have z : 0 ≤ ∑ x ∈ s ×ˢ s, ∑ y ∈ s ×ˢ s, (dl x.1 y.1 * dl x.2 y.2 - dl x.1 y.2 * dl x.2 y.1) * ip (b x.1 x.2 u) (b y.1 y.2 u) := by
    have := sum_le_sum fun i (_ : i ∈ s) => sum_le_sum fun j (_ : j ∈ s) => ip_le (b i j u) (b j i u) one_pos
    --> this : ∑ i ∈ s, ∑ i_1 ∈ s, 2 * (ip ((b i i_1) u)) ((b i_1 i) u) ≤ ∑ i ∈ s, ∑ i_1 ∈ s, (1 * (ip ((b i i_1) u)) ((b i i_1) u) + 1 / 1 * (ip ((b i_1 i) u)) ((b i_1 i) u))
    simp only [sum_add_distrib, ← mul_sum] at this
    --> this : 2 * ∑ i ∈ s, ∑ i_1 ∈ s, (ip ((b i i_1) u)) ((b i_1 i) u) ≤ 1 * ∑ i ∈ s, ∑ i_1 ∈ s, (ip ((b i i_1) u)) ((b i i_1) u) + 1 / 1 * ∑ i ∈ s, ∑ i_1 ∈ s, (ip ((b i_1 i) u)) ((b i_1 i) u)
    rw [sum_comm (f := fun i j => ip (b j i u) (b j i u))] at this
    --> this : … ≤ … + 1 / 1 * ∑ y ∈ s, ∑ x ∈ s, (ip ((b y x) u)) ((b y x) u)
    simp +contextual only [sum_product, sub_mul, sum_sub_distrib, dl, ite_mul, one_mul, zero_mul, sum_ite_irrel, sum_const_zero, sum_ite_eq, if_true]
    --> ⊢ 0 ≤ ∑ x ∈ s, ∑ x_1 ∈ s, (ip ((b x x_1) u)) ((b x x_1) u) - ∑ x ∈ s, ∑ x_1 ∈ s, (ip ((b x x_1) u)) ((b x_1 x) u)
    linarith
  refine (le_add_of_nonneg_right z).trans_eq ?_
  --> ⊢ … + ∑ x ∈ s ×ˢ s, ∑ y ∈ s ×ˢ s, (dl x.1 y.1 * dl x.2 y.2 - dl x.1 y.2 * dl x.2 y.1) * (ip ((b x.1 x.2) u)) ((b y.1 y.2) u) = …
  rw [← sum_product' (f := fun i j => d i j (a j (a i u))), ← sum_product' (f := fun i j => ∑ k ∈ s, ∑ l ∈ s, S i j k l * ip (a j (a i u)) (a l (a k u)))]
  --> ⊢ (ip (∑ x ∈ s ×ˢ s, (d x.1 x.2) ((a x.2) ((a x.1) u)))) (∑ x ∈ s ×ˢ s, (d x.1 x.2) ((a x.2) ((a x.1) u))) + … + … = ∑ x ∈ s ×ˢ s, ∑ k ∈ s, ∑ l ∈ s, S x.1 x.2 k l * (ip ((a x.2) ((a x.1) u))) ((a l) ((a k) u)) + …
  simp only [ip_sum_sum]
  --> ⊢ ∑ i ∈ s ×ˢ s, ∑ j ∈ s ×ˢ s, (ip ((d i.1 i.2) ((a i.2) ((a i.1) u)))) ((d j.1 j.2) ((a j.2) ((a j.1) u))) + ∑ i ∈ s ×ˢ s, ∑ j ∈ s ×ˢ s, (ip ((c i.1) ((c i.2) ((b i.1 i.2) u)))) ((c j.1) ((c j.2) ((b j.1 j.2) u))) + … = … + ∑ x ∈ s, ∑ i ∈ s ×ˢ s, ∑ j ∈ s ×ˢ s, (ip (dl i.2 x • (c i.1) ((b i.1 i.2) u) - dl i.1 x • (c i.2) ((b i.1 i.2) u))) (dl j.2 x • (c j.1) ((b j.1 j.2) u) - dl j.1 x • (c j.2) ((b j.1 j.2) u))
  rw [sum_comm (s := s) (t := s ×ˢ s)]; rw [← sum_add_distrib, ← sum_add_distrib, ← sum_add_distrib]
  --> ⊢ ∑ x ∈ s ×ˢ s, (∑ j ∈ s ×ˢ s, (ip ((d x.1 x.2) ((a x.2) ((a x.1) u)))) ((d j.1 j.2) ((a j.2) ((a j.1) u))) + ∑ j ∈ s ×ˢ s, (ip ((c x.1) ((c x.2) ((b x.1 x.2) u)))) ((c j.1) ((c j.2) ((b j.1 j.2) u))) + …) = ∑ x ∈ s ×ˢ s, (… + ∑ x_1 ∈ s, ∑ j ∈ s ×ˢ s, (ip (dl x.2 x_1 • (c x.1) ((b x.1 x.2) u) - dl x.1 x_1 • (c x.2) ((b x.1 x.2) u))) (dl j.2 x_1 • (c j.1) ((b j.1 j.2) u) - dl j.1 x_1 • (c j.2) ((b j.1 j.2) u)))
  refine sum_congr rfl fun ⟨i, j⟩ hx => ?_
  --> x✝ : ι × ι;  i j : ι;  hx : (i, j) ∈ s ×ˢ s  ⊢ (long)
  rw [← sum_product' (s := s) (t := s), sum_comm (s := s) (t := s ×ˢ s), ← sum_add_distrib, ← sum_add_distrib, ← sum_add_distrib]
  refine sum_congr rfl fun ⟨k, l⟩ hy => ?_
  --> k l : ι;  hy : (k, l) ∈ s ×ˢ s  ⊢ (long)
  obtain ⟨hi, hj⟩ := mem_product.1 hx; obtain ⟨hk, hl⟩ := mem_product.1 hy
  --> hi : (i, j).1 ∈ s;  hj : (i, j).2 ∈ s;  hk : (k, l).1 ∈ s;  hl : (k, l).2 ∈ s  ⊢ (long)
  dsimp only at hi hj hk hl ⊢
  --> hi : i ∈ s;  hj : j ∈ s;  hk : k ∈ s;  hl : l ∈ s
  --> ⊢ (ip ((d i j) ((a j) ((a i) u)))) ((d k l) ((a l) ((a k) u))) + (ip ((c i) ((c j) ((b i j) u)))) ((c k) ((c l) ((b k l) u))) + (dl i k * dl j l - dl i l * dl j k) * (ip ((b i j) u)) ((b k l) u) = S i j k l * (ip ((a j) ((a i) u))) ((a l) ((a k) u)) + ∑ x ∈ s, (ip (dl j x • (c i) ((b i j) u) - dl i x • (c j) ((b i j) u))) (dl l x • (c k) ((b k l) u) - dl k x • (c l) ((b k l) u))
  have q (p r : ι) (hp : p ∈ s) (x : ℝ) : ∑ m ∈ s, dl r m * (dl p m * x) = dl p r * x := by
    rw [sum_eq_single_of_mem p hp fun m _ n => by simp [dl, n.symm]]; /-> ⊢ dl r p * (dl p p * x) = dl p r * x -/ simp [dl, eq_comm]
  rw [h.ipcc hi hj hk hl, adj, bd, map_sub, ip_comm _ (d k l _), adj]
  simp only [ba, map_neg, neg_neg, map_sub, map_smul, LinearMap.sub_apply, LinearMap.smul_apply, smul_eq_mul, mul_sub, sum_sub_distrib, q _ _ hi, q _ _ hj]
  rw [h.ipc hi hk, h.ipc hi hl, h.ipc hj hk, h.ipc hj hl, ip_comm (a l (a k (b i j u)))]
  ring
end Abstract

open QM.Fock
def an (σ : ℕ) : TF →ₗ[ℝ] Module.End ℝ Fock where
  toFun f := destroy σ (ev f)
  map_add' f g := LinearMap.ext fun u => by
    --> ⊢ (destroy σ (ev (f + g))) u = (destroy σ (ev f) + destroy σ (ev g)) u
    simpa using! destroy_sum (I := univ) (F := fun i => ev (![f, g] i)) σ u (fun _ _ => rapid_ev _) fun _ => 1
  map_smul' c f := LinearMap.ext fun u => by
    --> ⊢ (destroy σ (ev (c • f))) u = ((RingHom.id ℝ) c • destroy σ (ev f)) u
    simpa using! destroy_sum (I := {0}) (F := fun _ : ℕ => ev f) σ u (fun _ _ => rapid_ev _) fun _ => c
def cr (σ : ℕ) : TF →ₗ[ℝ] Module.End ℝ Fock where
  toFun f := create σ (ev f)
  map_add' f g := LinearMap.ext fun u => by
    --> ⊢ (create σ (ev (f + g))) u = (create σ (ev f) + create σ (ev g)) u
    simpa using! create_sum (I := univ) (F := fun i => ev (![f, g] i)) σ u (fun _ _ => rapid_ev _) fun _ => 1
  map_smul' c f := LinearMap.ext fun u => by
    --> ⊢ (create σ (ev (c • f))) u = ((RingHom.id ℝ) c • create σ (ev f)) u
    simpa using! create_sum (I := {0}) (F := fun _ : ℕ => ev f) σ u (fun _ _ => rapid_ev _) fun _ => c
theorem an_eq (σ f) : an σ f = destroy σ (ev f) := rfl
theorem cr_eq (σ f) : cr σ f = create σ (ev f) := rfl
theorem ip_cr (σ f) (u w : Fock) : ip (cr σ f u) w = ip u (an σ f w) := inner_create ..
theorem an_an (σ τ f g u) : an σ f (an τ g u) = -an τ g (an σ f u) := destroy_destroy ..
theorem an_cr (σ τ f g u) : an σ f (cr τ g u) = (if σ = τ then ov f g else 0) • u - cr τ g (an σ f u) := by
  rw [ov_apply]; /-> ⊢ ((an σ) f) (((cr τ) g) u) = (if σ = τ then ∫ (x : Space), ev f x * ev g x else 0) • u - ((cr τ) g) (((an σ) f) u) -/ exact destroy_create σ τ u (rapid_ev f) (rapid_ev g)
def ON (M : ℕ) (φ : ℕ → TF) : Prop := ∀ p < M, ∀ q < M, ov (φ p) (φ q) = if p = q then 1 else 0
variable {M : ℕ} {φ : ℕ → TF}
theorem ON.mono (h : ON M φ) {m} (l : m ≤ M) : ON m φ := fun p hp q hq => h p (by omega) q (by omega)
theorem ON.car (h : ON M φ) : CAR (range 2 ×ˢ range M) (fun i => an i.1 (φ i.2)) (fun i => cr i.1 (φ i.2)) :=
  ⟨fun _ _ _ => ip_cr .., fun _ _ _ => an_an .., fun i hi j hj u => by
    --> ⊢ ((an i.1) (φ i.2)) (((cr j.1) (φ j.2)) u) = dl i j • u - ((cr j.1) (φ j.2)) (((an i.1) (φ i.2)) u)
    rw [an_cr, h _ (mem_range.1 (mem_product.1 hi).2) _ (mem_range.1 (mem_product.1 hj).2)]; /-> ⊢ (if i.1 = j.1 then if i.2 = j.2 then 1 else 0 else 0) • u - … = dl i j • u - ((cr j.1) (φ j.2)) (((an i.1) (φ i.2)) u) -/ simp only [dl, Prod.ext_iff, ite_and]⟩

/-- `u` has `n σ` electrons of spin `σ`. -/
def Has (n : ℕ → ℝ) (u : Fock) : Prop := ∀ σ, number σ (fun _ => 1) u = n σ • u
variable {n : ℕ → ℝ} {u : Fock}
theorem has_embed {N up} (l : up ≤ N) {ψ : Config N → ℝ} (h : Rapid ψ) : Has (fun σ => spinCount N up σ) (embed up ψ) := fun s => by
  --> ⊢ (number s fun x => 1) (embed up ψ) = (fun σ => ↑(spinCount N up σ)) s • embed up ψ
  simp [number_embed s h measurable_const fun _ => le_refl |(1 : ℝ)|, card_spin l, embed_smul h]
theorem Has.an (h : Has n u) (τ f) : Has (fun σ => n σ - dl τ σ) (an τ f u) := fun σ => by
  --> ⊢ (number σ fun x => 1) (((My.an τ) f) u) = (fun σ => n σ - dl τ σ) σ • ((My.an τ) f) u
  rw [an_eq, number_destroy σ τ u (rapid_ev f) measurable_const fun _ => le_refl |(1 : ℝ)|, h]
  --> ⊢ ((destroy τ fun x => ev f x) (n σ • u) - if τ = σ then (destroy τ fun y => 1 * ev f y) u else 0) = (fun σ => n σ - dl τ σ) σ • (destroy τ (ev f)) u
  unfold dl; /-> ⊢ … = (fun σ => n σ - if τ = σ then 1 else 0) σ • (destroy τ (ev f)) u -/ split <;> simp [sub_smul, *]
theorem Has.cr (h : Has n u) (τ f) : Has (fun σ => n σ + dl τ σ) (cr τ f u) := fun σ => by
  --> ⊢ (number σ fun x => 1) (((My.cr τ) f) u) = (fun σ => n σ + dl τ σ) σ • ((My.cr τ) f) u
  rw [cr_eq, number_create σ τ u (rapid_ev f) measurable_const fun _ => le_refl |(1 : ℝ)|, h]
  --> ⊢ ((create τ fun x => ev f x) (n σ • u) + if τ = σ then (create τ fun y => 1 * ev f y) u else 0) = (fun σ => n σ + dl τ σ) σ • (create τ (ev f)) u
  unfold dl; /-> ⊢ … = (fun σ => n σ + if τ = σ then 1 else 0) σ • (create τ (ev f)) u -/ split <;> simp [add_smul, *]
theorem ON.le_number (h : ON M φ) (σ : ℕ) (u : Fock) : ∑ p ∈ range M, ip (an σ (φ p) u) (an σ (φ p) u) ≤ ip u (number σ (fun _ => 1) u) := by
  induction M generalizing u with
  | zero =>
    --> h : ON 0 φ
    --> ⊢ ∑ p ∈ range 0, (ip (((an σ) (φ p)) u)) (((an σ) (φ p)) u) ≤ (ip u) ((number σ fun x => 1) u)
    simpa using! FockSpace.sum_remove_le u (s := (∅ : Finset ℕ)) (f := 0) (by simp) ((FockSpace.Bounded.const (X := Space) 1).onSpin σ) fun w _ => by
      --> w : FockSpace.Label × Space → ℝ;  x✝ : FockSpace.Tame w
      --> ⊢ ∑ i ∈ ∅, (∫ (y : FockSpace.Label × Space), 0 i y * w y) ^ 2 ≤ ∫ (y : FockSpace.Label × Space), FockSpace.onSpin σ (fun x => 1) y * w y * w y
      rw [sum_empty]; /-> ⊢ 0 ≤ ∫ (y : FockSpace.Label × Space), FockSpace.onSpin σ (fun x => 1) y * w y * w y -/ exact integral_nonneg fun y => by unfold FockSpace.onSpin; /-> y : FockSpace.Label × Space  ⊢ 0 y ≤ (if y.1.spin = σ then 1 else 0) * (fun x => 1) y.2 * w y * w y -/ split <;> simp [mul_self_nonneg]
  | succ M ih =>
    --> ih : ON M φ → ∀ (u : Fock), ∑ p ∈ range M, (ip (((an σ) (φ p)) u)) (((an σ) (φ p)) u) ≤ (ip u) ((number σ fun x => 1) u)
    --> h : ON (M + 1) φ
    --> ⊢ ∑ p ∈ range (M + 1), (ip (((an σ) (φ p)) u)) (((an σ) (φ p)) u) ≤ (ip u) ((number σ fun x => 1) u)
    have c := h.car; have m (p) (hp : p < M + 1) : (0, p) ∈ range 2 ×ˢ range (M + 1) := by simpa [Nat.lt_succ_iff] using hp
    --> c : CAR (range 2 ×ˢ range (M + 1)) (fun i => (an i.1) (φ i.2)) fun i => (cr i.1) (φ i.2)
    have c : CAR (range (M + 1)) (fun p => an σ (φ p)) (fun p => cr σ (φ p)) :=
      ⟨fun _ _ _ => ip_cr .., fun _ _ _ => an_an .., fun i hi j hj u => by rw [an_cr, h _ (mem_range.1 hi) _ (mem_range.1 hj), if_pos rfl, dl]⟩
    have k := self_mem_range_succ M
    --> k : M ∈ range (M + 1)
    have A := ih (h.mono (by omega)) (an σ (φ M) u); have B := ih (h.mono (by omega)) (an σ (φ M) (cr σ (φ M) u))
    --> A : ∑ p ∈ range M, (ip (((an σ) (φ p)) (((an σ) (φ M)) u))) (((an σ) (φ p)) (((an σ) (φ M)) u)) ≤ (ip (((an σ) (φ M)) u)) ((number σ fun x => 1) (((an σ) (φ M)) u))
    --> B : ∑ p ∈ range M, (ip (((an σ) (φ p)) (((an σ) (φ M)) (((cr σ) (φ M)) u)))) (((an σ) (φ p)) (((an σ) (φ M)) (((cr σ) (φ M)) u))) ≤ (ip (((an σ) (φ M)) (((cr σ) (φ M)) u))) ((number σ fun x => 1) (((an σ) (φ M)) (((cr σ) (φ M)) u)))
    have na (u) : number σ (fun _ => 1) (an σ (φ M) u) = an σ (φ M) (number σ (fun _ => 1) u) - an σ (φ M) u := by
      simpa using! number_destroy σ σ u (rapid_ev (φ M)) measurable_const fun _ => le_refl |(1 : ℝ)|
    --> na : ∀ (u : Fock), (number σ fun x => 1) (((an σ) (φ M)) u) = ((an σ) (φ M)) ((number σ fun x => 1) u) - ((an σ) (φ M)) u
    have nc (u) : number σ (fun _ => 1) (cr σ (φ M) u) = cr σ (φ M) (number σ (fun _ => 1) u) + cr σ (φ M) u := by
      simpa using! number_create σ σ u (rapid_ev (φ M)) measurable_const fun _ => le_refl |(1 : ℝ)|
    --> nc : ∀ (u : Fock), (number σ fun x => 1) (((cr σ) (φ M)) u) = ((cr σ) (φ M)) ((number σ fun x => 1) u) + ((cr σ) (φ M)) u
    rw [na, map_sub] at A; rw [na, nc, map_add, add_sub_cancel_right] at B
    --> A : … ≤ (ip (((an σ) (φ M)) u)) (((an σ) (φ M)) ((number σ fun x => 1) u)) - (ip (((an σ) (φ M)) u)) (((an σ) (φ M)) u)
    --> B : … ≤ … (((an σ) (φ M)) (((cr σ) (φ M)) ((number σ fun x => 1) u)))
    rw [sum_range_succ, c.split k u, sumc fun p hp => c.split k (an σ (φ p) u) (an σ (φ p) u), sum_add_distrib]
    rw [sumc (g := fun p => ip (an σ (φ M) (an σ (φ p) u)) (an σ (φ M) (an σ (φ p) u))) fun p _ => by rw [an_an]; simp only [map_neg, LinearMap.neg_apply, neg_neg]] at A
    --> A : ∑ i ∈ range M, (ip (((an σ) (φ M)) (((an σ) (φ i)) u))) (((an σ) (φ M)) (((an σ) (φ i)) u)) ≤ …
    --> ⊢ (long)
    rw [sumc fun p hp => congrArg (fun v => ip v v) (c.comm k (mem_range.2 (by omega : p < M + 1)) hp.ne u)] at B
    --> B : ∑ i ∈ range M, (ip (((an σ) (φ M)) (((cr σ) (φ M)) (((an σ) (φ i)) u)))) (((an σ) (φ M)) (((cr σ) (φ M)) (((an σ) (φ i)) u))) ≤ …
    --> ⊢ (long)
    linarith
def Tot (N : ℝ) : Submodule ℝ Fock := Module.End.eigenspace (number 0 (fun _ => 1) + number 1 (fun _ => 1)) N
theorem mem_tot {N} : u ∈ Tot N ↔ number 0 (fun _ => 1) u + number 1 (fun _ => 1) u = N • u := Module.End.mem_eigenspace_iff
theorem Has.tot (h : Has n u) : u ∈ Tot (n 0 + n 1) := by rw [mem_tot, h, h, add_smul]
theorem tot_an {N} (h : u ∈ Tot N) {τ} (hτ : τ < 2) (f) : an τ f u ∈ Tot (N - 1) := by
  have := congrArg (an τ f) (mem_tot.1 h)
  --> this : ((an τ) f) ((number 0 fun x => 1) u + (number 1 fun x => 1) u) = ((an τ) f) (N • u)
  rw [map_add, map_smul, an_eq] at this
  --> this : (destroy τ (ev f)) ((number 0 fun x => 1) u) + (destroy τ (ev f)) ((number 1 fun x => 1) u) = N • (destroy τ (ev f)) u
  simp only [mem_tot, an_eq, number_destroy _ τ u (rapid_ev f) measurable_const fun _ => le_refl |(1 : ℝ)|, sub_smul, ← this, one_mul, one_smul]
  --> ⊢ ((destroy τ fun x => ev f x) ((number 0 fun x => 1) u) - if τ = 0 then (destroy τ fun x => ev f x) u else 0) + ((destroy τ fun x => ev f x) ((number 1 fun x => 1) u) - if τ = 1 then (destroy τ fun x => ev f x) u else 0) = (destroy τ (ev f)) ((number 0 fun x => 1) u) + (destroy τ (ev f)) ((number 1 fun x => 1) u) - (destroy τ (ev f)) u
  interval_cases τ <;> simp <;> abel
theorem ON.le_tot (h : ON M φ) {N} (hu : u ∈ Tot N) : ∑ σ ∈ range 2, ∑ p ∈ range M, ip (an σ (φ p) u) (an σ (φ p) u) ≤ N * ip u u := by
  rw [sum2, ← smul_eq_mul, ← map_smul, ← mem_tot.1 hu, map_add]
  --> ⊢ ∑ p ∈ range M, (ip (((an 0) (φ p)) u)) (((an 0) (φ p)) u) + ∑ p ∈ range M, (ip (((an 1) (φ p)) u)) (((an 1) (φ p)) u) ≤ (ip u) ((number 0 fun x => 1) u) + (ip u) ((number 1 fun x => 1) u)
  exact add_le_add (h.le_number 0 u) (h.le_number 1 u)

/-- The spin-summed density matrices. -/
def ga (u : Fock) : Bil := ∑ σ ∈ range 2, ip.compl₁₂ ((an σ).flip u) ((an σ).flip u)
theorem ga_apply (u f g) : ga u f g = ∑ σ ∈ range 2, ip (an σ f u) (an σ g u) := by
  simp only [ga, LinearMap.sum_apply]; /-> ⊢ ∑ d ∈ range 2, ((ip.compl₁₂ ((an d).flip u) ((an d).flip u)) f) g = … -/ rfl
abbrev PF := TensorProduct ℝ TF TF
def am (u : Fock) (σ τ : ℕ) : PF →ₗ[ℝ] Fock := TensorProduct.lift ((an τ).flip ∘ₗ (an σ).flip u)
theorem am_tmul (u σ τ) (f g : TF) : am u σ τ (f ⊗ₜ g) = an τ g (an σ f u) := rfl
def Ga (u : Fock) : PF →ₗ[ℝ] PF →ₗ[ℝ] ℝ := ∑ σ ∈ range 2, ∑ τ ∈ range 2, ip.compl₁₂ (am u σ τ) (am u σ τ)
theorem Ga_apply (u X Y) : Ga u X Y = ∑ σ ∈ range 2, ∑ τ ∈ range 2, ip (am u σ τ X) (am u σ τ Y) := by
  simp only [Ga, LinearMap.sum_apply]; /-> ⊢ ∑ x ∈ range 2, ∑ d ∈ range 2, ((ip.compl₁₂ (am u x d) (am u x d)) X) Y = … -/ rfl
theorem ga_comm (u f g) : ga u f g = ga u g f := by simp only [ga_apply, ip_comm (an _ f u)]
theorem Ga_comm (u X Y) : Ga u X Y = Ga u Y X := by simp only [Ga_apply, ip_comm (am u _ _ X)]
theorem ga_nn (u f) : 0 ≤ ga u f f := by rw [ga_apply]; /-> ⊢ 0 ≤ ∑ σ ∈ range 2, (ip (((an σ) f) u)) (((an σ) f) u) -/ exact sump fun _ _ => ip_nn _
theorem Ga_nn (u X) : 0 ≤ Ga u X X := by rw [Ga_apply]; /-> ⊢ 0 ≤ ∑ σ ∈ range 2, ∑ τ ∈ range 2, (ip ((am u σ τ) X)) ((am u σ τ) X) -/ exact sump fun _ _ => sump fun _ _ => ip_nn _
def sw : PF →ₗ[ℝ] PF := (TensorProduct.comm ℝ TF TF).toLinearMap
theorem sw_tmul (f g : TF) : sw (f ⊗ₜ g) = g ⊗ₜ f := rfl
theorem Ga_sw (u X Y) : Ga u (sw X) (sw Y) = Ga u X Y := by
  have (σ τ : ℕ) (X : PF) : am u σ τ (sw X) = -am u τ σ X := by
    induction X using TensorProduct.induction_on with
    --> ⊢ (am u σ τ) (sw 0) = -(am u τ σ) 0
    | zero => simp
    --> f g : TF  ⊢ (am u σ τ) (sw (f ⊗ₜ[ℝ] g)) = -(am u τ σ) (f ⊗ₜ[ℝ] g)
    | tmul f g => exact an_an ..
    --> X Y : TensorProduct ℝ TF TF;  a : (am u σ τ) (sw X) = -(am u τ σ) X
    --> b : (am u σ τ) (sw Y) = -(am u τ σ) Y  ⊢ (am u σ τ) (sw (X + Y)) = -(am u τ σ) (X + Y)
    | add X Y a b => simp only [map_add, a, b, neg_add]
  simp only [Ga_apply, this, map_neg, LinearMap.neg_apply, neg_neg]; /-> ⊢ ∑ x ∈ range 2, ∑ x_1 ∈ range 2, (ip ((am u x_1 x) X)) ((am u x_1 x) Y) = ∑ σ ∈ range 2, ∑ τ ∈ range 2, (ip ((am u σ τ) X)) ((am u σ τ) Y) -/ exact sum_comm
theorem psd_bil {E : Type*} [AddCommGroup E] [Module ℝ E] (Φ : E →ₗ[ℝ] E →ₗ[ℝ] ℝ) (s : ∀ f g, Φ f g = Φ g f) (p : ∀ f, 0 ≤ Φ f f)
    {n} {A : ℕ → ℕ → ℝ} (h : psd n A) (f : ℕ → E) : 0 ≤ ∑ i ∈ range n, ∑ j ∈ range n, A i j * Φ (f i) (f j) :=
  psd_trace h (fun x => le_of_le_of_eq (p _) (quad_bil Φ n x f f).symm) fun _ _ _ _ => s ..
end My
end
end

-- Module Eri
def Eri.Facts : Prop :=
  (∀ «u» : ℕ, «u» < Numerics.«nao» → (∀ «v» : ℕ, «v» < Numerics.«nao» → (((Numerics.«pairId» «u» «v») < (Numerics.«npair»)) ∧ ((((Numerics.«pairU» (Numerics.«pairId» «u» «v»)) = «u») ∧ ((Numerics.«pairV» (Numerics.«pairId» «u» «v»)) = «v»)) ∨ (((Numerics.«pairU» (Numerics.«pairId» «u» «v»)) = «v») ∧ ((Numerics.«pairV» (Numerics.«pairId» «u» «v»)) = «u»)))))) ∧
  (∀ «w» : ℕ, «w» < (Numerics.«npair») → (∀ «m» : ℕ, «m» < (2 : ℕ) → (((Numerics.«denI» (Numerics.«pairD» «w» «m») (0 : ℕ)) = ((Numerics.«pairU» «w») % (85 : ℕ))) ∧ (((Numerics.«denI» (Numerics.«pairD» «w» «m») (1 : ℕ)) = ((Numerics.«pairV» «w») % (85 : ℕ))) ∧ (((Numerics.«denI» (Numerics.«pairD» «w» «m») (2 : ℕ)) = «m») ∨ ((Numerics.«mZ» ((Numerics.«pairV» «w») % (85 : ℕ))) = (0 : ℝ))))))) ∧
  True
section
set_option maxHeartbeats 200000
noncomputable section
namespace My
open QM Real Finset Numerics

theorem om_eq (r : ℝ) : om r = ∑ k ∈ range 7, (if k = 0 then 1 else omg (k - 1)) * r ^ (k + 1) := by
  simp [om, polyA, sum_range_succ]; /-> ⊢ r + r ^ 2 * (omg 0 + omg 1 * r + omg 2 * r ^ 2 + omg 3 * r ^ 3 + omg 4 * r ^ 4 + omg 5 * r ^ 5) = r + omg 0 * r ^ 2 + omg 1 * r ^ 3 + omg 2 * r ^ 4 + omg 3 * r ^ 5 + omg 4 * r ^ 6 + omg 5 * r ^ 7 -/ ring
theorem wt_om : Weight fun x : Space => om ‖x‖ := by
  simp only [om_eq]; /-> ⊢ Weight fun x => ∑ k ∈ range 7, (if k = 0 then 1 else omg (k - 1)) * ‖x‖ ^ (k + 1) -/ exact .sum _ fun k _ => Weight.const_mul (by fun_prop) _
def Om : Bil := inter fun x => om ‖x‖
theorem nice_Om : Nice Om := nice_inter wt_om
theorem Om_gs {p q : ℝ} (hp : 0 < p) (hq : 0 < q) (P Q) : Om (gs p P) (gs q Q) = vol p * vol q * kern (1 / p + 1 / q) (‖P - Q‖ ^ 2) := by
  have h : 0 < p * q / (p + q) := by positivity
  rw [Om, inter_gs wt_om hp hq]; simp only [om_eq]
  --> ⊢ vol p * vol q * av (fun x => ∑ k ∈ range 7, (if k = 0 then 1 else omg (k - 1)) * ‖x - Q‖ ^ (k + 1)) (p * q / (p + q)) P = …
  rw [av_sum _ _ (fun k _ => by fun_prop) h]; simp only [av_pow P Q h, inv_red hp hq]; congr 1
  --> ⊢ ∑ x ∈ range 7, (if x = 0 then 1 else omg (x - 1)) * mo (1 / p + 1 / q) (‖P - Q‖ ^ 2) (soft (1 / p + 1 / q) (‖P - Q‖ ^ 2)) (x + 1 + 1) = kern (1 / p + 1 / q) (‖P - Q‖ ^ 2)
  generalize 1 / p + 1 / q = u; generalize ‖P - Q‖ ^ 2 = D
  --> u D : ℝ
  --> ⊢ ∑ x ∈ range 7, (if x = 0 then 1 else omg (x - 1)) * mo u D (soft u D) (x + 1 + 1) = kern u D
  simp only [sum_range_succ, sum_range_zero, Nat.reduceAdd, mo, kern, kern1]; norm_num; ring
--<
theorem pg_plane {j} (h : mZ j = 0) (m n) : pg j m = pg j n := by simp [pg, Mp, mZs, h]
/-- A product of two Gaussians, with unit charge. -/
def cloudF (i j m : ℕ) : TF := (vol (mA i + mA j))⁻¹ • gs (mA i + mA j) !₂[cloud i j m 1, cloud i j m 2, cloud i j m 3]
theorem mu_pg (i j m) : mu (pg i 0) (pg j m) = ovl (mA i) (mA j) (md2 i j m) • cloudF i j m := by
  rw [pg, pg, mu_gs (mA_pos _) (mA_pos _), md2_eq, cloudF, smul_smul, ovl, mul_inv_cancel_right₀ (vol_pos (add_pos (mA_pos _) (mA_pos _))).ne']
  --> ⊢ rexp (-(mA i * mA j / (mA i + mA j) * md2 i j m)) • gs (mA i + mA j) (cen (mA i) (Mp i 0) (mA j) (Mp j m)) = rexp (-(mA i * mA j / (mA i + mA j) * md2 i j m)) • gs (mA i + mA j) !₂[cloud i j m 1, cloud i j m 2, cloud i j m 3]
  congr 2; /-> ⊢ cen (mA i) (Mp i 0) (mA j) (Mp j m) = !₂[cloud i j m 1, cloud i j m 2, cloud i j m 3] -/ simp [cen, cloud, Mp, mZs]
theorem Om_cloud (i j m k l n s) : Om (cloudF i j m) (if s % 2 = 0 then cloudF k l n else rf (cloudF k l n)) =
    kern (cloud i j m 0 + cloud k l n 0) (dist2 (cloud i j m 1 - cloud k l n 1) (cloud i j m 2 - cloud k l n 2) (cloud i j m 3 - sgn s * cloud k l n 3)) := by
  have a := add_pos (mA_pos i) (mA_pos j); have b := add_pos (mA_pos k) (mA_pos l)
  --> a : 0 < mA i + mA j;  b : 0 < mA k + mA l
  have c := vol_pos a; have d := vol_pos b
  --> c : 0 < vol (mA i + mA j);  d : 0 < vol (mA k + mA l)
  have e (i j m : ℕ) : 1 / (mA i + mA j) = cloud i j m 0 := by simp [cloud]
  unfold sgn; split <;>
  · simp only [cloudF, map_smul, LinearMap.smul_apply, rf_gs, Om_gs a b, e i j m, e k l n, nsq, mir_apply, smul_eq_mul]; simp; field_simp
def denF (d : ℕ) : TF := cloudF (denI d 0) (denI d 1) (denI d 2)
theorem denS_eq (s d e) : Om (sy s (denF d)) (sy s (denF e)) = 0.5 * denS s d e := by
  rw [nice_Om.sort fun d => sy s (denF d), nice_Om.sy]
  --> ⊢ ((Om (denF (max d e))) (denF (min d e)) + sgn s * (Om (denF (max d e))) (rf (denF (min d e)))) / 2 = 0.5 * denS s d e
  simp only [denS, denE, min_le_max, if_true, denC, ← Om_cloud, denF]; norm_num; ring
def pairF (w : ℕ) : TF := mu (ao (pairU w)) (ao (pairV w))
theorem pairF_par (w) : pairF w ∈ Par (pairU w / 85 + pairV w / 85) := mu_par (ao_par _) (ao_par _)
theorem pairF_eq (h : Eri.Facts) {w} (hw : w < npair) : pairF w = ∑ m ∈ range 2, pairK w m • sy (pairP w) (denF (pairD w m)) := by
  have (m : ℕ) (hm : m < 2) : pairK w m • sy (pairP w) (denF (pairD w m)) =
      (mW (pairU w % 85) * mW (pairV w % 85) / 2 * sgn (m * (pairV w / 85))) • sy (pairP w) (mu (pg (pairU w % 85) 0) (pg (pairV w % 85) m)) := by
    obtain ⟨a, b, c⟩ := h.2.1 w hw m hm
    --> a : denI (pairD w m) 0 = pairU w % 85;  b : denI (pairD w m) 1 = pairV w % 85
    --> c : denI (pairD w m) 2 = m ∨ mZ (pairV w % 85) = 0
    have : denF (pairD w m) = cloudF (pairU w % 85) (pairV w % 85) m := by
      rw [denF, a, b]; rcases c with c | c; rw [c]; /-> c : mZ (pairV w % 85) = 0  ⊢ cloudF (pairU w % 85) (pairV w % 85) (denI (pairD w m) 2) = cloudF (pairU w % 85) (pairV w % 85) m -/ simp only [cloudF, cloud, mZs, c, mul_zero]
    rw [this, mu_pg, pairK]; ext x; simp only [sy, ev_smul, ev_add, ev_rf]; /-> x : Space  ⊢ (long) -/ ring
  rw [sumc this, sum2, ← rf_pg0]; ext x
  --> x : Space
  --> ⊢ ev (pairF w) x = ev ((mW (pairU w % 85) * mW (pairV w % 85) / 2 * sgn (0 * (pairV w / 85))) • sy (pairP w) ((mu (pg (pairU w % 85) 0)) (pg (pairV w % 85) 0)) + (mW (pairU w % 85) * mW (pairV w % 85) / 2 * sgn (1 * (pairV w / 85))) • sy (pairP w) ((mu (pg (pairU w % 85) 0)) (rf (pg (pairV w % 85) 0)))) x
  simp only [pairF, ao, bf, sy, ev_smul, ev_add, ev_rf, ev_mu, mir_mir, pairP, sgn_mod, sgn_add, zero_mul, one_mul, sgn_zero]
  rcases sgn_cases (pairV w / 85) with e | e <;> rw [e] <;> ring
theorem aoI_eq (h : Eri.Facts) {w x} (hw : w < npair) (hx : x < npair) : aoI w x = Om (pairF w) (pairF x) := by
  rw [nice_Om.sort pairF, aoI, aoI1]
  --> ⊢ (if min w x ≤ max w x ∧ pairP (min w x) = pairP (max w x) then 0.5 * ∑ m ∈ range 2, pairK (max w x) m * ∑ n ∈ range 2, pairK (min w x) n * denS (pairP (max w x)) (pairD (max w x) m) (pairD (min w x) n) else 0) = (Om (pairF (max w x))) (pairF (min w x))
  have a := max_lt hw hx; have b := (min_le_left w x).trans_lt hw
  --> a : max w x < npair;  b : min w x < npair
  split_ifs with e
  --> e : min w x ≤ max w x ∧ pairP (min w x) = pairP (max w x)
  --> ⊢ 0.5 * ∑ m ∈ range 2, pairK (max w x) m * ∑ n ∈ range 2, pairK (min w x) n * denS (pairP (max w x)) (pairD (max w x) m) (pairD (min w x) n) = (Om (pairF (max w x))) (pairF (min w x))
  · rw [pairF_eq h a, pairF_eq h b, sum_l, e.2]; simp only [sum_r, denS_eq, mul_sum]
    --> ⊢ ∑ x_1 ∈ range 2, ∑ i ∈ range 2, 0.5 * (pairK (max w x) x_1 * (pairK (min w x) i * denS (pairP (max w x)) (pairD (max w x) x_1) (pairD (min w x) i))) = ∑ x_1 ∈ range 2, ∑ i ∈ range 2, pairK (max w x) x_1 * (pairK (min w x) i * (0.5 * denS (pairP (max w x)) (pairD (max w x) x_1) (pairD (min w x) i)))
    exact sumc fun _ _ => sumc fun _ _ => by ring
  --> e : ¬(min w x ≤ max w x ∧ pairP (min w x) = pairP (max w x))
  --> ⊢ 0 = (Om (pairF (max w x))) (pairF (min w x))
  · exact (nice_Om.zero (pairF_par _) (pairF_par _) fun n => e ⟨min_le_max, n.symm⟩).symm
theorem pairF_id (h : Eri.Facts) {u v} (hu : u < nao) (hv : v < nao) : pairF (pairId u v) = mu (ao u) (ao v) := by
  obtain ⟨a, b⟩ | ⟨a, b⟩ := (h.1 u hu v hv).2 <;> rw [pairF, a, b]; /-> a : pairU (pairId u v) = v;  b : pairV (pairId u v) = u  ⊢ (mu (ao v)) (ao u) = (mu (ao u)) (ao v) -/ rw [mu_comm]
theorem half_eq (hP : Prim.Facts) (h : Eri.Facts) (f : TF) (I : ℕ → ℝ) (e : ∀ w < npair, I w = Om f (pairF w)) {p q} (hp : p < norb) (hq : q < norb) :
    ∑ j ∈ range (npr (orbP p)), orbU p (85 * orbP p + j) * ∑ k ∈ range (npr (orbP q)), orbU q (85 * orbP q + k) * I (pairId (85 * orbP p + j) (85 * orbP q + k)) =
      Om f (mu (orb p) (orb q)) := by
  change _ = mu.compr₂ (Om f) (orb p) (orb q)
  --> ⊢ … = ((mu.compr₂ (Om f)) (orb p)) (orb q)
  rw [orb_eq hP hp, sum_l]; refine sumc fun j hj => congrArg _ ?_
  --> j : ℕ;  hj : j < npr (orbP p)  ⊢ … = ((mu.compr₂ (Om f)) (ao (85 * orbP p + j))) (orb q)
  rw [orb_eq hP hq, sum_r]; refine sumc fun k hk => congrArg _ ?_
  --> k : ℕ;  hk : k < npr (orbP q)  ⊢ … = … (ao (85 * orbP q + k))
  have a := (npr_le (hP.2.1 p hp).1 hj).1; have b := (npr_le (hP.2.1 q hq).1 hk).1
  --> a : 85 * orbP p + j < nao;  b : 85 * orbP q + k < nao
  rw [e _ (h.1 _ a _ b).1, pairF_id h a b]; /-> ⊢ (Om f) ((mu (ao (85 * orbP p + j))) (ao (85 * orbP q + k))) = … -/ rfl
theorem moI_eq (hP : Prim.Facts) (h : Eri.Facts) {z p q} (hu : moU z < norb) (hv : moV z < norb) (hp : p < norb) (l : q ≤ p) (hq : q < moLim z) :
    moI z p q = Om (mu (orb (moU z)) (orb (moV z))) (mu (orb p) (orb q)) := by
  have P {p : ℕ} (hp : p < norb) := (hP.2.1 p hp).1
  --> P : ∀ {p : ℕ}, p < norb → orbP p < 2
  have pz := mu_par (orb_par hP hu) (orb_par hP hv)
  --> pz : (mu (orb (moU z))) (orb (moV z)) ∈ Par (orbP (moU z) + orbP (moV z))
  have e (w : ℕ) (hw : w < npair) : half1 z w = Om (mu (orb (moU z)) (orb (moV z))) (pairF w) := by
    unfold half1; split_ifs with e
    --> e : moP z = pairP w
    --> ⊢ ∑ j ∈ range (npr (orbP (moU z))), orbU (moU z) (85 * orbP (moU z) + j) * quarter1 w (moV z) j = …
    · have : (pairP w + orbP (moV z)) % 2 = orbP (moU z) := by have := P hu; unfold moP at e; /-> e : (orbP (moU z) + orbP (moV z)) % 2 = pairP w;  this : orbP (moU z) < 2 -/ omega
      rw [nice_Om.1, ← half_eq hP h _ _ (fun x hx => aoI_eq h hw hx) hu hv]
      --> ⊢ … = ∑ j ∈ range (npr (orbP (moU z))), orbU (moU z) (85 * orbP (moU z) + j) * ∑ k ∈ range (npr (orbP (moV z))), orbU (moV z) (85 * orbP (moV z) + k) * aoI w (pairId (85 * orbP (moU z) + j) (85 * orbP (moV z) + k))
      exact sumc fun j hj => by rw [quarter1, this, if_pos hj]
    --> e : ¬moP z = pairP w  ⊢ 0 = (Om ((mu (orb (moU z))) (orb (moV z)))) (pairF w)
    · exact (nice_Om.zero pz (pairF_par _) e).symm
  unfold moI; split_ifs with c
  --> c : (orbP p + orbP q) % 2 = moP z ∧ q ≤ p ∧ q < moLim z
  --> ⊢ ∑ j ∈ range (npr (orbP p)), orbU p (85 * orbP p + j) * quarter3 z q j = …
  · have : (moP z + orbP q) % 2 = orbP p := by have := P hp; /-> this : orbP p < 2 -/ omega
    rw [← half_eq hP h _ _ e hp (l.trans_lt hp)]
    --> ⊢ … = ∑ j ∈ range (npr (orbP p)), orbU p (85 * orbP p + j) * ∑ k ∈ range (npr (orbP q)), orbU q (85 * orbP q + k) * half1 z (pairId (85 * orbP p + j) (85 * orbP q + k))
    exact sumc fun j hj => by rw [quarter3, this, if_pos ⟨hj, hq⟩]
  --> c : ¬((orbP p + orbP q) % 2 = moP z ∧ q ≤ p ∧ q < moLim z)
  --> ⊢ 0 = (Om ((mu (orb (moU z))) (orb (moV z)))) ((mu (orb p)) (orb q))
  · exact (nice_Om.zero pz (mu_par (orb_par hP hp) (orb_par hP (l.trans_lt hp))) fun n => c ⟨n.symm, l, hq⟩).symm
-->
end My
end
end

-- Module Baz
section
set_option maxHeartbeats 200000
noncomputable section
namespace My
open QM Real Finset Numerics QM.Fock

def tm : TF →ₗ[ℝ] TF →ₗ[ℝ] PF := TensorProduct.mk ℝ TF TF
theorem PF.ind {P : PF → Prop} (t : ∀ f g, P (tm f g)) (a : ∀ X Y, P X → P Y → P (X + Y)) (X) : P X :=
  TensorProduct.induction_on X (by simpa using t 0 0) t a
def e2 : PF →ₗ[ℝ] Config 2 → ℝ := TensorProduct.lift (.mk₂ ℝ (fun f g y => ev f (y 0) * ev g (y 1))
  (fun _ _ _ => by ext; simp; ring) (fun _ _ _ => by ext; simp; ring) (fun _ _ _ => by ext; simp; ring) (fun _ _ _ => by ext; simp; /-> x✝ : Config 2  ⊢ ev x✝² (x✝ 0) * (x✝³ * ev x✝¹ (x✝ 1)) = x✝³ * (ev x✝² (x✝ 0) * ev x✝¹ (x✝ 1)) -/ ring))
theorem e2_tm (f g) : e2 (tm f g) = fun y => ev f (y 0) * ev g (y 1) := rfl
theorem rapid_e2 (X) : Rapid (e2 X) := by
  induction X using PF.ind with
  --> f g : TF  ⊢ Rapid (e2 ((tm f) g))
  | t f g => exact (rapid_ev f).pair (rapid_ev g)
  --> Y : PF;  a : Rapid (e2 X);  b : Rapid (e2 Y)  ⊢ Rapid (e2 (X + Y))
  | a X Y a b => rw [map_add]; /-> ⊢ Rapid (e2 X + e2 Y) -/ exact a.add b
def RR : PF →ₗ[ℝ] PF →ₗ[ℝ] ℝ := (TensorProduct.map₂ mu mu).compr₂ (TensorProduct.lift Om)
theorem RR_tm (f g f' g') : RR (tm f g) (tm f' g') = Om (mu f f') (mu g g') := rfl
def rf2 : PF →ₗ[ℝ] PF := TensorProduct.map rf rf
theorem rf2_tm (f g) : rf2 (tm f g) = tm (rf f) (rf g) := rfl
theorem sw_tm (f g) : sw (tm f g) = tm g f := rfl
theorem am_tm (u σ τ) (f g : TF) : am u σ τ (tm f g) = an τ g (an σ f u) := rfl
attribute [irreducible] tm e2 RR rf2
theorem RR_sym (X Y) : RR X Y = RR Y X ∧ RR (sw X) (sw Y) = RR X Y ∧ RR (rf2 X) (rf2 Y) = RR X Y := by
  induction X using PF.ind with
  | t f g =>
    --> f g : TF
    --> ⊢ (RR ((tm f) g)) Y = (RR Y) ((tm f) g) ∧ (RR (sw ((tm f) g))) (sw Y) = (RR ((tm f) g)) Y ∧ (RR (rf2 ((tm f) g))) (rf2 Y) = (RR ((tm f) g)) Y
    induction Y using PF.ind with
    --> f' g' : TF
    --> ⊢ (RR ((tm f) g)) ((tm f') g') = (RR ((tm f') g')) ((tm f) g) ∧ (RR (sw ((tm f) g))) (sw ((tm f') g')) = (RR ((tm f) g)) ((tm f') g') ∧ (RR (rf2 ((tm f) g))) (rf2 ((tm f') g')) = (RR ((tm f) g)) ((tm f') g')
    | t f' g' => simp only [sw_tm, rf2_tm, RR_tm, ← rf_mu, nice_Om.2, mu_comm f', mu_comm g', true_and, and_true]; /-> ⊢ (Om ((mu g) g')) ((mu f) f') = (Om ((mu f) f')) ((mu g) g') -/ exact nice_Om.1 _ _
    --> a : (RR ((tm f) g)) X = (RR X) ((tm f) g) ∧ (RR (sw ((tm f) g))) (sw X) = (RR ((tm f) g)) X ∧ (RR (rf2 ((tm f) g))) (rf2 X) = (RR ((tm f) g)) X
    --> b : (RR ((tm f) g)) Y = (RR Y) ((tm f) g) ∧ (RR (sw ((tm f) g))) (sw Y) = (RR ((tm f) g)) Y ∧ (RR (rf2 ((tm f) g))) (rf2 Y) = (RR ((tm f) g)) Y
    --> ⊢ (RR ((tm f) g)) (X + Y) = (RR (X + Y)) ((tm f) g) ∧ (RR (sw ((tm f) g))) (sw (X + Y)) = (RR ((tm f) g)) (X + Y) ∧ (RR (rf2 ((tm f) g))) (rf2 (X + Y)) = (RR ((tm f) g)) (X + Y)
    | a X Y a b => simp only [map_add, LinearMap.add_apply, a.2, b.2, ← a.1, ← b.1, and_self]
  --> Z : PF;  a : (RR X) Y = (RR Y) X ∧ (RR (sw X)) (sw Y) = (RR X) Y ∧ (RR (rf2 X)) (rf2 Y) = (RR X) Y
  --> b : (RR Z) Y = (RR Y) Z ∧ (RR (sw Z)) (sw Y) = (RR Z) Y ∧ (RR (rf2 Z)) (rf2 Y) = (RR Z) Y
  --> ⊢ (RR (X + Z)) Y = (RR Y) (X + Z) ∧ (RR (sw (X + Z))) (sw Y) = (RR (X + Z)) Y ∧ (RR (rf2 (X + Z))) (rf2 Y) = (RR (X + Z)) Y
  | a X Z a b => simp only [map_add, LinearMap.add_apply, a.2, b.2, ← a.1, ← b.1, and_self]
theorem wt_pair {k : Space → ℝ} (h : Weight k) {N} (i j : Fin N) : Weight fun y : Config N => k (y i - y j) := h.comp (.pair i j)
theorem int_wt {N} {V f g : Config N → ℝ} (h : Weight V) (hf : Rapid f) (hg : Rapid g) : Integrable fun y => V y * (f y * g y) := by fun_prop
theorem RR_int (X Y) : RR X Y = ∫ y, om ‖y 0 - y 1‖ * (e2 X y * e2 Y y) := by
  have i (X Y : PF) := int_wt (wt_pair wt_om 0 1) (rapid_e2 X) (rapid_e2 Y)
  --> i : ∀ (X Y : PF), Integrable (fun y => om ‖y 0 - y 1‖ * (e2 X y * e2 Y y)) volume
  induction X using PF.ind with
  | t f g =>
    --> f g : TF  ⊢ (RR ((tm f) g)) Y = ∫ (y : Config 2), om ‖y 0 - y 1‖ * (e2 ((tm f) g) y * e2 Y y)
    induction Y using PF.ind with
    | t f' g' =>
      --> f' g' : TF
      --> ⊢ (RR ((tm f) g)) ((tm f') g') = ∫ (y : Config 2), om ‖y 0 - y 1‖ * (e2 ((tm f) g) y * e2 ((tm f') g') y)
      rw [RR_tm, Om, inter_apply wt_om, (integral_two_particles (i _ _)).1]
      --> ⊢ ∫ (x : Space) (y : Space), ev ((mu f) f') x * ev ((mu g) g') y * om ‖x - y‖ = ∫ (y : Space) (z : Space), om ‖![y, z] 0 - ![y, z] 1‖ * (e2 ((tm f) g) ![y, z] * e2 ((tm f') g') ![y, z])
      congr 1; ext x; congr 1; ext y; simp [e2_tm]; /-> x y : Space  ⊢ ev f x * ev f' x * (ev g y * ev g' y) * om ‖x - y‖ = om ‖x - y‖ * (ev f x * ev g y * (ev f' x * ev g' y)) -/ ring
    --> a : (RR ((tm f) g)) X = ∫ (y : Config 2), om ‖y 0 - y 1‖ * (e2 ((tm f) g) y * e2 X y)
    --> b : (RR ((tm f) g)) Y = ∫ (y : Config 2), om ‖y 0 - y 1‖ * (e2 ((tm f) g) y * e2 Y y)
    --> ⊢ (RR ((tm f) g)) (X + Y) = ∫ (y : Config 2), om ‖y 0 - y 1‖ * (e2 ((tm f) g) y * e2 (X + Y) y)
    | a X Y a b => rw [map_add, a, b, ← integral_add (i _ _) (i _ _)]; /-> ⊢ ∫ (a : Config 2), om ‖a 0 - a 1‖ * (e2 ((tm f) g) a * e2 X a) + om ‖a 0 - a 1‖ * (e2 ((tm f) g) a * e2 Y a) = … -/ simp only [map_add, Pi.add_apply, mul_add]
  --> Z : PF;  a : (RR X) Y = ∫ (y : Config 2), om ‖y 0 - y 1‖ * (e2 X y * e2 Y y)
  --> b : (RR Z) Y = ∫ (y : Config 2), om ‖y 0 - y 1‖ * (e2 Z y * e2 Y y)
  --> ⊢ (RR (X + Z)) Y = ∫ (y : Config 2), om ‖y 0 - y 1‖ * (e2 (X + Z) y * e2 Y y)
  | a X Z a b => rw [LinearMap.map_add₂, a, b, ← integral_add (i _ _) (i _ _)]; /-> ⊢ ∫ (a : Config 2), om ‖a 0 - a 1‖ * (e2 X a * e2 Y a) + om ‖a 0 - a 1‖ * (e2 Z a * e2 Y a) = … -/ simp only [map_add, Pi.add_apply, mul_add, add_mul]

variable {N up : ℕ} {ψ : Config N → ℝ}
theorem lifts_Ga (hP : Pauli up ψ) (hψ : Test ψ) (X Y : PF) : ∃ Q : Fin N → Fin N → ℝ,
    (∀ i j (h : i ≠ j), (Slice.several ![i, j] (Slice.injective_pair h)).Lifts ψ (fun u => (∫ y, e2 X y * u y) * ∫ y, e2 Y y * u y) (Q i j)) ∧
      ∑ i, ∑ j ∈ Iio i, (Q i j + Q j i) = Ga (embed up ψ) X Y := by
  have L (X Y : PF) (i j : Fin N) (h : i ≠ j) := (Slice.several ![i, j] (Slice.injective_pair h)).lifts_overlaps hψ.rapid (rapid_e2 X).weight (rapid_e2 Y).weight
  --> L : ∀ (X Y : PF) (i j : Fin N) (h : i ≠ j), (Slice.several ![i, j] ⋯).Lifts ψ (fun u => (∫ (y : Config (Nat.succ 0).succ), e2 X y * u y) * ∫ (y : Config (Nat.succ 0).succ), e2 Y y * u y) ((Slice.several ![i, j] ⋯).rdm ψ (e2 X) (e2 Y))
  simp only [Slice.pair_rdm] at L
  --> L : ∀ (X Y : PF) (i j : Fin N) (h : i ≠ j), (Slice.several ![i, j] ⋯).Lifts ψ … (rdm₂ ψ i j (e2 X) (e2 Y))
  refine ⟨_, L X Y, ?_⟩
  --> ⊢ ∑ i, ∑ j < i, (rdm₂ ψ i j (e2 X) (e2 Y) + rdm₂ ψ j i (e2 X) (e2 Y)) = ((Ga (embed up ψ)) X) Y
  have C (X Y : PF) (i j : Fin N) (h : i ≠ j) : rdm₂ ψ i j (e2 X) (e2 Y) = rdm₂ ψ i j (e2 Y) (e2 X) := (L X Y i j h).eq (L Y X i j h) fun _ => mul_comm _ _
  have A (X Z Y : PF) (i j : Fin N) (h : i ≠ j) : rdm₂ ψ i j (e2 (X + Z)) (e2 Y) = rdm₂ ψ i j (e2 X) (e2 Y) + rdm₂ ψ i j (e2 Z) (e2 Y) := by
    have := (Slice.several ![i, j] (Slice.injective_pair h)).rdm_sum (t := univ) (f := fun k => e2 (![X, Z] k)) hψ.rapid (fun _ _ => (rapid_e2 _).weight) (rapid_e2 Y).weight fun _ => 1
    --> this : (Slice.several ![i, j] ⋯).rdm ψ (fun y => ∑ a, 1 * e2 (![X, Z] a) y) (e2 Y) = ∑ a, 1 * (Slice.several ![i, j] ⋯).rdm ψ (e2 (![X, Z] a)) (e2 Y)
    simpa using! this
  induction X using PF.ind with
  | t f g =>
    --> f g : TF
    --> ⊢ ∑ i, ∑ j < i, (rdm₂ ψ i j (e2 ((tm f) g)) (e2 Y) + rdm₂ ψ j i (e2 ((tm f) g)) (e2 Y)) = ((Ga (embed up ψ)) ((tm f) g)) Y
    induction Y using PF.ind with
    | t f' g' =>
      --> f' g' : TF
      --> ⊢ ∑ i, ∑ j < i, (rdm₂ ψ i j (e2 ((tm f) g)) (e2 ((tm f') g')) + rdm₂ ψ j i (e2 ((tm f) g)) (e2 ((tm f') g'))) = ((Ga (embed up ψ)) ((tm f) g)) ((tm f') g')
      rw [sum_pairs_by_spin up fun i j => rdm₂ ψ i j _ _, Ga_apply]
      --> ⊢ ∑ s ∈ range 2, ∑ t ∈ range 2, ∑ i with spin up i = s, ∑ j with spin up j = t ∧ j ≠ i, … = ∑ σ ∈ range 2, ∑ τ ∈ range 2, (ip ((am (embed up ψ) σ τ) ((tm f) g))) ((am (embed up ψ) σ τ) ((tm f') g'))
      refine sumc fun s _ => sumc fun t _ => ?_
      --> s : ℕ;  x✝¹ : s < 2;  t : ℕ;  x✝ : t < 2
      --> ⊢ … = (ip ((am (embed up ψ) s t) ((tm f) g))) ((am (embed up ψ) s t) ((tm f') g'))
      rw [am_tm, am_tm, e2_tm, e2_tm]
      --> ⊢ (∑ i with spin up i = s, ∑ j with spin up j = t ∧ j ≠ i, rdm₂ ψ i j (fun y => ev f (y 0) * ev g (y 1)) fun y => ev f' (y 0) * ev g' (y 1)) = (ip (((an t) g) (((an s) f) (embed up ψ)))) (((an t) g') (((an s) f') (embed up ψ)))
      exact (inner_destroy₂ s t hP hψ.rapid (rapid_ev f) (rapid_ev g) (rapid_ev f') (rapid_ev g')).symm
    | a X Y a b =>
      --> a : ∑ i, ∑ j < i, (rdm₂ ψ i j (e2 ((tm f) g)) (e2 X) + rdm₂ ψ j i (e2 ((tm f) g)) (e2 X)) = ((Ga (embed up ψ)) ((tm f) g)) X
      --> b : ∑ i, ∑ j < i, (rdm₂ ψ i j (e2 ((tm f) g)) (e2 Y) + rdm₂ ψ j i (e2 ((tm f) g)) (e2 Y)) = ((Ga (embed up ψ)) ((tm f) g)) Y
      --> ⊢ ∑ i, ∑ j < i, (rdm₂ ψ i j (e2 ((tm f) g)) (e2 (X + Y)) + rdm₂ ψ j i (e2 ((tm f) g)) (e2 (X + Y))) = ((Ga (embed up ψ)) ((tm f) g)) (X + Y)
      rw [map_add (Ga _ _), ← a, ← b]; simp only [← sum_add_distrib]
      --> ⊢ … = ∑ x, ∑ x_1 < x, (rdm₂ ψ x x_1 (e2 ((tm f) g)) (e2 X) + rdm₂ ψ x_1 x (e2 ((tm f) g)) (e2 X) + (rdm₂ ψ x x_1 (e2 ((tm f) g)) (e2 Y) + rdm₂ ψ x_1 x (e2 ((tm f) g)) (e2 Y)))
      refine sum_congr rfl fun i _ => sum_congr rfl fun j hj => ?_
      --> i : Fin N;  x✝ : i ∈ univ;  j : Fin N;  hj : j ∈ Iio i
      --> ⊢ … + … = rdm₂ ψ i j (e2 ((tm f) g)) (e2 X) + rdm₂ ψ j i (e2 ((tm f) g)) (e2 X) + (rdm₂ ψ i j (e2 ((tm f) g)) (e2 Y) + rdm₂ ψ j i (e2 ((tm f) g)) (e2 Y))
      have n := (mem_Iio.1 hj).ne
      --> n : j ≠ i
      simp only [C (tm f g) _ i j n.symm, C (tm f g) _ j i n]
      --> ⊢ rdm₂ ψ i j (e2 (X + Y)) (e2 ((tm f) g)) + rdm₂ ψ j i (e2 (X + Y)) (e2 ((tm f) g)) = rdm₂ ψ i j (e2 X) (e2 ((tm f) g)) + rdm₂ ψ j i (e2 X) (e2 ((tm f) g)) + (rdm₂ ψ i j (e2 Y) (e2 ((tm f) g)) + rdm₂ ψ j i (e2 Y) (e2 ((tm f) g)))
      rw [A _ _ _ i j n.symm, A _ _ _ j i n]; /-> ⊢ rdm₂ ψ i j (e2 X) (e2 ((tm f) g)) + rdm₂ ψ i j (e2 Y) (e2 ((tm f) g)) + (rdm₂ ψ j i (e2 X) (e2 ((tm f) g)) + rdm₂ ψ j i (e2 Y) (e2 ((tm f) g))) = … -/ ring
  | a X Z a b =>
    --> Z : PF
    --> a : ∑ i, ∑ j < i, (rdm₂ ψ i j (e2 X) (e2 Y) + rdm₂ ψ j i (e2 X) (e2 Y)) = ((Ga (embed up ψ)) X) Y
    --> b : ∑ i, ∑ j < i, (rdm₂ ψ i j (e2 Z) (e2 Y) + rdm₂ ψ j i (e2 Z) (e2 Y)) = ((Ga (embed up ψ)) Z) Y
    --> ⊢ ∑ i, ∑ j < i, (rdm₂ ψ i j (e2 (X + Z)) (e2 Y) + rdm₂ ψ j i (e2 (X + Z)) (e2 Y)) = ((Ga (embed up ψ)) (X + Z)) Y
    rw [LinearMap.map_add₂, ← a, ← b]; simp only [← sum_add_distrib]
    --> ⊢ … = ∑ x, ∑ x_1 < x, (rdm₂ ψ x x_1 (e2 X) (e2 Y) + rdm₂ ψ x_1 x (e2 X) (e2 Y) + (rdm₂ ψ x x_1 (e2 Z) (e2 Y) + rdm₂ ψ x_1 x (e2 Z) (e2 Y)))
    refine sum_congr rfl fun i _ => sum_congr rfl fun j hj => ?_
    --> i : Fin N;  x✝ : i ∈ univ;  j : Fin N;  hj : j ∈ Iio i
    --> ⊢ rdm₂ ψ i j (e2 (X + Z)) (e2 Y) + rdm₂ ψ j i (e2 (X + Z)) (e2 Y) = rdm₂ ψ i j (e2 X) (e2 Y) + rdm₂ ψ j i (e2 X) (e2 Y) + (rdm₂ ψ i j (e2 Z) (e2 Y) + rdm₂ ψ j i (e2 Z) (e2 Y))
    have n := (mem_Iio.1 hj).ne
    --> n : j ≠ i
    rw [A _ _ _ i j n.symm, A _ _ _ j i n]; /-> ⊢ rdm₂ ψ i j (e2 X) (e2 Y) + rdm₂ ψ i j (e2 Z) (e2 Y) + (rdm₂ ψ j i (e2 X) (e2 Y) + rdm₂ ψ j i (e2 Z) (e2 Y)) = … -/ ring

theorem wt_iom (he : Env.Facts) : Weight fun x : Space => 1 / om ‖x‖ := by
  refine HermiteGaussian.weight_coulomb.mono (Measurable.aestronglyMeasurable (by unfold om polyA; fun_prop)) fun x => ?_
  --> x : Space  ⊢ |1 / om ‖x‖| ≤ 1 / ‖x‖
  rcases (norm_nonneg x).eq_or_lt with e | e
  --> e : 0 = ‖x‖
  · simp [← e, om]
  --> e : 0 < ‖x‖
  have := polyA_pos he e.le
  --> this : 0 < polyA ‖x‖
  rw [abs_of_pos (one_div_pos.2 (om_pos he e))]
  --> ⊢ 1 / om ‖x‖ ≤ 1 / ‖x‖
  exact one_div_le_one_div_of_le e (le_add_of_nonneg_right (by positivity))
theorem bazley_pairs (he : Env.Facts) (hP : Pauli up ψ) (hψ : Test ψ) {ι} (s : Finset ι) (X Y : ι → PF) :
    2 * ∑ m ∈ s, Ga (embed up ψ) (X m) (Y m) - ∑ m ∈ s, ∑ n ∈ s, RR (X m) (X n) * Ga (embed up ψ) (Y m) (Y n) ≤
      2 * ∑ i, ∑ j ∈ Iio i, ∫ x, 1 / om ‖x i - x j‖ * ψ x ^ 2 := by
  choose Q L E using lifts_Ga hP hψ
  --> Q : PF → PF → Fin N → Fin N → ℝ
  --> L : ∀ (X Y : PF) (i j : Fin N) (h : i ≠ j), (Slice.several ![i, j] ⋯).Lifts ψ (fun u => (∫ (y : Config 2), e2 X y * u y) * ∫ (y : Config 2), e2 Y y * u y) (Q X Y i j)
  --> E : ∀ (X Y : PF), ∑ i, ∑ j < i, (Q X Y i j + Q X Y j i) = ((Ga (embed up ψ)) X) Y
  have w := wt_pair (wt_iom he) (0 : Fin 2) 1
  --> w : Weight fun y => 1 / om ‖y 0 - y 1‖
  have two (u : Config 2 → ℝ) (hu : Rapid u) (Z : PF) : 2 * (∫ y, e2 Z y * u y) - RR Z Z ≤ ∫ y, 1 / om ‖y 0 - y 1‖ * u y ^ 2 := by
    have a := (((rapid_e2 Z).mul_slow hu.slow).const_mul 2).integrable
    --> a : Integrable (fun x => 2 * (e2 Z x * u x)) volume
    have b := int_wt (wt_pair wt_om 0 1) (rapid_e2 Z) (rapid_e2 Z)
    --> b : Integrable (fun y => om ‖y 0 - y 1‖ * (e2 Z y * e2 Z y)) volume
    simp only [sq]
    --> ⊢ (2 * ∫ (y : Config 2), e2 Z y * u y) - (RR Z) Z ≤ ∫ (y : Config 2), 1 / om ‖y 0 - y 1‖ * (u y * u y)
    rw [RR_int, ← integral_const_mul, ← integral_sub a b]
    --> ⊢ ∫ (a : Config 2), 2 * (e2 Z a * u a) - om ‖a 0 - a 1‖ * (e2 Z a * e2 Z a) ≤ …
    refine integral_mono_ae (a.sub b) (int_wt w hu hu) ?_
    --> ⊢ (fun a => …) ≤ᵐ[volume] fun y => 1 / om ‖y 0 - y 1‖ * (u y * u y)
    filter_upwards [ae_distinct] with y hy
    --> y : Config 2;  hy : ∀ (i j : Fin 2), i ≠ j → y i ≠ y j
    --> ⊢ 2 * (e2 Z y * u y) - om ‖y 0 - y 1‖ * (e2 Z y * e2 Z y) ≤ 1 / om ‖y 0 - y 1‖ * (u y * u y)
    have := om_pos he (norm_sub_pos_iff.2 (hy 0 1 (by decide)))
    --> this : 0 < om ‖y 0 - y 1‖
    rw [← sub_nonneg]; refine le_of_le_of_eq (by positivity : 0 ≤ (om ‖y 0 - y 1‖ * e2 Z y - u y) ^ 2 / om ‖y 0 - y 1‖) ?_
    --> ⊢ (om ‖y 0 - y 1‖ * e2 Z y - u y) ^ 2 / om ‖y 0 - y 1‖ = 1 / om ‖y 0 - y 1‖ * (u y * u y) - (2 * (e2 Z y * u y) - om ‖y 0 - y 1‖ * (e2 Z y * e2 Z y))
    field_simp; /-> ⊢ (om ‖y 0 - y 1‖ * e2 Z y - u y) ^ 2 = u y ^ 2 - om ‖y 0 - y 1‖ * e2 Z y * (u y * 2 - om ‖y 0 - y 1‖ * e2 Z y) -/ ring
  have k (i j : Fin N) (h : i ≠ j) : 2 * ∑ m ∈ s, Q (X m) (Y m) i j - ∑ m ∈ s, ∑ n ∈ s, RR (X m) (X n) * Q (Y m) (Y n) i j ≤ ∫ x, 1 / om ‖x i - x j‖ * ψ x ^ 2 := by
    refine (((Slice.Lifts.sum s fun m _ => L (X m) (Y m) i j h).const_mul 2).sub
      (.sum s fun m _ => .sum s fun n _ => (L (Y m) (Y n) i j h).const_mul (RR (X m) (X n)))).le (Slice.lifts_mean _ hψ.rapid w) fun x => ?_
    --> x : Config N  ⊢ (long)
    have hu := ((Slice.several ![i, j] (Slice.injective_pair h)).test hψ x).rapid
    --> hu : Rapid fun y => ψ ((Slice.several ![i, j] ⋯).put x y)  ⊢ (long)
    generalize (Slice.several ![i, j] (Slice.injective_pair h)).put x = p at hu
    --> p : Config (Nat.succ 0).succ → Config N;  hu : Rapid fun y => ψ (p y)
    --> ⊢ (2 * ∑ a ∈ s, (∫ (y : Config 2), e2 (X a) y * (fun y => ψ (p y)) y) * ∫ (y : Config 2), e2 (Y a) y * (fun y => ψ (p y)) y) - ∑ a ∈ s, ∑ a_1 ∈ s, (RR (X a)) (X a_1) * ((∫ (y : Config 2), e2 (Y a) y * (fun y => ψ (p y)) y) * ∫ (y : Config 2), e2 (Y a_1) y * (fun y => ψ (p y)) y) ≤ ∫ (y : Config 2), 1 / om ‖y 0 - y 1‖ * (fun y => ψ (p y)) y ^ 2
    refine le_of_eq_of_le ?_ (two _ hu (∑ m ∈ s, (∫ y, e2 (Y m) y * ψ (p y)) • X m))
    --> ⊢ … = (2 * ∫ (y : Config 2), e2 (∑ m ∈ s, (∫ (y : Config 2), e2 (Y m) y * ψ (p y)) • X m) y * ψ (p y)) - (RR (∑ m ∈ s, (∫ (y : Config 2), e2 (Y m) y * ψ (p y)) • X m)) (∑ m ∈ s, (∫ (y : Config 2), e2 (Y m) y * ψ (p y)) • X m)
    rw [sum_l]; simp only [sum_r]; simp only [map_sum, map_smul, Finset.sum_apply, Pi.smul_apply, smul_eq_mul]
    rw [Calculus.integral_sum_mul _ _ fun m _ => ((rapid_e2 _).mul_slow hu.slow).integrable]
    simp only [mul_sum, ← sum_sub_distrib]
    exact sum_congr rfl fun m _ => congrArg₂ _ (by ring) (sum_congr rfl fun n _ => by ring)
  refine le_of_eq_of_le ?_ (le_of_le_of_eq (sum_le_sum fun i (_ : i ∈ univ) => sum_le_sum fun j (hj : j ∈ Iio i) =>
    add_le_add (k i j (mem_Iio.1 hj).ne') (k j i (mem_Iio.1 hj).ne)) ?_)
  --> ⊢ … = ∑ i, ∑ i_1 < i, (2 * ∑ m ∈ s, Q (X m) (Y m) i i_1 - ∑ m ∈ s, ∑ n ∈ s, (RR (X m)) (X n) * Q (Y m) (Y n) i i_1 + (2 * ∑ m ∈ s, Q (X m) (Y m) i_1 i - ∑ m ∈ s, ∑ n ∈ s, (RR (X m)) (X n) * Q (Y m) (Y n) i_1 i))
  · obtain ⟨S, hS⟩ : ∃ S : (Fin N → Fin N → ℝ) →ₗ[ℝ] ℝ, ∀ q, S q = ∑ i, ∑ j ∈ Iio i, (q i j + q j i) :=
      ⟨⟨⟨fun q => ∑ i, ∑ j ∈ Iio i, (q i j + q j i), fun _ _ => by simp only [Pi.add_apply, sum_add_distrib]; /-> x✝¹ x✝ : Fin N → Fin N → ℝ  ⊢ ∑ x, ∑ x_1 < x, x✝¹ x x_1 + ∑ x, ∑ x_1 < x, x✝ x x_1 + (∑ x, ∑ x_1 < x, x✝¹ x_1 x + ∑ x, ∑ x_1 < x, x✝ x_1 x) = ∑ x, ∑ x_1 < x, x✝¹ x x_1 + ∑ x, ∑ x_1 < x, x✝¹ x_1 x + (∑ x, ∑ x_1 < x, x✝ x x_1 + ∑ x, ∑ x_1 < x, x✝ x_1 x) -/ ring⟩,
        fun _ _ => by simp only [Pi.smul_apply, smul_eq_mul, RingHom.id_apply, mul_sum, mul_add]⟩, fun _ => rfl⟩
    have := hS ((2 : ℝ) • ∑ m ∈ s, Q (X m) (Y m) - ∑ m ∈ s, ∑ n ∈ s, RR (X m) (X n) • Q (Y m) (Y n))
    --> this : S (2 • ∑ m ∈ s, Q (X m) (Y m) - ∑ m ∈ s, ∑ n ∈ s, (RR (X m)) (X n) • Q (Y m) (Y n)) = ∑ i, ∑ j < i, ((2 • ∑ m ∈ s, Q (X m) (Y m) - ∑ m ∈ s, ∑ n ∈ s, (RR (X m)) (X n) • Q (Y m) (Y n)) i j + (2 • ∑ m ∈ s, Q (X m) (Y m) - ∑ m ∈ s, ∑ n ∈ s, (RR (X m)) (X n) • Q (Y m) (Y n)) j i)
    simp only [map_sub, map_smul, map_sum] at this
    --> this : 2 • ∑ x ∈ s, S (Q (X x) (Y x)) - ∑ x ∈ s, ∑ x_1 ∈ s, (RR (X x)) (X x_1) • S (Q (Y x) (Y x_1)) = …
    simpa only [hS, E, Pi.sub_apply, Pi.smul_apply, Finset.sum_apply, smul_eq_mul] using this
  --> ⊢ ∑ i, ∑ i_1 < i, ((∫ (x : Config N), 1 / om ‖x i - x i_1‖ * ψ x ^ 2) + ∫ (x : Config N), 1 / om ‖x i_1 - x i‖ * ψ x ^ 2) = …
  · simp only [mul_sum]; refine sum_congr rfl fun i _ => sum_congr rfl fun j _ => ?_
    --> i : Fin N;  x✝¹ : i ∈ univ;  j : Fin N;  x✝ : j ∈ Iio i
    --> ⊢ (∫ (x : Config N), 1 / om ‖x i - x j‖ * ψ x ^ 2) + ∫ (x : Config N), 1 / om ‖x j - x i‖ * ψ x ^ 2 = 2 * …
    rw [two_mul]; congr 2; ext x; /-> x : Config N  ⊢ 1 / om ‖x j - x i‖ * ψ x ^ 2 = 1 / om ‖x i - x j‖ * ψ x ^ 2 -/ rw [norm_sub_rev]

/-- The pair functions of a symmetry block. -/
def Cls (b : ℕ) : Submodule ℝ PF := Module.End.eigenspace sw (sgn (b / 2)) ⊓ Module.End.eigenspace rf2 (sgn b)
theorem mem_cls {b X} : X ∈ Cls b ↔ sw X = sgn (b / 2) • X ∧ rf2 X = sgn b • X := by
  rw [Cls, Submodule.mem_inf, Module.End.mem_eigenspace_iff, Module.End.mem_eigenspace_iff]
attribute [irreducible] Cls
theorem sgn_zero_of {x : ℝ} {s t : ℕ} (h : sgn t * (sgn s * x) = x) (n : s % 2 ≠ t % 2) : x = 0 := by
  linear_combination (x * sgn_ne n - h) / 2
theorem RR_par {s t X Y} (a : rf2 X = sgn s • X) (b : rf2 Y = sgn t • Y) (n : s % 2 ≠ t % 2) : RR X Y = 0 :=
  sgn_zero_of (by simpa only [a, b, map_smul, LinearMap.smul_apply, smul_eq_mul] using (RR_sym X Y).2.2) n
theorem RR_cls {b c X Y} (hb : b < 4) (hc : c < 4) (n : b ≠ c) (hX : X ∈ Cls b) (hY : Y ∈ Cls c) : RR X Y = 0 := by
  rw [mem_cls] at hX hY
  --> hX : sw X = sgn (b / 2) • X ∧ rf2 X = sgn b • X;  hY : sw Y = sgn (c / 2) • Y ∧ rf2 Y = sgn c • Y
  by_cases e : b % 2 = c % 2
  --> e : b % 2 = c % 2
  · exact sgn_zero_of (s := b / 2) (t := c / 2) (by simpa only [hX.1, hY.1, map_smul, LinearMap.smul_apply, smul_eq_mul] using (RR_sym X Y).2.1) (by omega)
  --> e : ¬b % 2 = c % 2
  · exact RR_par hX.2 hY.2 e
theorem sw_sw (X : PF) : sw (sw X) = X := by
  induction X using PF.ind with
  --> f g : TF  ⊢ sw (sw ((tm f) g)) = (tm f) g
  | t f g => rw [sw_tm, sw_tm]
  --> Y : PF;  a : sw (sw X) = X;  b : sw (sw Y) = Y  ⊢ sw (sw (X + Y)) = X + Y
  | a X Y a b => simp only [map_add, a, b]
def sym (t : ℕ) : PF →ₗ[ℝ] PF := (1 / 2 : ℝ) • (LinearMap.id + sgn t • sw)
theorem sym_apply (t X) : sym t X = (1 / 2 : ℝ) • (X + sgn t • sw X) := rfl
attribute [irreducible] sym
theorem sw_sym (t X) : sw (sym t X) = sgn t • sym t X := by
  simp only [sym_apply, map_smul, map_add, sw_sw]; /-> ⊢ (1 / 2) • (sw X + sgn t • X) = sgn t • (1 / 2) • (X + sgn t • sw X) -/ rcases sgn_cases t with e | e <;> rw [e] <;> module
theorem sym_move (Φ : PF →ₗ[ℝ] PF →ₗ[ℝ] ℝ) (h : ∀ X Y, Φ (sw X) (sw Y) = Φ X Y) {t Y} (hY : sw Y = sgn t • Y) (X) : Φ (sym t X) Y = Φ X Y := by
  have := h (sw X) Y
  --> this : (Φ (sw (sw X))) (sw Y) = (Φ (sw X)) Y
  simp only [sym_apply, sw_sw, hY, map_smul, map_add, LinearMap.smul_apply, LinearMap.add_apply, smul_eq_mul] at this ⊢
  --> this : sgn t * (Φ X) Y = (Φ (sw X)) Y  ⊢ 1 / 2 * ((Φ X) Y + sgn t * (Φ (sw X)) Y) = (Φ X) Y
  rw [← this]; /-> ⊢ 1 / 2 * ((Φ X) Y + sgn t * (sgn t * (Φ X) Y)) = (Φ X) Y -/ rcases sgn_cases t with e | e <;> rw [e] <;> ring
theorem tm_par {s t f g} (hf : f ∈ Par s) (hg : g ∈ Par t) : rf2 (tm f g) = sgn (s + t) • tm f g := by
  simp only [rf2_tm, mem_par.1 hf, mem_par.1 hg, map_smul, LinearMap.smul_apply, smul_smul, sgn_add, mul_comm]
theorem sym_cls {b s t f g} (hf : f ∈ Par s) (hg : g ∈ Par t) (e : (s + t) % 2 = b % 2) : sym (b / 2) (tm f g) ∈ Cls b := by
  refine mem_cls.2 ⟨sw_sym _ _, ?_⟩
  --> ⊢ rf2 ((sym (b / 2)) ((tm f) g)) = sgn b • (sym (b / 2)) ((tm f) g)
  rw [← sgn_mod b, ← e, sgn_mod]
  --> ⊢ rf2 ((sym (b / 2)) ((tm f) g)) = sgn (s + t) • (sym (b / 2)) ((tm f) g)
  simp only [sym_apply, sw_tm, map_smul, map_add, tm_par hf hg, tm_par hg hf, add_comm t]; /-> ⊢ (1 / 2) • (sgn (s + t) • (tm f) g + sgn (b / 2) • sgn (s + t) • (tm g) f) = sgn (s + t) • (1 / 2) • ((tm f) g + sgn (b / 2) • (tm g) f) -/ module
theorem sum_tri {M : Type*} [AddCommGroup M] [Module ℝ M] (n : ℕ) (F : ℕ → ℕ → M) :
    ∑ x ∈ range n, ∑ y ∈ range n, F x y = ∑ x ∈ range n, ∑ y ∈ range (x + 1), (if x = y then 1 / 2 else 1 : ℝ) • (F x y + F y x) := by
  induction n with
  --> ⊢ ∑ x ∈ range 0, ∑ y ∈ range 0, F x y = ∑ x ∈ range 0, …
  | zero => simp
  | succ n ih =>
    --> ih : ∑ x ∈ range n, ∑ y ∈ range n, F x y = ∑ x ∈ range n, ∑ y ∈ range (x + 1), (if x = y then 1 / 2 else 1) • (F x y + F y x)
    --> ⊢ ∑ x ∈ range (n + 1), ∑ y ∈ range (n + 1), F x y = ∑ x ∈ range (n + 1), …
    conv_rhs => rw [sum_range_succ, ← ih, sum_range_succ, if_pos rfl, sumc (g := fun y => F n y + F y n) (f := fun y => (if n = y then 1 / 2 else 1 : ℝ) • (F n y + F y n)) fun y hy => by rw [if_neg hy.ne', one_smul]]
    --> ⊢ … = ∑ x ∈ range n, ∑ y ∈ range n, F x y + (∑ i ∈ range n, (F n i + F i n) + (1 / 2) • (F n n + F n n))
    simp only [sum_range_succ, sum_add_distrib]; /-> ⊢ ∑ x ∈ range n, ∑ y ∈ range n, F x y + ∑ y ∈ range n, F n y + (∑ x ∈ range n, F x n + F n n) = ∑ x ∈ range n, ∑ y ∈ range n, F x y + (∑ y ∈ range n, F n y + ∑ x ∈ range n, F x n + (1 / 2) • (F n n + F n n)) -/ module
end My
end
end

-- Module T2
section
set_option maxHeartbeats 200000
noncomputable section
namespace My
open QM Real Finset Numerics QM.Fock

theorem bil_le {E : Type*} [AddCommGroup E] [Module ℝ E] (Φ : E →ₗ[ℝ] E →ₗ[ℝ] ℝ) (s : ∀ f g, Φ f g = Φ g f) (p : ∀ f, 0 ≤ Φ f f) (u w : E) {t : ℝ} (h : 0 < t) :
    Φ (u + w) (u + w) ≤ (1 + 1 / t) * Φ u u + (1 + t) * Φ w w := by
  rw [← sub_nonneg]; refine le_of_le_of_eq (div_nonneg (p (t • w - u)) h.le) ?_
  --> ⊢ (Φ (t • w - u)) (t • w - u) / t = (1 + 1 / t) * (Φ u) u + (1 + t) * (Φ w) w - (Φ (u + w)) (u + w)
  simp only [map_sub, map_add, map_smul, LinearMap.sub_apply, LinearMap.add_apply, LinearMap.smul_apply, smul_eq_mul, s w u]; field_simp; /-> ⊢ t * (t * (Φ w) w - (Φ u) w) - (t * (Φ u) w - (Φ u) u) = (Φ u) u * (t + 1) + t * (Φ w) w * (1 + t) - t * ((Φ u) u + (Φ u) w + ((Φ u) w + (Φ w) w)) -/ ring

variable {φ : ℕ → TF} {u : Fock} {N : ℝ} {A : ℕ} {y : ℕ → ℕ → ℕ → ℝ} {κ : ℕ → ℝ}
def Xop (φ : ℕ → TF) (u : Fock) (σ : ℕ) (β : ℕ → ℕ → TF) : Fock :=
  ∑ i ∈ range 7, ∑ τ ∈ range 2, ∑ j ∈ range 7, cr τ (β i j) (an τ (φ j) (an σ (φ i) u))
theorem t2_spin (h : ON 7 φ) (hu : u ∈ Tot N) (β : ℕ → ℕ → TF) : ∑ σ ∈ range 2, ip (Xop φ u σ β) (Xop φ u σ β) ≤
    ∑ i ∈ range 7, ∑ j ∈ range 7, ∑ k ∈ range 7, ∑ l ∈ range 7, ov (β i j) (β k l) * Ga u (tm (φ i) (φ j)) (tm (φ k) (φ l)) +
      N * ∑ j ∈ range 7, ∑ i ∈ range 7, (ga u (β i j) (β i j) + ga u (β j i) (β j i) + ga u (β i j - β j i) (β i j - β j i)) := by
  have le (W : ℕ × ℕ → Fock) (hW : ∀ I ∈ range 2 ×ˢ range 7, W I ∈ Tot (N - 1)) :
      ip (∑ I ∈ range 2 ×ˢ range 7, cr I.1 (φ I.2) (W I)) (∑ I ∈ range 2 ×ˢ range 7, cr I.1 (φ I.2) (W I)) ≤ N * ∑ I ∈ range 2 ×ˢ range 7, ip (W I) (W I) := by
    rw [mul_sum]; refine (h.car.create_le W).trans (sum_le_sum fun I hI => ?_)
    --> I : ℕ × ℕ;  hI : I ∈ range 2 ×ˢ range 7
    --> ⊢ (ip (W I)) (W I) + ∑ j ∈ range 2 ×ˢ range 7, (ip (((an j.1) (φ j.2)) (W I))) (((an j.1) (φ j.2)) (W I)) ≤ N * (ip (W I)) (W I)
    rw [sum_product]; /-> ⊢ (ip (W I)) (W I) + ∑ x ∈ range 2, ∑ y ∈ range 7, (ip (((an (x, y).1) (φ (x, y).2)) (W I))) (((an (x, y).1) (φ (x, y).2)) (W I)) ≤ N * (ip (W I)) (W I) -/ linarith [h.le_tot (hW I hI)]
  have k (σ : ℕ) := (h.car.t2 (fun I J => an J.1 (if I.1 = σ then β I.2 J.2 else 0)) (fun I J => cr J.1 (if I.1 = σ then β I.2 J.2 else 0)) _
    (fun _ _ _ _ => ip_cr ..) (fun _ _ _ _ => an_an ..) (fun _ _ _ _ _ => an_cr ..) u).trans
    (add_le_add le_rfl (sum_le_sum fun J hJ => le _ fun I hI =>
      sub_mem (tot_an hu (mem_range.1 (mem_product.1 hJ).1) _) (tot_an hu (mem_range.1 (mem_product.1 hI).1) _)))
  have k0 := k 0; have k1 := k 1; clear k le
  have X (σ : ℕ) (hσ : σ < 2) : ∑ I ∈ range 2 ×ˢ range 7, ∑ J ∈ range 2 ×ˢ range 7, cr J.1 (if I.1 = σ then β I.2 J.2 else 0) (an J.1 (φ J.2) (an I.1 (φ I.2) u)) = Xop φ u σ β := by
    rw [sum_product, sum_eq_single_of_mem σ (mem_range.2 hσ) fun ρ _ n => by simp only [if_neg n, LinearMap.map_zero₂, sum_const_zero]]
    --> ⊢ ∑ y ∈ range 7, ∑ J ∈ range 2 ×ˢ range 7, ((cr J.1) (if (σ, y).1 = σ then β (σ, y).2 J.2 else 0)) (((an J.1) (φ J.2)) (((an (σ, y).1) (φ (σ, y).2)) u)) = Xop φ u σ β
    simp only [if_true, sum_product, Xop]
  rw [X _ (by omega)] at k0 k1
  have z1 (σ : ℕ) : an σ 0 u = 0 := LinearMap.map_zero₂ _ _
  have z2 (f : TF) : ov 0 f = 0 := LinearMap.map_zero₂ _ _
  have z3 (f : TF) : ov f 0 = 0 := map_zero _
  have z4 : ip (0 : Fock) 0 = 0 := map_zero _
  have z5 (w : Fock) : ip (-w) (-w) = ip w w := by rw [LinearMap.map_neg₂, map_neg, neg_neg]
  have z6 (σ : ℕ) (f g : TF) : an σ (f - g) u = an σ f u - an σ g u := LinearMap.map_sub₂ _ _ _ _
  simp only [sum_product, sum2, one_ne_zero, zero_ne_one, ↓reduceIte, z1, z2, z3, z4, z5, sub_zero, zero_sub, zero_mul, sum_const_zero, add_zero, zero_add, sum_add_distrib, ← mul_sum] at k0 k1
  simp only [Ga_apply, ga_apply, am_tm, sum2, z6, mul_add (ov _ _), sum_add_distrib]
  linear_combination k0 + k1

def Yof (φ : ℕ → TF) (y : ℕ → ℕ → ℝ) : PF := ∑ i ∈ range 7, ∑ j ∈ range 7, y i j • tm (φ i) (φ j)
theorem Yof_eq (φ y) : Yof φ y = ∑ x ∈ range 7 ×ˢ range 7, y x.1 x.2 • tm (φ x.1) (φ x.2) := by rw [sum_product, Yof]
theorem sum22 {M : Type*} [AddCommMonoid M] (a b c d : Finset ℕ) (F : ℕ → ℕ → ℕ → ℕ → M) :
    ∑ i ∈ a, ∑ j ∈ b, ∑ k ∈ c, ∑ l ∈ d, F i j k l = ∑ k ∈ c, ∑ l ∈ d, ∑ i ∈ a, ∑ j ∈ b, F i j k l := by
  have := sum_comm (s := a ×ˢ b) (t := c ×ˢ d) (f := fun x y => F x.1 x.2 y.1 y.2)
  simpa only [sum_product] using this
theorem Yof_sum (u φ A) (y : ℕ → ℕ → ℕ → ℝ) (T : ℕ → ℕ → ℝ) : ∑ i ∈ range 7, ∑ j ∈ range 7, ∑ k ∈ range 7, ∑ l ∈ range 7,
    (∑ a ∈ range A, ∑ b ∈ range A, y a i j * T a b * y b k l) * Ga u (tm (φ i) (φ j)) (tm (φ k) (φ l)) = ∑ a ∈ range A, ∑ b ∈ range A, T a b * Ga u (Yof φ (y a)) (Yof φ (y b)) := by
  simp only [sum_mul, sum22 (range 7) (range 7) (range A) (range A)]
  --> ⊢ ∑ k ∈ range A, ∑ l ∈ range A, ∑ i ∈ range 7, ∑ j ∈ range 7, ∑ i_1 ∈ range 7, ∑ j_1 ∈ range 7, y k i j * T k l * y l i_1 j_1 * ((Ga u) ((tm (φ i)) (φ j))) ((tm (φ i_1)) (φ j_1)) = …
  refine sumc fun a _ => sumc fun b _ => ?_
  --> a : ℕ;  x✝¹ : a < A;  b : ℕ;  x✝ : b < A
  --> ⊢ ∑ i ∈ range 7, ∑ j ∈ range 7, ∑ i_1 ∈ range 7, ∑ j_1 ∈ range 7, y a i j * T a b * y b i_1 j_1 * … = …
  rw [Yof, LinearMap.map_sum₂, mul_sum]; refine sumc fun i _ => ?_
  --> i : ℕ;  x✝ : i < 7  ⊢ … = T a b * ((Ga u) (∑ j ∈ range 7, y a i j • (tm (φ i)) (φ j))) (Yof φ (y b))
  rw [sum_l, mul_sum]; refine sumc fun j _ => ?_
  --> j : ℕ;  x✝ : j < 7  ⊢ … = T a b * (y a i j * ((Ga u) ((tm (φ i)) (φ j))) (Yof φ (y b)))
  rw [Yof, map_sum]; simp only [sum_r, mul_sum]; /-> ⊢ … = ∑ x ∈ range 7, ∑ i_1 ∈ range 7, T a b * (y a i j * (y b x i_1 * ((Ga u) ((tm (φ i)) (φ j))) ((tm (φ x)) (φ i_1)))) -/ exact sumc fun _ _ => sumc fun _ _ => by ring
theorem t2_one (h : ON 7 φ) (hu : u ∈ Tot N)
    (hκ : ∀ a < A, ∀ b < A, ∑ j ∈ range 7, ∑ i ∈ range 7, (y a i j * y b i j + y a j i * y b j i + (y a i j - y a j i) * (y b i j - y b j i)) = if a = b then κ a else 0)
    {θ : ℝ} (hθ : 0 < θ) (g : TF) (β : ℕ → TF) : -2 * ∑ a ∈ range A, Ga u (tm g (β a)) (Yof φ (y a)) ≤
      θ * ga u g g + 1 / θ * (∑ a ∈ range A, ∑ b ∈ range A, ov (β a) (β b) * Ga u (Yof φ (y a)) (Yof φ (y b)) + N * ∑ a ∈ range A, κ a * ga u (β a) (β a)) := by
  have k := t2_spin h hu fun i j => ∑ a ∈ range A, y a i j • β a
  have e1 : ∑ a ∈ range A, Ga u (tm g (β a)) (Yof φ (y a)) = ∑ σ ∈ range 2, ip (an σ g u) (Xop φ u σ fun i j => ∑ a ∈ range A, y a i j • β a) := by
    have (b : ℕ → ℕ → TF) : ∑ σ ∈ range 2, ip (an σ g u) (Xop φ u σ b) = ∑ x ∈ range 7 ×ˢ range 7, Ga u (tm g (b x.1 x.2)) (tm (φ x.1) (φ x.2)) := by
      have c (σ : ℕ) (f : TF) (v w : Fock) : ip v (cr σ f w) = ip (an σ f v) w := by rw [ip_comm, ip_cr, ip_comm]
      simp only [Xop, map_sum, c]; /-> ⊢ ∑ σ ∈ range 2, ∑ x ∈ range 7, ∑ x_1 ∈ range 2, ∑ x_2 ∈ range 7, (ip (((an x_1) (b x x_2)) (((an σ) g) u))) (((an x_1) (φ x_2)) (((an σ) (φ x)) u)) = … -/ simp only [sum_product, Ga_apply, am_tm, sum2, sum_add_distrib]
    rw [this]; simp only [Yof_eq, sum_r]; rw [sum_comm]
    --> ⊢ ∑ y_1 ∈ range 7 ×ˢ range 7, ∑ x ∈ range A, y x y_1.1 y_1.2 * ((Ga u) ((tm g) (β x))) ((tm (φ y_1.1)) (φ y_1.2)) = ∑ x ∈ range 7 ×ˢ range 7, ((Ga u) ((tm g) (∑ a ∈ range A, y a x.1 x.2 • β a))) ((tm (φ x.1)) (φ x.2))
    exact sum_congr rfl fun x _ => by rw [map_sum (tm g)]; /-> x : ℕ × ℕ;  x✝ : x ∈ range 7 ×ˢ range 7  ⊢ ∑ x_1 ∈ range A, y x_1 x.1 x.2 * ((Ga u) ((tm g) (β x_1))) ((tm (φ x.1)) (φ x.2)) = ((Ga u) (∑ x_1 ∈ range A, (tm g) (y x_1 x.1 x.2 • β x_1))) ((tm (φ x.1)) (φ x.2)) -/ simp only [map_smul (tm g), sum_l]
  have e2 : ∑ i ∈ range 7, ∑ j ∈ range 7, ∑ k ∈ range 7, ∑ l ∈ range 7, ov (∑ a ∈ range A, y a i j • β a) (∑ a ∈ range A, y a k l • β a) * Ga u (tm (φ i) (φ j)) (tm (φ k) (φ l)) =
      ∑ a ∈ range A, ∑ b ∈ range A, ov (β a) (β b) * Ga u (Yof φ (y a)) (Yof φ (y b)) := by
    simp only [bil_sum]; /-> ⊢ ∑ x ∈ range 7, ∑ x_1 ∈ range 7, ∑ x_2 ∈ range 7, ∑ x_3 ∈ range 7, (∑ i ∈ range A, ∑ j ∈ range A, y i x x_1 * (ov (β i)) (β j) * y j x_2 x_3) * ((Ga u) ((tm (φ x)) (φ x_1))) ((tm (φ x_2)) (φ x_3)) = … -/ exact Yof_sum ..
  have e3 : ∑ j ∈ range 7, ∑ i ∈ range 7, (ga u (∑ a ∈ range A, y a i j • β a) (∑ a ∈ range A, y a i j • β a) + ga u (∑ a ∈ range A, y a j i • β a) (∑ a ∈ range A, y a j i • β a) +
      ga u (∑ a ∈ range A, y a i j • β a - ∑ a ∈ range A, y a j i • β a) (∑ a ∈ range A, y a i j • β a - ∑ a ∈ range A, y a j i • β a)) = ∑ a ∈ range A, κ a * ga u (β a) (β a) := by
    simp only [← sum_sub_distrib, ← sub_smul, bil_sum, ← sum_add_distrib]; rw [sum22]
    --> ⊢ ∑ k ∈ range A, ∑ l ∈ range A, ∑ i ∈ range 7, ∑ j ∈ range 7, (y k j i * ((ga u) (β k)) (β l) * y l j i + y k i j * ((ga u) (β k)) (β l) * y l i j + (y k j i - y k i j) * ((ga u) (β k)) (β l) * (y l j i - y l i j)) = …
    refine sumc fun a ha => ?_
    --> a : ℕ;  ha : a < A
    --> ⊢ ∑ l ∈ range A, ∑ i ∈ range 7, ∑ j ∈ range 7, (y a j i * ((ga u) (β a)) (β l) * y l j i + y a i j * ((ga u) (β a)) (β l) * y l i j + (y a j i - y a i j) * ((ga u) (β a)) (β l) * (y l j i - y l i j)) = κ a * ((ga u) (β a)) (β a)
    rw [sumc (g := fun b => (if a = b then κ a else 0) * ga u (β a) (β b)) fun b hb => by
      --> b : ℕ;  hb : b < A
      --> ⊢ ∑ i ∈ range 7, ∑ j ∈ range 7, (y a j i * ((ga u) (β a)) (β b) * y b j i + y a i j * ((ga u) (β a)) (β b) * y b i j + (y a j i - y a i j) * ((ga u) (β a)) (β b) * (y b j i - y b i j)) = (if a = b then κ a else 0) * ((ga u) (β a)) (β b)
      rw [← hκ a ha b hb]; simp only [sum_mul]; /-> ⊢ … = ∑ x ∈ range 7, ∑ i ∈ range 7, (y a i x * y b i x + y a x i * y b x i + (y a i x - y a x i) * (y b i x - y b x i)) * ((ga u) (β a)) (β b) -/ exact sumc fun _ _ => sumc fun _ _ => by ring]
    --> ⊢ ∑ i ∈ range A, (if a = i then κ a else 0) * ((ga u) (β a)) (β i) = κ a * ((ga u) (β a)) (β a)
    simp only [ite_mul, zero_mul, sum_ite_eq, mem_range, ha, if_true]
  rw [e2, e3] at k; grw [← k]
  --> k : ∑ σ ∈ range 2, (ip (Xop φ u σ fun i j => ∑ a ∈ range A, y a i j • β a)) (Xop φ u σ fun i j => ∑ a ∈ range A, y a i j • β a) ≤ ∑ a ∈ range A, ∑ b ∈ range A, (ov (β a)) (β b) * ((Ga u) (Yof φ (y a))) (Yof φ (y b)) + N * ∑ a ∈ range A, κ a * ((ga u) (β a)) (β a)
  --> ⊢ … ≤ θ * ((ga u) g) g + 1 / θ * ∑ σ ∈ range 2, (ip (Xop φ u σ fun i j => ∑ a ∈ range A, y a i j • β a)) (Xop φ u σ fun i j => ∑ a ∈ range A, y a i j • β a)
  rw [e1, ga_apply, mul_sum, mul_sum, mul_sum, ← sum_add_distrib]
  --> ⊢ ∑ i ∈ range 2, -2 * (ip (((an i) g) u)) (Xop φ u i …) ≤ ∑ x ∈ range 2, (θ * (ip (((an x) g) u)) (((an x) g) u) + 1 / θ * (ip (Xop φ u x …)) (Xop φ u x fun i j => ∑ a ∈ range A, y a i j • β a))
  have (v w : Fock) : -2 * ip v w ≤ θ * ip v v + 1 / θ * ip w w := by
    have := ip_le (-v) w hθ; rw [LinearMap.map_neg₂, LinearMap.map_neg₂, map_neg] at this; /-> this : 2 * -(ip v) w ≤ θ * - -(ip v) v + 1 / θ * (ip w) w -/ linarith
  exact suml fun σ _ => this _ _

/-- `f = L g` and `B = L Lᵀ`. -/
structure Frame (n : ℕ) (f : ℕ → TF) (B : ℕ → ℕ → ℝ) where
  g : Fin n → TF
  L : ℕ → Fin n → ℝ
  eq : ∀ i < n, f i = ∑ k, L i k • g k
  gram : ∀ i < n, ∀ j < n, ∑ k, L i k * L j k = B i j
variable {n : ℕ} {f : ℕ → TF} {B : ℕ → ℕ → ℝ} (F : Frame n f B)
def Frame.Q (u : Fock) : ℝ := ∑ k, ga u (F.g k) (F.g k)
theorem Frame.sum (Φ : Bil) (v w : ℕ → TF) : ∑ k, Φ (∑ t ∈ range n, F.L t k • v t) (∑ t ∈ range n, F.L t k • w t) = ∑ i ∈ range n, ∑ j ∈ range n, B i j * Φ (v i) (w j) := by
  simp only [bil_sum]; rw [sum_comm]; refine sumc fun i hi => ?_
  --> i : ℕ;  hi : i < n
  --> ⊢ ∑ x, ∑ j ∈ range n, F.L i x * (Φ (v i)) (w j) * F.L j x = ∑ j ∈ range n, B i j * (Φ (v i)) (w j)
  rw [sum_comm]; refine sumc fun j hj => ?_
  --> j : ℕ;  hj : j < n  ⊢ ∑ x, F.L i x * (Φ (v i)) (w j) * F.L j x = B i j * (Φ (v i)) (w j)
  rw [← F.gram i hi j hj, sum_mul]; /-> ⊢ ∑ x, F.L i x * (Φ (v i)) (w j) * F.L j x = ∑ i_1, F.L i i_1 * F.L j i_1 * (Φ (v i)) (w j) -/ exact sum_congr rfl fun _ _ => by ring
theorem Frame.le (u : Fock) (z : ℕ → ℝ) : ga u (∑ t ∈ range n, z t • f t) (∑ t ∈ range n, z t • f t) ≤ quad n B z * F.Q u := by
  rw [sumc (g := fun t => ∑ k, (F.L t k * z t) • F.g k) fun t ht => by rw [F.eq t ht, smul_sum]; simp only [smul_smul, mul_comm], sum_comm, ← quad_congr F.gram, quad_sum]
  --> ⊢ ((ga u) (∑ y, ∑ x ∈ range n, (F.L x y * z x) • F.g y)) (∑ y, ∑ x ∈ range n, (F.L x y * z x) • F.g y) ≤ (∑ a, quad n (fun i j => F.L i a * F.L j a) z) * F.Q u
  simp only [← sum_smul, quad_outer]
  --> ⊢ ((ga u) (∑ x, (∑ i ∈ range n, F.L i x * z i) • F.g x)) (∑ x, (∑ i ∈ range n, F.L i x * z i) • F.g x) ≤ (∑ x, (∑ i ∈ range n, F.L i x * z i) * ∑ i ∈ range n, F.L i x * z i) * F.Q u
  obtain ⟨c, hc⟩ : ∃ c : Fin n → ℝ, ∀ k, ∑ t ∈ range n, F.L t k * z t = c k := ⟨_, fun _ => rfl⟩
  have : 0 ≤ ∑ i, ∑ j, ga u (c i • F.g j - c j • F.g i) (c i • F.g j - c j • F.g i) := sum_nonneg fun _ _ => sum_nonneg fun _ _ => ga_nn ..
  have e (i j : Fin n) : ga u (c i • F.g j - c j • F.g i) (c i • F.g j - c j • F.g i) =
      c i * c i * ga u (F.g j) (F.g j) + ga u (F.g i) (F.g i) * (c j * c j) - 2 * (c i * (c j * ga u (F.g i) (F.g j))) := by
    simp only [map_sub, map_smul, LinearMap.sub_apply, LinearMap.smul_apply, smul_eq_mul, ga_comm u (F.g j) (F.g i)]; /-> ⊢ c i * (c i * ((ga u) (F.g j)) (F.g j) - c j * ((ga u) (F.g i)) (F.g j)) - c j * (c i * ((ga u) (F.g i)) (F.g j) - c j * ((ga u) (F.g i)) (F.g i)) = … -/ ring
  simp only [e, sum_sub_distrib, sum_add_distrib, ← mul_sum, ← sum_mul] at this
  --> this : 0 ≤ (∑ i, c i * c i) * ∑ i, ((ga u) (F.g i)) (F.g i) + (∑ i, ((ga u) (F.g i)) (F.g i)) * ∑ i, c i * c i - 2 * ∑ i, c i * ∑ i_1, c i_1 * ((ga u) (F.g i)) (F.g i_1)
  simp only [hc]; rw [sum_l, Frame.Q]; simp only [sum_r]; /-> ⊢ ∑ x, c x * ∑ i, c i * ((ga u) (F.g x)) (F.g i) ≤ (∑ x, c x * c x) * ∑ k, ((ga u) (F.g k)) (F.g k) -/ linarith
theorem Frame.trace {f' B'} (F' : Frame n f' B') (u : Fock) (l : ℕ → ℝ) :
    ∑ i ∈ range n, ∑ j ∈ range n, B' i j * ga u (l i • f i) (l j • f j) ≤ (∑ i ∈ range n, l i * ∑ j ∈ range n, B' i j * B i j * l j) * F.Q u := by
  rw [← F'.sum]; simp only [smul_smul]
  --> ⊢ ∑ x, ((ga u) (∑ x_1 ∈ range n, (F'.L x_1 x * l x_1) • f x_1)) (∑ x_1 ∈ range n, (F'.L x_1 x * l x_1) • f x_1) ≤ …
  refine (sum_le_sum fun k _ => F.le u _).trans_eq ?_
  --> ⊢ ∑ i, (quad n B fun x => F'.L x i * l x) * F.Q u = …
  rw [← sum_mul]; congr 1; unfold quad; rw [sum_comm]; refine sumc fun i hi => ?_
  --> i : ℕ;  hi : i < n
  --> ⊢ ∑ x, ∑ j ∈ range n, (fun x_1 => F'.L x_1 x * l x_1) i * B i j * (fun x_1 => F'.L x_1 x * l x_1) j = …
  rw [sum_comm, mul_sum]; refine sumc fun j hj => ?_
  --> j : ℕ;  hj : j < n  ⊢ ∑ x, … = l i * (B' i j * B i j * l j)
  rw [← F'.gram i hi j hj, sum_mul, sum_mul, mul_sum]; /-> ⊢ … = ∑ i_1, l i * (F'.L i i_1 * F'.L j i_1 * B i j * l j) -/ exact sum_congr rfl fun _ _ => by ring
theorem Frame.t2 (h : ON 7 φ) (hu : u ∈ Tot N) (hN : 0 ≤ N) (κ0 : ∀ a < A, 0 ≤ κ a)
    (hκ : ∀ a < A, ∀ b < A, ∑ j ∈ range 7, ∑ i ∈ range 7, (y a i j * y b i j + y a j i * y b j i + (y a i j - y a j i) * (y b i j - y b j i)) = if a = b then κ a else 0)
    {θ η : ℝ} (hθ : 0 < θ) (hη : 0 < η) (P Z : ℕ → ℕ → TF) :
    -2 * ∑ a ∈ range A, Ga u (∑ t ∈ range n, tm (f t) (P a t + Z a t)) (Yof φ (y a)) ≤ θ * F.Q u + 1 / θ *
      (∑ a ∈ range A, ∑ b ∈ range A, (∑ i ∈ range n, ∑ j ∈ range n, B i j * ov (P a i + Z a i) (P b j + Z b j)) * Ga u (Yof φ (y a)) (Yof φ (y b)) +
      N * ((1 + 1 / η) * ∑ a ∈ range A, κ a * ∑ i ∈ range n, ∑ j ∈ range n, B i j * ga u (P a i) (P a j) +
        (1 + η) * ∑ a ∈ range A, κ a * ∑ i ∈ range n, ∑ j ∈ range n, B i j * ga u (Z a i) (Z a j))) := by
  refine le_of_eq_of_le ?_ ((sum_le_sum fun k (_ : k ∈ univ) => t2_one h hu hκ hθ (F.g k) fun a => ∑ t ∈ range n, F.L t k • (P a t + Z a t)).trans ?_)
  --> ⊢ … = ∑ i, -2 * ∑ a ∈ range A, ((Ga u) ((tm (F.g i)) (∑ t ∈ range n, F.L t i • (P a t + Z a t)))) (Yof φ (y a))
  · rw [← mul_sum, sum_comm]; refine congrArg _ (sumc fun a _ => ?_)
    --> a : ℕ;  x✝ : a < A
    --> ⊢ … = ∑ x, ((Ga u) ((tm (F.g x)) (∑ t ∈ range n, F.L t x • (P a t + Z a t)))) (Yof φ (y a))
    rw [← LinearMap.map_sum₂]; congr 2; simp only [map_sum, map_smul]; rw [sum_comm]
    --> ⊢ ∑ t ∈ range n, (tm (f t)) (P a t + Z a t) = ∑ y ∈ range n, ∑ x, F.L y x • (tm (F.g x)) (P a y + Z a y)
    exact sumc fun t ht => by rw [F.eq t ht, LinearMap.map_sum₂]; /-> t : ℕ;  ht : t < n  ⊢ ∑ i, (tm (F.L t i • F.g i)) (P a t + Z a t) = ∑ x, F.L t x • (tm (F.g x)) (P a t + Z a t) -/ simp only [LinearMap.map_smul₂]
  rw [sum_add_distrib, ← mul_sum, ← mul_sum, sum_add_distrib, ← mul_sum]
  refine add_le_add le_rfl (mul_le_mul_of_nonneg_left (add_le_add (le_of_eq ?_) (mul_le_mul_of_nonneg_left ?_ hN)) (by positivity))
  --> ⊢ ∑ x, ∑ a ∈ range A, ∑ b ∈ range A, (ov (∑ t ∈ range n, F.L t x • (P a t + Z a t))) (∑ t ∈ range n, F.L t x • (P b t + Z b t)) * … = ∑ a ∈ range A, ∑ b ∈ range A, (∑ i ∈ range n, ∑ j ∈ range n, B i j * (ov (P a i + Z a i)) (P b j + Z b j)) * ((Ga u) (Yof φ (y a))) (Yof φ (y b))
  · rw [sum_comm]; refine sumc fun a _ => ?_
    --> a : ℕ;  x✝ : a < A
    --> ⊢ ∑ x, ∑ b ∈ range A, (ov (∑ t ∈ range n, F.L t x • (P a t + Z a t))) (∑ t ∈ range n, F.L t x • (P b t + Z b t)) * ((Ga u) (Yof φ (y a))) (Yof φ (y b)) = ∑ b ∈ range A, (∑ i ∈ range n, ∑ j ∈ range n, B i j * (ov (P a i + Z a i)) (P b j + Z b j)) * ((Ga u) (Yof φ (y a))) (Yof φ (y b))
    rw [sum_comm]; /-> ⊢ ∑ y_1 ∈ range A, ∑ x, … (∑ t ∈ range n, F.L t x • (P y_1 t + Z y_1 t)) * ((Ga u) (Yof φ (y a))) (Yof φ (y y_1)) = … -/ exact sumc fun b _ => by rw [← sum_mul, F.sum]
  --> ⊢ ∑ i, ∑ a ∈ range A, κ a * ((ga u) (∑ t ∈ range n, F.L t i • (P a t + Z a t))) (∑ t ∈ range n, F.L t i • (P a t + Z a t)) ≤ … + …
  rw [sum_comm, mul_sum, mul_sum, ← sum_add_distrib]; refine suml fun a ha => ?_
  --> a : ℕ;  ha : a < A
  --> ⊢ ∑ x, κ a * ((ga u) (∑ t ∈ range n, F.L t x • (P a t + Z a t))) (∑ t ∈ range n, F.L t x • (P a t + Z a t)) ≤ (1 + 1 / η) * (κ a * …) + (1 + η) * (κ a * …)
  rw [← F.sum, ← F.sum]; simp only [mul_sum, ← sum_add_distrib]; refine sum_le_sum fun k _ => ?_
  --> k : Fin n;  x✝ : k ∈ univ
  --> ⊢ κ a * ((ga u) (∑ t ∈ range n, F.L t k • (P a t + Z a t))) (∑ t ∈ range n, F.L t k • (P a t + Z a t)) ≤ (1 + 1 / η) * (κ a * ((ga u) (∑ t ∈ range n, F.L t k • P a t)) (∑ t ∈ range n, F.L t k • P a t)) + (1 + η) * (κ a * ((ga u) (∑ t ∈ range n, F.L t k • Z a t)) (∑ t ∈ range n, F.L t k • Z a t))
  simp only [smul_add, sum_add_distrib]
  --> ⊢ κ a * ((ga u) (∑ x ∈ range n, F.L x k • P a x + ∑ x ∈ range n, F.L x k • Z a x)) (∑ x ∈ range n, F.L x k • P a x + ∑ x ∈ range n, F.L x k • Z a x) ≤ (1 + 1 / η) * (κ a * ((ga u) (∑ x ∈ range n, F.L x k • P a x)) (∑ x ∈ range n, F.L x k • P a x)) + (1 + η) * (κ a * ((ga u) (∑ x ∈ range n, F.L x k • Z a x)) (∑ x ∈ range n, F.L x k • Z a x))
  linear_combination mul_le_mul_of_nonneg_left (bil_le (ga u) (ga_comm u) (ga_nn u) (∑ t ∈ range n, F.L t k • P a t) (∑ t ∈ range n, F.L t k • Z a t) hη) (κ0 a ha)
end My
end
end

-- Module ExtA
section
set_option maxHeartbeats 100000
noncomputable section
namespace My
open QM Real Finset Numerics QM.Fock

theorem two_frames {n m : ℕ} {B C : ℕ → ℕ → ℝ} (sB : ∀ i j, B i j = B j i) (sC : ∀ i j, C i j = C j i) {ε : ℝ} (hε : 0 < ε) (f g : ℕ → TF) (Q : TF → ℝ) (z : Q 0 = 0)
    (h : ∀ u (x y : ℕ → ℝ), 2 * ∑ i ∈ range n, x i * ov (f i) u - quad n B x + (2 * ∑ i ∈ range m, y i * ov (g i) u - quad m C y) ≤ Q u) :
    ∃ (F : Frame n f fun i j => B i j + if i = j then ε else 0) (G : Frame m g fun i j => C i j + if i = j then ε else 0),
      ∀ u, ∑ k, ov (F.g k) u ^ 2 + ∑ k, ov (G.g k) u ^ 2 ≤ Q u := by
  let L (u : TF) (x : ℕ → ℝ) := 2 * ∑ i ∈ range n, x i * ov (f i) u - quad n B x
  have b (u x) : L u x ≤ Q u := le_of_eq_of_le (by simp [L, quad]) (h u x 0)
  have l (u x) : L u x ≤ ⨆ x, L u x := le_ciSup ⟨Q u, Set.forall_mem_range.2 (b u)⟩ x
  have z1 : ⨆ x, L 0 x = 0 := le_antisymm (z ▸ ciSup_le (b 0)) (le_of_eq_of_le (by simp [L, quad]) (l 0 0))
  obtain ⟨g1, L1, e1, k1⟩ := dual_factor sB hε f (fun u => ⨆ x, L u x) z1 l
  --> g1 : Fin n → TF;  L1 : ℕ → Fin n → ℝ
  --> e1 : ∀ i < n, f i = ∑ k, L1 i k • g1 k ∧ ∀ j < n, ∑ k, L1 i k * L1 j k = B i j + if i = j then ε else 0
  --> k1 : ∀ (u : TF), ∑ k, (ov (g1 k)) u ^ 2 ≤ ⨆ x, L u x
  obtain ⟨g2, L2, e2, k2⟩ := dual_factor (n := m) sC hε g (fun u => Q u - ⨆ x, L u x) (by rw [z, z1, sub_self])
    fun u y => le_sub_comm.1 (ciSup_le fun x => le_sub_iff_add_le.2 (h u x y))
  --> g2 : Fin m → TF;  L2 : ℕ → Fin m → ℝ
  --> e2 : ∀ i < m, g i = ∑ k, L2 i k • g2 k ∧ ∀ j < m, ∑ k, L2 i k * L2 j k = C i j + if i = j then ε else 0
  --> k2 : ∀ (u : TF), ∑ k, (ov (g2 k)) u ^ 2 ≤ Q u - ⨆ x, L u x
  exact ⟨⟨g1, L1, fun i hi => (e1 i hi).1, fun i hi => (e1 i hi).2⟩, ⟨g2, L2, fun i hi => (e2 i hi).1, fun i hi => (e2 i hi).2⟩, fun u => by linarith [k1 u, k2 u]⟩

def qbil (n : ℕ) (B : ℕ → ℕ → ℝ) : (ℕ → ℝ) →ₗ[ℝ] (ℕ → ℝ) →ₗ[ℝ] ℝ := .mk₂ ℝ (fun x y => ∑ i ∈ range n, ∑ j ∈ range n, x i * B i j * y j)
  (fun _ _ _ => by simp only [Pi.add_apply, add_mul, sum_add_distrib]) (fun _ _ _ => by simp only [Pi.smul_apply, smul_eq_mul, mul_sum, mul_assoc])
  (fun _ _ _ => by simp only [Pi.add_apply, mul_add, sum_add_distrib]) (fun c _ _ => by simp only [Pi.smul_apply, smul_eq_mul, mul_sum, mul_left_comm _ c])
def un (i j : ℕ) : ℝ := if j = i then 1 else 0
theorem qbil_un {n B i j} (hi : i < n) (hj : j < n) : qbil n B (un i) (un j) = B i j := by simp [qbil, un, hi, hj]
theorem qbil_symm {n B} (s : ∀ i j, B i j = B j i) (x y) : qbil n B x y = qbil n B y x := by
  simp only [qbil, LinearMap.mk₂_apply]; rw [sum_comm]; /-> ⊢ ∑ y_1 ∈ range n, ∑ x_1 ∈ range n, x x_1 * B x_1 y_1 * y y_1 = ∑ i ∈ range n, ∑ j ∈ range n, y i * B i j * x j -/ exact sumc fun i _ => sumc fun j _ => by rw [s]; /-> i : ℕ;  x✝¹ : i < n;  j : ℕ;  x✝ : j < n  ⊢ x j * B i j * y i = y i * B i j * x j -/ ring
def Qs (s : ℕ) (u : TF) : ℝ := FF (sy s u) (sy s u) - ∑ k ∈ range (nL s), (lR s k - lD s k) * ov (Lf s k) u ^ 2
theorem one_lin (he : Env.Facts) (ho : Oct.Facts) (hp : Prim.Facts) (h : One.Facts) {s} (hs : s < 2) (u : TF) :
    ∃ X : (ℕ → ℝ) →ₗ[ℝ] ℝ, (∀ i < nex, X (un i) = ov (bf s i) u) ∧ ∀ y, 2 * X y - qbil nex (matB0 s) y y ≤ Qs s u := by
  have pr {f : TF} (hf : f ∈ Par s) : ov f (sy s u) = ov f u := by
    simp only [sy, map_smul, map_add, ← nice_ov.move, mem_par.1 hf, LinearMap.smul_apply, smul_eq_mul]
    --> ⊢ 1 / 2 * ((ov f) u + sgn s * (sgn s * (ov f) u)) = (ov f) u
    rcases sgn_cases s with e | e <;> rw [e] <;> ring
  refine ⟨⟨⟨fun y => ∑ m ∈ range nex, y m * ov (bf s m) u, fun _ _ => by simp only [Pi.add_apply, add_mul, sum_add_distrib]⟩,
    fun _ _ => by simp only [Pi.smul_apply, smul_eq_mul, mul_sum, mul_assoc, RingHom.id_apply]⟩, fun i hi => by simp [un, hi], fun y => ?_⟩
  --> y : ℕ → ℝ
  --> ⊢ 2 * { toFun := fun y => ∑ m ∈ range nex, y m * (ov (bf s m)) u, map_add' := ⋯, map_smul' := ⋯ } y - ((qbil nex (matB0 s)) y) y ≤ Qs s u
  have := one_par he ho hp h hs (sy_par s u) y
  --> this : 2 * ∑ m ∈ range nex, y m * (ov (bf s m)) (sy s u) - quad nex (matB0 s) y ≤ (FF (sy s u)) (sy s u) - ∑ k ∈ range (nL s), (lR s k - lD s k) * (ov (Lf s k)) (sy s u) ^ 2
  simp only [pr (bf_par s _)] at this
  --> this : 2 * ∑ x ∈ range nex, y x * (ov (bf s x)) u - quad nex (matB0 s) y ≤ …
  refine this.trans_eq (congrArg _ (sumc fun k hk => ?_))
  --> k : ℕ;  hk : k < nL s
  --> ⊢ (lR s k - lD s k) * (ov (Lf s k)) (sy s u) ^ 2 = (lR s k - lD s k) * (ov (Lf s k)) u ^ 2
  rw [pr (by rw [← hf_L hp h hs hk]; /-> ⊢ hf s (nex + k) ∈ Par s -/ exact par_sum fun _ _ => bf_par _ _)]
theorem Qs_sum (he : Env.Facts) (u) : ∑ s ∈ range 2, (Qs s u + ∑ k ∈ range (nL s), (lR s k - lD s k) * ov (Lf s k) u ^ 2) = FF u u := by
  simp only [Qs, sub_add_cancel, sum2, (nice_FF he).sy, sgn_zero, sgn_one]; /-> ⊢ ((FF u) u + 1 * (FF u) (rf u)) / 2 + ((FF u) u + -1 * (FF u) (rf u)) / 2 = (FF u) u -/ ring

variable {N up : ℕ} {ψ : Config N → ℝ}
/-- `Q` is the sum of the one-body form `q` over the electrons. -/
def Lft (ψ : Config N → ℝ) (q : TF → ℝ) (Q : ℝ) : Prop := ∃ (r : (Space → ℝ) → ℝ) (R : Fin N → ℝ), (∀ u, r (ev u) = q u) ∧ ∑ i, R i = Q ∧ ∀ i, (Slice.one i).Lifts ψ r (R i)
theorem lft_sq (hP : Pauli up ψ) (hψ : Test ψ) (f : TF) : Lft ψ (fun u => ov f u ^ 2) (ga (embed up ψ) f f) := by
  refine ⟨_, _, fun u => ?_, ?_, fun i => (Slice.one i).lifts_overlaps hψ.rapid (trial_ev f).weight (trial_ev f).weight⟩
  --> u : TF
  --> ⊢ (∫ (y : Space), ev f y * ev u y) * ∫ (y : Space), ev f y * ev u y = (fun u => (ov f) u ^ 2) u
  · simp only [ov_apply, sq]
  --> ⊢ (∑ i, (Slice.one i).rdm ψ (fun x => ev f x) fun x => ev f x) = ((ga (embed up ψ)) f) f
  rw [sum_by_spin up, ga_apply]
  --> ⊢ (∑ s ∈ range 2, ∑ i with spin up i = s, …) = ∑ σ ∈ range 2, (ip (((an σ) f) (embed up ψ))) (((an σ) f) (embed up ψ))
  exact sumc fun s _ => by rw [ip_eq, an_eq, inner_destroy₁ s hP hψ.rapid (rapid_ev f) (rapid_ev f)]; /-> s : ℕ;  x✝ : s < 2  ⊢ (∑ i with spin up i = s, …) = spinRdm₁ up ψ s (fun x => ev f x) fun x => ev f x -/ simp [spinRdm₁]
theorem Lft.add {q r Q R} : Lft ψ q Q → Lft ψ r R → Lft ψ (fun u => q u + r u) (Q + R)
  | ⟨r, R, a, b, c⟩, ⟨s, S, d, e, f⟩ => ⟨fun u => r u + s u, fun i => R i + S i, fun u => congrArg₂ _ (a u) (d u), by rw [sum_add_distrib, b, e], fun i => (c i).add (f i)⟩
theorem Lft.mul {q Q} (t : ℝ) : Lft ψ q Q → Lft ψ (fun u => t * q u) (t * Q)
  | ⟨r, R, a, b, c⟩ => ⟨fun u => t * r u, fun i => t * R i, fun u => congrArg _ (a u), by rw [← mul_sum, b], fun i => (c i).const_mul t⟩
theorem Lft.sum {ι : Type} (s : Finset ι) {q : ι → TF → ℝ} {Q : ι → ℝ} (h : ∀ k, Lft ψ (q k) (Q k)) : Lft ψ (fun u => ∑ k ∈ s, q k u) (∑ k ∈ s, Q k) := by
  choose r R a b c using h
  --> r : ι → (Space → ℝ) → ℝ;  R : ι → Fin N → ℝ;  a : ∀ (k : ι) (u : TF), r k (ev u) = q k u
  --> b : ∀ (k : ι), ∑ i, R k i = Q k;  c : ∀ (k : ι) (i : Fin N), (Slice.one i).Lifts ψ (r k) (R k i)
  exact ⟨fun u => ∑ k ∈ s, r k u, fun i => ∑ k ∈ s, R k i, fun u => by simp only [a], by rw [sum_comm]; simp only [b], fun i => .sum s fun k _ => c k i⟩
theorem energy_ge (he : Env.Facts) (hψ : Test ψ) {q Q} (l : Lft ψ q Q) (h : ∀ u, q u ≤ FF u u) :
    (enuc - eref + N * (elev - wfun 0 / 2)) * (∫ x, ψ x ^ 2) + Q + ∑ i, ∑ j ∈ Iio i, (∫ x, 1 / om ‖x i - x j‖ * ψ x ^ 2) ≤ (molecule N up nuclei).energy ψ := by
  obtain ⟨r, R, a, rfl, c⟩ := l
  --> r : (Space → ℝ) → ℝ;  R : Fin N → ℝ;  a : ∀ (u : TF), r (ev u) = q u
  --> c : ∀ (i : Fin N), (Slice.one i).Lifts ψ r (R i)
  --> ⊢ … + ∑ i, R i + … ≤ (molecule N up nuclei).energy ψ
  have wv := wt_vN.add (trial_U he).weight
  --> wv : Weight fun x => vN x + Uf x
  have k (i : Fin N) : R i + elev * ∫ x, ψ x ^ 2 ≤ (∫ x, gradSqOf i ψ x) / 2 + ∫ x, (vN (x i) + Uf (x i)) * ψ x ^ 2 := by
    have g := lifts_gradSq hψ i (.const 1); simp only [one_mul] at g
    --> g : (Slice.one i).Lifts ψ (fun u => ∫ (y : Space), gradSq u y) (∫ (x : Config N), gradSqOf i ψ x)
    refine ((c i).add (((Slice.one i).lifts_sq hψ.rapid).const_mul elev)).le ((g.div_const 2).add ((Slice.one i).lifts_mean hψ.rapid wv)) fun x => ?_
    --> x : Config N
    --> ⊢ (r fun y => ψ ((Slice.one i).put x y)) + elev * ∫ (y : Space), (fun y => ψ ((Slice.one i).put x y)) y ^ 2 ≤ (∫ (y : Space), gradSq (fun y => ψ ((Slice.one i).put x y)) y) / 2 + ∫ (y : Space), (vN y + Uf y) * (fun y => ψ ((Slice.one i).put x y)) y ^ 2
    have t := ((Slice.one i).test hψ x).trial
    --> t : Trial fun y => ψ ((Slice.one i).put x y)
    have := h (.mk _ t)
    --> this : q (TF.mk (fun y => ψ ((Slice.one i).put x y)) t) ≤ (FF (TF.mk (fun y => ψ ((Slice.one i).put x y)) t)) (TF.mk (fun y => ψ ((Slice.one i).put x y)) t)
    rw [← a, FF_eq he, ov_apply, ev_mk, form₁_self wv t] at this; simp only [← sq] at this
    --> this : (r fun y => ψ ((Slice.one i).put x y)) ≤ ((∫ (x_1 : Space), gradSq … x_1) / 2 + ∫ (x_1 : Space), (vN x_1 + Uf x_1) * ψ ((Slice.one i).put x x_1) ^ 2) - elev * ∫ (x_1 : Space), ψ ((Slice.one i).put x x_1) ^ 2
    exact le_sub_iff_add_le.1 this
  have I {V : Config N → ℝ} (w : Weight V) : Integrable fun x => V x * ψ x ^ 2 := by fun_prop
  have i1 (i : Fin N) := I (wv.comp (.apply i))
  --> i1 : ∀ (i : Fin N), Integrable (fun x => (vN (x i) + Uf (x i)) * ψ x ^ 2) volume
  have i2 (i j : Fin N) := I (wt_pair (wt_iom he) i j)
  --> i2 : ∀ (i j : Fin N), Integrable (fun x => 1 / om ‖x i - x j‖ * ψ x ^ 2) volume
  have i3 (i : Fin N) := integrable_finsetSum (Iio i) fun j _ => i2 i j
  --> i3 : ∀ (i : Fin N), Integrable (fun a => ∑ i_1 < i, 1 / om ‖a i - a i_1‖ * ψ a ^ 2) volume
  have i4 := integrable_finsetSum univ fun i _ => (i1 i).fun_add (i3 i)
  --> i4 : Integrable (fun a => ∑ i, ((vN (a i) + Uf (a i)) * ψ a ^ 2 + ∑ i_1 < i, 1 / om ‖a i - a i_1‖ * ψ a ^ 2)) volume
  have i0 := I (.const (enuc - eref - N * (wfun 0 / 2)))
  --> i0 : Integrable (fun x => (enuc - eref - ↑N * (wfun 0 / 2)) * ψ x ^ 2) volume
  have p := integral_mono_ae (i0.fun_add i4) (I (Weight.molecule up nuclei)) (by
    --> ⊢ (fun i => (enuc - eref - ↑N * (wfun 0 / 2)) * ψ i ^ 2 + ∑ i_1, ((vN (i i_1) + Uf (i i_1)) * ψ i ^ 2 + ∑ i_2 < i_1, 1 / om ‖i i_1 - i i_2‖ * ψ i ^ 2)) ≤ᵐ[volume] fun x => (molecule N up nuclei).potential x * ψ x ^ 2
    filter_upwards [ae_distinct] with x hx
    --> x : Config N;  hx : ∀ (i j : Fin N), i ≠ j → x i ≠ x j
    --> ⊢ (enuc - eref - ↑N * (wfun 0 / 2)) * ψ x ^ 2 + ∑ i, ((vN (x i) + Uf (x i)) * ψ x ^ 2 + ∑ i_1 < i, 1 / om ‖x i - x i_1‖ * ψ x ^ 2) ≤ …
    simp only [← sum_mul, ← add_mul]; refine mul_le_mul_of_nonneg_right ?_ (sq_nonneg _)
    --> ⊢ enuc - eref - ↑N * (wfun 0 / 2) + ∑ i, (vN (x i) + Uf (x i) + ∑ i_1 < i, 1 / om ‖x i - x i_1‖) ≤ (molecule N up nuclei).potential x
    have a := onsager he x
    --> a : ∑ i, (Uf (x i) - wfun 0 / 2) - eref ≤ ∑ i, ∑ j < i, wfun ‖x i - x j‖
    have b := sum_le_sum fun i (_ : i ∈ univ) => sum_le_sum fun j (hj : j ∈ Iio i) => split_coulomb he (norm_sub_pos_iff.2 (hx i j (mem_Iio.1 hj).ne'))
    --> b : ∑ i, ∑ i_1 < i, (wfun ‖x i - x i_1‖ + 1 / om ‖x i - x i_1‖) ≤ ∑ i, ∑ i_1 < i, 1 / ‖x i - x i_1‖
    simp only [molecule, coulomb, sub_eq_add_neg _ (List.sum _), vN_eq, enuc_eq, sum_add_distrib, sum_sub_distrib, sum_const, card_univ, Fintype.card_fin, nsmul_eq_mul] at a b ⊢
    --> a : ∑ x_1, Uf (x x_1) - ↑N * (wfun 0 / 2) - eref ≤ ∑ i, ∑ j < i, wfun ‖x i - x j‖
    --> b : ∑ x_1, ∑ x_2 < x_1, wfun ‖x x_1 - x x_2‖ + ∑ x_1, ∑ x_2 < x_1, 1 / om ‖x x_1 - x x_2‖ ≤ ∑ i, ∑ i_1 < i, 1 / ‖x i - x i_1‖
    --> ⊢ enuc - eref - ↑N * (wfun 0 / 2) + (∑ x_1, vN (x x_1) + ∑ x_1, Uf (x x_1) + ∑ x_1, ∑ i < x_1, 1 / om ‖x x_1 - x i‖) ≤ ∑ x_1, ∑ j < x_1, 1 / ‖x x_1 - x j‖ + ∑ x_1, vN (x x_1) + enuc
    linarith)
  --> p : ∫ (x : Config N), (enuc - eref - ↑N * (wfun 0 / 2)) * ψ x ^ 2 + ∑ i, ((vN (x i) + Uf (x i)) * ψ x ^ 2 + ∑ i_1 < i, 1 / om ‖x i - x i_1‖ * ψ x ^ 2) ≤ ∫ (x : Config N), (molecule N up nuclei).potential x * ψ x ^ 2
  rw [integral_add i0 i4, integral_finsetSum _ fun i _ => (i1 i).fun_add (i3 i), integral_const_mul] at p
  --> p : ((enuc - eref - ↑N * (wfun 0 / 2)) * ∫ (a : Config N), ψ a ^ 2) + ∑ i, ∫ (a : Config N), (vN (a i) + Uf (a i)) * ψ a ^ 2 + ∑ i_1 < i, 1 / om ‖a i - a i_1‖ * ψ a ^ 2 ≤ …
  simp only [integral_add (i1 _) (i3 _), integral_finsetSum _ fun j _ => i2 _ j, sum_add_distrib] at p
  --> p : … + ((∑ x, ∫ (a : Config N), (vN (a x) + Uf (a x)) * ψ a ^ 2) + ∑ x, ∑ i < x, ∫ (a : Config N), 1 / om ‖a x - a i‖ * ψ a ^ 2) ≤ …
  have k := sum_le_sum fun i (_ : i ∈ univ) => k i
  --> k : ∑ i, (R i + elev * ∫ (x : Config N), ψ x ^ 2) ≤ ∑ i, (… + …)
  simp only [sum_add_distrib, sum_const, card_univ, Fintype.card_fin, nsmul_eq_mul] at k
  --> k : ∑ x, R x + ↑N * (elev * ∫ (x : Config N), ψ x ^ 2) ≤ ∑ x, (∫ (x_1 : Config N), gradSqOf x ψ x_1) / 2 + ∑ x, ∫ (x_1 : Config N), (vN (x_1 x) + Uf (x_1 x)) * ψ x_1 ^ 2
  rw [energy_eq (Weight.molecule up nuclei) hψ.trial]; simp only [show ∀ i, (molecule N up nuclei).mass i = 1 from fun _ => rfl, mul_one]
  --> ⊢ … ≤ ∑ x, (∫ (x_1 : Config N), gradSqOf x ψ x_1) / 2 + ∫ (x : Fin N → Space), (molecule N up nuclei).potential x * ψ x ^ 2
  linarith

def S2 (u : Fock) (n m : ℕ) (F : ℕ → ℕ → ℝ) : ℝ := ∑ p ∈ range n, ∑ q ∈ range m, F p q * ga u (orb p) (orb q)
theorem S2_add (u n m) (F G : ℕ → ℕ → ℝ) : S2 u n m (fun p q => F p q + G p q) = S2 u n m F + S2 u n m G := by simp only [S2, add_mul, sum_add_distrib]
theorem S2_sub (u n m) (F G : ℕ → ℕ → ℝ) : S2 u n m (fun p q => F p q - G p q) = S2 u n m F - S2 u n m G := by simp only [S2, sub_mul, sum_sub_distrib]
theorem S2_mul (u n m c) (F : ℕ → ℕ → ℝ) : S2 u n m (fun p q => c * F p q) = c * S2 u n m F := by simp only [S2, mul_sum, mul_assoc]
theorem S2_sum (u n m k) (F : ℕ → ℕ → ℕ → ℝ) : S2 u n m (fun p q => ∑ i ∈ range k, F i p q) = ∑ i ∈ range k, S2 u n m (F i) := by
  simp only [S2, sum_mul]; conv_rhs => rw [sum_comm]
  --> ⊢ ∑ x ∈ range n, ∑ x_1 ∈ range m, ∑ i ∈ range k, F i x x_1 * ((ga u) (orb x)) (orb x_1) = ∑ y ∈ range n, ∑ x ∈ range k, ∑ q ∈ range m, F x y q * ((ga u) (orb y)) (orb q)
  exact sumc fun _ _ => sum_comm
theorem S2_outer (u n m) (c d : ℕ → ℝ) : S2 u n m (fun p q => c p * d q) = ga u (∑ p ∈ range n, c p • orb p) (∑ p ∈ range m, d p • orb p) := by
  rw [bil_sum]; /-> ⊢ (S2 u n m fun p q => c p * d q) = ∑ i ∈ range n, ∑ j ∈ range m, c i * ((ga u) (orb i)) (orb j) * d j -/ exact sumc fun _ _ => sumc fun _ _ => by ring
theorem bil_conj (Φ : Bil) (n m : ℕ) (B c d : ℕ → ℕ → ℝ) (f : ℕ → TF) : ∑ p ∈ range m, ∑ q ∈ range m, (∑ i ∈ range n, c i p * ∑ j ∈ range n, B i j * d j q) * Φ (f p) (f q) =
    ∑ i ∈ range n, ∑ j ∈ range n, B i j * Φ (∑ p ∈ range m, c i p • f p) (∑ p ∈ range m, d j p • f p) := by
  simp only [bil_sum, mul_sum, sum_mul]; rw [sum22]; /-> ⊢ ∑ k ∈ range n, ∑ l ∈ range n, ∑ i ∈ range m, ∑ j ∈ range m, c k i * (B k l * d l j) * (Φ (f i)) (f j) = ∑ x ∈ range n, ∑ x_1 ∈ range n, ∑ x_2 ∈ range m, ∑ i ∈ range m, B x x_1 * (c x x_2 * (Φ (f x_2)) (f i) * d x_1 i) -/ exact sumc fun _ _ => sumc fun _ _ => sumc fun _ _ => sumc fun _ _ => by ring
end My
end
end

-- Module Pair
def Pair.Facts : Prop :=
  (∀ «b» : ℕ, «b» < (4 : ℕ) → (((Numerics.«blA» «b») ≤ (Numerics.«blN» «b»)) ∧ (∀ «m» : ℕ, «m» < (Numerics.«blN» «b») → (((Numerics.«blP» «b» «m») < Numerics.«norb») ∧ ((Numerics.«blQ» «b» «m») ≤ (Numerics.«blP» «b» «m»)))))) ∧
  (∀ «b» : ℕ, «b» < (4 : ℕ) → (∀ «m» : ℕ, «m» … (the rest restates the numerics in Lean)
section
set_option maxHeartbeats 60000
noncomputable section
namespace My
open QM Real Finset Numerics QM.Fock

def Yb (b m : ℕ) : PF := sym (b / 2) (tm (orb (blP b m)) (orb (blQ b m)))
def xD (a : ℕ) : PF := ∑ u ∈ range nao, ∑ v ∈ range nao, exS a u v • tm (ao u) (ao v)
def gg (k m : ℕ) : PF := tm (pg (85 + k) m) (pg (85 + k) m)
def gP (b k : ℕ) : PF := (1 / 2 : ℝ) • (gg k 0 + sgn b • gg k 1)
def xG (a : ℕ) : PF := ∑ k ∈ range ngrid, exW a k • gP (exB a) k
theorem pm_eq (t x y) : pm t x y = x + sgn t * y := by unfold pm sgn; split <;> ring
theorem exB_lt {a} : a < 28 ↔ exB a / 2 = 0 := by unfold exB; /-> ⊢ a < 28 ↔ (if a < 22 then 0 else if a < 28 then 1 else if a < 43 then 2 else 3) / 2 = 0 -/ split_ifs <;> simp <;> omega
theorem exB_bl {b m} (hb : b < 4) (hm : m < blA b) : exB (blO b + m) = b ∧ blO b + m < 49 := by
  interval_cases b <;> simp [blA] at hm <;> simp only [blO, Nat.reduceEqDiff, ↓reduceIte, exB] <;> split_ifs <;> omega
theorem xG_zero {a} (h : ¬ a < 28) : xG a = 0 := sumz fun k _ => by simp only [exW, exL, if_neg h, zero_mul, zero_smul]
theorem gg_rf (k) : rf2 (gg k 0) = gg k 1 ∧ rf2 (gg k 1) = gg k 0 := by simp only [gg, rf2_tm, rf_pg0, rf_pg1, and_self]
theorem xG_cls (a) : xG a ∈ Cls (exB a) := by
  by_cases h : a < 28
  --> h : a < 28
  · refine Submodule.sum_mem _ fun k _ => Submodule.smul_mem _ _ (mem_cls.2 ⟨?_, ?_⟩)
    --> k : ℕ;  x✝ : k ∈ range ngrid  ⊢ sw (gP (exB a) k) = sgn (exB a / 2) • gP (exB a) k
    · simp only [gP, gg, map_smul, map_add, sw_tm, exB_lt.1 h, sgn_zero, one_smul]
    --> k : ℕ;  x✝ : k ∈ range ngrid  ⊢ rf2 (gP (exB a) k) = sgn (exB a) • gP (exB a) k
    · simp only [gP, map_smul, map_add, gg_rf]; /-> ⊢ (1 / 2) • (gg k 1 + sgn (exB a) • gg k 0) = sgn (exB a) • (1 / 2) • (gg k 0 + sgn (exB a) • gg k 1) -/ rcases sgn_cases (exB a) with e | e <;> rw [e] <;> module
  --> h : ¬a < 28
  · rw [xG_zero h]; /-> ⊢ 0 ∈ Cls (exB a) -/ exact zero_mem _
theorem exS_swap (a u v) : exS a v u = sgn (exB a / 2) * exS a u v := by
  unfold exS; rw [add_comm (v / 85)]; split_ifs with h
  --> h : a < 28 ∧ (u / 85 + v / 85) % 2 = exB a % 2
  --> ⊢ (∑ q ∈ range norb, exC a v q * orbU q u + sgn (exB a / 2) * ∑ q ∈ range norb, exC a u q * orbU q v) / 2 - ∑ k ∈ range ngrid, exLU a v k * exU u k = sgn (exB a / 2) * ((∑ q ∈ range norb, exC a u q * orbU q v + sgn (exB a / 2) * ∑ q ∈ range norb, exC a v q * orbU q u) / 2 - ∑ k ∈ range ngrid, exLU a u k * exU v k)
  · simp only [exB_lt.1 h.1, sgn_zero, exLU, mul_right_comm _ (exU v _)]; /-> ⊢ (… + 1 * …) / 2 - ∑ k ∈ range ngrid, exL a k * exU u k * exU v k = 1 * ((… + 1 * …) / 2 - ∑ k ∈ range ngrid, exL a k * exU u k * exU v k) -/ ring
  --> h : ¬(a < 28 ∧ (u / 85 + v / 85) % 2 = exB a % 2)
  --> ⊢ (∑ q ∈ range norb, exC a v q * orbU q u + sgn (exB a / 2) * ∑ q ∈ range norb, exC a u q * orbU q v) / 2 - 0 = sgn (exB a / 2) * ((∑ q ∈ range norb, exC a u q * orbU q v + sgn (exB a / 2) * ∑ q ∈ range norb, exC a v q * orbU q u) / 2 - 0)
  · rcases sgn_cases (exB a / 2) with e | e <;> rw [e] <;> ring
theorem limbs (d n : ℕ) (y x : ℕ → ℕ) : ((∑ k ∈ range n, y k / d * x k : ℕ) : ℝ) * d + (∑ k ∈ range n, y k % d * x k : ℕ) = ∑ k ∈ range n, (y k : ℝ) * x k := by
  norm_cast; rw [sum_mul, ← sum_add_distrib]
  --> ⊢ ∑ x_1 ∈ range n, (y x_1 / d * x x_1 * d + y x_1 % d * x x_1) = ∑ x_1 ∈ range n, y x_1 * x x_1
  exact sumc fun k _ => by linear_combination x k * Nat.div_add_mod (y k) d
theorem RR_pm {A B C D : PF} (h : rf2 A = B ∧ rf2 B = A) (g : rf2 C = D ∧ rf2 D = C) (s : ℕ) :
    RR ((1 / 2 : ℝ) • (A + sgn s • B)) ((1 / 2 : ℝ) • (C + sgn s • D)) = (RR A C + sgn s * RR A D) / 2 := by
  simp only [map_smul, map_add, LinearMap.smul_apply, LinearMap.add_apply, smul_eq_mul]
  --> ⊢ 1 / 2 * (1 / 2 * ((RR A) C + sgn s * (RR B) C) + sgn s * (1 / 2 * ((RR A) D + sgn s * (RR B) D))) = ((RR A) C + sgn s * (RR A) D) / 2
  rw [← (RR_sym B C).2.2, ← (RR_sym B D).2.2, h.2, g.1, g.2]
  --> ⊢ 1 / 2 * (1 / 2 * ((RR A) C + sgn s * (RR A) D) + sgn s * (1 / 2 * ((RR A) D + sgn s * (RR A) C))) = ((RR A) C + sgn s * (RR A) D) / 2
  rcases sgn_cases s with e | e <;> rw [e] <;> ring
theorem RR_sort (f : ℕ → PF) (i j) : RR (f i) (f j) = RR (f (max i j)) (f (min i j)) := by
  rcases le_total i j with l | l <;> simp [l, (RR_sym (f j) _).1]
structure PairOK : Prop where
  P : Prim.Facts
  E : Eri.Facts
  h : Pair.Facts
variable (H : PairOK)
include H
theorem bl_lt {b m} (hb : b < 4) (hm : m < blN b) : blP b m < norb ∧ blQ b m < norb := by
  have := (H.h.1 b hb).2 m hm; /-> this : blP b m < norb ∧ blQ b m ≤ blP b m -/ omega
theorem mo4_eq {a b c d} (ha : a < norb) (hb : b < norb) (hc : c < norb) (hd : d < norb) (h : moOk a b c d = 1 ∨ moOk c d a b = 1) :
    mo4 a b c d = Om (mu (orb a) (orb b)) (mu (orb c) (orb d)) := by
  have s (a b : ℕ) : mu (orb (max a b)) (orb (min a b)) = mu (orb a) (orb b) := by
    rcases le_total a b with l | l <;> simp only [l, max_eq_left, max_eq_right, min_eq_left, min_eq_right, mu_comm (orb b)]
  have {a b c d : ℕ} (ha : a < norb) (hb : b < norb) (hc : c < norb) (hd : d < norb) (h : moOk a b c d = 1) :
      moI (moId a b) (max c d) (min c d) = Om (mu (orb a) (orb b)) (mu (orb c) (orb d)) := by
    unfold moOk at h; split_ifs at h with e
    --> e : moU (moId a b) = max a b ∧ moV (moId a b) = min a b ∧ min c d < moLim (moId a b);  h : 1 = 1
    rw [moI_eq H.P H.E (by omega) (by omega) (by omega) min_le_max e.2.2, e.1, e.2.1, s, s]
  unfold mo4; split_ifs with e
  --> e : moOk a b c d = 1
  --> ⊢ moI (moId a b) (max c d) (min c d) = (Om ((mu (orb a)) (orb b))) ((mu (orb c)) (orb d))
  · exact this ha hb hc hd e
  --> e : ¬moOk a b c d = 1
  --> ⊢ moI (moId c d) (max a b) (min a b) = (Om ((mu (orb a)) (orb b))) ((mu (orb c)) (orb d))
  · rw [nice_Om.1]; /-> ⊢ moI (moId c d) (max a b) (min a b) = (Om ((mu (orb c)) (orb d))) ((mu (orb a)) (orb b)) -/ exact this hc hd ha hb (h.resolve_left e)
theorem blR_eq {b m n} (hb : b < 4) (hm : m < blN b) (hn : n < blN b) : blR b m n = RR (Yb b m) (Yb b n) := by
  obtain ⟨p, q⟩ := bl_lt H hb hm; obtain ⟨r, s⟩ := bl_lt H hb hn
  --> p : blP b m < norb;  q : blQ b m < norb;  r : blP b n < norb;  s : blQ b n < norb
  obtain ⟨x, y⟩ := H.h.2.1 b hb m hm n hn
  --> x : moOk (blP b m) (blP b n) (blQ b m) (blQ b n) = 1 ∨ moOk (blQ b m) (blQ b n) (blP b m) (blP b n) = 1
  --> y : moOk (blP b m) (blQ b n) (blQ b m) (blP b n) = 1 ∨ moOk (blQ b m) (blP b n) (blP b m) (blQ b n) = 1
  rw [Yb, Yb, sym_move RR (fun X Y => (RR_sym X Y).2.1) (sw_sym _ _), blR, mo4_eq H p r q s x, mo4_eq H p s q r y]
  --> ⊢ ((Om ((mu (orb (blP b m))) (orb (blP b n)))) ((mu (orb (blQ b m))) (orb (blQ b n))) + sgn (b / 2) * (Om ((mu (orb (blP b m))) (orb (blQ b n)))) ((mu (orb (blQ b m))) (orb (blP b n)))) / 2 = (RR ((tm (orb (blP b m))) (orb (blQ b m)))) ((sym (b / 2)) ((tm (orb (blP b n))) (orb (blQ b n))))
  simp only [sym_apply, map_smul, map_add, sw_tm, RR_tm, smul_eq_mul]; /-> ⊢ … = 1 / 2 * ((Om ((mu (orb (blP b m))) (orb (blP b n)))) ((mu (orb (blQ b m))) (orb (blQ b n))) + sgn (b / 2) * (Om ((mu (orb (blP b m))) (orb (blQ b n)))) ((mu (orb (blQ b m))) (orb (blP b n)))) -/ ring
theorem xD_cls {a} (ha : a < 49) : xD a ∈ Cls (exB a) := by
  simp only [mem_cls, xD, map_sum, map_smul, smul_sum, sw_tm]; constructor
  --> ⊢ ∑ x ∈ range nao, ∑ x_1 ∈ range nao, exS a x x_1 • (tm (ao x_1)) (ao x) = ∑ x ∈ range nao, ∑ x_1 ∈ range nao, sgn (exB a / 2) • exS a x x_1 • (tm (ao x)) (ao x_1)
  · rw [sum_comm]; /-> ⊢ ∑ y ∈ range nao, ∑ x ∈ range nao, exS a x y • (tm (ao y)) (ao x) = … -/ exact sumc fun u _ => sumc fun v _ => by rw [exS_swap, mul_smul]
  --> ⊢ ∑ x ∈ range nao, ∑ x_1 ∈ range nao, exS a x x_1 • rf2 ((tm (ao x)) (ao x_1)) = ∑ x ∈ range nao, ∑ x_1 ∈ range nao, sgn (exB a) • exS a x x_1 • (tm (ao x)) (ao x_1)
  refine sumc fun u hu => sumc fun v hv => ?_
  --> u : ℕ;  hu : u < nao;  v : ℕ;  hv : v < nao
  --> ⊢ exS a u v • rf2 ((tm (ao u)) (ao v)) = sgn (exB a) • exS a u v • (tm (ao u)) (ao v)
  rcases H.h.2.2.1 a ha u hu v hv with e | e
  --> e : (u / 85 + v / 85) % 2 = exB a % 2
  · rw [tm_par (ao_par u) (ao_par v), ← sgn_mod, e, sgn_mod, smul_comm]
  --> e : exS a u v = 0
  · simp only [e, zero_smul, smul_zero]
theorem exD_eq {a u v} (ha : a < 49) (hu : u < nao) (l : v ≤ u) : exD u v a = RR (tm (ao u) (ao v)) (xD a) := by
  have hv := l.trans_lt hu
  --> hv : v < nao
  have I {u x v y : ℕ} (hu : u < nao) (hx : x < nao) (hv : v < nao) (hy : y < nao) :
      aoI1 (max (pairId u x) (pairId v y)) (min (pairId u x) (pairId v y)) = RR (tm (ao u) (ao v)) (tm (ao x) (ao y)) := by
    rw [RR_tm, ← pairF_id H.E hu hx, ← pairF_id H.E hv hy]; /-> ⊢ … = (Om (pairF (pairId u x))) (pairF (pairId v y)) -/ exact aoI_eq H.E (H.E.1 u hu x hx).1 (H.E.1 v hv y hy).1
  unfold exD; split
  --> h✝ : v ≤ u ∧ (u / 85 + v / 85) % 2 = exB a % 2
  --> ⊢ (∑ x ∈ range nao, ∑ y ∈ range (x + 1), if (x / 85 + y / 85) % 2 = exB a % 2 then exH a x y * pm (exB a / 2) (aoI1 (max (pairId u x) (pairId v y)) (min (pairId u x) (pairId v y))) (aoI1 (max (pairId u y) (pairId v x)) (min (pairId u y) (pairId v x))) else 0) = (RR ((tm (ao u)) (ao v))) (xD a)
  · simp only [xD, map_sum, map_smul]; rw [sum_tri]
    --> ⊢ … = ∑ x ∈ range nao, ∑ y ∈ range (x + 1), (if x = y then 1 / 2 else 1) • (exS a x y • (RR ((tm (ao u)) (ao v))) ((tm (ao x)) (ao y)) + exS a y x • (RR ((tm (ao u)) (ao v))) ((tm (ao y)) (ao x)))
    refine sumc fun x hx => sumc fun y hy => ?_
    --> x : ℕ;  hx : x < nao;  y : ℕ;  hy : y < x + 1
    --> ⊢ (if (x / 85 + y / 85) % 2 = exB a % 2 then … else 0) = …
    have hy : y < nao := by omega
    rw [exS_swap a x y]; simp only [smul_eq_mul]; split
    --> h✝ : (x / 85 + y / 85) % 2 = exB a % 2
    --> ⊢ … = (if x = y then 1 / 2 else 1) * (exS a x y * … + sgn (exB a / 2) * exS a x y * …)
    · rw [I hu hx hv hy, I hu hy hv hx, pm_eq, exH]; /-> ⊢ (if x = y then 1 / 2 else 1) * exS a x y * (… + sgn (exB a / 2) * …) = (if x = y then 1 / 2 else 1) * (exS a x y * (RR ((tm (ao u)) (ao v))) ((tm (ao x)) (ao y)) + sgn (exB a / 2) * exS a x y * (RR ((tm (ao u)) (ao v))) ((tm (ao y)) (ao x))) -/ ring
    --> h✝ : ¬(x / 85 + y / 85) % 2 = exB a % 2
    --> ⊢ 0 = (if x = y then 1 / 2 else 1) * (exS a x y * … + sgn (exB a / 2) * exS a x y * …)
    · rw [(H.h.2.2.1 a ha x hx y hy).resolve_left ‹_›]; /-> ⊢ 0 = (if x = y then 1 / 2 else 1) * (0 * … + sgn (exB a / 2) * 0 * …) -/ ring
  --> h✝ : ¬(v ≤ u ∧ (u / 85 + v / 85) % 2 = exB a % 2)  ⊢ 0 = (RR ((tm (ao u)) (ao v))) (xD a)
  · exact (RR_par (tm_par (ao_par u) (ao_par v)) (mem_cls.1 (xD_cls H ha)).2 (by tauto)).symm
theorem ao_pg (u : ℕ) : ao u = ∑ m ∈ range 2, (mW (u % 85) / 2 * sgn (m * (u / 85))) • pg (u % 85) m := by
  rw [sum2, ao, bf, sy, rf_pg0, zero_mul, one_mul, sgn_zero]; /-> ⊢ mW (u % 85) • (1 / 2) • (pg (u % 85) 0 + sgn (u / 85) • pg (u % 85) 1) = (mW (u % 85) / 2 * 1) • pg (u % 85) 0 + (mW (u % 85) / 2 * sgn (u / 85)) • pg (u % 85) 1 -/ module
theorem plain_pg (u : ℕ) {m : ℕ} (hm : m < 2) : plain (u % 85) m < nao ∧ pg (u % 85) m = pg (plain (u % 85) m % 85) (plain (u % 85) m / 85) := by
  have : nodd ≤ 85 := min_le_right _ _
  unfold plain nao; split
  --> h✝ : u % 85 < nodd
  --> ⊢ u % 85 + 85 * m < 85 + nodd ∧ pg (u % 85) m = pg ((u % 85 + 85 * m) % 85) ((u % 85 + 85 * m) / 85)
  · exact ⟨by omega, congrArg₂ pg (by omega) (by omega)⟩
  --> h✝ : ¬u % 85 < nodd  ⊢ u % 85 < 85 + nodd ∧ pg (u % 85) m = pg (u % 85 % 85) (u % 85 / 85)
  · exact ⟨by omega, by rw [Nat.mod_mod]; /-> ⊢ pg (u % 85) m = pg (u % 85) (u % 85 / 85) -/ exact pg_plane ((H.h.2.2.2.1 _ (by omega)).resolve_left ‹_›) _ _⟩
theorem grE0_eq (k i m j n : ℕ) : grE0 k i m j n = Om (mu (pg (85 + k) 0) (pg i m)) (mu (pg (85 + k) 0) (pg j n)) := by
  have := Om_cloud (85 + k) i m (85 + k) j n 0
  --> this : (Om (cloudF (85 + k) i m)) (if 0 % 2 = 0 then cloudF (85 + k) j n else rf (cloudF (85 + k) j n)) = kern (cloud (85 + k) i m 0 + cloud (85 + k) j n 0) (dist2 (cloud (85 + k) i m 1 - cloud (85 + k) j n 1) (cloud (85 + k) i m 2 - cloud (85 + k) j n 2) (cloud (85 + k) i m 3 - sgn 0 * cloud (85 + k) j n 3))
  rw [if_pos rfl, sgn_zero, one_mul] at this
  --> this : (Om (cloudF (85 + k) i m)) (cloudF (85 + k) j n) = kern … (dist2 … … (cloud (85 + k) i m 3 - cloud (85 + k) j n 3))
  have c (k i m c : ℕ) : cloud (85 + k) i m c = grC k i m c := by rw [grC]
  have d (k i m : ℕ) : ovl (mA (85 + k)) (mA i) (md2 (85 + k) i m) = grK k i m := by rw [grK]
  simp only [c] at this
  --> this : … = kern (grC k i m 0 + grC k j n 0) (dist2 (grC k i m 1 - grC k j n 1) (grC k i m 2 - grC k j n 2) (grC k i m 3 - grC k j n 3))
  rw [mu_pg, mu_pg, LinearMap.map_smul₂, map_smul, this, d, d, grE0, smul_eq_mul, smul_eq_mul, mul_assoc]
theorem exM_eq {a u v} : exM a u v = RR (tm (ao u) (ao v)) (xG a) := by
  unfold exM; split_ifs with h
  swap
  --> h : ¬(a < 28 ∧ (u / 85 + v / 85) % 2 = exB a % 2)  ⊢ 0 = (RR ((tm (ao u)) (ao v))) (xG a)
  · by_cases l : a < 28
    --> l : a < 28
    · exact (RR_par (tm_par (ao_par u) (ao_par v)) (mem_cls.1 (xG_cls a)).2 (by tauto)).symm
    --> l : ¬a < 28
    · rw [xG_zero l, map_zero]
  --> h : a < 28 ∧ (u / 85 + v / 85) % 2 = exB a % 2
  --> ⊢ ∑ m ∈ range 2, ∑ n ∈ range 2, mW (u % 85) / 2 * sgn (m * (u / 85)) * grM (pairId (plain (u % 85) m) (plain (v % 85) n)) a * (mW (v % 85) / 2 * sgn (n * (v / 85))) = (RR ((tm (ao u)) (ao v))) (xG a)
  have e1 : RR (tm (ao u) (ao v)) (xG a) = tm.compr₂ (RR (∑ k ∈ range ngrid, exW a k • gg k 0)) (ao u) (ao v) := by
    rw [LinearMap.compr₂_apply, (RR_sym _ (tm (ao u) (ao v))).1, xG, sum_r, sum_r]
    --> ⊢ ∑ i ∈ range ngrid, exW a i * (RR ((tm (ao u)) (ao v))) (gP (exB a) i) = ∑ i ∈ range ngrid, exW a i * (RR ((tm (ao u)) (ao v))) (gg i 0)
    refine sumc fun k _ => congrArg _ ?_
    --> k : ℕ;  x✝ : k < ngrid
    --> ⊢ (RR ((tm (ao u)) (ao v))) (gP (exB a) k) = (RR ((tm (ao u)) (ao v))) (gg k 0)
    have := (RR_sym (tm (ao u) (ao v)) (gg k 0)).2.2
    --> this : (RR (rf2 ((tm (ao u)) (ao v)))) (rf2 (gg k 0)) = (RR ((tm (ao u)) (ao v))) (gg k 0)
    rw [tm_par (ao_par u) (ao_par v), ← sgn_mod, h.2, sgn_mod, (gg_rf k).1, LinearMap.map_smul₂] at this
    --> this : sgn (exB a) • (RR ((tm (ao u)) (ao v))) (gg k 1) = (RR ((tm (ao u)) (ao v))) (gg k 0)
    rw [gP, map_smul, map_add, map_smul, this, smul_eq_mul]; /-> ⊢ 1 / 2 * ((RR ((tm (ao u)) (ao v))) (gg k 0) + (RR ((tm (ao u)) (ao v))) (gg k 0)) = (RR ((tm (ao u)) (ao v))) (gg k 0) -/ ring
  have e2 := ao_pg H; have e3 := @plain_pg H; have e4 := grE0_eq H
  --> e2 : ∀ (u : ℕ), ao u = ∑ m ∈ range 2, (mW (u % 85) / 2 * sgn (m * (u / 85))) • pg (u % 85) m
  --> e3 : ∀ (u : ℕ) {m : ℕ}, m < 2 → plain (u % 85) m < nao ∧ pg (u % 85) m = pg (plain (u % 85) m % 85) (plain (u % 85) m / 85)
  --> e4 : ∀ (k i m j n : ℕ), grE0 k i m j n = (Om ((mu (pg (85 + k) 0)) (pg i m))) ((mu (pg (85 + k) 0)) (pg j n))
  rw [e1, e2 u, e2 v, bil_sum]
  --> ⊢ … = ∑ i ∈ range 2, ∑ j ∈ range 2, mW (u % 85) / 2 * sgn (i * (u / 85)) * ((tm.compr₂ (RR (∑ k ∈ range ngrid, exW a k • gg k 0))) (pg (u % 85) i)) (pg (v % 85) j) * (mW (v % 85) / 2 * sgn (j * (v / 85)))
  refine sumc fun m hm => sumc fun n hn => ?_
  --> m : ℕ;  hm : m < 2;  n : ℕ;  hn : n < 2
  --> ⊢ … = mW (u % 85) / 2 * sgn (m * (u / 85)) * (… (pg (u % 85) m)) (pg (v % 85) n) * (mW (v % 85) / 2 * sgn (n * (v / 85)))
  obtain ⟨x, ex⟩ := e3 u hm; obtain ⟨y, ey⟩ := e3 v hn
  --> x : plain (u % 85) m < nao;  ex : pg (u % 85) m = pg (plain (u % 85) m % 85) (plain (u % 85) m / 85)
  --> y : plain (v % 85) n < nao;  ey : pg (v % 85) n = pg (plain (v % 85) n % 85) (plain (v % 85) n / 85)
  rw [LinearMap.compr₂_apply, sum_l, grM, ex, ey]
  --> ⊢ (… * ∑ k ∈ range ngrid, exW a k * grE … k) * … = (… * ∑ i ∈ range ngrid, exW a i * (RR (gg i 0)) ((tm (pg (plain (u % 85) m % 85) (plain (u % 85) m / 85))) (pg (plain (v % 85) n % 85) (plain (v % 85) n / 85)))) * …
  refine congrArg₂ _ (congrArg _ (sumc fun k _ => ?_)) rfl
  --> k : ℕ;  x✝ : k < ngrid  ⊢ … = exW a k * (RR (gg k 0)) …
  rw [grE, e4, gg, RR_tm]
  --> ⊢ exW a k * (Om ((mu (pg (85 + k) 0)) (pg (pairU … % 85) (pairU (pairId (plain (u % 85) m) (plain (v % 85) n)) / 85)))) ((mu (pg (85 + k) 0)) (pg (pairV (pairId (plain (u % 85) m) (plain (v % 85) n)) % 85) (pairV (pairId (plain (u % 85) m) (plain (v % 85) n)) / 85))) = exW a k * (Om ((mu (pg (85 + k) 0)) …)) ((mu (pg (85 + k) 0)) …)
  obtain ⟨p, q⟩ | ⟨p, q⟩ := (H.E.1 _ x _ y).2 <;> rw [p, q]; /-> p : pairU (pairId (plain (u % 85) m) (plain (v % 85) n)) = plain (v % 85) n;  q : pairV (pairId (plain (u % 85) m) (plain (v % 85) n)) = plain (u % 85) m  ⊢ exW a k * (Om …) ((mu (pg (85 + k) 0)) (pg (plain (u % 85) m % 85) (plain (u % 85) m / 85))) = exW a k * (Om ((mu (pg (85 + k) 0)) (pg (plain (u % 85) m % 85) (plain (u % 85) m / 85)))) ((mu (pg (85 + k) 0)) (pg (plain (v % 85) n % 85) (plain (v % 85) n / 85))) -/ rw [nice_Om.1]
theorem exF_eq {a u v} (ha : a < 49) (hu : u < nao) (hv : v < nao) : exF a u v = RR (tm (ao u) (ao v)) (xD a + xG a) := by
  rw [exF, map_add, exM_eq H]; congr 1; split
  --> h✝ : v ≤ u  ⊢ exD u v a = (RR ((tm (ao u)) (ao v))) (xD a)
  · exact exD_eq H ha hu ‹_›
  --> h✝ : ¬v ≤ u  ⊢ sgn (exB a / 2) * exD v u a = (RR ((tm (ao u)) (ao v))) (xD a)
  · rw [exD_eq H ha hv (by omega), ← (RR_sym (tm (ao u) _) _).2.1, sw_tm, (mem_cls.1 (xD_cls H ha)).1, map_smul, smul_eq_mul]
theorem exRC_eq {a} (ha : a < 49) (n) : exRC a n = RR (Yb (exB a) n) (xD a + xG a) := by
  rw [Yb, sym_move RR (fun X Y => (RR_sym X Y).2.1) (mem_cls.1 (add_mem (xD_cls H ha) (xG_cls a))).1]
  --> ⊢ exRC a n = (RR ((tm (orb (blP (exB a) n))) (orb (blQ (exB a) n)))) (xD a + xG a)
  change _ = tm.compr₂ (RR.flip (xD a + xG a)) _ _
  --> ⊢ exRC a n = ((tm.compr₂ (RR.flip (xD a + xG a))) (orb (blP (exB a) n))) (orb (blQ (exB a) n))
  rw [orb, sum_l]; refine sumc fun u hu => congrArg _ ?_
  --> u : ℕ;  hu : u < nao
  --> ⊢ exF1 a (blQ (exB a) n) u = ((tm.compr₂ (RR.flip (xD a + xG a))) (ao u)) (orb (blQ (exB a) n))
  rw [orb, sum_r]; /-> ⊢ exF1 a (blQ (exB a) n) u = ∑ i ∈ range nao, orbU (blQ (exB a) n) i * … (ao i) -/ exact sumc fun v hv => congrArg _ (exF_eq H ha hu hv)
theorem grG_eq (k l m : ℕ) (h : l ≤ k) : grG k l m = RR (gg k 0) (gg l m) := by
  have a (i j : ℕ) : ovl (mA i) (mA j) (md2 i j m) ^ 2 * kern (cloud i j m 0 + cloud i j m 0) 0 = Om (mu (pg i 0) (pg j m)) (mu (pg i 0) (pg j m)) := by
    have := Om_cloud i j m i j m 0
    --> this : (Om (cloudF i j m)) (if 0 % 2 = 0 then cloudF i j m else rf (cloudF i j m)) = kern (cloud i j m 0 + cloud i j m 0) (dist2 (cloud i j m 1 - cloud i j m 1) (cloud i j m 2 - cloud i j m 2) (cloud i j m 3 - sgn 0 * cloud i j m 3))
    have z (a b c : ℝ) : dist2 (a - a) (b - b) (c - sgn 0 * c) = 0 := by simp [dist2]
    rw [if_pos rfl, z] at this
    --> this : (Om (cloudF i j m)) (cloudF i j m) = kern (cloud i j m 0 + cloud i j m 0) 0
    rw [mu_pg, LinearMap.map_smul₂, map_smul, this, smul_eq_mul, smul_eq_mul, sq, mul_assoc]
  rw [gg, gg, RR_tm, ← a, grG, if_pos h]
theorem exRR_eq {a c} (hc : c < 49) (e : exB a = exB c) : exRR a c = RR (xD a + xG a) (xD c + xG c) := by
  have d (a : ℕ) (Z : PF) : RR (xD a) Z = ∑ u ∈ range nao, ∑ v ∈ range nao, exS a u v * RR (tm (ao u) (ao v)) Z := by
    rw [xD, LinearMap.map_sum₂]; /-> ⊢ ∑ i ∈ range nao, (RR (∑ v ∈ range nao, exS a i v • (tm (ao i)) (ao v))) Z = … -/ simp only [sum_l]
  rw [LinearMap.map_add₂, map_add (RR (xG a)), ← add_assoc, (RR_sym (xG a) (xD c)).1, d, d, exRR]
  --> ⊢ (∑ u ∈ range nao, ∑ v ∈ range nao, exS a u v * exF c u v + ∑ u ∈ range nao, ∑ v ∈ range nao, exS c u v * exM a u v + if a < 28 then ∑ k ∈ range ngrid, exW a k * grGL k c else 0) = ∑ u ∈ range nao, ∑ v ∈ range nao, exS a u v * (RR ((tm (ao u)) (ao v))) (xD c + xG c) + ∑ u ∈ range nao, ∑ v ∈ range nao, exS c u v * (RR ((tm (ao u)) (ao v))) (xG a) + (RR (xG a)) (xG c)
  refine congrArg₂ _ (congrArg₂ _ (sumc fun u hu => sumc fun v hv => by rw [exF_eq H hc hu hv]) (sumc fun u _ => sumc fun v _ => by rw [exM_eq H])) ?_
  --> ⊢ (if a < 28 then ∑ k ∈ range ngrid, exW a k * grGL k c else 0) = (RR (xG a)) (xG c)
  split_ifs with l
  swap; /-> l : ¬a < 28  ⊢ 0 = (RR (xG a)) (xG c) -/ · rw [xG_zero l, LinearMap.map_zero₂]
  --> l : a < 28  ⊢ ∑ k ∈ range ngrid, exW a k * grGL k c = (RR (xG a)) (xG c)
  have g := grG_eq H
  --> g : ∀ (k l m : ℕ), l ≤ k → grG k l m = (RR (gg k 0)) (gg l m)
  rw [xG, sum_l]; refine sumc fun k _ => congrArg _ ?_
  --> k : ℕ;  x✝ : k < ngrid  ⊢ grGL k c = (RR (gP (exB a) k)) (xG c)
  rw [xG, sum_r, grGL, sum_div, e]; refine sumc fun l _ => ?_
  --> l : ℕ;  x✝ : l < ngrid
  --> ⊢ exW c l * pm (exB c) (grG (max k l) (min k l) 0) (grG (max k l) (min k l) 1) / 2 = exW c l * (RR (gP (exB c) k)) (gP (exB c) l)
  rw [RR_sort (gP (exB c)), pm_eq, g _ _ _ min_le_max, g _ _ _ min_le_max]
  --> ⊢ exW c l * ((RR (gg (max k l) 0)) (gg (min k l) 0) + sgn (exB c) * (RR (gg (max k l) 0)) (gg (min k l) 1)) / 2 = exW c l * (RR (gP (exB c) (max k l))) (gP (exB c) (min k l))
  rw [gP, gP, RR_pm (gg_rf _) (gg_rf _), mul_div_assoc]
omit H in
theorem blXRX_eq {b m n} (hm : m < blN b) (hn : n < blN b) : blXRX b (max m n) (min m n) =
    ∑ i ∈ range (blN b), ∑ j ∈ range (blN b), ((blX b m i : ℝ) - 32768) * ((blRn b i j : ℝ) / 4194304 - 1) * (blX b n j - 32768) := by
  have s (i j : ℕ) : blRn b i j = blRn b j i := by rw [blRn, blRn, max_comm, min_comm]
  wlog l : n ≤ m
  --> this : ∀ {b m n : ℕ}, m < blN b → n < blN b → (∀ (i j : ℕ), blRn b i j = blRn b j i) → n ≤ m → blXRX b (max m n) (min m n) = ∑ i ∈ range (blN b), ∑ j ∈ range (blN b), (↑(blX b m i) - 32768) * (↑(blRn b i j) / 4194304 - 1) * (↑(blX b n j) - 32768)
  --> l : ¬n ≤ m
  · rw [max_comm, min_comm, this hn hm s (by omega), sum_comm]; /-> ⊢ ∑ y ∈ range (blN b), ∑ x ∈ range (blN b), (↑(blX b n x) - 32768) * (↑(blRn b x y) / 4194304 - 1) * (↑(blX b m y) - 32768) = … -/ exact sumc fun i _ => sumc fun j _ => by rw [s]; /-> i : ℕ;  x✝¹ : i < blN b;  j : ℕ;  x✝ : j < blN b  ⊢ (↑(blX b n j) - 32768) * (↑(blRn b i j) / 4194304 - 1) * (↑(blX b m i) - 32768) = … -/ ring
  --> l : n ≤ m
  have Y {m k : ℕ} (hm : m < blN b) (hk : k < blN b) : (blY b m k : ℝ) = ∑ j ∈ range (blN b), (blX b m j : ℝ) * blRn b k j := by
    rw [blY, if_pos ⟨hm, hk⟩]; push_cast; /-> ⊢ ∑ x ∈ range (blN b), ↑(blX b m x) * ↑(blRn b k x) = ∑ j ∈ range (blN b), ↑(blX b m j) * ↑(blRn b k j) -/ rfl
  have e : ((∑ k ∈ range (blN b), blY b m k / 33554432 * blX b n k : ℕ) : ℝ) * 33554432 + (∑ k ∈ range (blN b), blY b m k % 33554432 * blX b n k : ℕ) =
      ∑ k ∈ range (blN b), (blY b m k : ℝ) * blX b n k := by
    have := limbs 33554432 (blN b) (blY b m) (blX b n); /-> this : ↑(∑ k ∈ range (blN b), blY b m k / 33554432 * blX b n k) * ↑33554432 + ↑(∑ k ∈ range (blN b), blY b m k % 33554432 * blX b n k) = ∑ k ∈ range (blN b), ↑(blY b m k) * ↑(blX b n k) -/ rwa [Nat.cast_ofNat] at this
  have e2 : blYs b n = ∑ k ∈ range (blN b), ∑ j ∈ range (blN b), (blX b n k : ℝ) * blRn b k j := by
    rw [sum_comm]; /-> ⊢ blYs b n = ∑ y ∈ range (blN b), ∑ x ∈ range (blN b), ↑(blX b n x) * ↑(blRn b x y) -/ exact sumc fun k hk => by rw [Y hn hk]; /-> k : ℕ;  hk : k < blN b  ⊢ ∑ j ∈ range (blN b), ↑(blX b n j) * ↑(blRn b k j) = ∑ x ∈ range (blN b), ↑(blX b n x) * ↑(blRn b x k) -/ simp only [s k]
  rw [max_eq_left l, min_eq_right l, blXRX, if_pos ⟨l, hm⟩, e, e2, blYs, blRt, blXs, blXs, mul_comm (∑ _ ∈ _, _) (∑ _ ∈ _, _), sum_mul_sum]
  --> ⊢ (∑ k ∈ range (blN b), ↑(blY b m k) * ↑(blX b n k) - 32768 * (∑ k ∈ range (blN b), ↑(blY b m k) + ∑ k ∈ range (blN b), ∑ j ∈ range (blN b), ↑(blX b n k) * ↑(blRn b k j)) + 1073741824 * ∑ k ∈ range (blN b), ∑ j ∈ range (blN b), ↑(blRn b k j)) / 4194304 - ∑ i ∈ range (blN b), ∑ j ∈ range (blN b), (↑(blX b n i) - 32768) * (↑(blX b m j) - 32768) = …
  conv_rhs => rw [sum_comm]
  --> ⊢ … = ∑ y ∈ range (blN b), ∑ x ∈ range (blN b), (↑(blX b m x) - 32768) * (↑(blRn b x y) / 4194304 - 1) * (↑(blX b n y) - 32768)
  simp only [← sum_add_distrib, mul_sum, ← sum_sub_distrib, sum_div]
  --> ⊢ ∑ x ∈ range (blN b), ((↑(blY b m x) * ↑(blX b n x) - 32768 * (↑(blY b m x) + ∑ j ∈ range (blN b), ↑(blX b n x) * ↑(blRn b x j)) + ∑ i ∈ range (blN b), 1073741824 * ↑(blRn b x i)) / 4194304 - ∑ j ∈ range (blN b), (↑(blX b n x) - 32768) * (↑(blX b m j) - 32768)) = …
  refine sumc fun k hk => ?_
  --> k : ℕ;  hk : k < blN b
  --> ⊢ (↑(blY b m k) * ↑(blX b n k) - 32768 * (↑(blY b m k) + ∑ j ∈ range (blN b), ↑(blX b n k) * ↑(blRn b k j)) + ∑ i ∈ range (blN b), 1073741824 * ↑(blRn b k i)) / 4194304 - ∑ j ∈ range (blN b), (↑(blX b n k) - 32768) * (↑(blX b m j) - 32768) = ∑ x ∈ range (blN b), (↑(blX b m x) - 32768) * (↑(blRn b x k) / 4194304 - 1) * (↑(blX b n k) - 32768)
  simp only [Y hm hk, sum_mul, ← sum_add_distrib, mul_sum, ← sum_sub_distrib, sum_div]
  --> ⊢ ∑ x ∈ range (blN b), ((↑(blX b m x) * ↑(blRn b k x) * ↑(blX b n k) - 32768 * (↑(blX b m x) * ↑(blRn b k x) + ↑(blX b n k) * ↑(blRn b k x)) + 1073741824 * ↑(blRn b k x)) / 4194304 - (↑(blX b n k) - 32768) * (↑(blX b m x) - 32768)) = …
  exact sumc fun j _ => by rw [s j]; /-> j : ℕ;  x✝ : j < blN b  ⊢ (↑(blX b m j) * ↑(blRn b k j) * ↑(blX b n k) - 32768 * (↑(blX b m j) * ↑(blRn b k j) + ↑(blX b n k) * ↑(blRn b k j)) + 1073741824 * ↑(blRn b k j)) / 4194304 - (↑(blX b n k) - 32768) * (↑(blX b m j) - 32768) = (↑(blX b m j) - 32768) * (↑(blRn b k j) / 4194304 - 1) * (↑(blX b n k) - 32768) -/ ring
omit H in
theorem sum_ex (F : ℕ → ℝ) : ∑ a ∈ range 49, F a = ∑ b ∈ range 4, ∑ m ∈ range (blA b), F (blO b + m) := by
  rw [show 49 = 22 + 6 + 15 + 6 from rfl, sum_range_add, sum_range_add, sum_range_add, sum_range_succ _ 3, sum3]
  --> ⊢ ∑ x ∈ range 22, F x + ∑ x ∈ range 6, F (22 + x) + ∑ x ∈ range 15, F (22 + 6 + x) + ∑ x ∈ range 6, F (22 + 6 + 15 + x) = ∑ m ∈ range (blA 0), F (blO 0 + m) + ∑ m ∈ range (blA 1), F (blO 1 + m) + ∑ m ∈ range (blA 2), F (blO 2 + m) + ∑ m ∈ range (blA 3), F (blO 3 + m)
  simp only [blA, blO, Nat.reduceEqDiff, ↓reduceIte, zero_add, Nat.reduceAdd]
def Ya (a : ℕ) : PF := Yb (exB a) (a - blO (exB a))
theorem pair_bound (he : Env.Facts) (par : ∀ b < 4, ∀ m < blN b, (orbP (blP b m) + orbP (blQ b m)) % 2 = b % 2)
    {N up : ℕ} {ψ : Config N → ℝ} (hP : Pauli up ψ) (hψ : Test ψ) :
    ∑ b ∈ range 4, ∑ m ∈ range (blN b), ∑ n ∈ range (blN b), blW b m n * Ga (embed up ψ) (Yb b m) (Yb b n) +
      2 * ∑ a ∈ range 49, Ga (embed up ψ) (xD a + xG a) (Ya a) ≤ 2 * ∑ i, ∑ j ∈ Iio i, ∫ x, 1 / om ‖x i - x j‖ * ψ x ^ 2 := by
  obtain ⟨X, hX⟩ : ∃ X : ℕ → ℕ → PF, ∀ b m, X b m = blT b m • ∑ n ∈ range (blN b), ((blX b m n : ℝ) - 32768) • blS b n • Yb b n := ⟨_, fun _ _ => rfl⟩
  obtain ⟨x, hx⟩ : ∃ x : ℕ → ℕ → PF, ∀ b m, x b m = if m < blA b then xD (blO b + m) + xG (blO b + m) else 0 := ⟨_, fun _ _ => rfl⟩
  have cl {b : ℕ} (hb : b < 4) (m : ℕ) : X b m + x b m ∈ Cls b := by
    rw [hX, hx]; refine add_mem (Submodule.smul_mem _ _ (Submodule.sum_mem _ fun n hn => Submodule.smul_mem _ _ (Submodule.smul_mem _ _ ?_))) ?_
    --> n : ℕ;  hn : n ∈ range (blN b)  ⊢ Yb b n ∈ Cls b
    · have hn := mem_range.1 hn
      --> hn : n < blN b
      exact sym_cls (orb_par H.P (bl_lt H hb hn).1) (orb_par H.P (bl_lt H hb hn).2) (par b hb n hn)
    --> ⊢ (if m < blA b then xD (blO b + m) + xG (blO b + m) else 0) ∈ Cls b
    split_ifs with l
    --> l : m < blA b  ⊢ xD (blO b + m) + xG (blO b + m) ∈ Cls b
    · have := add_mem (xD_cls H (exB_bl hb l).2) (xG_cls (blO b + m)); /-> this : xD (blO b + m) + xG (blO b + m) ∈ Cls (exB (blO b + m)) -/ rwa [(exB_bl hb l).1] at this
    --> l : ¬m < blA b  ⊢ 0 ∈ Cls b
    · exact zero_mem _
  refine le_trans ?_ (bazley_pairs he hP hψ ((range 4).sigma fun b => range (blN b)) (fun i => X i.1 i.2 + x i.1 i.2) fun i => Yb i.1 i.2)
  --> ⊢ … ≤ 2 * ∑ m ∈ (range 4).sigma fun b => range (blN b), ((Ga (embed up ψ)) (X m.fst m.snd + x m.fst m.snd)) (Yb m.fst m.snd) - ∑ m ∈ (range 4).sigma fun b => range (blN b), ∑ n ∈ (range 4).sigma fun b => range (blN b), (RR (X m.fst m.snd + x m.fst m.snd)) (X n.fst n.snd + x n.fst n.snd) * ((Ga (embed up ψ)) (Yb m.fst m.snd)) (Yb n.fst n.snd)
  generalize embed up ψ = u
  --> u : Fock
  --> ⊢ ∑ b ∈ range 4, ∑ m ∈ range (blN b), ∑ n ∈ range (blN b), blW b m n * ((Ga u) (Yb b m)) (Yb b n) + 2 * ∑ a ∈ range 49, ((Ga u) (xD a + xG a)) (Ya a) ≤ 2 * ∑ m ∈ …, ((Ga u) (X m.fst m.snd + x m.fst m.snd)) (Yb m.fst m.snd) - ∑ m ∈ …, ∑ n ∈ …, … * ((Ga u) (Yb m.fst m.snd)) (Yb n.fst n.snd)
  rw [sum_ex, sum_sigma, sum_sigma, mul_sum, mul_sum, ← sum_add_distrib, ← sum_sub_distrib]
  refine suml fun b hb => ?_
  --> b : ℕ;  hb : b < 4
  --> ⊢ … + 2 * ∑ m ∈ range (blA b), ((Ga u) (xD (blO b + m) + xG (blO b + m))) (Ya (blO b + m)) ≤ 2 * ∑ s ∈ range (blN b), ((Ga u) (X ⟨b, s⟩.fst ⟨b, s⟩.snd + x ⟨b, s⟩.fst ⟨b, s⟩.snd)) (Yb ⟨b, s⟩.fst ⟨b, s⟩.snd) - ∑ s ∈ range (blN b), ∑ n ∈ …, (RR (X ⟨b, s⟩.fst ⟨b, s⟩.snd + x ⟨b, s⟩.fst ⟨b, s⟩.snd)) (X n.fst n.snd + x n.fst n.snd) * ((Ga u) (Yb ⟨b, s⟩.fst ⟨b, s⟩.snd)) (Yb n.fst n.snd)
  have e1 (m : ℕ) : ∑ i ∈ (range 4).sigma fun b => range (blN b), RR (X b m + x b m) (X i.1 i.2 + x i.1 i.2) * Ga u (Yb b m) (Yb i.1 i.2) =
      ∑ n ∈ range (blN b), RR (X b m + x b m) (X b n + x b n) * Ga u (Yb b m) (Yb b n) := by
    rw [sum_sigma]
    --> ⊢ ∑ a ∈ range 4, ∑ s ∈ range (blN a), (RR (X b m + x b m)) (X ⟨a, s⟩.fst ⟨a, s⟩.snd + x ⟨a, s⟩.fst ⟨a, s⟩.snd) * ((Ga u) (Yb b m)) (Yb ⟨a, s⟩.fst ⟨a, s⟩.snd) = …
    exact sum_eq_single_of_mem b (mem_range.2 hb) fun c hc n => sumz fun k _ => by rw [RR_cls hb (mem_range.1 hc) n.symm (cl hb m) (cl (mem_range.1 hc) k), zero_mul]
  have e2 : ∑ m ∈ range (blA b), Ga u (xD (blO b + m) + xG (blO b + m)) (Ya (blO b + m)) = ∑ m ∈ range (blN b), Ga u (x b m) (Yb b m) := by
    rw [← sum_subset (range_subset_range.2 (H.h.1 b hb).1) fun m _ n => by rw [hx, if_neg (by simpa using n), LinearMap.map_zero₂]]
    --> ⊢ … = ∑ x_1 ∈ range (blA b), ((Ga u) (x b x_1)) (Yb b x_1)
    exact sumc fun m l => by rw [hx, if_pos l, Ya, (exB_bl hb l).1, Nat.add_sub_cancel_left]
  have e3 (m n : ℕ) : RR (X b n) (x b m) = if m < blA b then exXC (blO b + m) n else 0 := by
    rw [hx]; split_ifs with l
    --> l : m < blA b  ⊢ (RR (X b n)) (xD (blO b + m) + xG (blO b + m)) = exXC (blO b + m) n
    · rw [hX, LinearMap.map_smul₂, sum_l]; /-> ⊢ blT b n • ∑ i ∈ range (blN b), (↑(blX b n i) - 32768) * (RR (blS b i • Yb b i)) (xD (blO b + m) + xG (blO b + m)) = exXC (blO b + m) n -/ simp only [LinearMap.map_smul₂, exXC, exRC_eq H (exB_bl hb l).2, (exB_bl hb l).1, smul_eq_mul]
    --> l : ¬m < blA b  ⊢ (RR (X b n)) 0 = 0
    · exact map_zero _
  have e4 (m n : ℕ) : RR (x b m) (x b n) = if m < blA b ∧ n < blA b then exRR (blO b + m) (blO b + n) else 0 := by
    rw [hx, hx]; by_cases l : m < blA b <;> by_cases k : n < blA b <;> simp only [l, k, ↓reduceIte, map_zero, LinearMap.zero_apply, and_self, and_false, false_and]
    --> l : m < blA b;  k : n < blA b
    --> ⊢ (RR (xD (blO b + m) + xG (blO b + m))) (xD (blO b + n) + xG (blO b + n)) = exRR (blO b + m) (blO b + n)
    exact (exRR_eq H (exB_bl hb k).2 (by rw [(exB_bl hb l).1, (exB_bl hb k).1])).symm
  have p := psd_bil (Ga u) (Ga_comm u) (Ga_nn u) (psd_conj (H.h.2.2.2.2.1 b hb) (blN b) fun m i => (blX b m i : ℝ) - 32768) fun m => blT b m • Yb b m
  --> p : 0 ≤ ∑ i ∈ range (blN b), ∑ j ∈ range (blN b), (∑ i_1 ∈ range (blN b), ∑ j_1 ∈ range (blN b), (↑(blX b i i_1) - 32768) * (↑(blRn b i_1 j_1) / 4194304 - 1 - blRs b i_1 j_1) * (↑(blX b j j_1) - 32768)) * ((Ga u) (blT b i • Yb b i)) (blT b j • Yb b j)
  simp only [e1]; rw [e2, ← sub_nonneg]; refine p.trans_eq ?_
  rw [mul_sum, mul_sum, ← sum_add_distrib, ← sum_sub_distrib, ← sum_sub_distrib]
  refine sumc fun m hm => ?_
  --> m : ℕ;  hm : m < blN b
  --> ⊢ ∑ j ∈ range (blN b), (∑ i ∈ range (blN b), ∑ j_1 ∈ range (blN b), (↑(blX b m i) - 32768) * (↑(blRn b i j_1) / 4194304 - 1 - blRs b i j_1) * (↑(blX b j j_1) - 32768)) * ((Ga u) (blT b m • Yb b m)) (blT b j • Yb b j) = 2 * ((Ga u) (X b m + x b m)) (Yb b m) - ∑ n ∈ range (blN b), (RR (X b m + x b m)) (X b n + x b n) * ((Ga u) (Yb b m)) (Yb b n) - (… + 2 * ((Ga u) (x b m)) (Yb b m))
  have e5 : Ga u (X b m) (Yb b m) = ∑ n ∈ range (blN b), blT b m * (((blX b m n : ℝ) - 32768) * blS b n) * Ga u (Yb b m) (Yb b n) := by
    rw [Ga_comm, hX, map_smul, sum_r, smul_eq_mul, mul_sum]; /-> ⊢ ∑ i ∈ range (blN b), blT b m * ((↑(blX b m i) - 32768) * ((Ga u) (Yb b m)) (blS b i • Yb b i)) = … -/ exact sumc fun n _ => by rw [map_smul, smul_eq_mul]; /-> n : ℕ;  x✝ : n < blN b  ⊢ blT b m * ((↑(blX b m n) - 32768) * (blS b n * ((Ga u) (Yb b m)) (Yb b n))) = … -/ ring
  rw [LinearMap.map_add₂, show ∀ a b c d : ℝ, 2 * (a + b) - c - (d + 2 * b) = 2 * a - c - d by intros; ring, e5, mul_sum, ← sum_sub_distrib, ← sum_sub_distrib]
  --> ⊢ … = ∑ x_1 ∈ range (blN b), (2 * (blT b m * ((↑(blX b m x_1) - 32768) * blS b x_1) * ((Ga u) (Yb b m)) (Yb b x_1)) - (RR (X b m + x b m)) (X b x_1 + x b x_1) * ((Ga u) (Yb b m)) (Yb b x_1) - blW b m x_1 * ((Ga u) (Yb b m)) (Yb b x_1))
  refine sumc fun n hn => ?_
  --> n : ℕ;  hn : n < blN b
  --> ⊢ (∑ i ∈ range (blN b), ∑ j ∈ range (blN b), (↑(blX b m i) - 32768) * (↑(blRn b i j) / 4194304 - 1 - blRs b i j) * (↑(blX b n j) - 32768)) * ((Ga u) (blT b m • Yb b m)) (blT b n • Yb b n) = 2 * (blT b m * ((↑(blX b m n) - 32768) * blS b n) * ((Ga u) (Yb b m)) (Yb b n)) - (RR (X b m + x b m)) (X b n + x b n) * ((Ga u) (Yb b m)) (Yb b n) - blW b m n * ((Ga u) (Yb b m)) (Yb b n)
  have e6 : RR (X b m) (X b n) = blT b m * (blT b n * ∑ i ∈ range (blN b), ∑ j ∈ range (blN b), ((blX b m i : ℝ) - 32768) * blRs b i j * (blX b n j - 32768)) := by
    rw [hX, hX, LinearMap.map_smul₂, map_smul, bil_sum, smul_eq_mul, smul_eq_mul]; congr 2
    --> ⊢ ∑ i ∈ range (blN b), ∑ j ∈ range (blN b), (↑(blX b m i) - 32768) * (RR (blS b i • Yb b i)) (blS b j • Yb b j) * (↑(blX b n j) - 32768) = …
    exact sumc fun i hi => sumc fun j hj => by rw [blRs, if_pos ⟨hi, hj⟩, blR_eq H hb hi hj, LinearMap.map_smul₂, map_smul, smul_eq_mul, smul_eq_mul]; /-> i : ℕ;  hi : i < blN b;  j : ℕ;  hj : j < blN b  ⊢ (↑(blX b m i) - 32768) * (blS b i * (blS b j * (RR (Yb b i)) (Yb b j))) * (↑(blX b n j) - 32768) = (↑(blX b m i) - 32768) * (blS b i * (RR (Yb b i)) (Yb b j) * blS b j) * (↑(blX b n j) - 32768) -/ ring
  simp only [mul_sub _ _ (blRs _ _ _), sub_mul _ (_ * blRs _ _ _), sum_sub_distrib]
  --> ⊢ (∑ x ∈ range (blN b), ∑ x_1 ∈ range (blN b), (↑(blX b m x) - 32768) * (↑(blRn b x x_1) / 4194304 - 1) * (↑(blX b n x_1) - 32768) - ∑ x ∈ range (blN b), ∑ x_1 ∈ range (blN b), (↑(blX b m x) - 32768) * blRs b x x_1 * (↑(blX b n x_1) - 32768)) * … = …
  rw [← blXRX_eq hm hn, LinearMap.map_add₂, map_add, map_add, (RR_sym (x b m) (X b n)).1, e3, e3, e4, e6, blW, LinearMap.map_smul₂, map_smul, smul_eq_mul, smul_eq_mul]; ring
end My
end
end

-- Module Ext
def Ext.Facts : Prop :=
  (((0 : ℝ) < (Numerics.«xPar» (0 : ℕ))) ∧ (((0 : ℝ) < (Numerics.«xPar» (1 : ℕ))) ∧ (((0 : ℝ) < (Numerics.«xPar» (4 : ℕ))) ∧ (∀ «n» : ℕ, «n» < (10 : ℕ) → ((((Numerics.«xPar» (0 : ℕ)) + ((((Nat.cast «n» : ℝ) * ((1 : ℝ) + (Numerics.«xPar» (1 : ℕ)))) * Numerics.«xTau») / … (the rest restates the numerics in Lean)
section
set_option maxHeartbeats 100000
noncomputable section
namespace My
open QM Real Finset Numerics QM.Fock

def piF (s k : ℕ) : TF := ∑ j ∈ range (npr s), exU (85 * s + j) k • bf s j
def alF (s k : ℕ) : TF := bf s (85 + k) - piF s k
def beF (s k : ℕ) : TF := bf s (85 + k) + piF s k
theorem npr85 (s) : npr s ≤ 85 := by unfold npr nodd; /-> ⊢ (if s = 0 then 85 else min (size 0) 85) ≤ 85 -/ split <;> omega
theorem piF_eq (hP : Prim.Facts) {s} (hs : s < 2) (k) : piF s k = ∑ p ∈ range norb, xPB s p k • orb p := by
  simp only [piF, exU, sum_smul]; rw [sum_comm]; refine sumc fun p hp => ?_
  --> p : ℕ;  hp : p < norb
  --> ⊢ ∑ x ∈ range (npr s), (exP k p * orbU p (85 * s + x)) • bf s x = xPB s p k • orb p
  unfold xPB; split_ifs with e
  --> e : orbP p = s  ⊢ ∑ x ∈ range (npr s), (exP k p * orbU p (85 * s + x)) • bf s x = exP k p • orb p
  · rw [orb_eq hP hp, e, smul_sum]; /-> ⊢ … = ∑ x ∈ range (npr s), exP k p • orbU p (85 * s + x) • ao (85 * s + x) -/ exact sumc fun j hj => by rw [ao_eq hs hj, mul_smul]
  --> e : ¬orbP p = s  ⊢ ∑ x ∈ range (npr s), (exP k p * orbU p (85 * s + x)) • bf s x = 0 • orb p
  · rw [zero_smul]; refine sumz fun j hj => ?_
    --> j : ℕ;  hj : j < npr s  ⊢ (exP k p * orbU p (85 * s + j)) • bf s j = 0
    have := npr_le hs hj
    --> this : 85 * s + j < nao ∧ (85 * s + j) / 85 = s ∧ (85 * s + j) % 85 = j
    rw [((hP.2.1 p hp).2 _ this.1).resolve_left (by omega), mul_zero, zero_smul]
theorem frames (he : Env.Facts) (ho : Oct.Facts) (hp : Prim.Facts) (h1 : One.Facts) (h : Ext.Facts) {s} (hs : s < 2) :
    ∃ (F : Frame (npr s) (bf s) (xBd s)) (G : Frame ngrid (alF s) (xB s)), ∀ u, ∑ k, ov (F.g k) u ^ 2 + ∑ k, ov (G.g k) u ^ 2 ≤ Qs s u := by
  refine two_frames (B := fun i j => xPar 2 * matB0 s i j) (C := fun k l => xBU s (max k l) (85 + min k l) + if k = l then xPar 3 else 0)
    (fun i j => by rw [matB0_symm]) (fun i j => by simp only [max_comm i, min_comm i, eq_comm (a := i)]) h.1.2.2.1 _ _ _ (by simp [Qs, sy]) fun u x y => ?_
  --> u : TF;  x y : ℕ → ℝ
  --> ⊢ 2 * ∑ i ∈ range (npr s), x i * (ov (bf s i)) u - quad (npr s) (fun i j => xPar 2 * matB0 s i j) x + (2 * ∑ i ∈ range ngrid, y i * (ov (alF s i)) u - quad ngrid (fun k l => xBU s (max k l) (85 + min k l) + if k = l then xPar 3 else 0) y) ≤ Qs s u
  obtain ⟨X, hX, k⟩ := one_lin he ho hp h1 hs u
  --> X : (ℕ → ℝ) →ₗ[ℝ] ℝ;  hX : ∀ i < nex, X (un i) = (ov (bf s i)) u
  --> k : ∀ (y : ℕ → ℝ), 2 * X y - ((qbil nex (matB0 s)) y) y ≤ Qs s u
  have n := npr85 s; have ne := h.2.2.2.2.1
  --> n : npr s ≤ 85;  ne : nex = 85 + ngrid
  obtain ⟨v, hv⟩ : ∃ v : ℕ → ℕ → ℝ, ∀ k, v k = un (85 + k) - ∑ j ∈ range (npr s), exU (85 * s + j) k • un j := ⟨_, fun _ => rfl⟩
  have bu {k i : ℕ} (hk : k < ngrid) (hi : i < nex) : qbil nex (matB0 s) (v k) (un i) = xBU s k i := by
    rw [hv, LinearMap.map_sub₂, sum_l, qbil_un (by omega) hi, xBU]; /-> ⊢ matB0 s (85 + k) i - ∑ i_1 ∈ range (npr s), exU (85 * s + i_1) k * ((qbil nex (matB0 s)) (un i_1)) (un i) = matB0 s (85 + k) i - ∑ j ∈ range (npr s), exU (85 * s + j) k * matB1 s (max j i) (min j i) -/ exact congrArg _ (sumc fun j hj => by rw [qbil_un (by omega) hi, matB0])
  have p := psd_schur (A := fun i j => (xPar 2 - 1) * matB0 s i j) (C := fun i k => xBU s k i) (B := xGap s) (h.2.2.2.1 s hs) x y
  --> p : 2 * ∑ i ∈ range (npr s), ∑ j ∈ range ngrid, x i * xBU s j i * y j ≤ quad (npr s) (fun i j => (xPar 2 - 1) * matB0 s i j) x + quad ngrid (xGap s) y
  specialize k (∑ i ∈ range (npr s), x i • un i + ∑ k ∈ range ngrid, y k • v k)
  --> k : 2 * X (∑ i ∈ range (npr s), x i • un i + ∑ k ∈ range ngrid, y k • v k) - ((qbil nex (matB0 s)) (∑ i ∈ range (npr s), x i • un i + ∑ k ∈ range ngrid, y k • v k)) (∑ i ∈ range (npr s), x i • un i + ∑ k ∈ range ngrid, y k • v k) ≤ Qs s u
  rw [LinearMap.map_add₂, map_add, map_add, map_add, qbil_symm (matB0_symm s) (∑ k ∈ range ngrid, _) (∑ i ∈ range (npr s), _), ← quad_bil, ← quad_bil, bil_sum,
    quad_congr (B := matB0 s) fun i hi j hj => qbil_un (by omega) (by omega),
    quad_congr (n := ngrid) (B := fun k l => xBU s k (85 + l) - ∑ j ∈ range (npr s), exU (85 * s + j) l * xBU s k j) fun k hk l hl => by
      --> k✝ : 2 * (X (∑ i ∈ range (npr s), x i • un i) + X (∑ k ∈ range ngrid, y k • v k)) - (quad (npr s) (matB0 s) x + ∑ i ∈ range (npr s), ∑ j ∈ range ngrid, x i * ((qbil nex (matB0 s)) (un i)) (v j) * y j + (∑ i ∈ range (npr s), ∑ j ∈ range ngrid, x i * ((qbil nex (matB0 s)) (un i)) (v j) * y j + quad ngrid (fun i j => ((qbil nex (matB0 s)) (v i)) (v j)) y)) ≤ Qs s u
      --> k : ℕ;  hk : k < ngrid;  l : ℕ;  hl : l < ngrid
      --> ⊢ ((qbil nex (matB0 s)) (v k)) (v l) = xBU s k (85 + l) - ∑ j ∈ range (npr s), exU (85 * s + j) l * xBU s k j
      rw [hv l, map_sub, sum_r, bu hk (by omega)]; exact congrArg _ (sumc fun j hj => by rw [bu hk (by omega)])] at k
  --> k : 2 * (X (∑ i ∈ range (npr s), x i • un i) + X (∑ k ∈ range ngrid, y k • v k)) - (quad (npr s) (matB0 s) x + ∑ i ∈ range (npr s), ∑ j ∈ range ngrid, x i * ((qbil nex (matB0 s)) (un i)) (v j) * y j + (∑ i ∈ range (npr s), ∑ j ∈ range ngrid, x i * ((qbil nex (matB0 s)) (un i)) (v j) * y j + quad ngrid (fun k l => xBU s k (85 + l) - ∑ j ∈ range (npr s), exU (85 * s + j) l * xBU s k j) y)) ≤ Qs s u
  have e1 : X (∑ i ∈ range (npr s), x i • un i) = ∑ i ∈ range (npr s), x i * ov (bf s i) u := by
    rw [map_sum]; /-> ⊢ ∑ x_1 ∈ range (npr s), X (x x_1 • un x_1) = ∑ i ∈ range (npr s), x i * (ov (bf s i)) u -/ exact sumc fun i hi => by rw [map_smul, hX i (by omega), smul_eq_mul]
  have e2 : X (∑ k ∈ range ngrid, y k • v k) = ∑ k ∈ range ngrid, y k * ov (alF s k) u := by
    rw [map_sum]; refine sumc fun k hk => ?_
    --> k : ℕ;  hk : k < ngrid  ⊢ X (y k • v k) = y k * (ov (alF s k)) u
    rw [map_smul, hv, map_sub, hX _ (by omega), map_sum, alF, LinearMap.map_sub₂, piF, sum_l, smul_eq_mul]
    --> ⊢ y k * ((ov (bf s (85 + k))) u - ∑ x ∈ range (npr s), X (exU (85 * s + x) k • un x)) = y k * ((ov (bf s (85 + k))) u - ∑ i ∈ range (npr s), exU (85 * s + i) k * (ov (bf s i)) u)
    exact congrArg _ (congrArg _ (sumc fun i hi => by rw [map_smul, hX i (by omega), smul_eq_mul]))
  have e3 : ∑ i ∈ range (npr s), ∑ k ∈ range ngrid, x i * qbil nex (matB0 s) (un i) (v k) * y k = ∑ i ∈ range (npr s), ∑ k ∈ range ngrid, x i * xBU s k i * y k :=
    sumc fun i hi => sumc fun k hk => by rw [qbil_symm (matB0_symm s), bu hk (by omega)]
  unfold xGap at p; rw [quad_sub, quad_mul] at p; rw [quad_mul]; rw [e1, e2, e3] at k
  --> k : 2 * (∑ i ∈ range (npr s), x i * (ov (bf s i)) u + ∑ k ∈ range ngrid, y k * (ov (alF s k)) u) - (quad (npr s) (matB0 s) x + ∑ i ∈ range (npr s), ∑ k ∈ range ngrid, x i * xBU s k i * y k + (∑ i ∈ range (npr s), ∑ k ∈ range ngrid, x i * xBU s k i * y k + …)) ≤ Qs s u
  --> p : … ≤ (xPar 2 - 1) * quad (npr s) (matB0 s) x + (quad ngrid (fun k l => xBU s (max k l) (85 + min k l) + if k = l then xPar 3 else 0) y - quad ngrid (fun k l => xBU s k (85 + l) - ∑ j ∈ range (npr s), exU (85 * s + j) l * xBU s k j) y)
  --> ⊢ … - xPar 2 * quad (npr s) (matB0 s) x + … ≤ Qs s u
  linear_combination k + p
theorem xS1_eq (s k l) : xS1 s (max k l) (min k l) = ov (beF s k) (beF s l) := by
  have n := npr85 s
  --> n : npr s ≤ 85
  have a {i j : ℕ} (h : j ≤ i) : xS0 s i j = ov (bf s i) (bf s j) := by rw [xS0, if_pos h, kS_eq]
  rw [nice_ov.sort (beF s), xS1, if_pos min_le_max, a (by omega)]
  --> ⊢ (ov (bf s (85 + max k l))) (bf s (85 + min k l)) + ∑ j ∈ range (npr s), exU (85 * s + j) (max k l) * xS0 s (85 + min k l) j + ∑ j ∈ range (npr s), exU (85 * s + j) (min k l) * xSU s (max k l) j = (ov (beF s (max k l))) (beF s (min k l))
  generalize max k l = K; generalize min k l = L
  --> K L : ℕ
  --> ⊢ (ov (bf s (85 + K))) (bf s (85 + L)) + ∑ j ∈ range (npr s), exU (85 * s + j) K * xS0 s (85 + L) j + ∑ j ∈ range (npr s), exU (85 * s + j) L * xSU s K j = (ov (beF s K)) (beF s L)
  conv_rhs => rw [beF.eq_1 s L, map_add, piF, sum_r]; lhs; rw [beF, LinearMap.map_add₂, piF, sum_l]
  --> ⊢ … = (ov (bf s (85 + K))) (bf s (85 + L)) + ∑ i ∈ range (npr s), exU (85 * s + i) K * (ov (bf s i)) (bf s (85 + L)) + ∑ i ∈ range (npr s), exU (85 * s + i) L * (ov (beF s K)) (bf s i)
  refine congrArg₂ _ (congrArg _ (sumc fun j hj => by rw [a (by omega), nice_ov.1])) (sumc fun j hj => congrArg _ ?_)
  --> j : ℕ;  hj : j < npr s  ⊢ xSU s K j = (ov (beF s K)) (bf s j)
  rw [xSU, a (by omega), beF, LinearMap.map_add₂, piF, sum_l]; /-> ⊢ (ov (bf s (85 + K))) (bf s j) + ∑ i ∈ range (npr s), exU (85 * s + i) K * xS0 s (max i j) (min i j) = (ov (bf s (85 + K))) (bf s j) + ∑ i ∈ range (npr s), exU (85 * s + i) K * (ov (bf s i)) (bf s j) -/ simp only [a min_le_max, ← nice_ov.sort (bf s)]

def PD (s a i : ℕ) : TF := ∑ q ∈ range norb, exC a (85 * s + i) q • orb q
def ot (s a : ℕ) : ℕ := (s + exB a % 2) % 2
def rD (s a : ℕ) : PF := ∑ i ∈ range (npr s), tm (bf s i) (PD s a i)
def rG (s a : ℕ) : PF := ∑ k ∈ range ngrid, tm (alF s k) (exL a k • beF (ot s a) k)
theorem sym_r (a) : sym (exB a / 2) (∑ s ∈ range 2, (rD s a + rG s a)) = xD a + xG a := by
  have d : ∑ s ∈ range 2, rD s a = ∑ u ∈ range nao, ∑ v ∈ range nao, (∑ q ∈ range norb, exC a u q * orbU q v) • tm (ao u) (ao v) := by
    rw [sum_ao]; refine sumc fun s hs => sumc fun i hi => ?_
    --> s : ℕ;  hs : s < 2;  i : ℕ;  hi : i < npr s
    --> ⊢ (tm (bf s i)) (PD s a i) = ∑ v ∈ range nao, (∑ q ∈ range norb, exC a (85 * s + i) q * orbU q v) • (tm (ao (85 * s + i))) (ao v)
    simp only [ao_eq hs hi, PD, orb, map_sum, map_smul, smul_sum, sum_smul, mul_smul]; /-> ⊢ ∑ x ∈ range norb, ∑ x_1 ∈ range nao, exC a (85 * s + i) x • orbU x x_1 • (tm (bf s i)) (ao x_1) = ∑ x ∈ range nao, ∑ x_1 ∈ range norb, exC a (85 * s + i) x_1 • orbU x_1 x • (tm (bf s i)) (ao x) -/ exact sum_comm
  have d2 : sym (exB a / 2) (∑ s ∈ range 2, rD s a) = ∑ u ∈ range nao, ∑ v ∈ range nao,
      ((∑ q ∈ range norb, exC a u q * orbU q v + sgn (exB a / 2) * ∑ q ∈ range norb, exC a v q * orbU q u) / 2) • tm (ao u) (ao v) := by
    rw [d, sym_apply]; simp only [map_sum, map_smul, sw_tm]
    --> ⊢ (1 / 2) • (∑ u ∈ range nao, ∑ v ∈ range nao, (∑ q ∈ range norb, exC a u q * orbU q v) • (tm (ao u)) (ao v) + sgn (exB a / 2) • ∑ x ∈ range nao, ∑ x_1 ∈ range nao, (∑ q ∈ range norb, exC a x q * orbU q x_1) • (tm (ao x_1)) (ao x)) = …
    rw [sum_comm (f := fun u v => (∑ q ∈ range norb, exC a u q * orbU q v) • tm (ao v) (ao u))]; simp only [smul_sum, ← sum_add_distrib]
    --> ⊢ ∑ x ∈ range nao, ∑ x_1 ∈ range nao, (1 / 2) • (… • (tm (ao x)) (ao x_1) + sgn (exB a / 2) • (∑ q ∈ range norb, exC a x_1 q * orbU q x) • (tm (ao x)) (ao x_1)) = …
    exact sumc fun _ _ => sumc fun _ _ => by module
  rw [sum_add_distrib, map_add, d2]; simp only [xD, exS, sub_smul, sum_sub_distrib]; rw [sub_add, sub_eq_add_neg, neg_sub]; refine congrArg _ ?_
  --> ⊢ (sym (exB a / 2)) (∑ x ∈ range 2, rG x a) = xG a - ∑ x ∈ range nao, ∑ x_1 ∈ range nao, (if a < 28 ∧ (x / 85 + x_1 / 85) % 2 = exB a % 2 then ∑ k ∈ range ngrid, exLU a x k * exU x_1 k else 0) • (tm (ao x)) (ao x_1)
  by_cases l : a < 28
  swap; /-> l : ¬a < 28 -/ · simp only [xG_zero l, rG, exL, l, false_and, if_false, zero_smul, map_zero, sum_const_zero, sub_self]
  --> l : a < 28
  have p : ∑ u ∈ range nao, ∑ v ∈ range nao, (if a < 28 ∧ (u / 85 + v / 85) % 2 = exB a % 2 then ∑ k ∈ range ngrid, exLU a u k * exU v k else 0) • tm (ao u) (ao v) =
      ∑ s ∈ range 2, ∑ k ∈ range ngrid, exL a k • tm (piF s k) (piF (ot s a) k) := by
    rw [sum_ao]; refine sumc fun s hs => ?_
    --> s : ℕ;  hs : s < 2
    --> ⊢ ∑ j ∈ range (npr s), ∑ v ∈ range nao, (if a < 28 ∧ ((85 * s + j) / 85 + v / 85) % 2 = exB a % 2 then ∑ k ∈ range ngrid, exLU a (85 * s + j) k * exU v k else 0) • (tm (ao (85 * s + j))) (ao v) = …
    have ht : ot s a < 2 := Nat.mod_lt _ two_pos
    conv_rhs => enter [2, k]; rw [piF.eq_1 s, LinearMap.map_sum₂, smul_sum]
    --> ⊢ … = ∑ k ∈ range ngrid, ∑ x ∈ range (npr s), exL a k • (tm (exU (85 * s + x) k • bf s x)) (piF (ot s a) k)
    conv_rhs => rw [sum_comm]
    --> ⊢ … = ∑ y ∈ range (npr s), ∑ x ∈ range ngrid, exL a x • (tm (exU (85 * s + y) x • bf s y)) (piF (ot s a) x)
    refine sumc fun i hi => ?_
    --> i : ℕ;  hi : i < npr s
    --> ⊢ ∑ v ∈ range nao, (if a < 28 ∧ ((85 * s + i) / 85 + v / 85) % 2 = exB a % 2 then ∑ k ∈ range ngrid, exLU a (85 * s + i) k * exU v k else 0) • (tm (ao (85 * s + i))) (ao v) = ∑ x ∈ range ngrid, exL a x • (tm (exU (85 * s + i) x • bf s i)) (piF (ot s a) x)
    rw [(npr_le hs hi).2.1, ao_eq hs hi, sum_par ht fun v hv n => by rw [if_neg (by unfold ot nao nodd at *; omega), zero_smul]]
    --> ⊢ ∑ j ∈ range (npr (ot s a)), (if a < 28 ∧ (s + (85 * ot s a + j) / 85) % 2 = exB a % 2 then ∑ k ∈ range ngrid, exLU a (85 * s + i) k * exU (85 * ot s a + j) k else 0) • (tm (bf s i)) (ao (85 * ot s a + j)) = …
    simp only [piF, map_sum, smul_sum]; rw [sum_comm]; refine sumc fun j hj => ?_
    --> j : ℕ;  hj : j < npr (ot s a)
    --> ⊢ … = ∑ x ∈ range ngrid, exL a x • (tm (exU (85 * s + i) x • bf s i)) (exU (85 * ot s a + j) x • bf (ot s a) j)
    rw [(npr_le ht hj).2.1, ao_eq ht hj, if_pos ⟨l, by unfold ot; omega⟩, sum_smul]
    --> ⊢ ∑ i_1 ∈ range ngrid, (exLU a (85 * s + i) i_1 * exU (85 * ot s a + j) i_1) • (tm (bf s i)) (bf (ot s a) j) = …
    exact sumc fun k _ => by rw [LinearMap.map_smul₂, map_smul, exLU, mul_smul, mul_smul]
  rw [p]; simp only [rG]; rw [sum_comm, sum_comm (s := range 2), map_sum, xG, ← sum_sub_distrib, exB_lt.1 l]
  --> ⊢ ∑ x ∈ range ngrid, (sym 0) (∑ x_1 ∈ range 2, (tm (alF x_1 x)) (exL a x • beF (ot x_1 a) x)) = ∑ x ∈ range ngrid, (exW a x • gP (exB a) x - ∑ x_1 ∈ range 2, exL a x • (tm (piF x_1 x)) (piF (ot x_1 a) x))
  refine sumc fun k _ => ?_
  --> k : ℕ;  x✝ : k < ngrid
  --> ⊢ (sym 0) (∑ x ∈ range 2, (tm (alF x k)) (exL a k • beF (ot x a) k)) = exW a k • gP (exB a) k - ∑ x ∈ range 2, exL a k • (tm (piF x k)) (piF (ot x a) k)
  simp only [sum2, sym_apply, map_add, sw_tm]
  --> ⊢ (1 / 2) • ((tm (alF 0 k)) (exL a k • beF (ot 0 a) k) + sgn 0 • (tm (exL a k • beF (ot 0 a) k)) (alF 0 k)) + (1 / 2) • ((tm (alF 1 k)) (exL a k • beF (ot 1 a) k) + sgn 0 • (tm (exL a k • beF (ot 1 a) k)) (alF 1 k)) = exW a k • gP (exB a) k - (exL a k • (tm (piF 0 k)) (piF (ot 0 a) k) + exL a k • (tm (piF 1 k)) (piF (ot 1 a) k))
  rw [gP, ← sgn_mod (exB a)]
  --> ⊢ … = exW a k • (1 / 2) • (gg k 0 + sgn (exB a % 2) • gg k 1) - …
  rcases Nat.mod_two_eq_zero_or_one (exB a) with e | e <;>
  · simp only [ot, e, Nat.reduceAdd, Nat.reduceMod, alF, beF, bf, sy, rf_pg0, gg, exW, sgn_zero, sgn_one, LinearMap.map_add₂, LinearMap.map_sub₂, LinearMap.map_smul₂]
    simp only [LinearMap.map_add, LinearMap.map_sub, LinearMap.map_smul]; module
theorem Ya_eq (h : Ext.Facts) {a} (ha : a < 49) : Ya a = Yof orb (xY a) := by
  obtain ⟨p, q, -⟩ := h.2.1 a ha
  --> p : blP (exB a) (a - blO (exB a)) < 7;  q : blQ (exB a) (a - blO (exB a)) < 7
  simp only [Yof, xY, add_smul, sum_add_distrib, ite_and, ite_smul, zero_smul, sum_ite_irrel, sum_const_zero, sum_ite_eq', mem_range, p, q, if_true]
  --> ⊢ Ya a = (1 / 2) • (tm (orb (blP (exB a) (a - blO (exB a))))) (orb (blQ (exB a) (a - blO (exB a)))) + (1 / 2 * sgn (exB a / 2)) • (tm (orb (blQ (exB a) (a - blO (exB a))))) (orb (blP (exB a) (a - blO (exB a))))
  rw [Ya, Yb, sym_apply, sw_tm, smul_add, mul_smul]

def S4 (u : Fock) (a b c d : ℕ) (F : ℕ → ℕ → ℕ → ℕ → ℝ) : ℝ :=
  ∑ p ∈ range a, ∑ q ∈ range b, ∑ r ∈ range c, ∑ s ∈ range d, F p q r s * Ga u (tm (orb p) (orb q)) (tm (orb r) (orb s))
theorem ext_bound (he : Env.Facts) (ho : Oct.Facts) (H : PairOK) (h1 : One.Facts) (h : Ext.Facts) {N up : ℕ} (hN : N < 10) {ψ : Config N → ℝ} (hP : Pauli up ψ) (hψ : Test ψ)
    (hu : embed up ψ ∈ Tot N) : hamC N * (∫ x, ψ x ^ 2) + S2 (embed up ψ) norb norb (hamH N) + S4 (embed up ψ) 7 7 7 7 hamW +
      (∑ b ∈ range 4, ∑ m ∈ range (blN b), ∑ n ∈ range (blN b), blW b m n * Ga (embed up ψ) (Yb b m) (Yb b n)) / 2 ≤ (molecule N up nuclei).energy ψ := by
  obtain ⟨F0, G0, k0⟩ := frames he ho H.P h1 h (s := 0) (by omega)
  --> F0 : Frame (npr 0) (bf 0) (xBd 0);  G0 : Frame ngrid (alF 0) (xB 0)
  --> k0 : ∀ (u : TF), ∑ k, (ov (F0.g k)) u ^ 2 + ∑ k, (ov (G0.g k)) u ^ 2 ≤ Qs 0 u
  obtain ⟨F1, G1, k1⟩ := frames he ho H.P h1 h (s := 1) (by omega)
  --> F1 : Frame (npr 1) (bf 1) (xBd 1);  G1 : Frame ngrid (alF 1) (xB 1)
  --> k1 : ∀ (u : TF), ∑ k, (ov (F1.g k)) u ^ 2 + ∑ k, (ov (G1.g k)) u ^ 2 ≤ Qs 1 u
  have l {n f B} (F : Frame n f B) : Lft ψ (fun u => ∑ k, ov (F.g k) u ^ 2) (F.Q (embed up ψ)) := .sum _ fun k => lft_sq hP hψ _
  have E := energy_ge (up := up) he hψ ((((l F0).add (l G0)).add ((l F1).add (l G1))).add
    (.sum (range 2) fun s => .sum (range (nL s)) fun k => (lft_sq hP hψ (Lf s k)).mul (lR s k - lD s k))) fun u => by
      --> u : TF
      --> ⊢ ∑ k, (ov (F0.g k)) u ^ 2 + ∑ k, (ov (G0.g k)) u ^ 2 + (∑ k, (ov (F1.g k)) u ^ 2 + ∑ k, (ov (G1.g k)) u ^ 2) + ∑ k ∈ range 2, ∑ k_1 ∈ range (nL k), (lR k k_1 - lD k k_1) * (ov (Lf k k_1)) u ^ 2 ≤ (FF u) u
      rw [← Qs_sum he, sum_add_distrib, sum2 (Qs · u)]; /-> ⊢ … ≤ Qs 0 u + Qs 1 u + ∑ x ∈ range 2, ∑ k ∈ range (nL x), (lR x k - lD x k) * (ov (Lf x k)) u ^ 2 -/ exact add_le_add (add_le_add (k0 u) (k1 u)) le_rfl
  --> E : ((enuc - eref + ↑N * (elev - wfun 0 / 2)) * ∫ (x : Config N), ψ x ^ 2) + (F0.Q (embed up ψ) + G0.Q (embed up ψ) + (F1.Q (embed up ψ) + G1.Q (embed up ψ)) + ∑ k ∈ range 2, ∑ k_1 ∈ range (nL k), (lR k k_1 - lD k k_1) * ((ga (embed up ψ)) (Lf k k_1)) (Lf k k_1)) + ∑ i, ∑ j < i, ∫ (x : Config N), 1 / om ‖x i - x j‖ * ψ x ^ 2 ≤ (molecule N up nuclei).energy ψ
  have P := pair_bound H he h.2.2.1 hP hψ
  --> P : ∑ b ∈ range 4, ∑ m ∈ range (blN b), ∑ n ∈ range (blN b), blW b m n * ((Ga (embed up ψ)) (Yb b m)) (Yb b n) + 2 * ∑ a ∈ range 49, ((Ga (embed up ψ)) (xD a + xG a)) (Ya a) ≤ 2 * ∑ i, ∑ j < i, ∫ (x : Config N), 1 / om ‖x i - x j‖ * ψ x ^ 2
  clear l k0 k1; generalize embed up ψ = u at *
  --> u : Fock;  hu : u ∈ Tot ↑N
  --> E : … + (F0.Q u + G0.Q u + (F1.Q u + G1.Q u) + ∑ k ∈ range 2, ∑ k_1 ∈ range (nL k), (lR k k_1 - lD k k_1) * ((ga u) (Lf k k_1)) (Lf k k_1)) + … ≤ (molecule N up nuclei).energy ψ
  --> P : ∑ b ∈ range 4, ∑ m ∈ range (blN b), ∑ n ∈ range (blN b), blW b m n * ((Ga u) (Yb b m)) (Yb b n) + 2 * ∑ a ∈ range 49, ((Ga u) (xD a + xG a)) (Ya a) ≤ …
  --> ⊢ … + S2 u norb norb (hamH N) + S4 u 7 7 7 7 hamW + (∑ b ∈ range 4, ∑ m ∈ range (blN b), ∑ n ∈ range (blN b), blW b m n * ((Ga u) (Yb b m)) (Yb b n)) / 2 ≤ (molecule N up nuclei).energy ψ
  obtain ⟨θ, η, -, cond⟩ := h.1
  --> θ : 0 < xPar 0;  η : 0 < xPar 1;  cond : ∀ n < 10, xPar 0 + ↑n * (1 + xPar 1) * xTau / xPar 0 < 2
  have κ0 (a : ℕ) (ha : a < 49) := (h.2.1 a ha).2.2.1.le
  --> κ0 : ∀ a < 49, 0 ≤ xK a a
  have t2 {n f B} (F : Frame n f B) := F.t2 (y := xY) (fun _ hp _ hq => orb_on H.P (by unfold norb; omega) (by unfold norb; omega)) hu N.cast_nonneg κ0 (fun a ha b hb => by
    --> n : ℕ;  f : ℕ → TF;  B : ℕ → ℕ → ℝ;  F : Frame n f B;  a : ℕ;  ha : a < 49;  b : ℕ;  hb : b < 49
    --> ⊢ ∑ j ∈ range 7, ∑ i ∈ range 7, (xY a i j * xY b i j + xY a j i * xY b j i + (xY a i j - xY a j i) * (xY b i j - xY b j i)) = if a = b then xK a a else 0
    change xK a b = _; split_ifs with e; rw [e]; exact ((h.2.1 a ha).2.2.2 b hb).resolve_left e) θ η
  have nn {n f B} (F : Frame n f B) : 0 ≤ F.Q u := sum_nonneg fun _ _ => ga_nn _ _
  obtain ⟨Q, hQ⟩ : ∃ Q, F0.Q u + G0.Q u + (F1.Q u + G1.Q u) = Q := ⟨_, rfl⟩
  have Q0 : 0 ≤ Q := by linarith only [nn F0, nn F1, nn G0, nn G1, hQ]
  have GQ {s : ℕ} (hs : s < 2) : ∃ G : Frame ngrid (alF s) (xB s), G.Q u ≤ Q := by
    interval_cases s <;> [use G0; use G1] <;> linarith only [nn F0, nn F1, nn G0, nn G1, hQ]
  obtain ⟨TD, hTD⟩ : ∃ T : ℕ → ℕ → ℕ → ℝ, ∀ s a b, ∑ i ∈ range (npr s), ∑ j ∈ range (npr s), xBd s i j * ov (PD s a i) (PD s b j) = T s a b := ⟨_, fun _ _ _ => rfl⟩
  obtain ⟨TG, hTG⟩ : ∃ T : ℕ → ℕ → ℕ → ℝ, ∀ s a b, ∑ i ∈ range ngrid, ∑ j ∈ range ngrid, xB s i j * ov (exL a i • beF (ot s a) i) (exL b j • beF (ot s b) j) = T s a b := ⟨_, fun _ _ _ => rfl⟩
  obtain ⟨RD, hRD⟩ : ∃ T : ℕ → ℕ → ℝ, ∀ s a, ∑ i ∈ range (npr s), ∑ j ∈ range (npr s), xBd s i j * ga u (PD s a i) (PD s a j) = T s a := ⟨_, fun _ _ => rfl⟩
  obtain ⟨RG, hRG⟩ : ∃ T : ℕ → ℕ → ℕ → ℝ, ∀ s t a, ∑ i ∈ range ngrid, ∑ j ∈ range ngrid, xB s i j * ga u ((2 * exL a i) • piF t i) ((2 * exL a j) • piF t j) = T s t a := ⟨_, fun _ _ _ => rfl⟩
  obtain ⟨ZG, hZG⟩ : ∃ T : ℕ → ℕ → ℝ, ∀ s a, ∑ i ∈ range ngrid, ∑ j ∈ range ngrid, xB s i j * ga u (exL a i • alF (ot s a) i) (exL a j • alF (ot s a) j) = T s a := ⟨_, fun _ _ => rfl⟩
  have d {s : ℕ} (F : Frame (npr s) (bf s) (xBd s)) := t2 F (PD s) fun _ _ => 0
  have g {s : ℕ} (G : Frame ngrid (alF s) (xB s)) := t2 G (fun a k => (2 * exL a k) • piF (ot s a) k) fun a k => exL a k • alF (ot s a) k
  have be (c : ℝ) (s k : ℕ) : (2 * c) • piF s k + c • alF s k = c • beF s k := by rw [alF, beF]; /-> ⊢ (2 * c) • piF s k + c • (bf s (85 + k) - piF s k) = c • (bf s (85 + k) + piF s k) -/ module
  simp only [add_zero, LinearMap.map_zero₂, mul_zero, sum_const_zero, hTD, hRD, ← rD.eq_1] at d
  --> d : ∀ {s : ℕ} (F : Frame (npr s) (bf s) (xBd s)), -2 * ∑ x ∈ range 49, ((Ga u) (rD s x)) (Yof (fun x => orb x) (xY x)) ≤ xPar 0 * F.Q u + 1 / xPar 0 * (∑ x ∈ range 49, ∑ x_1 ∈ range 49, TD s x x_1 * ((Ga u) (Yof (fun x => orb x) (xY x))) (Yof (fun x => orb x) (xY x_1)) + ↑N * ((1 + 1 / xPar 1) * ∑ x ∈ range 49, xK x x * RD s x))
  simp only [be, hTG, hRG, hZG, ← rG.eq_1] at g
  --> g : ∀ {s : ℕ} (G : Frame ngrid (alF s) (xB s)), -2 * ∑ x ∈ range 49, ((Ga u) (rG s x)) (Yof (fun x => orb x) (xY x)) ≤ xPar 0 * G.Q u + 1 / xPar 0 * (∑ x ∈ range 49, ∑ x_1 ∈ range 49, TG s x x_1 * ((Ga u) (Yof (fun x => orb x) (xY x))) (Yof (fun x => orb x) (xY x_1)) + ↑N * ((1 + 1 / xPar 1) * ∑ x ∈ range 49, xK x x * RG s (ot s x) x + (1 + xPar 1) * ∑ x ∈ range 49, xK x x * ZG s x))
  have eC : ∑ a ∈ range 49, Ga u (xD a + xG a) (Ya a) = ∑ s ∈ range 2, (∑ a ∈ range 49, Ga u (rD s a) (Yof orb (xY a)) + ∑ a ∈ range 49, Ga u (rG s a) (Yof orb (xY a))) := by
    simp only [← sum_add_distrib]; rw [sum_comm]; refine sumc fun a ha => ?_
    --> a : ℕ;  ha : a < 49
    --> ⊢ ((Ga u) (xD a + xG a)) (Ya a) = ∑ x ∈ range 2, (((Ga u) (rD x a)) (Yof orb (xY a)) + ((Ga u) (rG x a)) (Yof orb (xY a)))
    rw [← sym_r, sym_move (Ga u) (Ga_sw u) (Y := Ya a) (sw_sym _ _), Ya_eq h ha, LinearMap.map_sum₂]; /-> ⊢ ∑ i ∈ range 2, ((Ga u) (rD i a + rG i a)) (Yof orb (xY a)) = … -/ simp only [LinearMap.map_add₂]
  have had (c a b : ℕ) : ∑ k ∈ range ngrid, exL a k * xHL c k b = ∑ s ∈ range 2, ∑ k ∈ range ngrid, exL a k * ∑ l ∈ range ngrid,
      xB s k l * (if c = 0 then ov (beF (ot s b) k) (beF (ot s b) l) else xB (ot s b) k l) * exL b l := by
    simp only [xHL, xHad, xS1_eq, sum2, add_mul, sum_add_distrib, mul_add, ot]
  have eT : S4 u 7 7 7 7 hamW = -1 / (2 * xPar 0) * ∑ s ∈ range 2, (∑ a ∈ range 49, ∑ b ∈ range 49, TD s a b * Ga u (Yof orb (xY a)) (Yof orb (xY b)) +
      ∑ a ∈ range 49, ∑ b ∈ range 49, TG s a b * Ga u (Yof orb (xY a)) (Yof orb (xY b))) := by
    have (a b : ℕ) : xT a b = ∑ s ∈ range 2, TD s a b + ∑ s ∈ range 2, TG s a b := by
      refine congrArg₂ _ (sumc fun s _ => ?_) ?_
      --> s : ℕ;  x✝ : s < 2
      --> ⊢ ∑ q ∈ range norb, ∑ i ∈ range (npr s), exC a (85 * s + i) q * xBC s b i q = TD s a b
      · simp only [← hTD, PD, ← bil_conj]; refine sumc fun p hp => ?_
        --> p : ℕ;  hp : p < norb
        --> ⊢ ∑ i ∈ range (npr s), exC a (85 * s + i) p * xBC s b i p = ∑ q ∈ range norb, (∑ i ∈ range (npr s), exC a (85 * s + i) p * ∑ j ∈ range (npr s), xBd s i j * exC b (85 * s + j) q) * (ov (orb p)) (orb q)
        rw [sum_eq_single_of_mem p (mem_range.2 hp) fun q hq n => by rw [orb_on H.P hp (mem_range.1 hq), if_neg n.symm, mul_zero], orb_on H.P hp hp, if_pos rfl, mul_one]; /-> ⊢ … = ∑ i ∈ range (npr s), exC a (85 * s + i) p * ∑ j ∈ range (npr s), xBd s i j * exC b (85 * s + j) p -/ simp only [xBC]
      --> ⊢ (if exB a % 2 = exB b % 2 then ∑ k ∈ range ngrid, exL a k * xHL 0 k b else 0) = ∑ s ∈ range 2, TG s a b
      simp only [← hTG, LinearMap.map_smul₂]; simp only [LinearMap.map_smul, smul_eq_mul]; split_ifs with e
      --> e : exB a % 2 = exB b % 2
      --> ⊢ … = ∑ x ∈ range 2, ∑ x_1 ∈ range ngrid, ∑ x_2 ∈ range ngrid, xB x x_1 x_2 * (exL a x_1 * (exL b x_2 * (ov (beF (ot x a) x_1)) (beF (ot x b) x_2)))
      · simp only [had, if_true, ot, e, mul_sum]; /-> ⊢ ∑ x ∈ range 2, ∑ x_1 ∈ range ngrid, ∑ i ∈ range ngrid, exL a x_1 * (xB x x_1 i * (ov (beF ((x + exB b % 2) % 2) x_1)) (beF ((x + exB b % 2) % 2) i) * exL b i) = ∑ x ∈ range 2, ∑ x_1 ∈ range ngrid, ∑ x_2 ∈ range ngrid, xB x x_1 x_2 * (exL a x_1 * (exL b x_2 * (ov (beF ((x + exB b % 2) % 2) x_1)) (beF ((x + exB b % 2) % 2) x_2))) -/ exact sumc fun _ _ => sumc fun _ _ => sumc fun _ _ => by ring
      --> e : ¬exB a % 2 = exB b % 2
      --> ⊢ 0 = ∑ x ∈ range 2, ∑ x_1 ∈ range ngrid, ∑ x_2 ∈ range ngrid, xB x x_1 x_2 * (exL a x_1 * (exL b x_2 * (ov (beF (ot x a) x_1)) (beF (ot x b) x_2)))
      have p (s k : ℕ) : beF s k ∈ Par s := add_mem (bf_par _ _) (par_sum fun _ _ => bf_par _ _)
      exact (sumz fun s _ => sumz fun _ _ => sumz fun _ _ => by rw [nice_ov.zero (p _ _) (p _ _) (by unfold ot; omega)]; ring).symm
    simp only [S4, hamW]; rw [Yof_sum u orb 49 xY fun a b => -1 / (2 * xPar 0) * xT a b]
    --> ⊢ ∑ a ∈ range 49, ∑ b ∈ range 49, -1 / (2 * xPar 0) * xT a b * … = -1 / (2 * xPar 0) * ∑ s ∈ range 2, (∑ a ∈ range 49, ∑ b ∈ range 49, TD s a b * … + ∑ a ∈ range 49, ∑ b ∈ range 49, TG s a b * ((Ga u) (Yof orb (xY a))) (Yof orb (xY b)))
    simp only [mul_assoc, ← mul_sum]; /-> ⊢ -1 / (2 * xPar 0) * ∑ i ∈ range 49, ∑ i_1 ∈ range 49, xT i i_1 * ((Ga u) (Yof orb (xY i))) (Yof orb (xY i_1)) = … -/ simp only [this, sum2, add_mul, sum_add_distrib]
  have eR : S2 u norb norb xRho = ∑ s ∈ range 2, ∑ a ∈ range 49, xK a a * RD s a + ∑ s ∈ range 2, ∑ a ∈ range 49, xK a a * RG s (ot s a) a := by
    unfold xRho; rw [S2_sum]; simp only [S2_add]; rw [sum_add_distrib]; refine congrArg₂ _ (sumc fun s _ => ?_) ?_
    --> s : ℕ;  x✝ : s < 2
    --> ⊢ (S2 u norb norb fun p q => ∑ a ∈ range 49, xK a a * ∑ i ∈ range (npr s), exC a (85 * s + i) p * xBC s a i q) = ∑ a ∈ range 49, xK a a * RD s a
    · rw [S2_sum]; /-> ⊢ (∑ i ∈ range 49, S2 u norb norb fun p q => xK i i * ∑ i_1 ∈ range (npr s), exC i (85 * s + i_1) p * xBC s i i_1 q) = ∑ a ∈ range 49, xK a a * RD s a -/ exact sumc fun a _ => by rw [S2_mul, ← hRD]; /-> a : ℕ;  x✝ : a < 49  ⊢ (xK a a * S2 u norb norb fun p q => ∑ i ∈ range (npr s), exC a (85 * s + i) p * xBC s a i q) = xK a a * ∑ i ∈ range (npr s), ∑ j ∈ range (npr s), xBd s i j * ((ga u) (PD s a i)) (PD s a j) -/ simp only [S2, xBC, PD, bil_conj]
    --> ⊢ (∑ x ∈ range 2, S2 u norb norb fun p q => ∑ k ∈ range ngrid, xPB x p k * xMP x q k) = …
    trans ∑ s ∈ range 2, ∑ a ∈ range 49, xK a a * RG (ot s a) s a
    --> ⊢ … = ∑ s ∈ range 2, ∑ a ∈ range 49, xK a a * RG (ot s a) s a
    · refine sumc fun s hs => ?_
      --> s : ℕ;  hs : s < 2  ⊢ (S2 u norb norb fun p q => ∑ k ∈ range ngrid, xPB s p k * xMP s q k) = …
      simp only [S2, xMP]; rw [bil_conj (ga u) ngrid norb (xMr s) (fun k p => xPB s p k) (fun k p => xPB s p k)]; simp only [← piF_eq H.P hs, ← hRG, xMr, mul_sum, sum_mul]
      --> ⊢ ∑ x ∈ range ngrid, ∑ x_1 ∈ range ngrid, ∑ i ∈ range 49, 4 * (xK i i * exL i x * exL i x_1 * xB ((s + exB i % 2) % 2) x x_1) * ((ga u) (piF s x)) (piF s x_1) = ∑ x ∈ range 49, ∑ x_1 ∈ range ngrid, ∑ i ∈ range ngrid, xK x x * (xB (ot s x) x_1 i * ((ga u) ((2 * exL x x_1) • piF s x_1)) ((2 * exL x i) • piF s i))
      conv_rhs => rw [sum_comm]
      --> ⊢ … = ∑ y ∈ range ngrid, ∑ x ∈ range 49, ∑ i ∈ range ngrid, xK x x * (xB (ot s x) y i * ((ga u) ((2 * exL x y) • piF s y)) ((2 * exL x i) • piF s i))
      refine sumc fun k _ => ?_; rw [sum_comm]
      --> k : ℕ;  x✝ : k < ngrid
      --> ⊢ ∑ y ∈ range 49, ∑ x ∈ range ngrid, 4 * (xK y y * exL y k * exL y x * xB ((s + exB y % 2) % 2) k x) * ((ga u) (piF s k)) (piF s x) = ∑ x ∈ range 49, ∑ i ∈ range ngrid, xK x x * (xB (ot s x) k i * ((ga u) ((2 * exL x k) • piF s k)) ((2 * exL x i) • piF s i))
      exact sumc fun _ _ => sumc fun _ _ => by rw [LinearMap.map_smul₂, map_smul, smul_eq_mul, smul_eq_mul, ot]; /-> x✝² : x✝³ < 49;  x✝ : x✝¹ < ngrid  ⊢ 4 * (xK x✝³ x✝³ * exL x✝³ k * exL x✝³ x✝¹ * xB ((s + exB x✝³ % 2) % 2) k x✝¹) * ((ga u) (piF s k)) (piF s x✝¹) = xK x✝³ x✝³ * (xB ((s + exB x✝³ % 2) % 2) k x✝¹ * (2 * exL x✝³ k * (2 * exL x✝³ x✝¹ * ((ga u) (piF s k)) (piF s x✝¹)))) -/ ring
    --> ⊢ ∑ s ∈ range 2, ∑ a ∈ range 49, xK a a * RG (ot s a) s a = …
    rw [sum_comm, sum_comm (s := range 2)]; refine sumc fun a _ => ?_
    --> a : ℕ;  x✝ : a < 49
    --> ⊢ ∑ x ∈ range 2, xK a a * RG (ot x a) x a = ∑ x ∈ range 2, xK a a * RG x (ot x a) a
    rcases Nat.mod_two_eq_zero_or_one (exB a) with e | e <;> simp only [sum2, ot, e, Nat.reduceAdd, Nat.reduceMod]; /-> e : exB a % 2 = 1  ⊢ xK a a * RG 1 0 a + xK a a * RG 0 1 a = xK a a * RG 0 1 a + xK a a * RG 1 0 a -/ exact add_comm _ _
  have eZ : ∑ s ∈ range 2, ∑ a ∈ range 49, xK a a * ZG s a ≤ xTau * Q := by
    rw [sum_comm, xTau, sum_mul]; refine suml fun a ha => ?_
    --> a : ℕ;  ha : a < 49
    --> ⊢ ∑ x ∈ range 2, xK a a * ZG x a ≤ (xK a a * ∑ k ∈ range ngrid, exL a k * xHL 1 k a) * Q
    rw [← mul_sum, mul_assoc, had, sum_mul]; refine mul_le_mul_of_nonneg_left (suml fun s hs => ?_) (κ0 a ha)
    --> s : ℕ;  hs : s < 2
    --> ⊢ ZG s a ≤ (∑ k ∈ range ngrid, exL a k * ∑ l ∈ range ngrid, (xB s k l * if 1 = 0 then (ov (beF (ot s a) k)) (beF (ot s a) l) else xB (ot s a) k l) * exL a l) * Q
    obtain ⟨G, -⟩ := GQ hs; obtain ⟨G', l⟩ := GQ (s := ot s a) (Nat.mod_lt _ two_pos)
    --> G : Frame ngrid (alF s) (xB s);  G' : Frame ngrid (alF (ot s a)) (xB (ot s a));  l : G'.Q u ≤ Q
    simp only [one_ne_zero, if_false]; rw [← hZG]
    --> ⊢ ∑ i ∈ range ngrid, ∑ j ∈ range ngrid, xB s i j * ((ga u) (exL a i • alF (ot s a) i)) (exL a j • alF (ot s a) j) ≤ (∑ x ∈ range ngrid, exL a x * ∑ x_1 ∈ range ngrid, xB s x x_1 * xB (ot s a) x x_1 * exL a x_1) * Q
    refine (G'.trace G u _).trans (mul_le_mul_of_nonneg_left l ?_)
    --> ⊢ 0 ≤ ∑ i ∈ range ngrid, exL a i * ∑ j ∈ range ngrid, xB s i j * xB (ot s a) i j * exL a j
    have p {f B} (F : Frame ngrid f B) : psd ngrid B := psd_congr (psd_gram ngrid univ F.L) F.gram
    simpa only [mul_sum, mul_assoc] using psd_entrywise (p G) (p G') (fun i _ j _ => by simp only [xB, max_comm i, min_comm i, eq_comm (a := i)]) (exL a)
  have eZ := mul_le_mul_of_nonneg_left eZ (by positivity : 0 ≤ N * (1 + xPar 1) / xPar 0)
  --> eZ : ↑N * (1 + xPar 1) / xPar 0 * … ≤ ↑N * (1 + xPar 1) / xPar 0 * (xTau * Q)
  have c := mul_le_mul_of_nonneg_right (cond N hN).le Q0
  --> c : (xPar 0 + ↑N * (1 + xPar 1) * xTau / xPar 0) * Q ≤ 2 * Q
  unfold hamH; rw [S2_sub, S2_mul, eR, eT, S2_sum, hamC]; simp only [S2_sum, S2_mul, S2_outer, ← Lf.eq_1]
  rw [eC] at P; simp only [sum2] at P eZ E ⊢
  --> P : … + 2 * (∑ a ∈ range 49, ((Ga u) (rD 0 a)) (Yof orb (xY a)) + ∑ a ∈ range 49, ((Ga u) (rG 0 a)) (Yof orb (xY a)) + (∑ a ∈ range 49, ((Ga u) (rD 1 a)) (Yof orb (xY a)) + ∑ a ∈ range 49, ((Ga u) (rG 1 a)) (Yof orb (xY a)))) ≤ …
  --> eZ : ↑N * (1 + xPar 1) / xPar 0 * (∑ a ∈ range 49, xK a a * ZG 0 a + ∑ a ∈ range 49, xK a a * ZG 1 a) ≤ …
  --> E : … + (F0.Q u + G0.Q u + (F1.Q u + G1.Q u) + (∑ k ∈ range (nL 0), (lR 0 k - lD 0 k) * ((ga u) (Lf 0 k)) (Lf 0 k) + ∑ k ∈ range (nL 1), (lR 1 k - lD 1 k) * ((ga u) (Lf 1 k)) (Lf 1 k))) + … ≤ (molecule N up nuclei).energy ψ
  --> ⊢ (long)
  linear_combination E + (P + d F0 + d F1 + g G0 + g G1 + eZ + c) / 2 + (xPar 0 / 2 - 1) * hQ
end My
end
end

-- Module Sos
section
set_option maxHeartbeats 200000
noncomputable section
namespace My
open QM Real Finset Numerics QM.Fock

/-- A positive semidefinite kernel on codes, tested on Fock vectors. -/
def PK (K : ℕ → ℕ → ℝ) : Prop := ∀ {ι : Type} (s : Finset ι) (c : ι → ℕ) (v : ι → Fock), 0 ≤ ∑ x ∈ s, ∑ y ∈ s, K (c x) (c y) * ip (v x) (v y)
theorem pk_of_psd {n A} (h : psd n A) (e : ℕ → ℕ) (P : ℕ → Prop) [DecidablePred P] (he : ∀ c, P c → e c < n) : PK fun c d => if P c ∧ P d then A (e c) (e d) else 0 := by
  intro ι s c v
  --> ι : Type;  s : Finset ι;  c : ι → ℕ;  v : ι → Fock
  --> ⊢ 0 ≤ ∑ x ∈ s, ∑ y ∈ s, (fun c d => if P c ∧ P d then A (e c) (e d) else 0) (c x) (c y) * (ip (v x)) (v y)
  refine (psd_bil ip ip_comm ip_nn h fun i => ∑ x ∈ s, (if P (c x) ∧ e (c x) = i then 1 else 0 : ℝ) • v x).trans_eq ?_
  --> ⊢ ∑ i ∈ range n, ∑ j ∈ range n, A i j * (ip (∑ x ∈ s, (if P (c x) ∧ e (c x) = i then 1 else 0) • v x)) (∑ x ∈ s, (if P (c x) ∧ e (c x) = j then 1 else 0) • v x) = …
  simp only [ip_sum_sum, mul_sum]; simp only [sum_comm (s := range n) (t := s)]
  --> ⊢ ∑ x ∈ s, ∑ y ∈ s, ∑ x_1 ∈ range n, ∑ x_2 ∈ range n, A x_1 x_2 * (ip ((if P (c x) ∧ e (c x) = x_1 then 1 else 0) • v x)) ((if P (c y) ∧ e (c y) = x_2 then 1 else 0) • v y) = ∑ x ∈ s, ∑ x_1 ∈ s, (if P (c x) ∧ P (c x_1) then A (e (c x)) (e (c x_1)) else 0) * (ip (v x)) (v x_1)
  refine sum_congr rfl fun x _ => sum_congr rfl fun y _ => ?_
  --> x : ι;  x✝¹ : x ∈ s;  y : ι;  x✝ : y ∈ s
  --> ⊢ … = (if P (c x) ∧ P (c y) then A (e (c x)) (e (c y)) else 0) * (ip (v x)) (v y)
  simp only [LinearMap.map_smul₂]; simp only [LinearMap.map_smul]
  --> ⊢ ∑ x_1 ∈ range n, ∑ x_2 ∈ range n, A x_1 x_2 * … • … • (ip (v x)) (v y) = …
  by_cases a : P (c x) <;> by_cases b : P (c y) <;> simp [a, b, he]

section
variable {M : Type*} [AddCommMonoid M] {a b c d : Finset ℕ} {F : ℕ → ℕ → ℕ → ℕ → M}
theorem c12 : ∑ i ∈ a, ∑ j ∈ b, ∑ k ∈ c, ∑ l ∈ d, F i j k l = ∑ j ∈ b, ∑ i ∈ a, ∑ k ∈ c, ∑ l ∈ d, F i j k l := sum_comm
theorem c23 : ∑ i ∈ a, ∑ j ∈ b, ∑ k ∈ c, ∑ l ∈ d, F i j k l = ∑ i ∈ a, ∑ k ∈ c, ∑ j ∈ b, ∑ l ∈ d, F i j k l := sum_congr rfl fun _ _ => sum_comm
theorem c34 : ∑ i ∈ a, ∑ j ∈ b, ∑ k ∈ c, ∑ l ∈ d, F i j k l = ∑ i ∈ a, ∑ j ∈ b, ∑ l ∈ d, ∑ k ∈ c, F i j k l := sum_congr rfl fun _ _ => sum_congr rfl fun _ _ => sum_comm
end
def ga1 (φ : ℕ → TF) (u : Fock) (p q : ℕ) : ℝ := ga u (φ p) (φ q)
def Ga2 (φ : ℕ → TF) (u : Fock) (p q r s : ℕ) : ℝ := Ga u (tm (φ p) (φ q)) (tm (φ r) (φ s))
variable {φ : ℕ → TF} {u : Fock} {M : ℕ} {K : ℕ → ℕ → ℝ} {N : ℝ}
local notation "γ" => ga1 φ u
local notation "Γ" => Ga2 φ u
theorem ga1_eq (p q) : γ p q = ip (an 0 (φ p) u) (an 0 (φ q) u) + ip (an 1 (φ p) u) (an 1 (φ q) u) := by rw [ga1, ga_apply, sum2]
def GG (φ : ℕ → TF) (u : Fock) (σ τ σ' τ' p q r s : ℕ) : ℝ := ip (an τ (φ q) (an σ (φ p) u)) (an τ' (φ s) (an σ' (φ r) u))
theorem Ga2_eq (p q r s) : Γ p q r s = ∑ σ ∈ range 2, ∑ τ ∈ range 2, GG φ u σ τ σ τ p q r s := by simp only [Ga2, Ga_apply, am_tm, GG]
theorem GG_r (σ τ σ' τ' p q r s) : GG φ u σ τ σ' τ' p q r s = -GG φ u σ τ τ' σ' p q s r := by rw [GG, GG, an_an τ', map_neg]
theorem GG_c (σ τ σ' τ' p q r s) : GG φ u σ τ σ' τ' p q r s = GG φ u σ' τ' σ τ r s p q := ip_comm _ _
theorem ipcr (o : ON M φ) {p q} (hp : p < M) (hq : q < M) (σ τ) (v w : Fock) :
    ip (cr σ (φ p) v) (cr τ (φ q) w) = dl σ τ * dl p q * ip v w - ip (an τ (φ q) v) (an σ (φ p) w) := by
  rw [ip_cr, an_cr, o p hp q hq, map_sub, map_smul, ip_comm v (cr _ _ _), ip_cr, ip_comm (an σ _ w)]; unfold dl; /-> ⊢ (if σ = τ then if p = q then 1 else 0 else 0) • (ip v) w - … = ((if σ = τ then 1 else 0) * if p = q then 1 else 0) * (ip v) w - (ip (((an τ) (φ q)) v)) (((an σ) (φ p)) w) -/ split_ifs <;> simp
theorem tot_cr (h : u ∈ Tot N) {τ} (hτ : τ < 2) (f) : cr τ f u ∈ Tot (N + 1) := by
  have := congrArg (cr τ f) (mem_tot.1 h)
  --> this : ((cr τ) f) ((number 0 fun x => 1) u + (number 1 fun x => 1) u) = ((cr τ) f) (N • u)
  rw [map_add, map_smul, cr_eq] at this
  --> this : (create τ (ev f)) ((number 0 fun x => 1) u) + (create τ (ev f)) ((number 1 fun x => 1) u) = N • (create τ (ev f)) u
  simp only [mem_tot, cr_eq, number_create _ τ u (rapid_ev f) measurable_const fun _ => le_refl |(1 : ℝ)|, add_smul, ← this, one_mul, one_smul]
  --> ⊢ ((create τ fun x => ev f x) ((number 0 fun x => 1) u) + if τ = 0 then (create τ fun x => ev f x) u else 0) + ((create τ fun x => ev f x) ((number 1 fun x => 1) u) + if τ = 1 then (create τ fun x => ev f x) u else 0) = (create τ (ev f)) ((number 0 fun x => 1) u) + (create τ (ev f)) ((number 1 fun x => 1) u) + (create τ (ev f)) u
  interval_cases τ <;> simp <;> abel
theorem dl00 : dl 0 0 = 1 ∧ dl 1 1 = 1 ∧ dl 0 1 = 0 ∧ dl 1 0 = 0 := by simp [dl]
theorem sum_dl {n i} (h : i < n) (F : ℕ → ℝ) : ∑ j ∈ range n, dl i j * F j = F i := by simp [dl, h]
theorem PK.pairs (h : PK K) (n m : ℕ) (c : ℕ → ℕ → ℕ) (v : ℕ → ℕ → Fock) :
    0 ≤ ∑ p ∈ range n, ∑ q ∈ range m, ∑ r ∈ range n, ∑ s ∈ range m, K (c p q) (c r s) * ip (v p q) (v r s) := by
  simpa only [sum_product] using h (range n ×ˢ range m) (fun x => c x.1 x.2) fun x => v x.1 x.2
theorem contr (n m : ℕ) (F : ℕ → ℕ → ℕ → ℕ → ℝ) (g : ℕ → ℕ → ℝ) : ∑ q ∈ range m, ∑ s ∈ range m, (∑ p ∈ range n, F p q p s) * g q s =
    ∑ p ∈ range n, ∑ q ∈ range m, ∑ r ∈ range n, ∑ s ∈ range m, dl p r * (F p q r s * g q s) := by
  simp only [sum_mul]; rw [sumc fun _ _ => sum_comm, sum_comm]
  --> ⊢ ∑ y ∈ range n, ∑ x ∈ range m, ∑ x_1 ∈ range m, F y x y x_1 * g x x_1 = …
  exact sumc fun p hp => sumc fun q _ => by simp only [← mul_sum]; /-> p : ℕ;  hp : p < n;  q : ℕ;  x✝ : q < m  ⊢ ∑ x ∈ range m, F p q p x * g q x = ∑ x ∈ range n, dl p x * ∑ i ∈ range m, F p q x i * g q i -/ rw [sum_dl hp]

theorem sos_Gs (h : PK K) (o : ON M φ) {n} (hn : n ≤ M) (m) (c : ℕ → ℕ → ℕ) (e : ℕ) : 0 ≤ K e e * ip u u +
    ∑ p ∈ range n, ∑ q ∈ range m, (K (c p q) e + K e (c p q)) * γ p q + ∑ q ∈ range m, ∑ s ∈ range m, (∑ p ∈ range n, K (c p q) (c p s)) * γ q s +
    ∑ q ∈ range m, ∑ r ∈ range n, ∑ p ∈ range n, ∑ s ∈ range m, K (c p q) (c r s) * Γ q r p s := by
  let v (p q : ℕ) : Fock := cr 0 (φ p) (an 0 (φ q) u) + cr 1 (φ p) (an 1 (φ q) u)
  have := h (insertNone (range n ×ˢ range m)) (fun x => x.elim e fun x => c x.1 x.2) fun x => x.elim u fun x => v x.1 x.2
  --> this : 0 ≤ ∑ x ∈ insertNone (range n ×ˢ range m), ∑ y ∈ insertNone (range n ×ˢ range m), K (x.elim e fun x => c x.1 x.2) (y.elim e fun x => c x.1 x.2) * (ip (x.elim u fun x => v x.1 x.2)) (y.elim u fun x => v x.1 x.2)
  have e1 (p q) : ip (v p q) u = γ p q := by rw [LinearMap.map_add₂, ip_cr, ip_cr, ← ga1_eq]; /-> ⊢ γ q p = γ p q -/ exact ga_comm ..
  have e2 (p q) : ip u (v p q) = γ p q := by rw [ip_comm, e1]
  simp only [sum_insertNone, Option.elim, sum_product, sum_add_distrib, e1, e2] at this
  --> this : 0 ≤ K e e * (ip u) u + ∑ x ∈ range n, ∑ x_1 ∈ range m, K (c x x_1) e * γ x x_1 + (∑ x ∈ range n, ∑ x_1 ∈ range m, K e (c x x_1) * γ x x_1 + ∑ x ∈ range n, ∑ x_1 ∈ range m, ∑ x_2 ∈ range n, ∑ x_3 ∈ range m, K (c x x_1) (c x_2 x_3) * (ip (v x x_1)) (v x_2 x_3))
  have e3 : ∑ q ∈ range m, ∑ s ∈ range m, (∑ p ∈ range n, K (c p q) (c p s)) * γ q s + ∑ q ∈ range m, ∑ r ∈ range n, ∑ p ∈ range n, ∑ s ∈ range m, K (c p q) (c r s) * Γ q r p s =
      ∑ p ∈ range n, ∑ q ∈ range m, ∑ r ∈ range n, ∑ s ∈ range m, K (c p q) (c r s) * ip (v p q) (v r s) := by
    refine (congrArg₂ _ (contr n m (fun p q r s => K (c p q) (c r s)) γ) (c23.trans c12)).trans ?_
    --> ⊢ ∑ p ∈ range n, ∑ q ∈ range m, ∑ r ∈ range n, ∑ s ∈ range m, dl p r * (K (c p q) (c r s) * γ q s) + ∑ j ∈ range n, ∑ i ∈ range m, ∑ k ∈ range n, ∑ l ∈ range m, K (c j i) (c k l) * Γ i k j l = …
    simp only [← sum_add_distrib]; refine sumc fun p hp => sumc fun q _ => sumc fun r hr => sumc fun s _ => ?_
    --> p : ℕ;  hp : p < n;  q : ℕ;  x✝¹ : q < m;  r : ℕ;  hr : r < n;  s : ℕ;  x✝ : s < m
    --> ⊢ … + K (c p q) (c r s) * Γ q r p s = …
    rw [LinearMap.map_add₂, map_add, map_add]; simp only [ipcr o (hp.trans_le hn) (hr.trans_le hn), ga1_eq, Ga2_eq, sum2, ← GG.eq_1, dl00, GG_r _ _ _ _ q r s p]; ring
  simp only [add_mul, sum_add_distrib]; /-> ⊢ 0 ≤ K e e * (ip u) u + (∑ x ∈ range n, ∑ x_1 ∈ range m, K (c x x_1) e * γ x x_1 + ∑ x ∈ range n, ∑ x_1 ∈ range m, K e (c x x_1) * γ x x_1) + … + … -/ linarith
theorem sos_Gt (h : PK K) (o : ON M φ) {n} (hn : n ≤ M) (m) (c : ℕ → ℕ → ℕ) :
    0 ≤ ∑ q ∈ range m, ∑ s ∈ range m, (∑ p ∈ range n, 1.5 * K (c p q) (c p s)) * γ q s +
    ∑ q ∈ range m, ∑ r ∈ range n, ∑ p ∈ range n, ∑ s ∈ range m, -0.5 * K (c p q) (c r s) * Γ q r p s +
    ∑ q ∈ range m, ∑ r ∈ range n, ∑ s ∈ range m, ∑ p ∈ range n, -K (c p q) (c r s) * Γ q r s p := by
  have k := add_nonneg (add_nonneg (h.pairs n m c fun p q => cr 0 (φ p) (an 1 (φ q) u)) (h.pairs n m c fun p q => cr 1 (φ p) (an 0 (φ q) u)))
    (div_nonneg (h.pairs n m c fun p q => cr 0 (φ p) (an 0 (φ q) u) - cr 1 (φ p) (an 1 (φ q) u)) two_pos.le)
  refine k.trans_eq (Eq.trans ?_ (congrArg₂ _ (congrArg₂ _ (contr n m (fun p q r s => 1.5 * K (c p q) (c r s)) γ) (c23.trans c12)) (c34.trans (c23.trans c12))).symm)
  simp only [sum_div, ← sum_add_distrib]; refine sumc fun p hp => sumc fun q _ => sumc fun r hr => sumc fun s _ => ?_
  --> p : ℕ;  hp : p < n;  q : ℕ;  x✝¹ : q < m;  r : ℕ;  hr : r < n;  s : ℕ;  x✝ : s < m  ⊢ (long)
  rw [LinearMap.map_sub₂, map_sub, map_sub]; simp only [ipcr o (hp.trans_le hn) (hr.trans_le hn), ga1_eq, Ga2_eq, sum2, ← GG.eq_1, dl00, GG_r _ _ _ _ q r s p]; ring
theorem sos_Q (h : PK K) (o : ON M φ) (c : ℕ → ℕ → ℕ) (w : ℕ → ℕ → ℝ) (Q : ℕ → ℕ → ℕ → ℕ → ℝ) (hQ : ∀ p q r s, Q p q r s = w p q * w r s * K (c p q) (c r s)) :
    0 ≤ (∑ p ∈ range M, ∑ q ∈ range M, (4 * Q p q p q - 2 * Q p q q p)) * ip u u +
    ∑ a ∈ range M, ∑ b ∈ range M, (∑ p ∈ range M, (Q p a b p + Q a p p b - 2 * Q p a p b - 2 * Q a p b p)) * γ a b +
    ∑ p ∈ range M, ∑ q ∈ range M, ∑ r ∈ range M, ∑ s ∈ range M, Q p q r s * Γ p q r s := by
  have k := sump (n := 2) fun σ _ => sump (n := 2) fun τ _ => h.pairs M M c fun p q => w p q • cr σ (φ p) (cr τ (φ q) u)
  --> k : 0 ≤ ∑ i ∈ range 2, ∑ i_1 ∈ range 2, ∑ p ∈ range M, ∑ q ∈ range M, ∑ r ∈ range M, ∑ s ∈ range M, K (c p q) (c r s) * (ip (w p q • ((cr i) (φ p)) (((cr i_1) (φ q)) u))) (w r s • ((cr i) (φ r)) (((cr i_1) (φ s)) u))
  refine k.trans_eq (Eq.trans (b := ∑ p ∈ range M, ∑ q ∈ range M, ∑ r ∈ range M, ∑ s ∈ range M,
    (dl p r * (dl q s * (4 * Q p q r s * ip u u)) - dl q r * (dl p s * (2 * Q p q r s * ip u u)) +
    (dl p s * (Q p q r s * γ q r) + dl q r * (Q p q r s * γ p s) - dl p r * (2 * Q p q r s * γ q s) - dl q s * (2 * Q p q r s * γ p r)) + Q p q r s * Γ p q r s)) ?_ ?_)
  · simp only [sum2]; simp only [← sum_add_distrib]; refine sumc fun p hp => sumc fun q hq => sumc fun r hr => sumc fun s hs => ?_
    --> p : ℕ;  hp : p < M;  q : ℕ;  hq : q < M;  r : ℕ;  hr : r < M;  s : ℕ;  hs : s < M  ⊢ (long)
    have m {σ p : ℕ} (a : σ < 2) (b : p < M) : (σ, p) ∈ range 2 ×ˢ range M := mk_mem_product (mem_range.2 a) (mem_range.2 b)
    have d (σ τ p q : ℕ) : dl (σ, p) (τ, q) = dl σ τ * dl p q := by simp only [dl, Prod.mk.injEq, ite_zero_mul_ite_zero, mul_one]
    have e {σ τ : ℕ} (a : σ < 2) (b : τ < 2) := o.car.ipcc (m a hp) (m b hq) (m a hr) (m b hs) u u
    simp only [d] at e
    simp only [LinearMap.map_smul₂]; simp only [LinearMap.map_smul, smul_eq_mul, e, two_pos, one_lt_two, dl00, hQ, ga1_eq, Ga2_eq, sum2, GG_c _ _ _ _ r s p q, ← GG.eq_1]
    simp only [fun σ => ip_comm (an σ (φ s) u) (an σ (φ q) u), fun σ => ip_comm (an σ (φ s) u) (an σ (φ p) u), fun σ => ip_comm (an σ (φ r) u) (an σ (φ q) u), fun σ => ip_comm (an σ (φ r) u) (an σ (φ p) u)]; ring
  --> ⊢ ∑ p ∈ range M, ∑ q ∈ range M, ∑ r ∈ range M, ∑ s ∈ range M, (dl p r * (dl q s * (4 * Q p q r s * (ip u) u)) - dl q r * (dl p s * (2 * Q p q r s * (ip u) u)) + (dl p s * (Q p q r s * γ q r) + dl q r * (Q p q r s * γ p s) - dl p r * (2 * Q p q r s * γ q s) - dl q s * (2 * Q p q r s * γ p r)) + Q p q r s * Γ p q r s) = …
  conv_lhs => simp only [sum_add_distrib, sum_sub_distrib]
  refine congrArg₂ _ (congrArg₂ _ ?_ ?_) rfl
  --> ⊢ ∑ x ∈ range M, ∑ x_1 ∈ range M, ∑ x_2 ∈ range M, ∑ x_3 ∈ range M, dl x x_2 * (dl x_1 x_3 * (4 * Q x x_1 x_2 x_3 * (ip u) u)) - ∑ x ∈ range M, ∑ x_1 ∈ range M, ∑ x_2 ∈ range M, ∑ x_3 ∈ range M, dl x_1 x_2 * (dl x x_3 * (2 * Q x x_1 x_2 x_3 * (ip u) u)) = …
  · simp only [sum_mul, ← mul_sum _ _ (dl _ _), ← sum_sub_distrib]
    --> ⊢ ∑ x ∈ range M, ∑ x_1 ∈ range M, ∑ x_2 ∈ range M, (dl x x_2 * ∑ i ∈ range M, dl x_1 i * (4 * Q x x_1 x_2 i * (ip u) u) - dl x_1 x_2 * ∑ i ∈ range M, dl x i * (2 * Q x x_1 x_2 i * (ip u) u)) = ∑ x ∈ range M, ∑ i ∈ range M, (4 * Q x i x i - 2 * Q x i i x) * (ip u) u
    exact sumc fun p hp => sumc fun q hq => by rw [sum_sub_distrib, sum_dl hp, sum_dl hq, sum_dl hq, sum_dl hp, sub_mul]
  simp only [sum_add_distrib, sum_sub_distrib, add_mul, sub_mul]
  refine congrArg₂ _ (congrArg₂ _ (congrArg₂ _ ?_ ?_) ?_) ?_
  --> ⊢ ∑ x ∈ range M, ∑ x_1 ∈ range M, ∑ x_2 ∈ range M, ∑ x_3 ∈ range M, dl x x_3 * (Q x x_1 x_2 x_3 * γ x_1 x_2) = ∑ x ∈ range M, ∑ x_1 ∈ range M, (∑ x_2 ∈ range M, Q x_2 x x_1 x_2) * γ x x_1
  · exact c34.trans (contr M M (fun p a r b => Q p a b r) γ).symm
  --> ⊢ ∑ x ∈ range M, ∑ x_1 ∈ range M, ∑ x_2 ∈ range M, ∑ x_3 ∈ range M, dl x_1 x_2 * (Q x x_1 x_2 x_3 * γ x x_3) = ∑ x ∈ range M, ∑ x_1 ∈ range M, (∑ x_2 ∈ range M, Q x x_2 x_2 x_1) * γ x x_1
  · exact c12.trans (contr M M (fun p a r b => Q a p r b) γ).symm
  --> ⊢ ∑ x ∈ range M, ∑ x_1 ∈ range M, ∑ x_2 ∈ range M, ∑ x_3 ∈ range M, dl x x_2 * (2 * Q x x_1 x_2 x_3 * γ x_1 x_3) = ∑ x ∈ range M, ∑ x_1 ∈ range M, (∑ x_2 ∈ range M, 2 * Q x_2 x x_2 x_1) * γ x x_1
  · exact (contr M M (fun p a r b => 2 * Q p a r b) γ).symm
  --> ⊢ ∑ x ∈ range M, ∑ x_1 ∈ range M, ∑ x_2 ∈ range M, ∑ x_3 ∈ range M, dl x_1 x_3 * (2 * Q x x_1 x_2 x_3 * γ x x_2) = ∑ x ∈ range M, ∑ x_1 ∈ range M, (∑ x_2 ∈ range M, 2 * Q x x_2 x_1 x_2) * γ x x_1
  · exact c12.trans (c34.trans (contr M M (fun p a r b => 2 * Q a p b r) γ).symm)
theorem Ga2_tr (k p q) : ∑ r ∈ range k, Γ p r q r = ∑ σ ∈ range 2, ∑ τ ∈ range 2, ∑ r ∈ range k, ip (an τ (φ r) (an σ (φ p) u)) (an τ (φ r) (an σ (φ q) u)) := by
  simp only [Ga2_eq, sum2, sum_add_distrib, GG]
theorem outside (o : ON M φ) {n A} (h : psd n A) {v : ℕ → Fock} (hv : ∀ p, v p ∈ Tot N) :
    0 ≤ ∑ p ∈ range n, ∑ q ∈ range n, A p q * (N * ip (v p) (v q) - ∑ τ ∈ range 2, ∑ r ∈ range M, ip (an τ (φ r) (v p)) (an τ (φ r) (v q))) := by
  refine psd_trace h (fun x => ?_) fun p _ q _ => by simp only [ip_comm (v p), ip_comm (an _ _ (v p))]
  --> x : ℕ → ℝ
  have := o.le_tot (Submodule.sum_mem _ fun p (_ : p ∈ range n) => Submodule.smul_mem _ (x p) (hv p))
  --> this : ∑ σ ∈ range 2, ∑ p ∈ range M, (ip (((an σ) (φ p)) (∑ i ∈ range n, x i • v i))) (((an σ) (φ p)) (∑ i ∈ range n, x i • v i)) ≤ N * (ip (∑ i ∈ range n, x i • v i)) (∑ i ∈ range n, x i • v i)
  change 0 ≤ quad n _ x
  --> ⊢ 0 ≤ quad n (fun i j => N * (ip (v i)) (v j) - …) x
  simp only [map_sum (an _ _), map_smul (an _ _)] at this
  --> this : ∑ x_1 ∈ range 2, ∑ x_2 ∈ range M, (ip (∑ x_3 ∈ range n, x x_3 • ((an x_1) (φ x_2)) (v x_3))) (∑ x_3 ∈ range n, x x_3 • ((an x_1) (φ x_2)) (v x_3)) ≤ …
  simpa only [quad_sub, quad_mul, quad_sum, quad_bil, sub_nonneg] using this
theorem sos_Y (o : ON M φ) {n k} (hn : n ≤ M) (hk : k ≤ M) {c} (hu : Has c u) (hN : c 0 + c 1 = N) {Y H : ℕ → ℕ → ℝ} (hY : psd n Y) (hH : psd n H) (l : n ≤ k ∨ ∀ p q, H p q = 0) :
    0 ≤ N * (2 * ∑ p ∈ range n, H p p) * ip u u + ∑ p ∈ range k, ∑ q ∈ range k, (if p = q then -(2 * ∑ p ∈ range n, H p p) else 0) * γ p q +
      ∑ p ∈ range n, ∑ q ∈ range n, (N - 1) * (Y p q - H p q) * γ p q +
      ∑ p ∈ range n, ∑ r ∈ range k, ∑ q ∈ range n, ∑ s ∈ range k, (if r = s then H p q - Y p q else 0) * Γ p r q s := by
  have a : 0 ≤ ∑ p ∈ range n, ∑ q ∈ range n, Y p q * ((N - 1) * γ p q - ∑ r ∈ range k, Γ p r q r) := by
    refine (sump (n := 2) fun σ hσ => outside (o.mono hk) hY fun p => tot_an (hN ▸ hu.tot) hσ (φ p)).trans_eq ?_
    --> ⊢ ∑ i ∈ range 2, ∑ p ∈ range n, ∑ q ∈ range n, Y p q * ((N - 1) * (ip (((an i) (φ p)) u)) (((an i) (φ q)) u) - ∑ τ ∈ range 2, ∑ r ∈ range k, (ip (((an τ) (φ r)) (((an i) (φ p)) u))) (((an τ) (φ r)) (((an i) (φ q)) u))) = …
    rw [sum2, ← sum_add_distrib]; refine sumc fun p _ => ?_
    --> p : ℕ;  x✝ : p < n
    --> ⊢ ∑ q ∈ range n, Y p q * ((N - 1) * (ip (((an 0) (φ p)) u)) (((an 0) (φ q)) u) - ∑ τ ∈ range 2, ∑ r ∈ range k, (ip (((an τ) (φ r)) (((an 0) (φ p)) u))) (((an τ) (φ r)) (((an 0) (φ q)) u))) + ∑ q ∈ range n, Y p q * ((N - 1) * (ip (((an 1) (φ p)) u)) (((an 1) (φ q)) u) - ∑ τ ∈ range 2, ∑ r ∈ range k, (ip (((an τ) (φ r)) (((an 1) (φ p)) u))) (((an τ) (φ r)) (((an 1) (φ q)) u))) = …
    rw [← sum_add_distrib]; /-> ⊢ ∑ x ∈ range n, (Y p x * ((N - 1) * (ip (((an 0) (φ p)) u)) (((an 0) (φ x)) u) - ∑ τ ∈ range 2, ∑ r ∈ range k, … (((an τ) (φ r)) (((an 0) (φ x)) u))) + Y p x * ((N - 1) * (ip (((an 1) (φ p)) u)) (((an 1) (φ x)) u) - ∑ τ ∈ range 2, ∑ r ∈ range k, … (((an τ) (φ r)) (((an 1) (φ x)) u)))) = … -/ exact sumc fun q _ => by rw [Ga2_tr, ga1_eq]; simp only [sum2]; /-> q : ℕ;  x✝ : q < n  ⊢ (long) -/ ring
  have b : 0 ≤ ∑ p ∈ range n, ∑ q ∈ range n, (dl p q * (H p q * (2 * (N * ip u u - ∑ r ∈ range k, γ r r))) - H p q * ((N - 1) * γ p q - ∑ r ∈ range k, Γ p r q r)) := by
    rcases l with l | l; swap; /-> l : ∀ (p q : ℕ), H p q = 0 -/ simp [l]
    --> l : n ≤ k
    refine (sump (n := 2) fun σ hσ => outside (N := N + 1) (o.mono hk) hH (v := fun p => cr σ (φ p) u) fun p => by
      --> σ : ℕ;  hσ : σ < 2;  p : ℕ  ⊢ ((cr σ) (φ p)) u ∈ Tot (N + 1)
      convert (hu.cr σ (φ p)).tot using 2; interval_cases σ <;> simp only [dl00] <;> linarith).trans_eq ?_
    --> ⊢ ∑ i ∈ range 2, ∑ p ∈ range n, ∑ q ∈ range n, H p q * ((N + 1) * (ip (((cr i) (φ p)) u)) (((cr i) (φ q)) u) - ∑ τ ∈ range 2, ∑ r ∈ range k, (ip (((an τ) (φ r)) (((cr i) (φ p)) u))) (((an τ) (φ r)) (((cr i) (φ q)) u))) = …
    rw [sum2, ← sum_add_distrib]; refine sumc fun p hp => ?_
    --> p : ℕ;  hp : p < n
    --> ⊢ ∑ q ∈ range n, H p q * ((N + 1) * (ip (((cr 0) (φ p)) u)) (((cr 0) (φ q)) u) - ∑ τ ∈ range 2, ∑ r ∈ range k, (ip (((an τ) (φ r)) (((cr 0) (φ p)) u))) (((an τ) (φ r)) (((cr 0) (φ q)) u))) + ∑ q ∈ range n, H p q * ((N + 1) * (ip (((cr 1) (φ p)) u)) (((cr 1) (φ q)) u) - ∑ τ ∈ range 2, ∑ r ∈ range k, (ip (((an τ) (φ r)) (((cr 1) (φ p)) u))) (((an τ) (φ r)) (((cr 1) (φ q)) u))) = …
    rw [← sum_add_distrib]; refine sumc fun q hq => ?_
    --> q : ℕ;  hq : q < n  ⊢ (long)
    have e (σ τ : ℕ) : ∑ r ∈ range k, ip (an τ (φ r) (cr σ (φ p) u)) (an τ (φ r) (cr σ (φ q) u)) = dl τ σ * (dl p q * ip u u - 2 * ip (an σ (φ p) u) (an σ (φ q) u)) +
        (dl p q * ∑ r ∈ range k, ip (an τ (φ r) u) (an τ (φ r) u) - ∑ r ∈ range k, ip (an τ (φ r) (an σ (φ p) u)) (an τ (φ r) (an σ (φ q) u))) := by
      rw [sumc (g := fun r => dl p r * (dl τ σ * (dl r q * ip u u - ip (an σ (φ r) u) (an σ (φ q) u))) - dl q r * (dl τ σ * ip (an σ (φ p) u) (an σ (φ r) u)) +
        (dl p q * ip (an τ (φ r) u) (an τ (φ r) u) - ip (an τ (φ r) (an σ (φ p) u)) (an τ (φ r) (an σ (φ q) u)))), sum_add_distrib, sum_sub_distrib, sum_sub_distrib, sum_dl (by omega), sum_dl (by omega), ← mul_sum]
      --> ⊢ dl τ σ * (dl p q * (ip u) u - …) - dl τ σ * (ip (((an σ) (φ p)) u)) (((an σ) (φ q)) u) + (dl p q * ∑ i ∈ range k, (ip (((an τ) (φ i)) u)) (((an τ) (φ i)) u) - ∑ x ∈ range k, (ip (((an τ) (φ x)) (((an σ) (φ p)) u))) (((an τ) (φ x)) (((an σ) (φ q)) u))) = dl τ σ * (dl p q * (ip u) u - 2 * (ip (((an σ) (φ p)) u)) (((an σ) (φ q)) u)) + …
      · ring
      --> ⊢ ∀ i < k, (ip (((an τ) (φ i)) (((cr σ) (φ p)) u))) (((an τ) (φ i)) (((cr σ) (φ q)) u)) = dl p i * (dl τ σ * (dl i q * (ip u) u - (ip (((an σ) (φ i)) u)) (((an σ) (φ q)) u))) - dl q i * (dl τ σ * (ip (((an σ) (φ p)) u)) (((an σ) (φ i)) u)) + (dl p q * (ip (((an τ) (φ i)) u)) (((an τ) (φ i)) u) - (ip (((an τ) (φ i)) (((an σ) (φ p)) u))) (((an τ) (φ i)) (((an σ) (φ q)) u)))
      intro r hr
      --> r : ℕ;  hr : r < k
      --> ⊢ (ip (((an τ) (φ r)) (((cr σ) (φ p)) u))) (((an τ) (φ r)) (((cr σ) (φ q)) u)) = dl p r * (dl τ σ * (dl r q * (ip u) u - (ip (((an σ) (φ r)) u)) (((an σ) (φ q)) u))) - dl q r * (dl τ σ * (ip (((an σ) (φ p)) u)) (((an σ) (φ r)) u)) + (dl p q * (ip (((an τ) (φ r)) u)) (((an τ) (φ r)) u) - (ip (((an τ) (φ r)) (((an σ) (φ p)) u))) (((an τ) (φ r)) (((an σ) (φ q)) u)))
      rw [an_cr, an_cr, o r (by omega) p (by omega), o r (by omega) q (by omega), LinearMap.map_sub₂, map_sub, map_sub, ipcr o (by omega) (by omega), ip_cr, ip_comm (_ • u) (cr _ _ _), ip_cr,
        an_an σ τ, an_an σ τ, LinearMap.map_neg₂, map_neg, ip_comm (an τ _ (an σ (φ q) u))]
      simp only [LinearMap.map_smul, LinearMap.smul_apply, smul_eq_mul, dl, eq_comm (b := r)]
      by_cases e : τ = σ <;> simp only [e, ↓reduceIte, ip_comm (an σ (φ p) u)] <;> ring
    simp only [e, ipcr o (hp.trans_le hn) (hq.trans_le hn), Ga2_tr, ga1_eq, sum2, dl00, sum_add_distrib, ip_comm (an _ (φ q) u)]; ring
  simp only [sum_sub_distrib] at b
  --> b : 0 ≤ ∑ x ∈ range n, ∑ x_1 ∈ range n, dl x x_1 * (H x x_1 * …) - ∑ x ∈ range n, ∑ x_1 ∈ range n, H x x_1 * ((N - 1) * γ x x_1 - ∑ r ∈ range k, Γ x r x_1 r)
  rw [sumc fun p hp => sum_dl hp _, ← sum_mul] at b
  --> b : 0 ≤ (∑ i ∈ range n, H i i) * … - …
  have e : ∑ p ∈ range n, ∑ q ∈ range n, (N - 1) * (Y p q - H p q) * γ p q + ∑ p ∈ range n, ∑ r ∈ range k, ∑ q ∈ range n, ∑ s ∈ range k, (if r = s then H p q - Y p q else 0) * Γ p r q s =
      ∑ p ∈ range n, ∑ q ∈ range n, Y p q * ((N - 1) * γ p q - ∑ r ∈ range k, Γ p r q r) - ∑ p ∈ range n, ∑ q ∈ range n, H p q * ((N - 1) * γ p q - ∑ r ∈ range k, Γ p r q r) := by
    rw [c23]; simp only [← sum_add_distrib, ← sum_sub_distrib]; refine sumc fun p _ => sumc fun q _ => ?_
    --> p : ℕ;  x✝¹ : p < n;  q : ℕ;  x✝ : q < n
    --> ⊢ (N - 1) * (Y p q - H p q) * γ p q + ∑ j ∈ range k, ∑ l ∈ range k, (if j = l then H p q - Y p q else 0) * Γ p j q l = … - …
    simp +contextual only [ite_mul, zero_mul, sum_ite_eq, if_true, ← mul_sum]; /-> ⊢ (N - 1) * (Y p q - H p q) * γ p q + (H p q - Y p q) * ∑ i ∈ range k, Γ p i q i = Y p q * ((N - 1) * γ p q - ∑ i ∈ range k, Γ p i q i) - H p q * ((N - 1) * γ p q - ∑ i ∈ range k, Γ p i q i) -/ ring
  rw [add_assoc _ (∑ p ∈ range n, _), e]; simp +contextual only [ite_mul, zero_mul, sum_ite_eq, if_true, ← mul_sum]; /-> ⊢ 0 ≤ … + -(2 * ∑ p ∈ range n, H p p) * ∑ i ∈ range k, γ i i + (∑ p ∈ range n, ∑ q ∈ range n, Y p q * ((N - 1) * γ p q - ∑ r ∈ range k, Γ p r q r) - ∑ p ∈ range n, ∑ q ∈ range n, H p q * ((N - 1) * γ p q - ∑ r ∈ range k, Γ p r q r)) -/ linarith
/-- An electron outside the first `M` orbitals leaves at most `N - 1` for the first `k`. -/
theorem sos_N1 (o : ON M φ) {k} (hk : k ≤ M) {m : ℕ} (hu : u ∈ Tot m) {t : ℝ} (ht : 0 ≤ t) :
    0 ≤ t * (m * (m - 1)) * ip u u + ∑ p ∈ range M, ∑ q ∈ range M, (if p = q then (1 - m) * t else 0) * γ p q + ∑ p ∈ range k, ∑ q ∈ range k, (if p = q then (1 - m) * t else 0) * γ p q +
    ∑ p ∈ range k, ∑ q ∈ range M, ∑ r ∈ range k, ∑ s ∈ range M, (if p = r ∧ q = s then t else 0) * Γ p q r s := by
  have key {ι : Type} [DecidableEq ι] {s : Finset ι} {a c : ι → Module.End ℝ Fock} (h : CAR s a c) (P : ℤ → Fock → Prop)
      (P1 : ∀ m u, P m u → ∑ i ∈ s, ip (a i u) (a i u) ≤ m * ip u u) (P2 : ∀ m u, P m u → ∀ i ∈ s, P (m - 1) (a i u) ∧ P m (a i (c i u)))
      (T : Finset ι) (hT : T ⊆ s) : ∀ m u, P m u → 0 ≤ m * (m - 1) * ip u u - (m - 1) * (∑ i ∈ s, ip (a i u) (a i u) + ∑ i ∈ T, ip (a i u) (a i u)) +
        ∑ i ∈ T, ∑ j ∈ s, ip (a j (a i u)) (a j (a i u)) := by
    induction T using Finset.induction_on with
    | empty =>
      --> hT : ∅ ⊆ s
      --> ⊢ ∀ (m : ℤ) (u : Fock), P m u → 0 ≤ ↑m * (↑m - 1) * (ip u) u - (↑m - 1) * (∑ i ∈ s, (ip ((a i) u)) ((a i) u) + ∑ i ∈ ∅, (ip ((a i) u)) ((a i) u)) + ∑ i ∈ ∅, …
      intro m u p; simp only [sum_empty]
      --> hu : u✝ ∈ Tot ↑m✝;  m : ℤ;  p : P m u
      --> ⊢ 0 ≤ ↑m * (↑m - 1) * (ip u) u - (↑m - 1) * (∑ i ∈ s, (ip ((a i) u)) ((a i) u) + 0) + 0
      have := P1 m u p; have n : 0 ≤ ∑ i ∈ s, ip (a i u) (a i u) := sum_nonneg fun _ _ => ip_nn _
      --> this : ∑ i ∈ s, (ip ((a i) u)) ((a i) u) ≤ ↑m * (ip u) u
      rcases le_or_gt m 0 with l | l
      --> l : m ≤ 0
      · have l : (m : ℝ) ≤ 0 := by exact_mod_cast l
        have e : ∑ i ∈ s, ip (a i u) (a i u) = m * ip u u := by nlinarith [ip_nn u]
        rw [e]; /-> ⊢ 0 ≤ ↑m * (↑m - 1) * (ip u) u - (↑m - 1) * (↑m * (ip u) u + 0) + 0 -/ linarith
      --> l : 0 < m
      · have l : (1 : ℝ) ≤ m := by exact_mod_cast l
        nlinarith
    | insert k T n ih =>
      --> hk : k✝ ≤ M;  k : ι;  n : k ∉ T
      --> ih : T ⊆ s → ∀ (m : ℤ) (u : Fock), P m u → 0 ≤ ↑m * (↑m - 1) * (ip u) u - (↑m - 1) * (∑ i ∈ s, (ip ((a i) u)) ((a i) u) + ∑ i ∈ T, (ip ((a i) u)) ((a i) u)) + ∑ i ∈ T, ∑ j ∈ s, (ip ((a j) ((a i) u))) ((a j) ((a i) u))
      --> hT : insert k T ⊆ s
      --> ⊢ ∀ (m : ℤ) (u : Fock), P m u → 0 ≤ ↑m * (↑m - 1) * (ip u) u - (↑m - 1) * (∑ i ∈ s, (ip ((a i) u)) ((a i) u) + ∑ i ∈ insert k T, (ip ((a i) u)) ((a i) u)) + ∑ i ∈ insert k T, …
      intro m u p
      --> hu : u✝ ∈ Tot ↑m✝;  m : ℤ;  p : P m u
      obtain ⟨hk, hT⟩ := insert_subset_iff.1 hT
      --> hk : k ∈ s;  hT : T ⊆ s
      have e1 {j} (hj : j ∈ s) (n : j ≠ k) (u) : ip (a j (a k (c k u))) (a j (a k (c k u))) = ip (a j u) (a j u) - ip (a j (a k u)) (a j (a k u)) := by
        rw [h.split hk (a j u), h.comm hk hj n, h.aa j k]; simp
      have e0 (u) : ∑ j ∈ s, ip (a j (a k (c k u))) (a j (a k (c k u))) = ∑ j ∈ s, ip (a j u) (a j u) - ∑ j ∈ s, ip (a j (a k u)) (a j (a k u)) - ip (a k u) (a k u) := by
        simp only [← add_sum_erase s _ hk, h.a2, map_zero]
        --> ⊢ 0 + ∑ j ∈ s.erase k, … = (ip ((a k) u)) ((a k) u) + ∑ j ∈ s.erase k, (ip ((a j) u)) ((a j) u) - (0 + ∑ j ∈ s.erase k, …) - (ip ((a k) u)) ((a k) u)
        rw [sum_congr rfl fun j hj => e1 (mem_of_mem_erase hj) (ne_of_mem_erase hj) u, sum_sub_distrib]; /-> ⊢ 0 + (∑ x ∈ s.erase k, (ip ((a x) u)) ((a x) u) - ∑ x ∈ s.erase k, (ip ((a x) ((a k) u))) ((a x) ((a k) u))) = … -/ ring
      have A := ih hT _ _ (P2 m u p k hk).1; have B := ih hT _ _ (P2 m u p k hk).2
      --> A : 0 ≤ ↑(m - 1) * (↑(m - 1) - 1) * (ip ((a k) u)) ((a k) u) - (↑(m - 1) - 1) * (∑ i ∈ s, (ip ((a i) ((a k) u))) ((a i) ((a k) u)) + ∑ i ∈ T, (ip ((a i) ((a k) u))) ((a i) ((a k) u))) + ∑ i ∈ T, ∑ j ∈ s, (ip ((a j) ((a i) ((a k) u)))) ((a j) ((a i) ((a k) u)))
      --> B : 0 ≤ ↑m * (↑m - 1) * (ip ((a k) ((c k) u))) ((a k) ((c k) u)) - (↑m - 1) * (∑ i ∈ s, (ip ((a i) ((a k) ((c k) u)))) ((a i) ((a k) ((c k) u))) + ∑ i ∈ T, (ip ((a i) ((a k) ((c k) u)))) ((a i) ((a k) ((c k) u)))) + ∑ i ∈ T, ∑ j ∈ s, (ip ((a j) ((a i) ((a k) ((c k) u))))) ((a j) ((a i) ((a k) ((c k) u))))
      rw [e0, sum_congr rfl fun j hj => e1 (hT hj) (ne_of_mem_of_not_mem hj n) u, sum_congr rfl (f := fun i => ∑ j ∈ s, ip (a j (a i (a k (c k u)))) (a j (a i (a k (c k u)))))
        (g := fun i => ∑ j ∈ s, ip (a j (a i u)) (a j (a i u)) - ∑ j ∈ s, ip (a j (a i (a k u))) (a j (a i (a k u))) - ip (a i (a k u)) (a i (a k u))) fun i hi => by
          --> B : 0 ≤ … - (↑m - 1) * (∑ j ∈ s, (ip ((a j) u)) ((a j) u) - ∑ j ∈ s, (ip ((a j) ((a k) u))) ((a j) ((a k) u)) - (ip ((a k) u)) ((a k) u) + ∑ j ∈ T, ((ip ((a j) u)) ((a j) u) - (ip ((a j) ((a k) u))) ((a j) ((a k) u)))) + …
          --> i : ι;  hi : i ∈ T
          --> ⊢ ∑ j ∈ s, (ip ((a j) ((a i) ((a k) ((c k) u))))) ((a j) ((a i) ((a k) ((c k) u)))) = … - ∑ j ∈ s, (ip ((a j) ((a i) ((a k) u)))) ((a j) ((a i) ((a k) u))) - (ip ((a i) ((a k) u))) ((a i) ((a k) u))
          rw [h.comm hk (hT hi) (ne_of_mem_of_not_mem hi n), e0, h.aa k i]; simp] at B
      --> B : 0 ≤ … - (↑m - 1) * (∑ j ∈ s, (ip ((a j) u)) ((a j) u) - ∑ j ∈ s, (ip ((a j) ((a k) u))) ((a j) ((a k) u)) - (ip ((a k) u)) ((a k) u) + ∑ j ∈ T, ((ip ((a j) u)) ((a j) u) - (ip ((a j) ((a k) u))) ((a j) ((a k) u)))) + ∑ i ∈ T, (∑ j ∈ s, (ip ((a j) ((a i) u))) ((a j) ((a i) u)) - ∑ j ∈ s, (ip ((a j) ((a i) ((a k) u)))) ((a j) ((a i) ((a k) u))) - (ip ((a i) ((a k) u))) ((a i) ((a k) u)))
      simp only [sum_sub_distrib] at B; simp only [sum_insert n]
      --> B : 0 ≤ … - (↑m - 1) * (… + (∑ j ∈ T, (ip ((a j) u)) ((a j) u) - ∑ j ∈ T, …)) + (∑ x ∈ T, ∑ j ∈ s, (ip ((a j) ((a x) u))) ((a j) ((a x) u)) - ∑ x ∈ T, ∑ j ∈ s, (ip ((a j) ((a x) ((a k) u)))) ((a j) ((a x) ((a k) u))) - ∑ j ∈ T, (ip ((a j) ((a k) u))) ((a j) ((a k) u)))
      --> ⊢ 0 ≤ ↑m * (↑m - 1) * (ip u) u - (↑m - 1) * (∑ i ∈ s, (ip ((a i) u)) ((a i) u) + ((ip ((a k) u)) ((a k) u) + ∑ i ∈ T, (ip ((a i) u)) ((a i) u))) + (∑ j ∈ s, (ip ((a j) ((a k) u))) ((a j) ((a k) u)) + ∑ i ∈ T, …)
      push_cast at A; /-> A : 0 ≤ (↑m - 1) * (↑m - 1 - 1) * (ip ((a k) u)) ((a k) u) - (↑m - 1 - 1) * … + … -/ linear_combination A + B - m * (m - 1) * h.split hk u u
  have := mul_nonneg ht (key o.car (fun m u => u ∈ Tot m) (fun m u h => by rw [sum_product]; exact o.le_tot h) (fun m u h i hi => by
    --> hu : u✝ ∈ Tot ↑m✝;  m : ℤ;  h : u ∈ Tot ↑m;  i : ℕ × ℕ;  hi : i ∈ range 2 ×ˢ range M
    --> ⊢ ((an i.1) (φ i.2)) u ∈ Tot ↑(m - 1) ∧ ((an i.1) (φ i.2)) (((cr i.1) (φ i.2)) u) ∈ Tot ↑m
    have l := mem_range.1 (mem_product.1 hi).1
    --> l : i.1 < 2
    exact ⟨by push_cast; exact tot_an h l _, by simpa using tot_an (tot_cr h l (φ i.2)) l (φ i.2)⟩)
    (range 2 ×ˢ range k) (product_subset_product_right (range_subset_range.2 hk)) m u (by simpa using hu))
  --> this : 0 ≤ t * (↑↑m * (↑↑m - 1) * (ip u) u - (↑↑m - 1) * (∑ i ∈ range 2 ×ˢ range M, (ip (((an i.1) (φ i.2)) u)) (((an i.1) (φ i.2)) u) + ∑ i ∈ range 2 ×ˢ range k, (ip (((an i.1) (φ i.2)) u)) (((an i.1) (φ i.2)) u)) + ∑ i ∈ range 2 ×ˢ range k, ∑ j ∈ range 2 ×ˢ range M, (ip (((an j.1) (φ j.2)) (((an i.1) (φ i.2)) u))) (((an j.1) (φ j.2)) (((an i.1) (φ i.2)) u)))
  simp +contextual only [ite_and, ite_mul, zero_mul, sum_ite_irrel, sum_const_zero, sum_ite_eq, if_true, ← mul_sum]
  --> ⊢ 0 ≤ t * (↑m * (↑m - 1)) * (ip u) u + (1 - ↑m) * t * ∑ i ∈ range M, γ i i + (1 - ↑m) * t * ∑ i ∈ range k, γ i i + t * ∑ i ∈ range k, ∑ i_1 ∈ range M, Γ i i_1 i i_1
  simp only [sum_product, sum2, sum_add_distrib, ga1_eq, Ga2_eq, GG] at this ⊢
  push_cast at this; linear_combination this

theorem t2_entry (o : ON M φ) {i j b k l d} (hi : i < M) (hj : j < M) (hb : b < M) (hk : k < M) (hl : l < M) (hd : d < M) :
    ∑ σ ∈ range 2, (ip (∑ τ ∈ range 2, cr τ (φ b) (an τ (φ j) (an σ (φ i) u))) (∑ τ ∈ range 2, cr τ (φ d) (an τ (φ l) (an σ (φ k) u))) +
      ip (∑ τ ∈ range 2, cr σ (φ i) (cr τ (φ j) (an τ (φ b) u))) (∑ τ ∈ range 2, cr σ (φ k) (cr τ (φ l) (an τ (φ d) u)))) =
    dl b d * Γ i j k l + (2 * dl i k * dl j l - dl i l * dl j k) * γ b d - dl j l * Γ b k d i - dl j k * Γ b l i d - dl i l * Γ b k j d + 2 * dl i k * Γ b l j d := by
  have m {σ p : ℕ} (a : σ < 2) (b : p < M) : (σ, p) ∈ range 2 ×ˢ range M := mk_mem_product (mem_range.2 a) (mem_range.2 b)
  have dd (σ τ p q : ℕ) : dl (σ, p) (τ, q) = dl σ τ * dl p q := by simp only [dl, Prod.mk.injEq, ite_zero_mul_ite_zero, mul_one]
  have e {σ τ ρ : ℕ} (a : σ < 2) (b : τ < 2) (c : ρ < 2) := o.car.ipcc (m a hi) (m b hj) (m a hk) (m c hl)
  simp only [dd] at e; simp only [ip_sum_sum]
  --> ⊢ ∑ x ∈ range 2, (∑ i_1 ∈ range 2, ∑ j_1 ∈ range 2, (ip (((cr i_1) (φ b)) (((an i_1) (φ j)) (((an x) (φ i)) u)))) (((cr j_1) (φ d)) (((an j_1) (φ l)) (((an x) (φ k)) u))) + ∑ i_1 ∈ range 2, ∑ j_1 ∈ range 2, (ip (((cr x) (φ i)) (((cr i_1) (φ j)) (((an i_1) (φ b)) u)))) (((cr x) (φ k)) (((cr j_1) (φ l)) (((an j_1) (φ d)) u)))) = …
  simp only [sum2, e, two_pos, one_lt_two, ipcr o hb hd, dl00, ga1_eq, Ga2_eq, ← GG.eq_1]
  have mv (σ τ ρ : ℕ) (f g h : TF) : an ρ h (an τ g (an σ f u)) = an τ g (an σ f (an ρ h u)) := by rw [an_an ρ, an_an ρ, map_neg, neg_neg]
  have t (σ τ ρ : ℕ) : ip (an ρ (φ d) (an τ (φ j) (an σ (φ i) u))) (an τ (φ b) (an ρ (φ l) (an σ (φ k) u))) =
      ip (an ρ (φ l) (an σ (φ k) (an τ (φ b) u))) (an τ (φ j) (an σ (φ i) (an ρ (φ d) u))) := by rw [mv σ τ ρ, mv σ ρ τ, ip_comm]
  simp only [t, GG_r _ _ _ _ b l i d, GG_r _ _ _ _ b k j d, GG_r _ _ _ _ b l j d]; ring
theorem sos_T (o : ON M φ) {np ni nb} (hp : np ≤ M) (hi : ni ≤ np) (hb : nb ≤ M) (g f : ℕ → ℝ) (c : ℕ → ℕ → ℕ → ℝ) :
    0 ≤ (∑ p ∈ range np, 2 * (f p * f p)) * ip u u + ∑ p ∈ range np, ∑ q ∈ range np, (g p * g q - f p * f q) * γ p q +
      ∑ b ∈ range nb, ∑ d ∈ range nb, (∑ i ∈ range ni, ∑ j ∈ range ni, c i j b * (2 * c i j d - c j i d)) * γ b d +
      ∑ b ∈ range nb, ∑ d ∈ range ni, (∑ i ∈ range ni, 2 * f i * (2 * c i d b - c d i b)) * γ b d +
      ∑ p ∈ range np, ∑ b ∈ range nb, ∑ i ∈ range ni, ∑ j ∈ range ni, 2 * (g p - f p) * c i j b * Γ p b i j +
      ∑ i ∈ range ni, ∑ j ∈ range ni, ∑ k ∈ range ni, ∑ l ∈ range ni, (∑ b ∈ range nb, c i j b * c k l b) * Γ i j k l +
      ∑ b ∈ range nb, ∑ k ∈ range ni, ∑ d ∈ range nb, ∑ i ∈ range ni, -(∑ j ∈ range ni, c i j b * c k j d) * Γ b k d i +
      ∑ b ∈ range nb, ∑ k ∈ range ni, ∑ i ∈ range ni, ∑ d ∈ range nb, (∑ j ∈ range ni, ((2 * c j i b - c i j b) * c j k d - c j i b * c k j d)) * Γ b k i d := by
  obtain ⟨X, hX⟩ : ∃ X : ℕ → ℕ → ℕ → ℕ → Fock, ∀ σ i j b, ∑ τ ∈ range 2, cr τ (φ b) (an τ (φ j) (an σ (φ i) u)) = X σ i j b := ⟨_, fun _ _ _ _ => rfl⟩
  obtain ⟨Y, hY⟩ : ∃ X : ℕ → ℕ → ℕ → ℕ → Fock, ∀ σ i j b, ∑ τ ∈ range 2, cr σ (φ i) (cr τ (φ j) (an τ (φ b) u)) = X σ i j b := ⟨_, fun _ _ _ _ => rfl⟩
  have sq (g : ℕ → ℝ) (v : ℕ → Fock) (w : ℕ → ℕ → ℕ → Fock) : 0 ≤ ∑ p ∈ range np, ∑ q ∈ range np, g p * ip (v p) (v q) * g q +
      2 * ∑ p ∈ range np, ∑ b ∈ range nb, ∑ i ∈ range ni, ∑ j ∈ range ni, g p * (c i j b * ip (v p) (w i j b)) +
      ∑ b ∈ range nb, ∑ d ∈ range nb, ∑ i ∈ range ni, ∑ k ∈ range ni, ∑ j ∈ range ni, ∑ l ∈ range ni, c i j b * ip (w i j b) (w k l d) * c k l d := by
    refine (ip_nn (∑ p ∈ range np, g p • v p + ∑ b ∈ range nb, ∑ i ∈ range ni, ∑ j ∈ range ni, c i j b • w i j b)).trans_eq ?_
    --> ⊢ (ip (∑ p ∈ range np, g p • v p + ∑ b ∈ range nb, ∑ i ∈ range ni, ∑ j ∈ range ni, c i j b • w i j b)) (∑ p ∈ range np, g p • v p + ∑ b ∈ range nb, ∑ i ∈ range ni, ∑ j ∈ range ni, c i j b • w i j b) = …
    rw [ip_eq, real_inner_add_add_self, ← ip_eq, ← ip_eq, ← ip_eq]
    --> ⊢ (ip (∑ p ∈ range np, g p • v p)) (∑ p ∈ range np, g p • v p) + 2 * (ip (∑ p ∈ range np, g p • v p)) (∑ b ∈ range nb, …) + (ip (∑ b ∈ range nb, …)) (∑ b ∈ range nb, ∑ i ∈ range ni, ∑ j ∈ range ni, c i j b • w i j b) = …
    refine congrArg₂ _ (congrArg₂ _ (bil_sum ..) (congrArg _ ?_)) ?_
    --> ⊢ (ip (∑ p ∈ range np, g p • v p)) (∑ b ∈ range nb, ∑ i ∈ range ni, ∑ j ∈ range ni, c i j b • w i j b) = ∑ p ∈ range np, ∑ b ∈ range nb, ∑ i ∈ range ni, ∑ j ∈ range ni, g p * (c i j b * (ip (v p)) (w i j b))
    · rw [sum_l]; /-> ⊢ ∑ i ∈ range np, g i * (ip (v i)) … = … -/ simp only [map_sum, map_smul, smul_eq_mul, mul_sum]
    --> ⊢ (ip (∑ b ∈ range nb, ∑ i ∈ range ni, ∑ j ∈ range ni, c i j b • w i j b)) (∑ b ∈ range nb, ∑ i ∈ range ni, ∑ j ∈ range ni, c i j b • w i j b) = ∑ b ∈ range nb, ∑ d ∈ range nb, ∑ i ∈ range ni, ∑ k ∈ range ni, ∑ j ∈ range ni, ∑ l ∈ range ni, c i j b * (ip (w i j b)) (w k l d) * c k l d
    · rw [ip_sum_sum]; refine sumc fun _ _ => sumc fun _ _ => ?_
      --> x✝² : x✝³ < nb;  x✝ : x✝¹ < nb
      --> ⊢ (ip (∑ i ∈ range ni, ∑ j ∈ range ni, c i j x✝³ • w i j x✝³)) (∑ i ∈ range ni, ∑ j ∈ range ni, c i j x✝¹ • w i j x✝¹) = ∑ i ∈ range ni, ∑ k ∈ range ni, ∑ j ∈ range ni, ∑ l ∈ range ni, c i j x✝³ * (ip (w i j x✝³)) (w k l x✝¹) * c k l x✝¹
      rw [ip_sum_sum]; /-> ⊢ ∑ i ∈ range ni, ∑ j ∈ range ni, (ip (∑ j ∈ range ni, c i j x✝³ • w i j x✝³)) (∑ j_1 ∈ range ni, c j j_1 x✝¹ • w j j_1 x✝¹) = … -/ simp only [bil_sum]
  have k := sump (n := 2) fun σ _ => add_nonneg (sq g (fun p => an σ (φ p) u) (X σ)) (sq f (fun p => cr σ (φ p) u) (Y σ))
  refine k.trans_eq (Eq.trans (b := ∑ p ∈ range np, ∑ q ∈ range np, (dl p q * (2 * (f p * f q) * ip u u) + (g p * g q - f p * f q) * γ p q) +
    ∑ p ∈ range np, ∑ b ∈ range nb, ∑ i ∈ range ni, ∑ j ∈ range ni, (2 * (g p - f p) * c i j b * Γ p b i j + dl i p * (4 * f p * c i j b * γ b j) - dl j p * (2 * f p * c i j b * γ b i)) +
    ∑ b ∈ range nb, ∑ d ∈ range nb, ∑ i ∈ range ni, ∑ k ∈ range ni, ∑ j ∈ range ni, ∑ l ∈ range ni, (dl b d * (c i j b * c k l d * Γ i j k l) +
      dl i k * (dl j l * (2 * c i j b * c k l d * γ b d)) - dl j k * (dl i l * (c i j b * c k l d * γ b d)) - dl j l * (c i j b * c k l d * Γ b k d i) -
      dl j k * (c i j b * c k l d * Γ b l i d) - dl i l * (c i j b * c k l d * Γ b k j d) + dl i k * (2 * c i j b * c k l d * Γ b l j d))) ?_ ?_)
  · rw [sum2, show ∀ a b c d e f g h i j k l : ℝ, a + 2 * b + c + (d + 2 * e + f) + (g + 2 * h + i + (j + 2 * k + l)) = a + d + g + j + 2 * (b + e + h + k) + (c + f + i + l) by intros; /-> a✝ b✝ c✝ d✝ e✝ f✝ g✝ h✝ i✝ j✝ k✝ l✝ : ℝ  ⊢ a✝ + 2 * b✝ + c✝ + (d✝ + 2 * e✝ + f✝) + (g✝ + 2 * h✝ + i✝ + (j✝ + 2 * k✝ + l✝)) = a✝ + d✝ + g✝ + j✝ + 2 * (b✝ + e✝ + h✝ + k✝) + (c✝ + f✝ + i✝ + l✝) -/ ring]
    refine congrArg₂ _ (congrArg₂ _ ?_ ?_) ?_ <;> simp only [← sum_add_distrib, mul_sum]
    --> ⊢ ∑ x ∈ range np, ∑ x_1 ∈ range np, (g x * (ip (((an 0) (φ x)) u)) (((an 0) (φ x_1)) u) * g x_1 + f x * (ip (((cr 0) (φ x)) u)) (((cr 0) (φ x_1)) u) * f x_1 + g x * (ip (((an 1) (φ x)) u)) (((an 1) (φ x_1)) u) * g x_1 + f x * (ip (((cr 1) (φ x)) u)) (((cr 1) (φ x_1)) u) * f x_1) = ∑ p ∈ range np, ∑ q ∈ range np, (dl p q * (2 * (f p * f q) * (ip u) u) + (g p * g q - f p * f q) * γ p q)
    · refine sumc fun p a => sumc fun q b => ?_
      --> p : ℕ;  a : p < np;  q : ℕ;  b : q < np
      --> ⊢ g p * (ip (((an 0) (φ p)) u)) (((an 0) (φ q)) u) * g q + f p * (ip (((cr 0) (φ p)) u)) (((cr 0) (φ q)) u) * f q + g p * (ip (((an 1) (φ p)) u)) (((an 1) (φ q)) u) * g q + f p * (ip (((cr 1) (φ p)) u)) (((cr 1) (φ q)) u) * f q = … + (g p * g q - f p * f q) * γ p q
      simp only [ipcr o (a.trans_le hp) (b.trans_le hp), dl00, ga1_eq, ip_comm (an _ (φ q) u)]; /-> ⊢ … + f p * (1 * dl p q * (ip u) u - (ip (((an 0) (φ p)) u)) (((an 0) (φ q)) u)) * f q + … + f p * (1 * dl p q * (ip u) u - (ip (((an 1) (φ p)) u)) (((an 1) (φ q)) u)) * f q = … + (g p * g q - f p * f q) * ((ip (((an 0) (φ p)) u)) (((an 0) (φ q)) u) + (ip (((an 1) (φ p)) u)) (((an 1) (φ q)) u)) -/ ring
    · refine sumc fun p a => sumc fun b _ => sumc fun i _ => sumc fun j _ => ?_
      --> p : ℕ;  a : p < np;  b : ℕ;  x✝² : b < nb;  i : ℕ;  x✝¹ : i < ni;  j : ℕ;  x✝ : j < ni
      --> ⊢ 2 * (g p * (c i j b * (ip (((an 0) (φ p)) u)) (X 0 i j b)) + f p * (c i j b * (ip (((cr 0) (φ p)) u)) (Y 0 i j b)) + g p * (c i j b * (ip (((an 1) (φ p)) u)) (X 1 i j b)) + f p * (c i j b * (ip (((cr 1) (φ p)) u)) (Y 1 i j b))) = … + dl i p * (4 * f p * c i j b * γ b j) - dl j p * (2 * f p * c i j b * γ b i)
      have x (σ : ℕ) : ip (an σ (φ p) u) (X σ i j b) = ∑ τ ∈ range 2, GG φ u σ τ σ τ p b i j := by
        rw [← hX, map_sum]; /-> ⊢ ∑ x ∈ range 2, (ip (((an σ) (φ p)) u)) (((cr x) (φ b)) (((an x) (φ j)) (((an σ) (φ i)) u))) = … -/ exact sumc fun τ _ => by rw [ip_comm, ip_cr, ip_comm, GG]
      have y (σ : ℕ) : ip (cr σ (φ p) u) (Y σ i j b) = ∑ τ ∈ range 2, (dl i p * ip (an τ (φ b) u) (an τ (φ j) u) - dl τ σ * dl j p * ip (an τ (φ b) u) (an σ (φ i) u) - GG φ u σ τ σ τ p b i j) := by
        rw [← hY, map_sum]; refine sumc fun τ _ => ?_
        --> τ : ℕ;  x✝ : τ < 2
        --> ⊢ (ip (((cr σ) (φ p)) u)) (((cr σ) (φ i)) (((cr τ) (φ j)) (((an τ) (φ b)) u))) = … - GG φ u σ τ σ τ p b i j
        rw [ip_comm, ipcr o (by omega) (by omega), ip_cr, ip_comm (an σ (φ p) _), ← ip_cr σ (φ p), ip_comm (cr σ _ _), ipcr o (by omega) (by omega), an_an σ τ, LinearMap.map_neg₂, GG, show dl σ σ = 1 from if_pos rfl]; /-> ⊢ 1 * dl i p * … - (… - -(ip (((an τ) (φ b)) (((an σ) (φ p)) u))) (((an τ) (φ j)) (((an σ) (φ i)) u))) = dl i p * (ip (((an τ) (φ b)) u)) (((an τ) (φ j)) u) - dl τ σ * dl j p * (ip (((an τ) (φ b)) u)) (((an σ) (φ i)) u) - (ip (((an τ) (φ b)) (((an σ) (φ p)) u))) (((an τ) (φ j)) (((an σ) (φ i)) u)) -/ ring
      simp only [x, y, sum2, dl00, ga1_eq, Ga2_eq]; ring
    refine sumc fun b _ => sumc fun d _ => sumc fun i _ => sumc fun k _ => sumc fun j _ => sumc fun l _ => ?_
    --> b : ℕ;  x✝⁵ : b < nb;  d : ℕ;  x✝⁴ : d < nb;  i : ℕ;  x✝³ : i < ni;  k : ℕ;  x✝² : k < ni;  j : ℕ
    --> x✝¹ : j < ni;  l : ℕ;  x✝ : l < ni  ⊢ (long)
    have := t2_entry (u := u) (i := i) (j := j) (b := b) (k := k) (l := l) (d := d) o (by omega) (by omega) (by omega) (by omega) (by omega) (by omega)
    simp only [hX, hY] at this; rw [sum2] at this; /-> this : (ip (X 0 i j b)) (X 0 k l d) + (ip (Y 0 i j b)) (Y 0 k l d) + ((ip (X 1 i j b)) (X 1 k l d) + (ip (Y 1 i j b)) (Y 1 k l d)) = dl b d * Γ i j k l + (2 * dl i k * dl j l - dl i l * dl j k) * γ b d - dl j l * Γ b k d i - dl j k * Γ b l i d - dl i l * Γ b k j d + 2 * dl i k * Γ b l j d  ⊢ (long) -/ linear_combination c i j b * c k l d * this
  have e1 : ∑ p ∈ range np, ∑ q ∈ range np, dl p q * (2 * (f p * f q) * ip u u) = (∑ p ∈ range np, 2 * (f p * f p)) * ip u u := by
    rw [sum_mul]; /-> ⊢ … = ∑ i ∈ range np, 2 * (f i * f i) * (ip u) u -/ exact sumc fun p hp => sum_dl hp _
  have e2 : ∑ p ∈ range np, ∑ b ∈ range nb, ∑ i ∈ range ni, ∑ j ∈ range ni, dl i p * (4 * f p * c i j b * γ b j) - ∑ p ∈ range np, ∑ b ∈ range nb, ∑ i ∈ range ni, ∑ j ∈ range ni, dl j p * (2 * f p * c i j b * γ b i) =
      ∑ b ∈ range nb, ∑ d ∈ range ni, (∑ i ∈ range ni, 2 * f i * (2 * c i d b - c d i b)) * γ b d := by
    refine (congrArg₂ _ (c12.trans (c23.trans (c34.trans c23))) (c12.trans (c23.trans c34))).trans ?_
    --> ⊢ ∑ i ∈ range nb, ∑ k ∈ range ni, ∑ j ∈ range ni, ∑ l ∈ range np, dl j l * (4 * f l * c j k i * γ i k) - ∑ i ∈ range nb, ∑ j ∈ range ni, ∑ l ∈ range ni, ∑ k ∈ range np, dl l k * (2 * f k * c j l i * γ i j) = …
    simp only [sum_mul, ← sum_sub_distrib]
    --> ⊢ ∑ x ∈ range nb, ∑ x_1 ∈ range ni, ∑ x_2 ∈ range ni, ∑ x_3 ∈ range np, (dl x_2 x_3 * (4 * f x_3 * c x_2 x_1 x * γ x x_1) - dl x_2 x_3 * (2 * f x_3 * c x_1 x_2 x * γ x x_1)) = ∑ x ∈ range nb, ∑ x_1 ∈ range ni, ∑ i ∈ range ni, 2 * f i * (2 * c i x_1 x - c x_1 i x) * γ x x_1
    exact sumc fun b _ => sumc fun d _ => sumc fun i _ => by rw [sum_sub_distrib, sum_dl (by omega), sum_dl (by omega)]; /-> b : ℕ;  x✝² : b < nb;  d : ℕ;  x✝¹ : d < ni;  i : ℕ;  x✝ : i < ni  ⊢ 4 * f i * c i d b * γ b d - 2 * f i * c d i b * γ b d = 2 * f i * (2 * c i d b - c d i b) * γ b d -/ ring
  have e3 : ∑ b ∈ range nb, ∑ d ∈ range nb, ∑ i ∈ range ni, ∑ k ∈ range ni, ∑ j ∈ range ni, ∑ l ∈ range ni, dl b d * (c i j b * c k l d * Γ i j k l) =
      ∑ i ∈ range ni, ∑ j ∈ range ni, ∑ k ∈ range ni, ∑ l ∈ range ni, (∑ b ∈ range nb, c i j b * c k l b) * Γ i j k l := by
    refine (sum22 ..).trans (Eq.trans (sumc fun i _ => sumc fun k _ => (sum22 ..).trans (sumc fun j _ => sumc fun l _ => ?_)) c23.symm)
    --> i : ℕ;  x✝³ : i < ni;  k : ℕ;  x✝² : k < ni;  j : ℕ;  x✝¹ : j < ni;  l : ℕ;  x✝ : l < ni
    --> ⊢ ∑ i_1 ∈ range nb, ∑ j_1 ∈ range nb, dl i_1 j_1 * (c i j i_1 * c k l j_1 * Γ i j k l) = …
    rw [sum_mul]; /-> ⊢ … = ∑ i_1 ∈ range nb, c i j i_1 * c k l i_1 * Γ i j k l -/ exact sumc fun b hb => sum_dl hb _
  have e4 (b d : ℕ) : ∑ i ∈ range ni, ∑ k ∈ range ni, ∑ j ∈ range ni, ∑ l ∈ range ni, dl i k * (dl j l * (2 * c i j b * c k l d * γ b d)) -
      ∑ i ∈ range ni, ∑ k ∈ range ni, ∑ j ∈ range ni, ∑ l ∈ range ni, dl j k * (dl i l * (c i j b * c k l d * γ b d)) = (∑ i ∈ range ni, ∑ j ∈ range ni, c i j b * (2 * c i j d - c j i d)) * γ b d := by
    refine (congrArg₂ _ c23 c23).trans ?_
    --> ⊢ ∑ i ∈ range ni, ∑ k ∈ range ni, ∑ j ∈ range ni, ∑ l ∈ range ni, dl i j * (dl k l * (2 * c i k b * c j l d * γ b d)) - ∑ i ∈ range ni, ∑ k ∈ range ni, ∑ j ∈ range ni, ∑ l ∈ range ni, dl k j * (dl i l * (c i k b * c j l d * γ b d)) = …
    simp only [sum_mul, ← mul_sum _ _ (dl _ _), ← sum_sub_distrib]
    --> ⊢ ∑ x ∈ range ni, ∑ x_1 ∈ range ni, ∑ x_2 ∈ range ni, (dl x x_2 * ∑ i ∈ range ni, dl x_1 i * (2 * c x x_1 b * c x_2 i d * γ b d) - dl x_1 x_2 * ∑ i ∈ range ni, dl x i * (c x x_1 b * c x_2 i d * γ b d)) = ∑ x ∈ range ni, ∑ i ∈ range ni, c x i b * (2 * c x i d - c i x d) * γ b d
    exact sumc fun i a => sumc fun j b => by rw [sum_sub_distrib, sum_dl a, sum_dl b, sum_dl b, sum_dl a]; /-> i : ℕ;  a : i < ni;  j : ℕ;  b : j < ni  ⊢ 2 * c i j b✝ * c i j d * γ b✝ d - c i j b✝ * c j i d * γ b✝ d = c i j b✝ * (2 * c i j d - c j i d) * γ b✝ d -/ ring
  have e5 : ∑ b ∈ range nb, ∑ k ∈ range ni, ∑ d ∈ range nb, ∑ i ∈ range ni, -(∑ j ∈ range ni, c i j b * c k j d) * Γ b k d i =
      -∑ b ∈ range nb, ∑ d ∈ range nb, ∑ i ∈ range ni, ∑ k ∈ range ni, ∑ j ∈ range ni, ∑ l ∈ range ni, dl j l * (c i j b * c k l d * Γ b k d i) := by
    simp only [neg_mul, sum_neg_distrib, sum_mul]
    --> ⊢ -∑ x ∈ range nb, ∑ x_1 ∈ range ni, ∑ x_2 ∈ range nb, ∑ x_3 ∈ range ni, ∑ i ∈ range ni, c x_3 i x * c x_1 i x_2 * Γ x x_1 x_2 x_3 = …
    exact congrArg _ (c23.trans (c34.trans (sumc fun _ _ => sumc fun _ _ => sumc fun _ _ => sumc fun _ _ => sumc fun j h => by rw [sum_dl h])))
  have e6 : ∑ b ∈ range nb, ∑ k ∈ range ni, ∑ i ∈ range ni, ∑ d ∈ range nb, (∑ j ∈ range ni, ((2 * c j i b - c i j b) * c j k d - c j i b * c k j d)) * Γ b k i d =
      ∑ b ∈ range nb, ∑ d ∈ range nb, (∑ i ∈ range ni, ∑ k ∈ range ni, ∑ j ∈ range ni, ∑ l ∈ range ni, dl i k * (2 * c i j b * c k l d * Γ b l j d) -
        ∑ i ∈ range ni, ∑ k ∈ range ni, ∑ j ∈ range ni, ∑ l ∈ range ni, dl j k * (c i j b * c k l d * Γ b l i d) -
        ∑ i ∈ range ni, ∑ k ∈ range ni, ∑ j ∈ range ni, ∑ l ∈ range ni, dl i l * (c i j b * c k l d * Γ b k j d)) := by
    refine c34.trans (c23.trans (sumc fun b _ => sumc fun d _ => Eq.symm ?_))
    --> b : ℕ;  x✝¹ : b < nb;  d : ℕ;  x✝ : d < nb
    --> ⊢ … - … = ∑ j ∈ range ni, ∑ l ∈ range ni, (∑ j_1 ∈ range ni, ((2 * c j_1 l b - c l j_1 b) * c j_1 j d - c j_1 l b * c j j_1 d)) * Γ b j l d
    refine (congrArg₂ _ (congrArg₂ _ ((sum22 ..).trans c12) (c23.trans (c34.trans (c23.trans c12)))) (c12.trans c23)).trans ?_
    --> ⊢ ∑ j ∈ range ni, ∑ i ∈ range ni, ∑ k ∈ range ni, ∑ l ∈ range ni, dl k l * (2 * c k i b * c l j d * Γ b j i d) - ∑ j ∈ range ni, ∑ i ∈ range ni, ∑ k ∈ range ni, ∑ l ∈ range ni, dl k l * (c i k b * c l j d * Γ b j i d) - ∑ i ∈ range ni, ∑ k ∈ range ni, ∑ j ∈ range ni, ∑ l ∈ range ni, dl j l * (c j k b * c i l d * Γ b i k d) = …
    simp only [sum_mul, ← sum_sub_distrib]
    --> ⊢ ∑ x ∈ range ni, ∑ x_1 ∈ range ni, ∑ x_2 ∈ range ni, ∑ x_3 ∈ range ni, (dl x_2 x_3 * (2 * c x_2 x_1 b * c x_3 x d * Γ b x x_1 d) - dl x_2 x_3 * (c x_1 x_2 b * c x_3 x d * Γ b x x_1 d) - dl x_2 x_3 * (c x_2 x_1 b * c x x_3 d * Γ b x x_1 d)) = ∑ x ∈ range ni, ∑ x_1 ∈ range ni, ∑ i ∈ range ni, ((2 * c i x_1 b - c x_1 i b) * c i x d - c i x_1 b * c x i d) * Γ b x x_1 d
    exact sumc fun _ _ => sumc fun _ _ => sumc fun j h => by simp only [sum_sub_distrib, sum_dl h]; /-> x✝² : x✝³ < ni;  x✝ : x✝¹ < ni;  j : ℕ;  h : j < ni  ⊢ 2 * c j x✝¹ b * c j x✝³ d * Γ b x✝³ x✝¹ d - c x✝¹ j b * c j x✝³ d * Γ b x✝³ x✝¹ d - c j x✝¹ b * c x✝³ j d * Γ b x✝³ x✝¹ d = ((2 * c j x✝¹ b - c x✝¹ j b) * c j x✝³ d - c j x✝¹ b * c x✝³ j d) * Γ b x✝³ x✝¹ d -/ ring
  rw [← e1, ← e2, ← e3, e5, e6]; simp only [← e4]
  conv_lhs => simp only [sum_add_distrib, sum_sub_distrib]
  simp only [sum_sub_distrib]; ring
end My
end
end

-- Module Occ
section
set_option maxHeartbeats 100000
noncomputable section
namespace My
open QM Real Finset Numerics QM.Fock Function

/-! Components with definite occupations. -/
section
variable {V : Type*} [SeminormedAddCommGroup V] [InnerProductSpace ℝ V] (a c : ℕ → Module.End ℝ V)
/-- Empties the modes `o, …, o + n - 1`, keeping the part in which their occupations were `B`. -/
def occ (o : ℕ) (B : ℕ → ℕ) : ℕ → Module.End ℝ V
  | 0 => LinearMap.id
  | n + 1 => occ o B n ∘ₗ if B n = 1 then a (o + n) else a (o + n) ∘ₗ c (o + n)
variable {a c} {K o n : ℕ} {B B' : ℕ → ℕ}
theorem occ_succ (u) : occ a c o B (n + 1) u = occ a c o B n (if B n = 1 then a (o + n) u else a (o + n) (c (o + n) u)) := by
  rw [occ]; /-> ⊢ (occ a c o B n ∘ₗ if B n = 1 then a (o + n) else a (o + n) ∘ₗ c (o + n)) u = … -/ split <;> rfl
theorem occ_congr (h : ∀ i < n, B i = B' i) : occ a c o B n = occ a c o B' n := by
  induction n with
  --> h : ∀ i < 0, B i = B' i  ⊢ occ a c o B 0 = occ a c o B' 0
  | zero => rfl
  --> ih : (∀ i < n, B i = B' i) → occ a c o B n = occ a c o B' n;  h : ∀ i < n + 1, B i = B' i
  --> ⊢ occ a c o B (n + 1) = occ a c o B' (n + 1)
  | succ n ih => rw [occ, occ, ih fun i hi => h i (by omega), h n (by omega)]
def bt (D p : ℕ) : ℕ := D / 2 ^ p % 2
def jw (B : ℕ → ℕ) (p n : ℕ) : ℝ := ∏ q ∈ range n, if p < q ∧ B q = 1 then -1 else 1
variable (h : CAR (range K) a c)
include h
theorem occ_sum (l : o + n ≤ K) (u w : V) : ∑ D ∈ range (2 ^ n), ip (occ a c o (bt D) n u) (occ a c o (bt D) n w) = ip u w := by
  induction n generalizing u w with
  --> l : o + 0 ≤ K
  --> ⊢ ∑ D ∈ range (2 ^ 0), (ip ((occ a c o (bt D) 0) u)) ((occ a c o (bt D) 0) w) = (ip u) w
  | zero => simp [occ]
  | succ n ih =>
    --> ih : o + n ≤ K → ∀ (u w : V), ∑ D ∈ range (2 ^ n), (ip ((occ a c o (bt D) n) u)) ((occ a c o (bt D) n) w) = (ip u) w
    --> l : o + (n + 1) ≤ K
    --> ⊢ ∑ D ∈ range (2 ^ (n + 1)), (ip ((occ a c o (bt D) (n + 1)) u)) ((occ a c o (bt D) (n + 1)) w) = (ip u) w
    rw [h.split (mem_range.2 (by omega : o + n < K)) u w, ← ih (by omega), ← ih (by omega) (a _ (c _ u)), pow_succ, mul_two, sum_range_add, add_comm]
    congr 1 <;> refine sumc fun D hD => ?_
    --> D : ℕ;  hD : D < 2 ^ n
    --> ⊢ (ip ((occ a c o (bt (2 ^ n + D)) (n + 1)) u)) ((occ a c o (bt (2 ^ n + D)) (n + 1)) w) = (ip ((occ a c o (bt D) n) ((a (o + n)) u))) ((occ a c o (bt D) n) ((a (o + n)) w))
    · have e : bt (2 ^ n + D) n = 1 := by rw [bt, Nat.add_div_left _ (by positivity), Nat.div_eq_of_lt hD]
      have : occ a c o (bt (2 ^ n + D)) n = occ a c o (bt D) n := occ_congr fun i hi => by
        --> i : ℕ;  hi : i < n  ⊢ bt (2 ^ n + D) i = bt D i
        simp only [bt, ← Nat.toNat_testBit, Nat.testBit_two_pow_add_gt hi]
      rw [occ_succ, occ_succ, if_pos e, if_pos e, this]
    --> D : ℕ;  hD : D < 2 ^ n
    --> ⊢ … = (ip ((occ a c o (bt D) n) ((a (o + n)) ((c (o + n)) u)))) ((occ a c o (bt D) n) ((a (o + n)) ((c (o + n)) w)))
    · have e : ¬ bt D n = 1 := by simp [bt, Nat.div_eq_of_lt hD]
      rw [occ_succ, occ_succ, if_neg e, if_neg e]
omit h in
theorem occ_other (b : Module.End ℝ V) (hb : ∀ q < n, ∀ u, b (a (o + q) u) = -a (o + q) (b u) ∧ b (c (o + q) u) = -c (o + q) (b u)) (u : V) :
    b (occ a c o B n u) = (∏ q ∈ range n, if B q = 1 then -1 else 1 : ℝ) • occ a c o B n (b u) := by
  induction n generalizing u with
  --> hb : ∀ q < 0, ∀ (u : V), b ((a (o + q)) u) = -(a (o + q)) (b u) ∧ b ((c (o + q)) u) = -(c (o + q)) (b u)
  --> ⊢ b ((occ a c o B 0) u) = (∏ q ∈ range 0, if B q = 1 then -1 else 1) • (occ a c o B 0) (b u)
  | zero => simp [occ]
  | succ n ih =>
    --> ih : (∀ q < n, ∀ (u : V), b ((a (o + q)) u) = -(a (o + q)) (b u) ∧ b ((c (o + q)) u) = -(c (o + q)) (b u)) → ∀ (u : V), b ((occ a c o B n) u) = (∏ q ∈ range n, if B q = 1 then -1 else 1) • (occ a c o B n) (b u)
    --> hb : ∀ q < n + 1, ∀ (u : V), b ((a (o + q)) u) = -(a (o + q)) (b u) ∧ b ((c (o + q)) u) = -(c (o + q)) (b u)
    --> ⊢ b ((occ a c o B (n + 1)) u) = (∏ q ∈ range (n + 1), if B q = 1 then -1 else 1) • (occ a c o B (n + 1)) (b u)
    rw [occ_succ, occ_succ, ih fun q hq => hb q (by omega), prod_range_succ, mul_smul]; congr 1
    --> ⊢ (occ a c o B n) (b (if B n = 1 then (a (o + n)) u else (a (o + n)) ((c (o + n)) u))) = (if B n = 1 then -1 else 1) • (occ a c o B n) (if B n = 1 then (a (o + n)) (b u) else (a (o + n)) ((c (o + n)) (b u)))
    split <;> simp [hb n (by omega)]
omit h in
theorem jw_last (B n) : jw B n (n + 1) = 1 := prod_eq_one fun q hq => if_neg fun h => by have := mem_range.1 hq; /-> this : q < n + 1  ⊢ False -/ omega
theorem occ_an (l : o + n ≤ K) {p} (hp : p < n) (u : V) :
    occ a c o B n (a (o + p) u) = (if B p = 1 then 0 else jw B p n) • occ a c o (update B p 1) n u := by
  induction n generalizing u with
  --> l : o + 0 ≤ K;  hp : p < 0
  --> ⊢ (occ a c o B 0) ((a (o + p)) u) = (if B p = 1 then 0 else jw B p 0) • (occ a c o (update B p 1) 0) u
  | zero => omega
  | succ n ih =>
    --> ih : o + n ≤ K → p < n → ∀ (u : V), (occ a c o B n) ((a (o + p)) u) = (if B p = 1 then 0 else jw B p n) • (occ a c o (update B p 1) n) u
    --> l : o + (n + 1) ≤ K;  hp : p < n + 1
    --> ⊢ (occ a c o B (n + 1)) ((a (o + p)) u) = (if B p = 1 then 0 else jw B p (n + 1)) • (occ a c o (update B p 1) (n + 1)) u
    rw [occ_succ, occ_succ]
    --> ⊢ (occ a c o B n) (if B n = 1 then (a (o + n)) ((a (o + p)) u) else (a (o + n)) ((c (o + n)) ((a (o + p)) u))) = … • (occ a c o (update B p 1) n) (if update B p 1 n = 1 then (a (o + n)) u else (a (o + n)) ((c (o + n)) u))
    rcases Nat.lt_succ_iff_lt_or_eq.1 hp with hp | rfl
    --> hp : p < n
    · rw [update_of_ne hp.ne', jw, prod_range_succ, ← jw]
      --> ⊢ … = (if B p = 1 then 0 else jw B p n * if p < n ∧ B n = 1 then -1 else 1) • (occ a c o (update B p 1) n) (if B n = 1 then (a (o + n)) u else (a (o + n)) ((c (o + n)) u))
      by_cases e : B n = 1 <;> simp only [e, hp, ↓reduceIte, and_self, and_false]
      --> e : B n = 1
      --> ⊢ (occ a c o B n) ((a (o + n)) ((a (o + p)) u)) = (if B p = 1 then 0 else jw B p n * -1) • (occ a c o (update B p 1) n) ((a (o + n)) u)
      · rw [h.aa, map_neg, ih (by omega) hp]; /-> ⊢ -((if B p = 1 then 0 else jw B p n) • …) = (if B p = 1 then 0 else jw B p n * -1) • (occ a c o (update B p 1) n) ((a (o + n)) u) -/ split <;> simp
      --> e : ¬B n = 1
      --> ⊢ (occ a c o B n) ((a (o + n)) ((c (o + n)) ((a (o + p)) u))) = (if B p = 1 then 0 else jw B p n * 1) • (occ a c o (update B p 1) n) ((a (o + n)) ((c (o + n)) u))
      · rw [← h.comm (mem_range.2 (by omega)) (mem_range.2 (by omega)) (by omega), ih (by omega) hp, mul_one]
    --> ih : o + p ≤ K → p < p → ∀ (u : V), (occ a c o B p) ((a (o + p)) u) = (if B p = 1 then 0 else jw B p p) • (occ a c o (update B p 1) p) u
    --> l : o + (p + 1) ≤ K;  hp : p < p + 1
    --> ⊢ (occ a c o B p) (if B p = 1 then (a (o + p)) ((a (o + p)) u) else (a (o + p)) ((c (o + p)) ((a (o + p)) u))) = (if B p = 1 then 0 else jw B p (p + 1)) • (occ a c o (update B p 1) p) (if update B p 1 p = 1 then (a (o + p)) u else (a (o + p)) ((c (o + p)) u))
    · rw [update_self, if_pos rfl, jw_last, occ_congr (B := update B p 1) fun i hi => update_of_ne hi.ne ..]
      --> ⊢ … = (if B p = 1 then 0 else 1) • (occ a c o B p) ((a (o + p)) u)
      have m := mem_range.2 (by omega : o + p < K)
      --> m : o + p ∈ range K
      split <;> simp [h.a2, h.ac _ m _ m, dl]
theorem occ_cr (cc : ∀ i j u, c i (c j u) = -c j (c i u)) (l : o + n ≤ K) {p} (hp : p < n) (u : V) :
    occ a c o B n (c (o + p) u) = (if B p = 1 then jw B p n else 0) • occ a c o (update B p 0) n u := by
  induction n generalizing u with
  --> l : o + 0 ≤ K;  hp : p < 0
  --> ⊢ (occ a c o B 0) ((c (o + p)) u) = (if B p = 1 then jw B p 0 else 0) • (occ a c o (update B p 0) 0) u
  | zero => omega
  | succ n ih =>
    --> ih : o + n ≤ K → p < n → ∀ (u : V), (occ a c o B n) ((c (o + p)) u) = (if B p = 1 then jw B p n else 0) • (occ a c o (update B p 0) n) u
    --> l : o + (n + 1) ≤ K;  hp : p < n + 1
    --> ⊢ (occ a c o B (n + 1)) ((c (o + p)) u) = (if B p = 1 then jw B p (n + 1) else 0) • (occ a c o (update B p 0) (n + 1)) u
    rw [occ_succ, occ_succ]
    --> ⊢ (occ a c o B n) (if B n = 1 then (a (o + n)) ((c (o + p)) u) else (a (o + n)) ((c (o + n)) ((c (o + p)) u))) = … • (occ a c o (update B p 0) n) (if update B p 0 n = 1 then (a (o + n)) u else (a (o + n)) ((c (o + n)) u))
    have m := mem_range.2 (by omega : o + p < K)
    --> m : o + p ∈ range K
    rcases Nat.lt_succ_iff_lt_or_eq.1 hp with hp | rfl
    --> hp : p < n
    · have k (u) : a (o + n) (c (o + p) u) = -c (o + p) (a (o + n) u) := by rw [h.ac _ (mem_range.2 (by omega)) _ m]; /-> ⊢ dl (o + n) (o + p) • u - (c (o + p)) ((a (o + n)) u) = -(c (o + p)) ((a (o + n)) u) -/ simp [dl, hp.ne']
      rw [update_of_ne hp.ne', jw, prod_range_succ, ← jw]
      --> ⊢ … = (if B p = 1 then jw B p n * if p < n ∧ B n = 1 then -1 else 1 else 0) • (occ a c o (update B p 0) n) (if B n = 1 then (a (o + n)) u else (a (o + n)) ((c (o + n)) u))
      by_cases e : B n = 1 <;> simp only [e, hp, ↓reduceIte, and_self, and_false]
      --> e : B n = 1
      --> ⊢ (occ a c o B n) ((a (o + n)) ((c (o + p)) u)) = (if B p = 1 then jw B p n * -1 else 0) • (occ a c o (update B p 0) n) ((a (o + n)) u)
      · rw [k, map_neg, ih (by omega) hp]; /-> ⊢ -((if B p = 1 then jw B p n else 0) • …) = (if B p = 1 then jw B p n * -1 else 0) • (occ a c o (update B p 0) n) ((a (o + n)) u) -/ split <;> simp
      --> e : ¬B n = 1
      --> ⊢ (occ a c o B n) ((a (o + n)) ((c (o + n)) ((c (o + p)) u))) = (if B p = 1 then jw B p n * 1 else 0) • (occ a c o (update B p 0) n) ((a (o + n)) ((c (o + n)) u))
      · rw [cc, map_neg, k, neg_neg, ih (by omega) hp, mul_one]
    --> ih : o + p ≤ K → p < p → ∀ (u : V), (occ a c o B p) ((c (o + p)) u) = (if B p = 1 then jw B p p else 0) • (occ a c o (update B p 0) p) u
    --> l : o + (p + 1) ≤ K;  hp : p < p + 1
    --> ⊢ (occ a c o B p) (if B p = 1 then (a (o + p)) ((c (o + p)) u) else (a (o + p)) ((c (o + p)) ((c (o + p)) u))) = (if B p = 1 then jw B p (p + 1) else 0) • (occ a c o (update B p 0) p) (if update B p 0 p = 1 then (a (o + p)) u else (a (o + p)) ((c (o + p)) u))
    · rw [update_self, if_neg zero_ne_one, jw_last, occ_congr (B := update B p 0) fun i hi => update_of_ne hi.ne ..]
      --> ⊢ … = (if B p = 1 then 1 else 0) • (occ a c o B p) ((a (o + p)) ((c (o + p)) u))
      have : c (o + p) (c (o + p) u) = 0 := by
        have := cc (o + p) (o + p) u; rw [eq_neg_iff_add_eq_zero, ← two_smul ℝ] at this; /-> this : 2 • (c (o + p)) ((c (o + p)) u) = 0 -/ simpa using this
      split <;> simp [this]
end

open FockSpace
variable {n : ℕ → ℝ} {u w : Fock}
theorem Has.zero (h : Has n u) {σ} (l : n σ < 0) (w : Fock) : ip u w = 0 := by
  have := ON.le_number (M := 0) (φ := 0) (by simp [ON]) σ u
  --> this : ∑ p ∈ range 0, (ip (((My.an σ) (0 p)) u)) (((My.an σ) (0 p)) u) ≤ (ip u) ((number σ fun x => 1) u)
  rw [h, map_smul, sum_range_zero, smul_eq_mul] at this
  --> this : 0 ≤ n σ * (ip u) u
  have z : ip u u = 0 := by nlinarith [ip_nn u]
  have := real_inner_mul_inner_self_le u w
  --> this : inner ℝ u w * inner ℝ u w ≤ inner ℝ u u * inner ℝ w w
  simp only [← ip_eq, z, zero_mul] at this
  --> this : (ip u) w * (ip u) w ≤ 0
  exact mul_self_eq_zero.1 (le_antisymm this (mul_self_nonneg _))
def vac : Fock →ₗ[ℝ] ℝ := ⟨⟨fun u => u.part 0 Fin.elim0, fun _ _ => rfl⟩, fun _ _ => rfl⟩
theorem vac_eq (u : Fock) (z) : u.part 0 z = vac u := congrArg _ (Subsingleton.elim _ _)
theorem Has.part (h : Has n u) (σ k z) : (∑ j, if (z j).1.spin = σ then 1 else 0) * u.part k z = n σ * u.part k z := by
  have := congrArg (·.part k z) (h σ)
  --> this : Vec.part ((number σ fun x => 1) u) k z = Vec.part (n σ • u) k z
  simpa only [number, part_total u ((Bounded.const (X := Space) 1).onSpin σ), onSpin, mul_one, part_smul] using this
theorem Has.vac_zero (h : Has n u) {σ} (l : n σ ≠ 0) : vac u = 0 := by
  have := h.part σ 0 Fin.elim0; rw [vac_eq] at this; /-> this : (∑ j, if j.elim0.1.spin = σ then 1 else 0) * vac u = n σ * vac u -/ simpa [l] using this
theorem Has.ip_vac (h : Has (fun _ => 0) u) (w : Fock) : ip u w = vac u * vac w := by
  rw [ip_eq, FockSpace.inner_eq, tsum_eq_single 0]
  --> ⊢ pairing u w 0 = vac u * vac w
  · simp [pairing, vac_eq, measureReal_def, volume_pi]
  --> ⊢ ∀ (b' : ℕ), b' ≠ 0 → pairing u w b' = 0
  rintro (_ | k) n; /-> n : 0 ≠ 0  ⊢ pairing u w 0 = 0 -/ · exact absurd rfl n
  --> k : ℕ;  n : k + 1 ≠ 0  ⊢ pairing u w (k + 1) = 0
  have this (z) : u.part (k + 1) z = 0 := by
    have := h.part (z 0).1.spin _ z; rw [zero_mul] at this
    --> this : (∑ j, if (z j).1.spin = (z 0).1.spin then 1 else 0) * Vec.part u (k + 1) z = 0
    exact (mul_eq_zero.1 this).resolve_left (sum_pos' (fun _ _ => by positivity) ⟨0, mem_univ _, by simp⟩).ne'
  simp [pairing, this]
theorem vac_cr (σ f u) : vac (cr σ f u) = 0 := congrFun (part_add_zero u (tame_orbital ⟨σ, 0⟩ (rapid_ev f))) _

/-! Raising the spin. -/
def rise {k : ℕ} (F : (Fin k → Label × Space) → ℝ) (z : Fin k → Label × Space) : ℝ :=
  ∑ i, (if (z i).1 = ⟨0, 0⟩ then 1 else 0) * F (update z i (⟨1, 0⟩, (z i).2))
def Rel (u w : Fock) : Prop := ∀ k z, w.part k z = rise (u.part k) z
theorem part_an (σ f) (u : Fock) (k z) : (an σ f u).part k z = ∫ y, ev f y * u.part (k + 1) (Fin.cons (⟨σ, 0⟩, y) z) := by
  rw [an_eq, destroy, part_remove u (tame_orbital _ (rapid_ev f)), lower, integral_tag (volume_label _)]
theorem Rel.an (h : Rel u w) (σ f) : Rel (an σ f u) (an σ f w - dl σ 0 • an 1 f u) := fun k z => by
  --> ⊢ Vec.part (((My.an σ) f) w - dl σ 0 • ((My.an 1) f) u) k z = rise (Vec.part (((My.an σ) f) u) k) z
  have I (l : Label) (z) : Integrable fun y => ev f y * u.part (k + 1) (Fin.cons (l, y) z) :=
    ((tame (rapid_ev f)).mul (((u.tame _).slice z).comp (e := fun y : Space => (l, y)) (by fun_prop))).2
  simp only [part_sub, part_smul, part_an, h _ _, rise, ← integral_const_mul]
  rw [sub_eq_iff_eq_add', ← integral_finsetSum _ fun i _ => (I _ _).const_mul _, ← integral_add ((I _ _).const_mul _) (integrable_finsetSum _ fun i _ => (I _ _).const_mul _)]
  congr 1; ext y; rw [Fin.sum_univ_succ, mul_add, mul_sum]
  --> y : Space  ⊢ (long)
  simp only [Fin.cons_zero, Fin.cons_succ, Fin.update_cons_zero, Fin.cons_update, Label.mk.injEq, and_true, dl, mul_left_comm (ev f y)]
theorem rel_embed {N up} {ψ : Config N → ℝ} (hψ : Rapid ψ) (h : PureSpin up ψ) : Rel (embed up ψ) 0 := …  -- left out, as it's proved elsewhere
theorem embed_lin {N up} {f g : Config N → ℝ} (hf : Rapid f) (hg : Rapid g) (t : ℝ) : embed up (t • f + g) = t • embed up f + embed up g := by
  ext k z
  simp only [embed, part_add, part_smul, part_place (tame hf), part_place (tame hg), part_place (tame (show Rapid (t • f + g) from (hf.const_mul t).add hg))]
  rcases ne_or_eq k N with e | rfl
  · simp [e]
  simp only [Pi.single_eq_same, alt, withSpin, tag, mul_sum, ← sum_add_distrib, Pi.add_apply, Pi.smul_apply, smul_eq_mul]
  exact sum_congr rfl fun _ _ => by ring

/-- The functionals that empty some of the first `M` orbitals and find the vacuum. -/
inductive Str (M : ℕ) (φ : ℕ → TF) : (Fock →ₗ[ℝ] ℝ) → Prop
  | vac : Str M φ vac
  | an {l σ p} : Str M φ l → σ < 2 → p < M → Str M φ (l ∘ₗ My.an σ (φ p))
  | lin {l k} (s t : ℝ) : Str M φ l → Str M φ k → Str M φ (s • l + t • k)
variable {M : ℕ} {φ : ℕ → TF} {l : Fock →ₗ[ℝ] ℝ}
theorem Str.cr (h : Str M φ l) (τ f) : Str M φ (l ∘ₗ cr τ f) := by
  induction h with
  --> ⊢ Str M φ (My.vac ∘ₗ (My.cr τ) f)
  | vac => convert Str.lin 0 0 .vac .vac (M := M) (φ := φ); ext; /-> x✝ : Fock  ⊢ (My.vac ∘ₗ (My.cr τ) f) x✝ = (0 • My.vac + 0 • My.vac) x✝ -/ simp [vac_cr]
  | @an l σ p h a b ih =>
    --> σ p : ℕ;  a : σ < 2;  b : p < M;  ih : Str M φ (l ∘ₗ (My.cr τ) f)
    --> ⊢ Str M φ ((l ∘ₗ (My.an σ) (φ p)) ∘ₗ (My.cr τ) f)
    convert Str.lin (if σ = τ then ov (φ p) f else 0) (-1) h (ih.an a b) using 1
    --> ⊢ (l ∘ₗ (My.an σ) (φ p)) ∘ₗ (My.cr τ) f = (if σ = τ then (ov (φ p)) f else 0) • l + -1 • (l ∘ₗ (My.cr τ) f) ∘ₗ (My.an σ) (φ p)
    ext u; simp only [LinearMap.comp_apply, an_cr, map_sub, map_smul, LinearMap.add_apply, LinearMap.smul_apply, smul_eq_mul]; /-> u : Fock  ⊢ (if σ = τ then (ov (φ p)) f else 0) * l u - l (((My.cr τ) f) (((My.an σ) (φ p)) u)) = (if σ = τ then (ov (φ p)) f else 0) * l u + -1 * l (((My.cr τ) f) (((My.an σ) (φ p)) u)) -/ ring
  --> s t : ℝ;  a✝¹ : Str M φ l✝;  a✝ : Str M φ k✝;  a : Str M φ (l✝ ∘ₗ (My.cr τ) f)
  --> b : Str M φ (k✝ ∘ₗ (My.cr τ) f)  ⊢ Str M φ ((s • l✝ + t • k✝) ∘ₗ (My.cr τ) f)
  | lin s t _ _ a b => exact .lin s t a b
theorem Str.spin (o : ON M φ) (h : Str M φ l) (r : Rel u w) : ∑ p ∈ range M, l (My.cr 0 (φ p) (My.an 1 (φ p) u)) = l w := by
  induction h generalizing u w with
  --> ⊢ ∑ p ∈ range M, My.vac (((My.cr 0) (φ p)) (((My.an 1) (φ p)) u)) = My.vac w
  | vac => simp only [vac_cr, sum_const_zero]; rw [← vac_eq w Fin.elim0, r]; /-> ⊢ 0 = rise (Vec.part u 0) Fin.elim0 -/ rfl
  | @an l σ p h a b ih =>
    --> σ p : ℕ;  a : σ < 2;  b : p < M
    --> ih : ∀ {u w : Fock}, Rel u w → ∑ p ∈ range M, l (((My.cr 0) (φ p)) (((My.an 1) (φ p)) u)) = l w
    --> ⊢ ∑ p_1 ∈ range M, (l ∘ₗ (My.an σ) (φ p)) (((My.cr 0) (φ p_1)) (((My.an 1) (φ p_1)) u)) = (l ∘ₗ (My.an σ) (φ p)) w
    have := ih (r.an σ (φ p))
    --> this : ∑ p_1 ∈ range M, l (((My.cr 0) (φ p_1)) (((My.an 1) (φ p_1)) (((My.an σ) (φ p)) u))) = l (((My.an σ) (φ p)) w - dl σ 0 • ((My.an 1) (φ p)) u)
    rw [map_sub, eq_sub_iff_add_eq] at this
    --> this : … + l (dl σ 0 • ((My.an 1) (φ p)) u) = l (((My.an σ) (φ p)) w)
    rw [LinearMap.comp_apply, ← this, sumc (g := fun q => l (My.cr 0 (φ q) (My.an 1 (φ q) (My.an σ (φ p) u))) + if p = q then l (dl σ 0 • My.an 1 (φ q) u) else 0), sum_add_distrib, sum_ite_eq, if_pos (mem_range.2 b)]
    --> ⊢ ∀ i < M, (l ∘ₗ (My.an σ) (φ p)) (((My.cr 0) (φ i)) (((My.an 1) (φ i)) u)) = l (((My.cr 0) (φ i)) (((My.an 1) (φ i)) (((My.an σ) (φ p)) u))) + if p = i then l (dl σ 0 • ((My.an 1) (φ i)) u) else 0
    intro q hq
    --> q : ℕ;  hq : q < M
    --> ⊢ (l ∘ₗ (My.an σ) (φ p)) (((My.cr 0) (φ q)) (((My.an 1) (φ q)) u)) = l (((My.cr 0) (φ q)) (((My.an 1) (φ q)) (((My.an σ) (φ p)) u))) + if p = q then l (dl σ 0 • ((My.an 1) (φ q)) u) else 0
    rw [LinearMap.comp_apply, an_cr, o p b q hq, an_an, map_neg, sub_neg_eq_add, map_add, add_comm, dl]; congr 1
    --> ⊢ l ((if σ = 0 then if p = q then 1 else 0 else 0) • ((My.an 1) (φ q)) u) = if p = q then l ((if σ = 0 then 1 else 0) • ((My.an 1) (φ q)) u) else 0
    split_ifs <;> simp
  --> s t : ℝ;  a✝¹ : Str M φ l✝;  a✝ : Str M φ k✝
  --> a : ∀ {u w : Fock}, Rel u w → ∑ p ∈ range M, l✝ (((My.cr 0) (φ p)) (((My.an 1) (φ p)) u)) = l✝ w
  --> b : ∀ {u w : Fock}, Rel u w → ∑ p ∈ range M, k✝ (((My.cr 0) (φ p)) (((My.an 1) (φ p)) u)) = k✝ w
  --> ⊢ ∑ p ∈ range M, (s • l✝ + t • k✝) (((My.cr 0) (φ p)) (((My.an 1) (φ p)) u)) = (s • l✝ + t • k✝) w
  | lin s t _ _ a b => simp only [LinearMap.add_apply, LinearMap.smul_apply, sum_add_distrib, ← smul_sum, a r, b r]
end My
end
end

-- Module Cas
def Cas.Facts : Prop :=
  ((Numerics.«ndet») = ((2 : ℕ) ^ (12 : ℕ))) ∧
  (∀ «p» : ℕ, «p» < (12 : ℕ) → (∀ «D» : ℕ, «D» < (Numerics.«ndet») → (((Numerics.«flip» «p» «D») < (Numerics.«ndet»)) ∧ (((Numerics.«flip» «p» (Numerics.«flip» «p» «D»)) = «D») ∧ ((∀ «q» : ℕ, «q» < (12 : ℕ) → ((Numerics.«bit» … (the rest restates the numerics in Lean)
section
set_option maxHeartbeats 100000
noncomputable section
namespace My
open QM Real Finset Numerics QM.Fock Function

def msp (k : ℕ) : ℕ := if k < 12 then k / 6 else k % 2
def mor (k : ℕ) : ℕ := if k < 12 then k % 6 + 1 else if k < 14 then 0 else k / 2
def ma (k : ℕ) : Module.End ℝ Fock := an (msp k) (orb (mor k))
def mc (k : ℕ) : Module.End ℝ Fock := cr (msp k) (orb (mor k))
theorem orb_ON (h : Prim.Facts) {m} (l : m ≤ norb) : ON m orb := fun _ hp _ hq => orb_on h (by omega) (by omega)
theorem mode_lt {k} (h : k < 34) : msp k < 2 ∧ mor k < 17 := by unfold msp mor; /-> ⊢ (if k < 12 then k / 6 else k % 2) < 2 ∧ (if k < 12 then k % 6 + 1 else if k < 14 then 0 else k / 2) < 17 -/ split_ifs <;> omega
theorem mcar (h : Prim.Facts) : CAR (range 34) ma mc := ⟨fun _ _ _ => ip_cr .., fun _ _ _ => an_an .., fun i hi j hj u => by
  --> ⊢ (ma i) ((mc j) u) = dl i j • u - (mc j) ((ma i) u)
  rw [ma, mc, an_cr, orb_ON h (m := 17) (le_max_left _ _) _ (mode_lt (mem_range.1 hi)).2 _ (mode_lt (mem_range.1 hj)).2, ← ite_and, dl]
  --> ⊢ (if msp i = msp j ∧ mor i = mor j then 1 else 0) • u - ((cr (msp j)) (orb (mor j))) (((an (msp i)) (orb (mor i))) u) = (if i = j then 1 else 0) • u - ((cr (msp j)) (orb (mor j))) (((an (msp i)) (orb (mor i))) u)
  congr 3; apply propext; unfold msp mor; /-> ⊢ (((if i < 12 then i / 6 else i % 2) = if j < 12 then j / 6 else j % 2) ∧ (if i < 12 then i % 6 + 1 else if i < 14 then 0 else i / 2) = if j < 12 then j % 6 + 1 else if j < 14 then 0 else j / 2) ↔ i = j -/ split_ifs <;> (try simp only [and_false, and_true, false_iff]) <;> omega⟩
theorem mode_val {s p} (hs : s < 2) (hp : p < 6) : msp (6 * s + p) = s ∧ mor (6 * s + p) = p + 1 := by unfold msp mor; /-> ⊢ (if 6 * s + p < 12 then (6 * s + p) / 6 else (6 * s + p) % 2) = s ∧ (if 6 * s + p < 12 then (6 * s + p) % 6 + 1 else if 6 * s + p < 14 then 0 else (6 * s + p) / 2) = p + 1 -/ split_ifs <;> omega
def VV (D : ℕ) : Module.End ℝ Fock := occ ma mc 0 (bt D) 12
def CC (B : ℕ → ℕ) : Module.End ℝ Fock := occ ma mc 12 B 22
theorem has_occ {n u} (h : Has n u) (o B k) : Has (fun σ => n σ - (∑ q ∈ range k, if B q = 1 ∧ msp (o + q) = σ then 1 else 0 : ℕ)) (occ ma mc o B k u) := by
  induction k generalizing n u with
  --> ⊢ Has (fun σ => n σ - ↑(∑ q ∈ range 0, if B q = 1 ∧ msp (o + q) = σ then 1 else 0)) ((occ ma mc o B 0) u)
  | zero => simpa [occ] using h
  | succ k ih =>
    --> ih : ∀ {n : ℕ → ℝ} {u : Fock}, Has n u → Has (fun σ => n σ - ↑(∑ q ∈ range k, if B q = 1 ∧ msp (o + q) = σ then 1 else 0)) ((occ ma mc o B k) u)
    --> ⊢ Has (fun σ => n σ - ↑(∑ q ∈ range (k + 1), …)) ((occ ma mc o B (k + 1)) u)
    rw [occ_succ]; split_ifs with e <;> intro σ
    --> e : B k = 1;  σ : ℕ
    --> ⊢ (number σ fun x => 1) ((occ ma mc o B k) ((ma (o + k)) u)) = … σ • (occ ma mc o B k) ((ma (o + k)) u)
    · refine (ih (h.an _ _) σ).trans (congrArg (· • _) ?_); simp only [sum_range_succ, e, true_and, dl]; push_cast; /-> ⊢ ((n σ - if msp (o + k) = σ then 1 else 0) - ∑ x ∈ range k, if B x = 1 ∧ msp (o + x) = σ then 1 else 0) = n σ - ((∑ x ∈ range k, if B x = 1 ∧ msp (o + x) = σ then 1 else 0) + if msp (o + k) = σ then 1 else 0) -/ ring
    --> e : ¬B k = 1;  σ : ℕ
    --> ⊢ (number σ fun x => 1) ((occ ma mc o B k) ((ma (o + k)) ((mc (o + k)) u))) = … σ • (occ ma mc o B k) ((ma (o + k)) ((mc (o + k)) u))
    · refine (ih ((h.cr _ _).an _ _) σ).trans (congrArg (· • _) ?_); simp only [sum_range_succ, e, false_and, if_false]; push_cast; /-> ⊢ (n σ + dl (msp (o + k)) σ - dl (msp (o + k)) σ - ∑ x ∈ range k, if B x = 1 ∧ msp (o + x) = σ then 1 else 0) = n σ - ((∑ x ∈ range k, if B x = 1 ∧ msp (o + x) = σ then 1 else 0) + 0) -/ ring
theorem str_occ {l} (h : Str 17 orb l) {o k} (B) (le : o + k ≤ 34) : Str 17 orb (l ∘ₗ occ ma mc o B k) := by
  induction k with
  --> le : o + 0 ≤ 34  ⊢ Str 17 orb (l ∘ₗ occ ma mc o B 0)
  | zero => exact h
  | succ k ih =>
    --> ih : o + k ≤ 34 → Str 17 orb (l ∘ₗ occ ma mc o B k);  le : o + (k + 1) ≤ 34
    --> ⊢ Str 17 orb (l ∘ₗ occ ma mc o B (k + 1))
    have m := mode_lt (k := o + k) (by omega)
    --> m : msp (o + k) < 2 ∧ mor (o + k) < 17
    have := (ih (by omega)).an m.1 m.2
    --> this : Str 17 orb ((l ∘ₗ occ ma mc o B k) ∘ₗ (an (msp (o + k))) (orb (mor (o + k))))
    rw [occ]; split; /-> h✝ : B k = 1  ⊢ Str 17 orb (l ∘ₗ occ ma mc o B k ∘ₗ ma (o + k)) -/ exacts [this, this.cr _ _]
def O0 (r : ℕ) (u : Fock) : ℝ := casC r * ip u u + ∑ p ∈ range 6, ∑ q ∈ range 6, casH r p q * ∑ s ∈ range 2, ip (ma (6 * s + p) u) (ma (6 * s + q) u) +
  ∑ p ∈ range 6, ∑ q ∈ range 6, ∑ s ∈ range 2, ∑ t ∈ range 2, ∑ x ∈ range 6, ∑ y ∈ range 6, casW r p q x y * ip (ma (6 * t + q) (ma (6 * s + p) u)) (ma (6 * t + y) (ma (6 * s + x) u))
theorem O0_sum {ι} (I : Finset ι) (r u) (F0 : ι → ℝ) (F1 : ℕ → ℕ → ι → ℝ) (F2 : ℕ → ℕ → ℕ → ℕ → ι → ℝ) (h0 : ip u u = ∑ i ∈ I, F0 i)
    (h1 : ∀ p < 12, ∀ q < 12, ip (ma p u) (ma q u) = ∑ i ∈ I, F1 p q i)
    (h2 : ∀ p < 12, ∀ q < 12, ∀ x < 12, ∀ y < 12, ip (ma q (ma p u)) (ma y (ma x u)) = ∑ i ∈ I, F2 p q x y i) :
    O0 r u = ∑ i ∈ I, (casC r * F0 i + ∑ p ∈ range 6, ∑ q ∈ range 6, ∑ s ∈ range 2, casH r p q * F1 (6 * s + p) (6 * s + q) i +
      ∑ p ∈ range 6, ∑ q ∈ range 6, ∑ s ∈ range 2, ∑ t ∈ range 2, ∑ x ∈ range 6, ∑ y ∈ range 6, casW r p q x y * F2 (6 * s + p) (6 * t + q) (6 * s + x) (6 * t + y) i) := by
  rw [sum_add_distrib, sum_add_distrib, O0, h0, mul_sum]; simp only [sum_comm (s := I)]
  refine congrArg₂ _ (congrArg _ (sumc fun p _ => sumc fun q _ => ?_)) (sumc fun p _ => sumc fun q _ => sumc fun s _ => sumc fun t _ => sumc fun x _ => sumc fun y _ => ?_)
  --> p : ℕ;  x✝¹ : p < 6;  q : ℕ;  x✝ : q < 6
  --> ⊢ casH r p q * ∑ s ∈ range 2, (ip ((ma (6 * s + p)) u)) ((ma (6 * s + q)) u) = ∑ y ∈ range 2, ∑ x ∈ I, casH r p q * F1 (6 * y + p) (6 * y + q) x
  · rw [mul_sum]; /-> ⊢ ∑ i ∈ range 2, casH r p q * (ip ((ma (6 * i + p)) u)) ((ma (6 * i + q)) u) = … -/ exact sumc fun s _ => by rw [h1 _ (by omega) _ (by omega), mul_sum]
  --> p : ℕ;  x✝⁵ : p < 6;  q : ℕ;  x✝⁴ : q < 6;  s : ℕ;  x✝³ : s < 2;  t : ℕ;  x✝² : t < 2;  x : ℕ
  --> x✝¹ : x < 6;  y : ℕ;  x✝ : y < 6
  --> ⊢ casW r p q x y * (ip ((ma (6 * t + q)) ((ma (6 * s + p)) u))) ((ma (6 * t + y)) ((ma (6 * s + x)) u)) = ∑ x_1 ∈ I, casW r p q x y * F2 (6 * s + p) (6 * t + q) (6 * s + x) (6 * t + y) x_1
  · rw [h2 _ (by omega) _ (by omega) _ (by omega) _ (by omega), mul_sum]
def amp (B : ℕ → ℕ) (D : ℕ) : Fock →ₗ[ℝ] ℝ := (vac ∘ₗ VV D) ∘ₗ CC B
theorem amp_apply (B D u) : amp B D u = vac (VV D (CC B u)) := by rw [amp, LinearMap.comp_apply, LinearMap.comp_apply]
def Bc (k : ℕ) (i : ℕ) : ℕ := if i < 2 ∨ i = k then 1 else 0
def cond (k : ℕ) : Fock →ₗ[ℝ] ℝ := ∑ m ∈ range (detN (if conJ k = 0 then 31 else 24)), conV k m • amp (Bc (2 * conJ k)) (detE (if conJ k = 0 then 31 else 24) m)
attribute [local irreducible] occ

variable (hP : Prim.Facts)
include hP
theorem CC_comm (B) : ∃ e : ℝ, e * e = 1 ∧ ∀ p < 12, ∀ u, ma p (CC B u) = e • CC B (ma p u) ∧ mc p (CC B u) = e • CC B (mc p u) := by
  have c := mcar hP
  --> c : CAR (range 34) ma mc
  have k {i j : ℕ} (hi : i < 34) (hj : j < 34) (n : i ≠ j) (u) : ma i (mc j u) = -mc j (ma i u) := by
    rw [c.ac i (mem_range.2 hi) j (mem_range.2 hj), dl, if_neg n, zero_smul, zero_sub]
  refine ⟨_, ?_, fun p hp u => ⟨occ_other _ (fun q hq u => ⟨c.aa _ _ _, k (by omega) (by omega) (by omega) u⟩) u,
    occ_other _ (fun q hq u => ⟨by rw [k (by omega) (by omega) (by omega), neg_neg], create_create ..⟩) u⟩⟩
  --> ⊢ ((∏ q ∈ range 22, if B q = 1 then -1 else 1) * ∏ q ∈ range 22, if B q = 1 then -1 else 1) = 1
  rw [← prod_mul_distrib]; /-> ⊢ (∏ x ∈ range 22, (if B x = 1 then -1 else 1) * if B x = 1 then -1 else 1) = 1 -/ exact prod_eq_one fun _ _ => by split <;> simp
theorem CC_sum : ∃ n, ∀ u w, ip u w = ∑ E ∈ range n, ip (CC (bt E) u) (CC (bt E) w) := ⟨_, fun u w => (occ_sum (mcar hP) le_rfl u w).symm⟩
variable (h : Cas.Facts)
include h
theorem VV_sum (u w) : ip u w = ∑ D ∈ range ndet, ip (VV D u) (VV D w) := by rw [h.1]; /-> ⊢ (ip u) w = ∑ D ∈ range (2 ^ 12), (ip ((VV D) u)) ((VV D) w) -/ exact (occ_sum (mcar hP) (by omega) u w).symm
theorem VV_ac {p D} (hp : p < 12) (hD : D < ndet) (u) : VV D (ma p u) = sgA p D • VV (Numerics.flip p D) u ∧ VV D (mc p u) = sgC p D • VV (Numerics.flip p D) u := by
  have a := occ_an (mcar hP) (o := 0) (B := bt D) (by omega) hp u
  --> a : (occ ma mc 0 (bt D) 12) ((ma (0 + p)) u) = (if bt D p = 1 then 0 else jw (bt D) p 12) • (occ ma mc 0 (update (bt D) p 1) 12) u
  have c := occ_cr (mcar hP) (o := 0) (B := bt D) (fun _ _ _ => create_create ..) (by omega) hp u
  --> c : (occ ma mc 0 (bt D) 12) ((mc (0 + p)) u) = (if bt D p = 1 then jw (bt D) p 12 else 0) • (occ ma mc 0 (update (bt D) p 0) 12) u
  have b : bit = bt := rfl
  have j : jwn D p = jw (bt D) p 12 := rfl
  have e : VV (Numerics.flip p D) = occ ma mc 0 (update (bt D) p (1 - bt D p)) 12 := occ_congr fun q hq => by rw [update_apply]; /-> q : ℕ;  hq : q < 12  ⊢ bt (Numerics.flip p D) q = if q = p then 1 - bt D p else bt D q -/ exact (h.2.1 p hp D hD).2.2.1 q hq
  rw [zero_add] at a c; rw [e, VV, a, c, sgA, sgC, b, j]
  --> a : (occ ma mc 0 (bt D) 12) ((ma p) u) = …;  c : (occ ma mc 0 (bt D) 12) ((mc p) u) = …
  --> ⊢ (if bt D p = 1 then 0 else jw (bt D) p 12) • (occ ma mc 0 (update (bt D) p 1) 12) u = (if bt D p = 1 then 0 else jw (bt D) p 12) • (occ ma mc 0 (update (bt D) p (1 - bt D p)) 12) u ∧ (if bt D p = 1 then jw (bt D) p 12 else 0) • (occ ma mc 0 (update (bt D) p 0) 12) u = (if bt D p = 1 then jw (bt D) p 12 else 0) • (occ ma mc 0 (update (bt D) p (1 - bt D p)) 12) u
  have two : bt D p = 0 ∨ bt D p = 1 := Nat.mod_two_eq_zero_or_one _
  rcases two with z | z <;> simp only [z, zero_ne_one, ↓reduceIte, zero_smul, Nat.reduceSub, and_self]
theorem O0_mat (r u) : O0 r u = ∑ D ∈ range ndet, ∑ E ∈ range ndet, casOp r D E * ip (VV D u) (VV E u) := by
  have f {p D : ℕ} (hp : p < 12) (hD : D < ndet) := h.2.1 p hp D hD
  --> f : ∀ {p D : ℕ}, p < 12 → D < ndet → Numerics.flip p D < ndet ∧ Numerics.flip p (Numerics.flip p D) = D ∧ (∀ q < 12, bit (Numerics.flip p D) q = if q = p then 1 - bit D p else bit D q) ∧ (bit D p = 1 ∨ detB (Numerics.flip p D) = detB D + (7 - 6 * (p / 6)))
  have k {x y : Fock} {α β : ℕ → ℝ} {s t : ℕ → ℕ} (hs : ∀ D < ndet, s D < ndet) (hx : ∀ K < ndet, VV K x = ∑ D ∈ range ndet, (if s D = K then α D else 0) • VV D u)
      (hy : ∀ K < ndet, VV K y = ∑ D ∈ range ndet, (if t D = K then β D else 0) • VV D u) :
      ip x y = ∑ i ∈ range ndet ×ˢ range ndet, (if s i.1 = t i.2 then α i.1 * β i.2 else 0) * ip (VV i.1 u) (VV i.2 u) := by
    rw [VV_sum hP h, sumc fun K hK => by rw [hx K hK, hy K hK, bil_sum], sum_product, sum_comm]; refine sumc fun D hD => ?_
    --> D : ℕ;  hD : D < ndet
    --> ⊢ (∑ x ∈ range ndet, ∑ j ∈ range ndet, (if s D = x then α D else 0) * (ip ((VV D) u)) ((VV j) u) * if t j = x then β j else 0) = ∑ y ∈ range ndet, (if s (D, y).1 = t (D, y).2 then α (D, y).1 * β (D, y).2 else 0) * (ip ((VV (D, y).1) u)) ((VV (D, y).2) u)
    rw [sum_comm]; refine sumc fun E _ => ?_
    --> E : ℕ;  x✝ : E < ndet
    --> ⊢ (∑ x ∈ range ndet, (if s D = x then α D else 0) * (ip ((VV D) u)) ((VV E) u) * if t E = x then β E else 0) = (if s (D, E).1 = t (D, E).2 then α (D, E).1 * β (D, E).2 else 0) * (ip ((VV (D, E).1) u)) ((VV (D, E).2) u)
    rw [sum_eq_single_of_mem (s D) (mem_range.2 (hs D hD)) fun K _ n => by rw [if_neg n.symm, zero_mul, zero_mul], if_pos rfl]
    --> ⊢ (α D * (ip ((VV D) u)) ((VV E) u) * if t E = s D then β E else 0) = …
    simp only [eq_comm (a := t E)]; /-> ⊢ (α D * (ip ((VV D) u)) ((VV E) u) * if s D = t E then β E else 0) = (if s D = t E then α D * β E else 0) * (ip ((VV D) u)) ((VV E) u) -/ split <;> ring
  have a {p : ℕ} (hp : p < 12) (K : ℕ) (hK : K < ndet) : VV K (ma p u) = ∑ D ∈ range ndet, (if Numerics.flip p D = K then sgA p (Numerics.flip p D) else 0) • VV D u := by
    rw [sum_eq_single_of_mem _ (mem_range.2 (f hp hK).1) fun D hD n => by rw [if_neg fun e => n (by rw [← e, (f hp (mem_range.1 hD)).2.1]), zero_smul],
      (f hp hK).2.1, if_pos rfl, (VV_ac hP h hp hK u).1]
  have b {p q : ℕ} (hp : p < 12) (hq : q < 12) (K : ℕ) (hK : K < ndet) : VV K (ma q (ma p u)) = ∑ D ∈ range ndet, (if Numerics.flip q (Numerics.flip p D) = K then sg2 p q D else 0) • VV D u := by
    have hL := (f hq hK).1
    --> hL : Numerics.flip q K < ndet
    rw [sum_eq_single_of_mem _ (mem_range.2 (f hp hL).1) fun D hD n => by
        --> D : ℕ;  hD : D ∈ range ndet;  n : D ≠ Numerics.flip p (Numerics.flip q K)
        --> ⊢ (if Numerics.flip q (Numerics.flip p D) = K then sg2 p q D else 0) • (VV D) u = 0
        rw [if_neg fun e => n (by rw [← e, (f hq (f hp (mem_range.1 hD)).1).2.1, (f hp (mem_range.1 hD)).2.1]), zero_smul],
      sg2, (f hp hL).2.1, (f hq hK).2.1, if_pos rfl, (VV_ac hP h hq hK _).1, (VV_ac hP h hp hL u).1, mul_smul]
  rw [O0_sum (range ndet ×ˢ range ndet) r u (fun i => (if i.1 = i.2 then 1 else 0) * ip (VV i.1 u) (VV i.2 u)) _ _
    (by rw [VV_sum hP h, sum_product]; /-> ⊢ ∑ D ∈ range ndet, (ip ((VV D) u)) ((VV D) u) = ∑ x ∈ range ndet, ∑ y ∈ range ndet, (if (x, y).1 = (x, y).2 then 1 else 0) * (ip ((VV (x, y).1) u)) ((VV (x, y).2) u) -/ exact sumc fun D hD => by simp only [ite_mul, one_mul, zero_mul, sum_ite_eq, mem_range, hD, if_true])
    (fun p hp q hq => k (fun D hD => (f hp hD).1) (a hp) (a hq))
    (fun p hp q hq x hx y hy => k (fun D hD => (f hq (f hp hD).1).1) (b hp hq) (b hx hy)), sum_product]
  refine sumc fun D _ => sumc fun E _ => ?_
  --> D : ℕ;  x✝¹ : D < ndet;  E : ℕ;  x✝ : E < ndet  ⊢ (long)
  simp only [← mul_assoc _ _ (ip _ _), ← sum_mul, ← add_mul]; simp only [mul_ite, mul_zero, mul_one, casOp]
  refine congrArg (· * _) (congrArg _ (sumc fun p _ => sumc fun q _ => sumc fun s _ => sumc fun t _ => (ite_eq_right_iff.2 fun z => ?_).symm))
  --> p : ℕ;  x✝³ : p < 6;  q : ℕ;  x✝² : q < 6;  s : ℕ;  x✝¹ : s < 2;  t : ℕ;  x✝ : t < 2
  --> z : sg2 (6 * s + p) (6 * t + q) D = 0
  --> ⊢ 0 = ∑ x ∈ range 6, ∑ x_1 ∈ range 6, if Numerics.flip (6 * t + q) (Numerics.flip (6 * s + p) D) = Numerics.flip (6 * t + x_1) (Numerics.flip (6 * s + x) E) then casW r p q x x_1 * (sg2 (6 * s + p) (6 * t + q) D * sg2 (6 * s + x) (6 * t + x_1) E) else 0
  simp only [z, zero_mul, mul_zero, ite_self, sum_const_zero]
omit hP in
theorem casOp_zero {r D E} (hD : D < ndet) (hE : E < ndet) (n : detB D ≠ detB E) : casOp r D E = 0 := by
  have f {p D : ℕ} (hp : p < 12) (hD : D < ndet) := h.2.1 p hp D hD
  --> f : ∀ {p D : ℕ}, p < 12 → D < ndet → Numerics.flip p D < ndet ∧ Numerics.flip p (Numerics.flip p D) = D ∧ (∀ q < 12, bit (Numerics.flip p D) q = if q = p then 1 - bit D p else bit D q) ∧ (bit D p = 1 ∨ detB (Numerics.flip p D) = detB D + (7 - 6 * (p / 6)))
  have a {s p D : ℕ} (hs : s < 2) (hp : p < 6) (hD : D < ndet) (z : sgA (6 * s + p) (Numerics.flip (6 * s + p) D) ≠ 0) :
      Numerics.flip (6 * s + p) D < ndet ∧ detB D = detB (Numerics.flip (6 * s + p) D) + (7 - 6 * s) := by
    have l : 6 * s + p < 12 := by omega
    have := (f l (f l hD).1).2.2.2.resolve_left fun e => z (if_pos e)
    --> this : detB (Numerics.flip (6 * s + p) (Numerics.flip (6 * s + p) D)) = detB (Numerics.flip (6 * s + p) D) + (7 - 6 * ((6 * s + p) / 6))
    rw [(f l hD).2.1] at this; /-> this : detB D = detB (Numerics.flip (6 * s + p) D) + (7 - 6 * ((6 * s + p) / 6)) -/ exact ⟨(f l hD).1, by omega⟩
  rw [casOp, if_neg fun e => n (congrArg _ e), zero_add, sumz, sumz, add_zero]
  --> ⊢ ∀ i < 6, (∑ q ∈ range 6, ∑ s ∈ range 2, ∑ t ∈ range 2, if sg2 (6 * s + i) (6 * t + q) D = 0 then 0 else ∑ u ∈ range 6, ∑ v ∈ range 6, if Numerics.flip (6 * t + q) (Numerics.flip (6 * s + i) D) = Numerics.flip (6 * t + v) (Numerics.flip (6 * s + u) E) then casW r i q u v * (sg2 (6 * s + i) (6 * t + q) D * sg2 (6 * s + u) (6 * t + v) E) else 0) = 0
  · refine fun p hp => sumz fun q hq => sumz fun s hs => sumz fun t ht => ite_eq_left_iff.2 fun z => sumz fun x hx => sumz fun y hy => ite_eq_right_iff.2 fun e =>
      mul_eq_zero_of_right _ (mul_eq_zero_of_right _ (by_contra fun w => n ?_))
    --> p : ℕ;  hp : p < 6;  q : ℕ;  hq : q < 6;  s : ℕ;  hs : s < 2;  t : ℕ;  ht : t < 2
    --> z : ¬sg2 (6 * s + p) (6 * t + q) D = 0;  x : ℕ;  hx : x < 6;  y : ℕ;  hy : y < 6
    --> e : Numerics.flip (6 * t + q) (Numerics.flip (6 * s + p) D) = Numerics.flip (6 * t + y) (Numerics.flip (6 * s + x) E)
    --> w : ¬sg2 (6 * s + x) (6 * t + y) E = 0  ⊢ detB D = detB E
    have A := a hs hp hD (right_ne_zero_of_mul z); have B := a hs hx hE (right_ne_zero_of_mul w)
    --> A : Numerics.flip (6 * s + p) D < ndet ∧ detB D = detB (Numerics.flip (6 * s + p) D) + (7 - 6 * s)
    --> B : Numerics.flip (6 * s + x) E < ndet ∧ detB E = detB (Numerics.flip (6 * s + x) E) + (7 - 6 * s)
    rw [A.2, B.2, (a ht hq A.1 (left_ne_zero_of_mul z)).2, (a ht hy B.1 (left_ne_zero_of_mul w)).2, e]
  --> ⊢ ∀ i < 6, (∑ q ∈ range 6, ∑ s ∈ range 2, if Numerics.flip (6 * s + i) D = Numerics.flip (6 * s + q) E then casH r i q * (sgA (6 * s + i) (Numerics.flip (6 * s + i) D) * sgA (6 * s + q) (Numerics.flip (6 * s + q) E)) else 0) = 0
  · refine fun p hp => sumz fun q hq => sumz fun s hs => ite_eq_right_iff.2 fun e => mul_eq_zero_of_right _ (by_contra fun w => n ?_)
    --> p : ℕ;  hp : p < 6;  q : ℕ;  hq : q < 6;  s : ℕ;  hs : s < 2
    --> e : Numerics.flip (6 * s + p) D = Numerics.flip (6 * s + q) E
    --> w : ¬sgA (6 * s + p) (Numerics.flip (6 * s + p) D) * sgA (6 * s + q) (Numerics.flip (6 * s + q) E) = 0
    --> ⊢ detB D = detB E
    rw [(a hs hp hD (left_ne_zero_of_mul w)).2, (a hs hq hE (right_ne_zero_of_mul w)).2, e]
omit hP in
theorem sum_det (F : ℕ → ℝ) : ∑ D ∈ range ndet, F D = ∑ b ∈ range 49, ∑ m ∈ range (detN b), F (detE b m) := by
  rw [sum_sigma']; refine sum_nbij' (fun D => ⟨detB D, detI D⟩) (fun i => detE i.1 i.2) ?_ ?_ ?_ ?_ ?_ <;> simp only [mem_sigma, mem_range]
  --> ⊢ ∀ a < ndet, detB a < 49 ∧ detI a < detN (detB a)
  · intro D hD; have := h.2.2.1 D hD; /-> D : ℕ;  hD : D < ndet;  this : detC D 0 < 7 ∧ detC D 1 < 7 ∧ detI D < detN (detB D) ∧ detE (detB D) (detI D) = D  ⊢ detB D < 49 ∧ detI D < detN (detB D) -/ exact ⟨by unfold detB; omega, this.2.2.1⟩
  --> ⊢ ∀ (a : (_ : ℕ) × ℕ), a.fst < 49 ∧ a.snd < detN a.fst → detE a.fst a.snd < ndet
  · exact fun i hi => (h.2.2.2.1 _ hi.1 _ hi.2).1
  --> ⊢ ∀ a < ndet, detE (detB a) (detI a) = a
  · exact fun D hD => (h.2.2.1 D hD).2.2.2
  --> ⊢ ∀ (a : (_ : ℕ) × ℕ), a.fst < 49 ∧ a.snd < detN a.fst → ⟨detB (detE a.fst a.snd), detI (detE a.fst a.snd)⟩ = a
  · intro i hi; obtain ⟨-, a, b⟩ := h.2.2.2.1 _ hi.1 _ hi.2; /-> i : (_ : ℕ) × ℕ;  hi : i.fst < 49 ∧ i.snd < detN i.fst;  a : detB (detE i.fst i.snd) = i.fst;  b : detI (detE i.fst i.snd) = i.snd  ⊢ ⟨detB (detE i.fst i.snd), detI (detE i.fst i.snd)⟩ = i -/ rw [a, b]
  --> ⊢ ∀ a < ndet, F a = F (detE (detB a) (detI a))
  · intro D hD; /-> D : ℕ;  hD : D < ndet  ⊢ F D = F (detE (detB D) (detI D)) -/ rw [(h.2.2.1 D hD).2.2.2]
omit hP in
theorem sum_det1 {F : ℕ → ℝ} {b} (hb : b < 49) (z : ∀ D < ndet, detB D ≠ b → F D = 0) : ∑ D ∈ range ndet, F D = ∑ m ∈ range (detN b), F (detE b m) := by
  rw [sum_det h]; refine sum_eq_single_of_mem b (mem_range.2 hb) fun c hc n => sumz fun m hm => ?_
  --> c : ℕ;  hc : c ∈ range 49;  n : c ≠ b;  m : ℕ;  hm : m < detN c  ⊢ F (detE c m) = 0
  obtain ⟨a, e, -⟩ := h.2.2.2.1 c (mem_range.1 hc) m hm; /-> a : detE c m < ndet;  e : detB (detE c m) = c -/ exact z _ a (by omega)

theorem spin_rel {u} (r : Rel u 0) {j} (hj : j < 11) : ∃ e : ℝ, (e = 0 ↔ j = 0) ∧ ∀ D < ndet,
    ∑ E ∈ range ndet, splus D E * amp (Bc (2 * j)) E u + e * amp (Bc (2 * j + 1)) D u = 0 := by
  have sp (F : ℕ → ℝ) : ∑ p ∈ range 17, F p = ∑ p ∈ range 6, F (p + 1) + ∑ i ∈ range 11, F (mor (12 + 2 * i)) := by
    simp [sum_range_succ, mor]; /-> ⊢ F 0 + F 1 + F 2 + F 3 + F 4 + F 5 + F 6 + F 7 + F 8 + F 9 + F 10 + F 11 + F 12 + F 13 + F 14 + F 15 + F 16 = F 1 + F 2 + F 3 + F 4 + F 5 + F 6 + (F 0 + F 7 + F 8 + F 9 + F 10 + F 11 + F 12 + F 13 + F 14 + F 15 + F 16) -/ ring
  have nz (B p n) : jw B p n ≠ 0 := prod_ne_zero_iff.2 fun _ _ => by split <;> simp
  refine ⟨if j = 0 then 0 else jw (Bc (2 * j)) (2 * j) 22 * jw (update (Bc (2 * j)) (2 * j) 0) (2 * j + 1) 22, by simp [nz], fun D hD => ?_⟩
  --> D : ℕ;  hD : D < ndet
  --> ⊢ … + (if j = 0 then 0 else jw (Bc (2 * j)) (2 * j) 22 * jw (update (Bc (2 * j)) (2 * j) 0) (2 * j + 1) 22) * (amp (Bc (2 * j + 1)) D) u = 0
  have s := Str.spin (orb_ON hP (le_max_left _ _)) (show Str 17 orb (amp (Bc (2 * j)) D) from str_occ (str_occ .vac _ (by omega)) _ le_rfl) r
  --> s : ∑ p ∈ range 17, (amp (Bc (2 * j)) D) (((cr 0) (orb p)) (((an 1) (orb p)) u)) = (amp (Bc (2 * j)) D) 0
  rw [sp, map_zero] at s
  --> s : ∑ p ∈ range 6, (amp (Bc (2 * j)) D) (((cr 0) (orb (p + 1))) (((an 1) (orb (p + 1))) u)) + ∑ i ∈ range 11, (amp (Bc (2 * j)) D) (((cr 0) (orb (mor (12 + 2 * i)))) (((an 1) (orb (mor (12 + 2 * i)))) u)) = 0
  refine Eq.trans (congrArg₂ _ ?_ ?_) s
  --> ⊢ … = ∑ p ∈ range 6, (amp (Bc (2 * j)) D) (((cr 0) (orb (p + 1))) (((an 1) (orb (p + 1))) u))
  · simp only [splus, sum_mul]; rw [sum_comm]; refine sumc fun p hp => ?_
    --> p : ℕ;  hp : p < 6
    --> ⊢ ∑ x ∈ range ndet, (if Numerics.flip (6 + p) (Numerics.flip p D) = x then sgC p D * sgA (6 + p) (Numerics.flip p D) else 0) * (amp (Bc (2 * j)) x) u = …
    obtain ⟨e, e1, c⟩ := CC_comm hP (Bc (2 * j))
    --> e : ℝ;  e1 : e * e = 1
    --> c : ∀ p < 12, ∀ (u : Fock), (ma p) ((CC (Bc (2 * j))) u) = e • (CC (Bc (2 * j))) ((ma p) u) ∧ (mc p) ((CC (Bc (2 * j))) u) = e • (CC (Bc (2 * j))) ((mc p) u)
    have l := (h.2.1 p (by omega) D hD).1
    --> l : Numerics.flip p D < ndet
    have : CC (Bc (2 * j)) (cr 0 (orb (p + 1)) (an 1 (orb (p + 1)) u)) = mc p (ma (6 + p) (CC (Bc (2 * j)) u)) := by
      have a := mode_val (s := 0) (by omega) hp; have b := mode_val (s := 1) (by omega) hp
      --> a : msp (6 * 0 + p) = 0 ∧ mor (6 * 0 + p) = p + 1;  b : msp (6 * 1 + p) = 1 ∧ mor (6 * 1 + p) = p + 1
      simp only [mul_zero, zero_add, mul_one] at a b
      --> a : msp p = 0 ∧ mor p = p + 1;  b : msp (6 + p) = 1 ∧ mor (6 + p) = p + 1
      rw [(c _ (by omega) _).1, map_smul, (c _ (by omega) _).2, smul_smul, e1, one_smul, mc, ma, a.1, a.2, b.1, b.2]
    rw [amp_apply, this, (VV_ac hP h (by omega) hD _).2, (VV_ac hP h (by omega) l _).1]
    --> ⊢ … = vac (sgC p D • sgA (6 + p) (Numerics.flip p D) • (VV (Numerics.flip (6 + p) (Numerics.flip p D))) ((CC (Bc (2 * j))) u))
    simp only [ite_mul, zero_mul, sum_ite_eq, mem_range, (h.2.1 (6 + p) (by omega) _ l).1, if_true, map_smul, amp_apply, smul_eq_mul, mul_assoc]
  --> ⊢ … = ∑ i ∈ range 11, (amp (Bc (2 * j)) D) (((cr 0) (orb (mor (12 + 2 * i)))) (((an 1) (orb (mor (12 + 2 * i)))) u))
  have k (B : ℕ → ℕ) {i : ℕ} (hi : i < 11) : amp B D (cr 0 (orb (mor (12 + 2 * i))) (an 1 (orb (mor (12 + 2 * i))) u)) =
      (if B (2 * i) = 1 then jw B (2 * i) 22 else 0) * (if B (2 * i + 1) = 1 then 0 else jw (update B (2 * i) 0) (2 * i + 1) 22) * amp (update (update B (2 * i) 0) (2 * i + 1) 1) D u := by
    have : cr 0 (orb (mor (12 + 2 * i))) (an 1 (orb (mor (12 + 2 * i))) u) = mc (12 + 2 * i) (ma (12 + (2 * i + 1)) u) := by
      have : msp (12 + 2 * i) = 0 ∧ msp (12 + (2 * i + 1)) = 1 ∧ mor (12 + (2 * i + 1)) = mor (12 + 2 * i) := by unfold msp mor; /-> ⊢ (if 12 + 2 * i < 12 then (12 + 2 * i) / 6 else (12 + 2 * i) % 2) = 0 ∧ (if 12 + (2 * i + 1) < 12 then (12 + (2 * i + 1)) / 6 else (12 + (2 * i + 1)) % 2) = 1 ∧ (if 12 + (2 * i + 1) < 12 then (12 + (2 * i + 1)) % 6 + 1 else if 12 + (2 * i + 1) < 14 then 0 else (12 + (2 * i + 1)) / 2) = if 12 + 2 * i < 12 then (12 + 2 * i) % 6 + 1 else if 12 + 2 * i < 14 then 0 else (12 + 2 * i) / 2 -/ split_ifs <;> omega
      rw [mc, ma, this.1, this.2.1, this.2.2]
    rw [this, amp_apply, amp_apply, CC, CC, occ_cr (mcar hP) (fun _ _ _ => create_create ..) le_rfl (by omega), occ_an (mcar hP) le_rfl (by omega), update_of_ne (by omega)]
    --> ⊢ vac ((VV D) (… • (if B (2 * i + 1) = 1 then 0 else …) • (occ ma mc 12 … 22) u)) = ((if B (2 * i) = 1 then jw B (2 * i) 22 else 0) * if B (2 * i + 1) = 1 then 0 else jw (update B (2 * i) 0) (2 * i + 1) 22) * vac ((VV D) ((occ ma mc 12 (update (update B (2 * i) 0) (2 * i + 1) 1) 22) u))
    simp only [map_smul, smul_eq_mul, mul_assoc]
  rw [sum_eq_single_of_mem j (mem_range.2 hj) fun i hi n => by
    --> i : ℕ;  hi : i ∈ range 11;  n : i ≠ j
    --> ⊢ (amp (Bc (2 * j)) D) (((cr 0) (orb (mor (12 + 2 * i)))) (((an 1) (orb (mor (12 + 2 * i)))) u)) = 0
    rw [k _ (mem_range.1 hi)]; rcases eq_or_ne i 0 with rfl | z
    --> hi : 0 ∈ range 11;  n : 0 ≠ j
    --> ⊢ ((if Bc (2 * j) (2 * 0) = 1 then jw (Bc (2 * j)) (2 * 0) 22 else 0) * if Bc (2 * j) (2 * 0 + 1) = 1 then 0 else jw (update (Bc (2 * j)) (2 * 0) 0) (2 * 0 + 1) 22) * (amp (update (update (Bc (2 * j)) (2 * 0) 0) (2 * 0 + 1) 1) D) u = 0
    · simp [Bc]
    --> z : i ≠ 0
    --> ⊢ ((if Bc (2 * j) (2 * i) = 1 then jw (Bc (2 * j)) (2 * i) 22 else 0) * if Bc (2 * j) (2 * i + 1) = 1 then 0 else jw (update (Bc (2 * j)) (2 * i) 0) (2 * i + 1) 22) * (amp (update (update (Bc (2 * j)) (2 * i) 0) (2 * i + 1) 1) D) u = 0
    · rw [show Bc (2 * j) (2 * i) = 0 from if_neg (by omega), if_neg zero_ne_one, zero_mul, zero_mul], k _ hj]
  --> ⊢ … = ((if Bc (2 * j) (2 * j) = 1 then jw (Bc (2 * j)) (2 * j) 22 else 0) * if Bc (2 * j) (2 * j + 1) = 1 then 0 else jw (update (Bc (2 * j)) (2 * j) 0) (2 * j + 1) 22) * (amp (update (update (Bc (2 * j)) (2 * j) 0) (2 * j + 1) 1) D) u
  rcases eq_or_ne j 0 with rfl | z
  --> hj : 0 < 11;  s : ∑ p ∈ range 6, (amp (Bc (2 * 0)) D) … + ∑ i ∈ range 11, (amp (Bc (2 * 0)) D) … = 0
  --> ⊢ (if 0 = 0 then 0 else jw (Bc (2 * 0)) (2 * 0) 22 * jw (update (Bc (2 * 0)) (2 * 0) 0) (2 * 0 + 1) 22) * (amp (Bc (2 * 0 + 1)) D) u = ((if Bc (2 * 0) (2 * 0) = 1 then jw (Bc (2 * 0)) (2 * 0) 22 else 0) * if Bc (2 * 0) (2 * 0 + 1) = 1 then 0 else jw (update (Bc (2 * 0)) (2 * 0) 0) (2 * 0 + 1) 22) * (amp (update (update (Bc (2 * 0)) (2 * 0) 0) (2 * 0 + 1) 1) D) u
  · simp [Bc]
  --> z : j ≠ 0
  rw [show update (update (Bc (2 * j)) (2 * j) 0) (2 * j + 1) 1 = Bc (2 * j + 1) by ext i; simp only [update_apply, Bc]; /-> i : ℕ  ⊢ (if i = 2 * j + 1 then 1 else if i = 2 * j then 0 else if i < 2 ∨ i = 2 * j then 1 else 0) = if i < 2 ∨ i = 2 * j + 1 then 1 else 0 -/ split_ifs <;> omega,
    if_neg z, if_pos (by simp [Bc]), if_neg (by simp [Bc]; /-> ⊢ ¬j = 0 -/ omega)]

theorem cas_block {r} (hr : r < 2) {u} (hu : Has (fun σ => spinCount (9 - r) (5 + r) σ) u) (sp : r = 0 → Rel u 0 ∧ ∀ k < 99, cond k u = 0)
    {B : ℕ → ℕ} (hB : ∀ i, B i < 2) {b} (hb : b < 49) : 0 ≤ ∑ m ∈ range (detN b), ∑ n ∈ range (detN b),
      (casOp r (detE b m) (detE b n) + if m = n then casL r * (2 - (B 0 + B 1)) - ∑ j ∈ range 10, casO r (j + 1) * (B (2 * (j + 1)) + B (2 * (j + 1) + 1)) else 0) *
        ip (VV (detE b m) (CC B u)) (VV (detE b n) (CC B u)) := by
  have el {b m : ℕ} (hb : b < 49) (hm : m < detN b) := h.2.2.2.1 b hb m hm
  --> el : ∀ {b m : ℕ}, b < 49 → m < detN b → detE b m < ndet ∧ detB (detE b m) = b ∧ detI (detE b m) = m
  have has {B : ℕ → ℕ} (hB : ∀ i, B i < 2) {D : ℕ} (hD : D < ndet) : Has (fun σ => if σ = 0 then ((5 + r : ℕ) : ℝ) - (detB D / 7 + B 0 + ∑ j ∈ range 10, B (2 * (j + 1)) : ℕ)
      else if σ = 1 then ((4 : ℕ) : ℝ) - (detB D % 7 + B 1 + ∑ j ∈ range 10, B (2 * (j + 1) + 1) + 2 * r : ℕ) else 0) (VV D (CC B u)) := fun σ => by
    --> hB✝ : ∀ (i : ℕ), B✝ i < 2;  D : ℕ;  hD : D < ndet;  σ : ℕ
    --> ⊢ (number σ fun x => 1) ((VV D) ((CC B) u)) = (fun σ => if σ = 0 then ↑(5 + r) - ↑(detB D / 7 + B 0 + ∑ j ∈ range 10, B (2 * (j + 1))) else if σ = 1 then ↑4 - ↑(detB D % 7 + B 1 + ∑ j ∈ range 10, B (2 * (j + 1) + 1) + 2 * r) else 0) σ • (VV D) ((CC B) u)
    refine (has_occ (has_occ hu 12 B 22) 0 (bt D) 12 σ).trans (congrArg (· • _) ?_)
    --> ⊢ (fun σ => ↑(spinCount (9 - r) (5 + r) σ) - ↑(∑ q ∈ range 22, if B q = 1 ∧ msp (12 + q) = σ then 1 else 0) - ↑(∑ q ∈ range 12, if bt D q = 1 ∧ msp (0 + q) = σ then 1 else 0)) σ = …
    have a : (∑ q ∈ range 12, if bt D q = 1 ∧ msp (0 + q) = σ then 1 else 0) = detC D σ := sumc fun q hq => by rw [zero_add, msp, if_pos hq]; /-> q : ℕ;  hq : q < 12  ⊢ (if bt D q = 1 ∧ q / 6 = σ then 1 else 0) = if bit D q = 1 ∧ q / 6 = σ then 1 else 0 -/ rfl
    have e (i) : (if B i = 1 then 1 else 0) = B i := by have := hB i; /-> this : B i < 2 -/ split <;> omega
    have l := h.2.2.1 D hD
    --> l : detC D 0 < 7 ∧ detC D 1 < 7 ∧ detI D < detN (detB D) ∧ detE (detB D) (detI D) = D
    dsimp only; rw [a, show detB D / 7 = detC D 0 by unfold detB; omega, show detB D % 7 = detC D 1 by unfold detB; /-> ⊢ (7 * detC D 0 + detC D 1) % 7 = detC D 1 -/ omega]
    --> ⊢ … - ↑(detC D σ) = if σ = 0 then ↑(5 + r) - ↑(detC D 0 + B 0 + ∑ j ∈ range 10, B (2 * (j + 1))) else if σ = 1 then ↑4 - ↑(detC D 1 + B 1 + ∑ j ∈ range 10, B (2 * (j + 1) + 1) + 2 * r) else 0
    rcases σ with _ | _ | σ
    --> a : (∑ q ∈ range 12, if bt D q = 1 ∧ msp (0 + q) = 0 then 1 else 0) = detC D 0
    --> ⊢ ↑(spinCount (9 - r) (5 + r) 0) - ↑(∑ q ∈ range 22, if B q = 1 ∧ msp (12 + q) = 0 then 1 else 0) - ↑(detC D 0) = if 0 = 0 then … else if 0 = 1 then … else 0
    · simp only [sum_range_succ, sum_range_zero, msp, Nat.reduceAdd, Nat.reduceLT, Nat.reduceMod, Nat.reduceMul, ↓reduceIte, and_true, one_ne_zero, and_false, e, spinCount]; push_cast; /-> ⊢ 5 + ↑r - (0 + ↑(B 0) + 0 + ↑(B 2) + 0 + ↑(B 4) + 0 + ↑(B 6) + 0 + ↑(B 8) + 0 + ↑(B 10) + 0 + ↑(B 12) + 0 + ↑(B 14) + 0 + ↑(B 16) + 0 + ↑(B 18) + 0 + ↑(B 20) + 0) - ↑(detC D 0) = 5 + ↑r - (↑(detC D 0) + ↑(B 0) + (0 + ↑(B 2) + ↑(B 4) + ↑(B 6) + ↑(B 8) + ↑(B 10) + ↑(B 12) + ↑(B 14) + ↑(B 16) + ↑(B 18) + ↑(B 20))) -/ ring
    --> a : (∑ q ∈ range 12, if bt D q = 1 ∧ msp (0 + q) = 0 + 1 then 1 else 0) = detC D (0 + 1)
    --> ⊢ ↑(spinCount (9 - r) (5 + r) (0 + 1)) - ↑(∑ q ∈ range 22, if B q = 1 ∧ msp (12 + q) = 0 + 1 then 1 else 0) - ↑(detC D (0 + 1)) = if 0 + 1 = 0 then … else if 0 + 1 = 1 then … else 0
    · simp only [sum_range_succ, sum_range_zero, msp, Nat.reduceAdd, Nat.reduceLT, Nat.reduceMod, Nat.reduceMul, ↓reduceIte, and_true, one_ne_zero, zero_ne_one, and_false, e, spinCount]
      --> ⊢ ↑(9 - r - (5 + r)) - ↑(0 + B 1 + 0 + B 3 + 0 + B 5 + 0 + B 7 + 0 + B 9 + 0 + B 11 + 0 + B 13 + 0 + B 15 + 0 + B 17 + 0 + B 19 + 0 + B 21) - ↑(detC D 1) = ↑4 - ↑(detC D 1 + B 1 + (0 + B 3 + B 5 + B 7 + B 9 + B 11 + B 13 + B 15 + B 17 + B 19 + B 21) + 2 * r)
      interval_cases r <;> norm_num <;> ring
    --> a : (∑ q ∈ range 12, if bt D q = 1 ∧ msp (0 + q) = σ + 1 + 1 then 1 else 0) = detC D (σ + 1 + 1)
    --> ⊢ ↑(spinCount (9 - r) (5 + r) (σ + 1 + 1)) - ↑(∑ q ∈ range 22, if B q = 1 ∧ msp (12 + q) = σ + 1 + 1 then 1 else 0) - ↑(detC D (σ + 1 + 1)) = if σ + 1 + 1 = 0 then … else if σ + 1 + 1 = 1 then … else 0
    · rw [detC, sumz (n := 12) fun q _ => if_neg (by omega), sumz (n := 22) fun q _ => if_neg (by unfold msp; split <;> omega)]; /-> ⊢ … - ↑0 - ↑0 = … -/ simp [spinCount]
  have T {m n : ℕ} (hm : m < detN b) (hn : n < detN b) (l : b % 7 + 2 * r ≤ 4) : casT r (detE b m) n = casOp r (detE b m) (detE b n) := by
    have := h.2.2.1 _ (el hb hm).1; have e := (el hb hm).2.1
    --> this : detC (detE b m) 0 < 7 ∧ detC (detE b m) 1 < 7 ∧ detI (detE b m) < detN (detB (detE b m)) ∧ detE (detB (detE b m)) (detI (detE b m)) = detE b m
    --> e : detB (detE b m) = b
    rw [casT, e, if_pos ⟨hn, by unfold detB at e; /-> e : 7 * detC (detE b m) 0 + detC (detE b m) 1 = b  ⊢ detC (detE b m) 1 + 2 * r ≤ 4 -/ omega⟩]
  obtain ⟨x, hx⟩ : ∃ x, ∑ j ∈ range 10, B (2 * (j + 1)) = x := ⟨_, rfl⟩
  obtain ⟨y, hy⟩ : ∃ y, ∑ j ∈ range 10, B (2 * (j + 1) + 1) = y := ⟨_, rfl⟩
  have has' {m : ℕ} (hm : m < detN b) : Has (fun σ => if σ = 0 then ((5 + r : ℕ) : ℝ) - (b / 7 + B 0 + x : ℕ)
      else if σ = 1 then ((4 : ℕ) : ℝ) - (b % 7 + B 1 + y + 2 * r : ℕ) else 0) (VV (detE b m) (CC B u)) := by
    have := has hB (el hb hm).1; /-> this : Has (fun σ => if σ = 0 then ↑(5 + r) - ↑(detB (detE b m) / 7 + B 0 + ∑ j ∈ range 10, B (2 * (j + 1))) else if σ = 1 then ↑4 - ↑(detB (detE b m) % 7 + B 1 + ∑ j ∈ range 10, B (2 * (j + 1) + 1) + 2 * r) else 0) ((VV (detE b m)) ((CC B) u)) -/ rwa [(el hb hm).2.1, hx, hy] at this
  by_cases o0 : 5 + r < b / 7 + B 0 + x
  --> o0 : 5 + r < b / 7 + B 0 + x
  · exact sump fun m hm => sump fun n _ => by rw [(has' hm).zero (σ := 0) (sub_neg.2 (Nat.cast_lt.2 o0)), mul_zero]
  --> o0 : ¬5 + r < b / 7 + B 0 + x
  by_cases o1 : 4 < b % 7 + B 1 + y + 2 * r
  --> o1 : 4 < b % 7 + B 1 + y + 2 * r
  · exact sump fun m hm => sump fun n _ => by rw [(has' hm).zero (σ := 1) (sub_neg.2 (Nat.cast_lt.2 o1)), mul_zero]
  --> o1 : ¬4 < b % 7 + B 1 + y + 2 * r
  obtain ⟨-, -, -, -, f1, f2, f3, f4, f5, f6, -⟩ := id h
  --> f1 : ∀ r < 2, ∀ b < 49, 4 < b % 7 + 2 * r ∨ psd (detN b) fun m n => casT r (detE b m) n + if m = n then casMu r b else 0
  --> f2 : ∀ r < 2, ∀ j < 10, casO r (j + 1) ≤ casM r
  --> f3 : ∀ r < 2, ∀ b < 49, ∀ c < 2, ∀ d < 2, ∀ x < 7, ∀ y < 7, 5 + r < b / 7 + c + x ∨ 4 < b % 7 + d + y + 2 * r ∨ r = 0 ∧ c + d = 2 ∧ x + y ≤ 1 ∧ b / 7 + x = 4 ∧ b % 7 + y = 3 ∨ casMu r b < casL r * (2 - (↑c + ↑d)) - casM r * (↑x + ↑y)
  --> f4 : psd (detN 31) fun m n => (casT 0 (detE 31 m) n + ∑ k ∈ range 99, if conJ k = 0 then conV k m * conV k n else 0) + 100000 * ∑ k ∈ range (detN 37), splus7 k m * splus7 k n
  --> f5 : ∀ j < 10, psd (detN 24) fun m n => (casT 0 (detE 24 m) n + if m = n then -casO 0 (j + 1) else 0) + ∑ k ∈ range 99, if conJ k = j + 1 then conV k m * conV k n else 0
  --> f6 : ∀ j < 10, psd (detN 30) fun m n => (casT 0 (detE 30 m) n + if m = n then -casO 0 (j + 1) else 0) + ∑ k ∈ range 99, if conJ k = j + 1 ∧ conT k = 1 then conZ k m * conZ k n else 0
  rcases ((f3 r hr b hb _ (hB 0) _ (hB 1) x (by omega) y (by omega)).resolve_left o0).resolve_left o1 with ⟨rfl, c2, xy, bx, bY⟩ | l
  swap
  --> l : casMu r b < casL r * (2 - (↑(B 0) + ↑(B 1))) - casM r * (↑x + ↑y)
  · have : ∑ j ∈ range 10, casO r (j + 1) * (B (2 * (j + 1)) + B (2 * (j + 1) + 1)) ≤ casM r * (x + y) := by
      rw [← hx, ← hy, Nat.cast_sum, Nat.cast_sum, ← sum_add_distrib, mul_sum]
      --> ⊢ … ≤ ∑ i ∈ range 10, casM r * (↑(B (2 * (i + 1))) + ↑(B (2 * (i + 1) + 1)))
      exact suml fun j hj => mul_le_mul_of_nonneg_right (f2 r hr j hj) (by positivity)
    replace l := l.le.trans (sub_le_sub_left this _); clear this
    --> l : casMu r b ≤ casL r * (2 - (↑(B 0) + ↑(B 1))) - ∑ j ∈ range 10, casO r (j + 1) * (↑(B (2 * (j + 1))) + ↑(B (2 * (j + 1) + 1)))
    generalize casL r * _ - _ = c at l ⊢
    --> c : ℝ;  l : casMu r b ≤ c
    --> ⊢ 0 ≤ ∑ m ∈ range (detN b), ∑ n ∈ range (detN b), (casOp r (detE b m) (detE b n) + if m = n then c else 0) * …
    refine psd_bil ip ip_comm ip_nn (psd_congr (psd_add ((f1 r hr b hb).resolve_left (by omega)) (B := fun m n => if m = n then c - casMu r b else 0)
      fun z => le_of_le_of_eq (sump fun _ _ => mul_nonneg (sub_nonneg.2 l) (sq_nonneg _)) (quad_diagonal (fun _ => c - casMu r b) z).symm) fun m hm n hn => ?_) _
    --> m : ℕ;  hm : m < detN b;  n : ℕ;  hn : n < detN b
    --> ⊢ ((casT r (detE b m) n + if m = n then casMu r b else 0) + if m = n then c - casMu r b else 0) = casOp r (detE b m) (detE b n) + if m = n then c else 0
    rw [T hm hn (by omega)]; /-> ⊢ ((casOp r (detE b m) (detE b n) + if m = n then casMu r b else 0) + if m = n then c - casMu r b else 0) = … -/ split <;> ring
  --> hr : 0 < 2;  hu : Has (fun σ => ↑(spinCount (9 - 0) (5 + 0) σ)) u
  --> sp : 0 = 0 → Rel u 0 ∧ ∀ k < 99, (cond k) u = 0
  --> has : ∀ {B : ℕ → ℕ}, (∀ (i : ℕ), B i < 2) → ∀ {D : ℕ}, D < ndet → Has (fun σ => if σ = 0 then ↑(5 + 0) - … else if σ = 1 then ↑4 - ↑(… + 2 * 0) else 0) ((VV D) ((CC B) u))
  --> T : ∀ {m n : ℕ}, m < detN b → n < detN b → b % 7 + 2 * 0 ≤ 4 → casT 0 (detE b m) n = casOp 0 (detE b m) (detE b n)
  --> has' : ∀ {m : ℕ}, m < detN b → Has (fun σ => if σ = 0 then ↑(5 + 0) - ↑(b / 7 + B 0 + x) else if σ = 1 then ↑4 - ↑(b % 7 + B 1 + y + 2 * 0) else 0) ((VV (detE b m)) ((CC B) u))
  --> o0 : ¬5 + 0 < b / 7 + B 0 + x;  o1 : ¬4 < b % 7 + B 1 + y + 2 * 0;  c2 : B 0 + B 1 = 2
  --> xy : x + y ≤ 1;  bx : b / 7 + x = 4;  bY : b % 7 + y = 3
  --> ⊢ 0 ≤ ∑ m ∈ range (detN b), ∑ n ∈ range (detN b), (casOp 0 (detE b m) (detE b n) + if m = n then casL 0 * (2 - (↑(B 0) + ↑(B 1))) - ∑ j ∈ range 10, casO 0 (j + 1) * … else 0) * …
  obtain ⟨rel, cn⟩ := sp rfl
  --> rel : Rel u 0;  cn : ∀ k < 99, (cond k) u = 0
  have B0 := hB 0; have B1 := hB 1
  --> B0 : B 0 < 2;  B1 : B 1 < 2
  obtain ⟨j, hj, jx, jy, eB⟩ : ∃ j < 11, (j = 0 ↔ x + y = 0) ∧ y < 2 ∧ ∀ i < 22, B i = Bc (2 * j + y) i := by
    have U {f : ℕ → ℕ} {x : ℕ} (e : ∑ j ∈ range 10, f j = x) (l : x ≤ 1) : ∃ j < 10, ∀ i < 10, f i = if i = j then x else 0 := by
      by_cases! z : ∃ j < 10, f j ≠ 0
      --> z : ∃ j < 10, f j ≠ 0
      · obtain ⟨j, hj, z⟩ := z
        --> j : ℕ;  hj : j < 10;  z : f j ≠ 0
        rw [← add_sum_erase _ _ (mem_range.2 hj)] at e
        --> e : f j + ∑ x ∈ (range 10).erase j, f x = x
        refine ⟨j, hj, fun i hi => ?_⟩; split_ifs with n
        --> i : ℕ;  hi : i < 10;  n : i = j  ⊢ f i = x
        · subst n; /-> e : f i + ∑ x ∈ (range 10).erase i, f x = x;  hj : i < 10;  z : f i ≠ 0 -/ omega
        --> i : ℕ;  hi : i < 10;  n : ¬i = j  ⊢ f i = 0
        · exact sum_eq_zero_iff.1 (show ∑ i ∈ (range 10).erase j, f i = 0 by omega) i (mem_erase.2 ⟨n, mem_range.2 hi⟩)
      --> z : ∀ j < 10, f j = 0
      · exact ⟨0, by omega, fun i hi => by rw [← e, sumz z, z i hi, ite_self]⟩
    obtain ⟨j, hj, e⟩ := U hx (by omega); obtain ⟨k, hk, f⟩ := U hy (by omega)
    --> j : ℕ;  hj : j < 10;  e : ∀ i < 10, B (2 * (i + 1)) = if i = j then x else 0;  k : ℕ;  hk : k < 10
    --> f : ∀ i < 10, B (2 * (i + 1) + 1) = if i = k then y else 0
    clear hx hy o0 o1 bx bY hb
    refine ⟨if x = 1 then j + 1 else if y = 1 then k + 1 else 0, by split_ifs <;> omega, by split_ifs <;> simp <;> omega, by omega, fun i hi => ?_⟩
    --> i : ℕ;  hi : i < 22  ⊢ B i = Bc ((2 * if x = 1 then j + 1 else if y = 1 then k + 1 else 0) + y) i
    rcases (by omega : i = 0 ∨ i = 1 ∨ i = 2 * (i / 2 - 1 + 1) ∨ i = 2 * (i / 2 - 1 + 1) + 1) with z | z | z | z <;> rw [z, Bc]
    --> z : i = 0
    --> ⊢ B 0 = if 0 < 2 ∨ 0 = (2 * if x = 1 then j + 1 else if y = 1 then k + 1 else 0) + y then 1 else 0
    · rw [if_pos (by omega)]; /-> ⊢ B 0 = 1 -/ omega
    --> z : i = 1
    --> ⊢ B 1 = if 1 < 2 ∨ 1 = (2 * if x = 1 then j + 1 else if y = 1 then k + 1 else 0) + y then 1 else 0
    · rw [if_pos (by omega)]; /-> ⊢ B 1 = 1 -/ omega
    --> z : i = 2 * (i / 2 - 1 + 1)
    --> ⊢ B (2 * (i / 2 - 1 + 1)) = if 2 * (i / 2 - 1 + 1) < 2 ∨ 2 * (i / 2 - 1 + 1) = … + y then 1 else 0
    · rw [e _ (by omega)]; /-> ⊢ (if i / 2 - 1 = j then x else 0) = … -/ split_ifs <;> omega
    --> z : i = 2 * (i / 2 - 1 + 1) + 1
    --> ⊢ B (2 * (i / 2 - 1 + 1) + 1) = if 2 * (i / 2 - 1 + 1) + 1 < 2 ∨ 2 * (i / 2 - 1 + 1) + 1 = … + y then 1 else 0
    · rw [f _ (by omega)]; /-> ⊢ (if i / 2 - 1 = k then y else 0) = … -/ split_ifs <;> omega
  have cst : casL 0 * (2 - (B 0 + B 1)) - ∑ j ∈ range 10, casO 0 (j + 1) * (B (2 * (j + 1)) + B (2 * (j + 1) + 1)) = if j = 0 then 0 else -casO 0 j := by
    rw [← Nat.cast_add, c2, sumc (g := fun i => if i + 1 = j then casO 0 (i + 1) else 0) fun i hi => by
      --> i : ℕ;  hi : i < 10
      --> ⊢ casO 0 (i + 1) * (↑(B (2 * (i + 1))) + ↑(B (2 * (i + 1) + 1))) = if i + 1 = j then casO 0 (i + 1) else 0
      rw [eB _ (by omega), eB _ (by omega), Bc, Bc]; clear hx hy o0 o1 bx bY hb jx; /-> ⊢ casO 0 (i + 1) * (↑(if 2 * (i + 1) < 2 ∨ 2 * (i + 1) = 2 * j + y then 1 else 0) + ↑(if 2 * (i + 1) + 1 < 2 ∨ 2 * (i + 1) + 1 = 2 * j + y then 1 else 0)) = … -/ split_ifs <;> first | omega | simp]
    --> ⊢ (casL 0 * (2 - ↑2) - ∑ i ∈ range 10, if i + 1 = j then casO 0 (i + 1) else 0) = if j = 0 then 0 else -casO 0 j
    rcases j with _ | j
    --> hj : 0 < 11;  jx : 0 = 0 ↔ x + y = 0;  eB : ∀ i < 22, B i = Bc (2 * 0 + y) i
    --> ⊢ (casL 0 * (2 - ↑2) - ∑ i ∈ range 10, if i + 1 = 0 then casO 0 (i + 1) else 0) = if 0 = 0 then 0 else -casO 0 0
    · simp
    --> hj : j + 1 < 11;  jx : j + 1 = 0 ↔ x + y = 0;  eB : ∀ i < 22, B i = Bc (2 * (j + 1) + y) i
    --> ⊢ (casL 0 * (2 - ↑2) - ∑ i ∈ range 10, if i + 1 = j + 1 then casO 0 (i + 1) else 0) = if j + 1 = 0 then 0 else -casO 0 (j + 1)
    · simp [show j < 10 by omega]
  refine le_of_le_of_eq (b := quad (detN b) (fun m n => casT 0 (detE b m) n + if m = n then (if j = 0 then 0 else -casO 0 j) else 0) fun m => amp (Bc (2 * j + y)) (detE b m) u) ?_
    (sumc fun m hm => sumc fun n hn => ?_)
  swap
  --> m : ℕ;  hm : m < detN b;  n : ℕ;  hn : n < detN b
  --> ⊢ (fun m => (amp (Bc (2 * j + y)) (detE b m)) u) m * (fun m n => casT 0 (detE b m) n + if m = n then if j = 0 then 0 else -casO 0 j else 0) m n * (fun m => (amp (Bc (2 * j + y)) (detE b m)) u) n = …
  · have := has' hm
    --> this : Has (fun σ => if σ = 0 then ↑(5 + 0) - ↑(b / 7 + B 0 + x) else if σ = 1 then ↑4 - ↑(b % 7 + B 1 + y + 2 * 0) else 0) ((VV (detE b m)) ((CC B) u))
    simp only [show b / 7 + B 0 + x = 5 + 0 by omega, show b % 7 + B 1 + y + 2 * 0 = 4 by omega, sub_self, ite_self] at this
    --> this : Has (fun σ => 0) ((VV (detE b m)) ((CC B) u))
    dsimp only; rw [cst, this.ip_vac, T hm hn (by omega), amp_apply, amp_apply, show CC B = CC (Bc (2 * j + y)) from occ_congr eB]; /-> ⊢ vac ((VV (detE b m)) ((CC (Bc (2 * j + y))) u)) * (casOp 0 (detE b m) (detE b n) + …) * vac ((VV (detE b n)) ((CC (Bc (2 * j + y))) u)) = (casOp 0 (detE b m) (detE b n) + if m = n then if j = 0 then 0 else -casO 0 j else 0) * (vac ((VV (detE b m)) ((CC (Bc (2 * j + y))) u)) * vac ((VV (detE b n)) ((CC (Bc (2 * j + y))) u))) -/ ring
  --> ⊢ 0 ≤ quad (detN b) (fun m n => casT 0 (detE b m) n + if m = n then if j = 0 then 0 else -casO 0 j else 0) fun m => (amp (Bc (2 * j + y)) (detE b m)) u
  have S : ∃ e : ℝ, (e = 0 ↔ j = 0) ∧ ∀ D < ndet, ∑ n ∈ range (detN (if j = 0 then 31 else 24)),
      splus D (detE (if j = 0 then 31 else 24) n) * amp (Bc (2 * j)) (detE (if j = 0 then 31 else 24) n) u + e * amp (Bc (2 * j + 1)) D u = 0 := by
    obtain ⟨e, e0, s⟩ := spin_rel hP h rel hj
    --> e : ℝ;  e0 : e = 0 ↔ j = 0
    --> s : ∀ D < ndet, ∑ E ∈ range ndet, splus D E * (amp (Bc (2 * j)) E) u + e * (amp (Bc (2 * j + 1)) D) u = 0
    refine ⟨e, e0, fun D hD => ?_⟩
    --> D : ℕ;  hD : D < ndet
    have := s D hD
    --> this : ∑ E ∈ range ndet, splus D E * (amp (Bc (2 * j)) E) u + e * (amp (Bc (2 * j + 1)) D) u = 0
    rwa [sum_det1 h (b := if j = 0 then 31 else 24) (by split <;> omega)] at this
    --> ⊢ ∀ D_1 < ndet, (detB D_1 ≠ if j = 0 then 31 else 24) → splus D D_1 * (amp (Bc (2 * j)) D_1) u = 0
    intro E hE n
    --> E : ℕ;  hE : E < ndet;  n : detB E ≠ if j = 0 then 31 else 24
    --> ⊢ splus D E * (amp (Bc (2 * j)) E) u = 0
    have k := has (B := Bc (2 * j)) (fun i => by unfold Bc; split <;> omega) hE
    --> k : Has (fun σ => if σ = 0 then ↑(5 + 0) - ↑(detB E / 7 + Bc (2 * j) 0 + ∑ j_1 ∈ range 10, Bc (2 * j) (2 * (j_1 + 1))) else if σ = 1 then ↑4 - ↑(detB E % 7 + Bc (2 * j) 1 + ∑ j_1 ∈ range 10, Bc (2 * j) (2 * (j_1 + 1) + 1) + 2 * 0) else 0) ((VV E) ((CC (Bc (2 * j))) u))
    have c : ∀ j < 11, Bc (2 * j) 0 = 1 ∧ Bc (2 * j) 1 = 1 ∧ ∑ i ∈ range 10, Bc (2 * j) (2 * (i + 1)) = min j 1 ∧ ∑ i ∈ range 10, Bc (2 * j) (2 * (i + 1) + 1) = 0 := by decide
    simp only [c j hj] at k
    --> k : Has (fun σ => if σ = 0 then ↑(5 + 0) - ↑(detB E / 7 + 1 + min j 1) else if σ = 1 then ↑4 - ↑(detB E % 7 + 1 + 0 + 2 * 0) else 0) ((VV E) ((CC (Bc (2 * j))) u))
    rw [amp_apply]; refine mul_eq_zero_of_right _ (by_contra fun z => n ?_)
    --> z : ¬vac ((VV E) ((CC (Bc (2 * j))) u)) = 0  ⊢ detB E = if j = 0 then 31 else 24
    have a := Nat.cast_injective (R := ℝ) (sub_eq_zero.1 (not_imp_comm.1 (k.vac_zero (σ := 0)) z))
    --> a : 5 + 0 = detB E / 7 + 1 + min j 1
    have b := Nat.cast_injective (R := ℝ) (sub_eq_zero.1 (not_imp_comm.1 (k.vac_zero (σ := 1)) z))
    --> hb : b✝ < 49
    --> T : ∀ {m n : ℕ}, m < detN b✝ → n < detN b✝ → b✝ % 7 + 2 * 0 ≤ 4 → casT 0 (detE b✝ m) n = casOp 0 (detE b✝ m) (detE b✝ n)
    --> has' : ∀ {m : ℕ}, m < detN b✝ → Has (fun σ => if σ = 0 then ↑(5 + 0) - ↑(b✝ / 7 + B 0 + x) else if σ = 1 then ↑4 - ↑(b✝ % 7 + B 1 + y + 2 * 0) else 0) ((VV (detE b✝ m)) ((CC B) u))
    --> o0 : ¬5 + 0 < b✝ / 7 + B 0 + x;  o1 : ¬4 < b✝ % 7 + B 1 + y + 2 * 0;  bx : b✝ / 7 + x = 4
    --> bY : b✝ % 7 + y = 3;  b : 4 = detB E % 7 + 1 + 0 + 2 * 0
    split <;> omega
  have C {k : ℕ} (hk : k < 99) (e : conJ k = j) : ∑ n ∈ range (detN (if j = 0 then 31 else 24)), conV k n * amp (Bc (2 * j)) (detE (if j = 0 then 31 else 24) n) u = 0 := by
    simpa only [cond, e, LinearMap.sum_apply, LinearMap.smul_apply, smul_eq_mul] using cn k hk
  have Z {n : ℕ} {P : ℕ → Prop} [DecidablePred P] {z : ℕ → ℕ → ℝ} {v : ℕ → ℝ} (e : ∀ k < 99, P k → ∑ m ∈ range n, z k m * v m = 0) :
      quad n (fun m n => ∑ k ∈ range 99, if P k then z k m * z k n else 0) v = 0 := by
    rw [quad_sum]; refine sumz fun k hk => ?_; split_ifs with p
    --> k : ℕ;  hk : k < 99;  p : P k  ⊢ quad n (fun m n => z k m * z k n) v = 0
    · rw [quad_outer, e k hk p, zero_mul]
    --> k : ℕ;  hk : k < 99;  p : ¬P k  ⊢ quad n (fun m n => 0) v = 0
    · simp [quad]
  clear cst has has' T eB hx hy o0 o1
  rcases j with _ | j
  --> hj : 0 < 11;  jx : 0 = 0 ↔ x + y = 0
  --> S : ∃ e, (e = 0 ↔ 0 = 0) ∧ ∀ D < ndet, ∑ n ∈ range (detN (if 0 = 0 then 31 else 24)), splus D (detE (if 0 = 0 then 31 else 24) n) * (amp (Bc (2 * 0)) (detE (if 0 = 0 then 31 else 24) n)) u + e * (amp (Bc (2 * 0 + 1)) D) u = 0
  --> C : ∀ {k : ℕ}, k < 99 → conJ k = 0 → ∑ n ∈ range (detN (if 0 = 0 then 31 else 24)), conV k n * (amp (Bc (2 * 0)) (detE (if 0 = 0 then 31 else 24) n)) u = 0
  --> ⊢ 0 ≤ quad (detN b) (fun m n => casT 0 (detE b m) n + if m = n then if 0 = 0 then 0 else -casO 0 0 else 0) fun m => (amp (Bc (2 * 0 + y)) (detE b m)) u
  · obtain rfl : b = 31 := by omega
    --> ⊢ 0 ≤ quad (detN 31) (fun m n => casT 0 (detE 31 m) n + …) fun m => (amp (Bc (2 * 0 + y)) (detE 31 m)) u
    obtain rfl : y = 0 := by omega
    --> ⊢ 0 ≤ quad (detN 31) … fun m => (amp (Bc (2 * 0 + 0)) (detE 31 m)) u
    simp only [↓reduceIte, ite_self, add_zero] at S C ⊢
    --> S : ∃ e, (e = 0 ↔ True) ∧ ∀ D < ndet, ∑ x ∈ range (detN 31), splus D (detE 31 x) * (amp (Bc (2 * 0)) (detE 31 x)) u + e * (amp (Bc (2 * 0 + 1)) D) u = 0
    --> C : ∀ {k : ℕ}, k < 99 → conJ k = 0 → ∑ x ∈ range (detN 31), conV k x * (amp (Bc (2 * 0)) (detE 31 x)) u = 0
    --> ⊢ 0 ≤ quad (detN 31) (fun m n => casT 0 (detE 31 m) n) fun m => (amp (Bc (2 * 0)) (detE 31 m)) u
    have := quad_nonneg f4 fun m => amp (Bc (2 * 0)) (detE 31 m) u
    --> this : 0 ≤ quad (detN 31) (fun m n => (casT 0 (detE 31 m) n + ∑ k ∈ range 99, if conJ k = 0 then conV k m * conV k n else 0) + 100000 * ∑ k ∈ range (detN 37), splus7 k m * splus7 k n) fun m => (amp (Bc (2 * 0)) (detE 31 m)) u
    rwa [quad_add, quad_add, Z fun k hk e => C hk e, quad_mul, quad_sum, sumz (n := detN 37), mul_zero (100000 : ℝ), add_zero, add_zero] at this
    --> this : 0 ≤ (quad (detN 31) (fun m => casT 0 (detE 31 m)) …) + 0 + 100000 * ∑ a ∈ range (detN 37), quad (detN 31) (fun m n => splus7 a m * splus7 a n) fun m => (amp (Bc (2 * 0)) (detE 31 m)) u
    --> ⊢ ∀ i < detN 37, (quad (detN 31) (fun m n => splus7 i m * splus7 i n) …) = 0
    intro k hk
    --> k : ℕ;  hk : k < detN 37
    --> ⊢ (quad (detN 31) (fun m n => splus7 k m * splus7 k n) fun m => (amp (Bc (2 * 0)) (detE 31 m)) u) = 0
    obtain ⟨e, z, s⟩ := S
    --> e : ℝ;  z : e = 0 ↔ True
    --> s : ∀ D < ndet, ∑ x ∈ range (detN 31), splus D (detE 31 x) * (amp (Bc (2 * 0)) (detE 31 x)) u + e * (amp (Bc (2 * 0 + 1)) D) u = 0
    replace s := s _ (el (by omega) hk).1
    --> s : ∑ x ∈ range (detN 31), splus (detE 37 k) (detE 31 x) * (amp (Bc (2 * 0)) (detE 31 x)) u + e * (amp (Bc (2 * 0 + 1)) (detE 37 k)) u = 0
    rw [z.2 trivial, zero_mul, add_zero] at s
    --> s : ∑ x ∈ range (detN 31), splus (detE 37 k) (detE 31 x) * (amp (Bc (2 * 0)) (detE 31 x)) u = 0
    rw [quad_outer]; /-> ⊢ (∑ i ∈ range (detN 31), splus7 k i * (amp (Bc (2 * 0)) (detE 31 i)) u) * ∑ i ∈ range (detN 31), splus7 k i * (amp (Bc (2 * 0)) (detE 31 i)) u = 0 -/ exact mul_eq_zero_of_left s _
  --> hj : j + 1 < 11;  jx : j + 1 = 0 ↔ x + y = 0
  --> S : ∃ e, (e = 0 ↔ j + 1 = 0) ∧ ∀ D < ndet, ∑ n ∈ range (detN (if j + 1 = 0 then 31 else 24)), splus D (detE (if j + 1 = 0 then 31 else 24) n) * (amp (Bc (2 * (j + 1))) (detE (if j + 1 = 0 then 31 else 24) n)) u + e * (amp (Bc (2 * (j + 1) + 1)) D) u = 0
  --> C : ∀ {k : ℕ}, k < 99 → conJ k = j + 1 → ∑ n ∈ range (detN (if j + 1 = 0 then 31 else 24)), conV k n * (amp (Bc (2 * (j + 1))) (detE (if j + 1 = 0 then 31 else 24) n)) u = 0
  --> ⊢ 0 ≤ quad (detN b) (fun m n => casT 0 (detE b m) n + if m = n then if j + 1 = 0 then 0 else -casO 0 (j + 1) else 0) fun m => (amp (Bc (2 * (j + 1) + y)) (detE b m)) u
  simp only [Nat.succ_ne_zero, ↓reduceIte] at S C ⊢
  --> S : ∃ e, (e = 0 ↔ False) ∧ ∀ D < ndet, ∑ x ∈ range (detN 24), splus D (detE 24 x) * (amp (Bc (2 * (j + 1))) (detE 24 x)) u + … = 0
  --> C : ∀ {k : ℕ}, k < 99 → conJ k = j + 1 → ∑ x ∈ range (detN 24), conV k x * (amp (Bc (2 * (j + 1))) (detE 24 x)) u = 0
  --> ⊢ 0 ≤ quad (detN b) (fun m n => casT 0 (detE b m) n + if m = n then -casO 0 (j + 1) else 0) …
  interval_cases y
  --> xy : x + 0 ≤ 1;  bY : b % 7 + 0 = 3;  jy : 0 < 2;  jx : j + 1 = 0 ↔ x + 0 = 0
  --> ⊢ 0 ≤ quad (detN b) … fun m => (amp (Bc (2 * (j + 1) + 0)) (detE b m)) u
  · obtain rfl : b = 24 := by omega
    --> ⊢ 0 ≤ quad (detN 24) (fun m n => casT 0 (detE 24 m) n + …) fun m => (amp (Bc (2 * (j + 1) + 0)) (detE 24 m)) u
    have := quad_nonneg (f5 j (by omega)) fun m => amp (Bc (2 * (j + 1))) (detE 24 m) u
    --> this : 0 ≤ quad (detN 24) (fun m n => (casT 0 (detE 24 m) n + if m = n then -casO 0 (j + 1) else 0) + ∑ k ∈ range 99, if conJ k = j + 1 then conV k m * conV k n else 0) fun m => (amp (Bc (2 * (j + 1))) (detE 24 m)) u
    rwa [quad_add, Z fun k hk e => C hk e, add_zero] at this
  --> xy : x + 1 ≤ 1;  bY : b % 7 + 1 = 3;  jy : 1 < 2;  jx : j + 1 = 0 ↔ x + 1 = 0
  --> ⊢ 0 ≤ quad (detN b) … fun m => (amp (Bc (2 * (j + 1) + 1)) (detE b m)) u
  obtain rfl : b = 30 := by omega
  --> ⊢ 0 ≤ quad (detN 30) (fun m n => casT 0 (detE 30 m) n + …) fun m => (amp (Bc (2 * (j + 1) + 1)) (detE 30 m)) u
  have := quad_nonneg (f6 j (by omega)) fun m => amp (Bc (2 * (j + 1) + 1)) (detE 30 m) u
  --> this : 0 ≤ quad (detN 30) (fun m n => (casT 0 (detE 30 m) n + if m = n then -casO 0 (j + 1) else 0) + ∑ k ∈ range 99, if conJ k = j + 1 ∧ conT k = 1 then conZ k m * conZ k n else 0) fun m => (amp (Bc (2 * (j + 1) + 1)) (detE 30 m)) u
  rwa [quad_add, Z, add_zero] at this
  --> this : 0 ≤ (quad (detN 30) (fun m n => casT 0 (detE 30 m) n + …) …) + quad (detN 30) (fun m n => ∑ k ∈ range 99, if conJ k = j + 1 ∧ conT k = 1 then conZ k m * conZ k n else 0) fun m => (amp (Bc (2 * (j + 1) + 1)) (detE 30 m)) u
  --> ⊢ ∀ k < 99, conJ k = j + 1 ∧ conT k = 1 → ∑ m ∈ range (detN 30), conZ k m * … = 0
  rintro k hk ⟨e, t⟩
  --> k : ℕ;  hk : k < 99;  e : conJ k = j + 1;  t : conT k = 1
  obtain ⟨c, c0, S⟩ := S
  --> c : ℝ;  c0 : c = 0 ↔ False;  S : ∀ D < ndet, … + c * (amp (Bc (2 * (j + 1) + 1)) D) u = 0
  have := C hk e
  --> this : ∑ x ∈ range (detN 24), conV k x * (amp (Bc (2 * (j + 1))) (detE 24 x)) u = 0
  simp only [conV, if_pos t, sum_mul] at this
  --> this : ∑ x ∈ range (detN 24), ∑ i ∈ range (detN 30), conZ k i * splus (detE 30 i) (detE 24 x) * … = 0
  rw [sum_comm, sumc (g := fun m => -c * (conZ k m * amp (Bc (2 * (j + 1) + 1)) (detE 30 m) u)) fun m hm => by
    --> this : ∑ y ∈ range (detN 30), ∑ x ∈ range (detN 24), conZ k y * splus (detE 30 y) (detE 24 x) * … = 0
    --> m : ℕ;  hm : m < detN 30
    --> ⊢ ∑ x ∈ range (detN 24), conZ k m * splus (detE 30 m) (detE 24 x) * (amp (Bc (2 * (j + 1))) (detE 24 x)) u = -c * (conZ k m * …)
    simp only [mul_assoc, ← mul_sum]; linear_combination conZ k m * S _ (el (by omega) hm).1, ← mul_sum] at this
  --> this : -c * ∑ i ∈ range (detN 30), conZ k i * (amp (Bc (2 * (j + 1) + 1)) (detE 30 i)) u = 0
  exact (mul_eq_zero.1 this).resolve_left (neg_ne_zero.2 c0.1)

theorem cas_bound {r} (hr : r < 2) {u} (hu : Has (fun σ => spinCount (9 - r) (5 + r) σ) u) (sp : r = 0 → Rel u 0 ∧ ∀ k < 99, cond k u = 0) :
    0 ≤ (casC r + 2 * casL r) * ip u u + ∑ p ∈ range 6, ∑ q ∈ range 6, casH r p q * ga u (orb (p + 1)) (orb (q + 1)) +
      ∑ p ∈ range 6, ∑ q ∈ range 6, ∑ x ∈ range 6, ∑ y ∈ range 6, casW r p q x y * Ga u (tm (orb (p + 1)) (orb (q + 1))) (tm (orb (x + 1)) (orb (y + 1))) -
      casL r * ga u (orb 0) (orb 0) - ∑ j ∈ range 10, casO r (j + 1) * ga u (orb (7 + j)) (orb (7 + j)) := by
  obtain ⟨n, hn⟩ := CC_sum hP
  --> n : ℕ;  hn : ∀ (u w : Fock), (ip u) w = ∑ E ∈ range n, (ip ((CC (bt E)) u)) ((CC (bt E)) w)
  have bl (E i : ℕ) : bt E i < 2 := Nat.mod_lt _ two_pos
  have k (E : ℕ) : 0 ≤ O0 r (CC (bt E) u) + (casL r * (2 - (bt E 0 + bt E 1)) - ∑ j ∈ range 10, casO r (j + 1) * (bt E (2 * (j + 1)) + bt E (2 * (j + 1) + 1))) * ip (CC (bt E) u) (CC (bt E) u) := by
    rw [O0_mat hP h, VV_sum hP h, mul_sum, ← sum_add_distrib, sum_det h]
    --> ⊢ 0 ≤ ∑ b ∈ range 49, ∑ m ∈ range (detN b), (∑ E_1 ∈ range ndet, casOp r (detE b m) E_1 * (ip ((VV (detE b m)) ((CC (bt E)) u))) ((VV E_1) ((CC (bt E)) u)) + … * (ip ((VV (detE b m)) ((CC (bt E)) u))) ((VV (detE b m)) ((CC (bt E)) u)))
    refine sump fun b hb => (cas_block hP h hr hu sp (bl E) hb).trans_eq (sumc fun m hm => ?_)
    --> b : ℕ;  hb : b < 49;  m : ℕ;  hm : m < detN b  ⊢ (long)
    obtain ⟨l, e, -⟩ := h.2.2.2.1 b hb m hm
    --> l : detE b m < ndet;  e : detB (detE b m) = b  ⊢ (long)
    rw [sum_det1 h hb fun D hD z => by rw [casOp_zero h l hD (by omega), zero_mul]]
    simp only [add_mul (casOp _ _ _), sum_add_distrib, ite_mul, zero_mul, sum_ite_eq, mem_range, hm, if_true]
  have e1 : O0 r u = ∑ E ∈ range n, O0 r (CC (bt E) u) := by
    rw [O0_sum _ r u _ _ _ (hn _ _) (fun p _ q _ => hn _ _) fun p _ q _ x _ y _ => hn _ _]
    refine sumc fun E _ => ?_
    --> E : ℕ;  x✝ : E < n  ⊢ (long)
    obtain ⟨e, e1, c⟩ := CC_comm hP (bt E)
    --> e : ℝ;  e1 : e * e = 1
    --> c : ∀ p < 12, ∀ (u : Fock), (ma p) ((CC (bt E)) u) = e • (CC (bt E)) ((ma p) u) ∧ (mc p) ((CC (bt E)) u) = e • (CC (bt E)) ((mc p) u)
    --> ⊢ (long)
    have s (v w : Fock) : ip (e • v) (e • w) = ip v w := by rw [LinearMap.map_smul₂, map_smul, smul_smul, e1, one_smul]
    rw [O0_sum {()} r (CC (bt E) u) _ (fun p q _ => ip (CC (bt E) (ma p u)) (CC (bt E) (ma q u))) (fun p q x y _ => ip (CC (bt E) (ma q (ma p u))) (CC (bt E) (ma y (ma x u))))
      (sum_singleton (fun _ => ip (CC (bt E) u) (CC (bt E) u)) _).symm (fun p hp q hq => by rw [sum_singleton, (c p hp _).1, (c q hq _).1, s])
      fun p hp q hq x hx y hy => by rw [sum_singleton, (c p hp _).1, (c x hx _).1, map_smul, map_smul (ma y), s, (c q hq _).1, (c y hy _).1, s], sum_singleton]
  have e2 {i : ℕ} (hi : i < 22) : ip (ma (12 + i) u) (ma (12 + i) u) = ∑ E ∈ range n, bt E i * ip (CC (bt E) u) (CC (bt E) u) := by
    rw [← (mcar hP).adj, hn]; refine sumc fun E _ => ?_
    --> E : ℕ;  x✝ : E < n  ⊢ (ip ((CC (bt E)) ((mc (12 + i)) ((ma (12 + i)) u)))) ((CC (bt E)) u) = …
    rw [CC, occ_cr (mcar hP) (fun _ _ _ => create_create ..) le_rfl hi, occ_an (mcar hP) le_rfl hi, update_self, if_neg zero_ne_one, update_idem, smul_smul, LinearMap.map_smul₂, smul_eq_mul]
    --> ⊢ (if bt E i = 1 then jw (bt E) i 22 else 0) * jw (update (bt E) i 0) i 22 * (ip ((occ ma mc 12 (update (bt E) i 1) 22) u)) ((occ ma mc 12 (bt E) 22) u) = ↑(bt E i) * (ip ((occ ma mc 12 (bt E) 22) u)) ((occ ma mc 12 (bt E) 22) u)
    split_ifs with z
    --> z : bt E i = 1  ⊢ jw (bt E) i 22 * jw (update (bt E) i 0) i 22 * … = …
    · rw [← z, update_eq_self, z, jw, jw, ← prod_mul_distrib, prod_eq_one, Nat.cast_one]
      --> ⊢ ∀ x ∈ range 22, ((if i < x ∧ bt E x = 1 then -1 else 1) * if i < x ∧ update (bt E) i 0 x = 1 then -1 else 1) = 1
      intro q _; by_cases l : i < q
      --> q : ℕ;  a✝ : q ∈ range 22;  l : i < q
      --> ⊢ ((if i < q ∧ bt E q = 1 then -1 else 1) * if i < q ∧ update (bt E) i 0 q = 1 then -1 else 1) = 1
      · rw [update_of_ne l.ne']; /-> ⊢ ((if i < q ∧ bt E q = 1 then -1 else 1) * if i < q ∧ bt E q = 1 then -1 else 1) = 1 -/ split <;> simp
      --> q : ℕ;  a✝ : q ∈ range 22;  l : ¬i < q
      --> ⊢ ((if i < q ∧ bt E q = 1 then -1 else 1) * if i < q ∧ update (bt E) i 0 q = 1 then -1 else 1) = 1
      · simp [l]
    --> z : ¬bt E i = 1  ⊢ 0 * jw (update (bt E) i 0) i 22 * … = …
    · rw [show bt E i = 0 by have := bl E i; omega]; /-> ⊢ 0 * jw (update (bt E) i 0) i 22 * (ip ((occ ma mc 12 (update (bt E) i 1) 22) u)) ((occ ma mc 12 (bt E) 22) u) = ↑0 * (ip ((occ ma mc 12 (bt E) 22) u)) ((occ ma mc 12 (bt E) 22) u) -/ simp only [zero_mul, Nat.cast_zero]
  have e3 {j p : ℕ} (hj : j < 11) (e : p = if j = 0 then 0 else j + 6) : ga u (orb p) (orb p) = ∑ E ∈ range n, (bt E (2 * j) + bt E (2 * j + 1)) * ip (CC (bt E) u) (CC (bt E) u) := by
    have : msp (12 + 2 * j) = 0 ∧ msp (12 + (2 * j + 1)) = 1 ∧ mor (12 + (2 * j + 1)) = p ∧ mor (12 + 2 * j) = p := by rw [e]; unfold msp mor; split_ifs <;> omega
    simp only [add_mul, sum_add_distrib]; rw [← e2 (by omega), ← e2 (by omega), ga_apply, sum2]; /-> ⊢ (ip (((an 0) (orb p)) u)) (((an 0) (orb p)) u) + (ip (((an 1) (orb p)) u)) (((an 1) (orb p)) u) = (ip ((ma (12 + 2 * j)) u)) ((ma (12 + 2 * j)) u) + (ip ((ma (12 + (2 * j + 1))) u)) ((ma (12 + (2 * j + 1))) u) -/ simp only [ma, this]
  have e4 : O0 r u = casC r * ip u u + ∑ p ∈ range 6, ∑ q ∈ range 6, casH r p q * ga u (orb (p + 1)) (orb (q + 1)) +
      ∑ p ∈ range 6, ∑ q ∈ range 6, ∑ x ∈ range 6, ∑ y ∈ range 6, casW r p q x y * Ga u (tm (orb (p + 1)) (orb (q + 1))) (tm (orb (x + 1)) (orb (y + 1))) := by
    refine congrArg₂ _ (congrArg _ (sumc fun p hp => sumc fun q hq => congrArg _ ?_)) (sumc fun p hp => sumc fun q hq => ?_)
    --> p : ℕ;  hp : p < 6;  q : ℕ;  hq : q < 6
    --> ⊢ ∑ s ∈ range 2, (ip ((ma (6 * s + p)) u)) ((ma (6 * s + q)) u) = ((ga u) (orb (p + 1))) (orb (q + 1))
    · rw [ga_apply]; /-> ⊢ … = ∑ σ ∈ range 2, (ip (((an σ) (orb (p + 1))) u)) (((an σ) (orb (q + 1))) u) -/ exact sumc fun s hs => by simp only [ma, mode_val hs hp, mode_val hs hq]
    --> p : ℕ;  hp : p < 6;  q : ℕ;  hq : q < 6
    --> ⊢ ∑ s ∈ range 2, ∑ t ∈ range 2, ∑ x ∈ range 6, ∑ y ∈ range 6, casW r p q x y * (ip ((ma (6 * t + q)) ((ma (6 * s + p)) u))) ((ma (6 * t + y)) ((ma (6 * s + x)) u)) = …
    rw [sum22]; refine sumc fun x hx => sumc fun y hy => ?_
    --> x : ℕ;  hx : x < 6;  y : ℕ;  hy : y < 6
    --> ⊢ ∑ i ∈ range 2, ∑ j ∈ range 2, casW r p q x y * (ip ((ma (6 * j + q)) ((ma (6 * i + p)) u))) ((ma (6 * j + y)) ((ma (6 * i + x)) u)) = …
    simp only [Ga_apply, mul_sum, am_tm]
    --> ⊢ … = ∑ x_1 ∈ range 2, ∑ i ∈ range 2, casW r p q x y * (ip (((an i) (orb (q + 1))) (((an x_1) (orb (p + 1))) u))) (((an i) (orb (y + 1))) (((an x_1) (orb (x + 1))) u))
    exact sumc fun s hs => sumc fun t ht => by simp only [ma, mode_val hs hp, mode_val hs hx, mode_val ht hq, mode_val ht hy]
  have := sump (n := n) fun E _ => k E
  --> this : 0 ≤ ∑ i ∈ range n, (O0 r ((CC (bt i)) u) + (casL r * (2 - (↑(bt i 0) + ↑(bt i 1))) - ∑ j ∈ range 10, casO r (j + 1) * (↑(bt i (2 * (j + 1))) + ↑(bt i (2 * (j + 1) + 1)))) * (ip ((CC (bt i)) u)) ((CC (bt i)) u))
  have e5 : ∑ j ∈ range 10, casO r (j + 1) * ga u (orb (7 + j)) (orb (7 + j)) = ∑ E ∈ range n, (∑ j ∈ range 10, casO r (j + 1) * (bt E (2 * (j + 1)) + bt E (2 * (j + 1) + 1))) * ip (CC (bt E) u) (CC (bt E) u) := by
    simp only [sum_mul]; rw [sum_comm]
    --> ⊢ … = ∑ y ∈ range 10, ∑ x ∈ range n, casO r (y + 1) * (↑(bt x (2 * (y + 1))) + ↑(bt x (2 * (y + 1) + 1))) * (ip ((CC (bt x)) u)) ((CC (bt x)) u)
    exact sumc fun j hj => by rw [e3 (j := j + 1) (by omega) (by rw [if_neg (by omega)]; omega), mul_sum]; /-> j : ℕ;  hj : j < 10  ⊢ ∑ i ∈ range n, casO r (j + 1) * ((↑(bt i (2 * (j + 1))) + ↑(bt i (2 * (j + 1) + 1))) * (ip ((CC (bt i)) u)) ((CC (bt i)) u)) = ∑ x ∈ range n, casO r (j + 1) * (↑(bt x (2 * (j + 1))) + ↑(bt x (2 * (j + 1) + 1))) * … -/ simp only [mul_assoc]
  have e6 := e3 (j := 0) (p := 0) (by omega) rfl
  --> e6 : ((ga u) (orb 0)) (orb 0) = ∑ E ∈ range n, (↑(bt E (2 * 0)) + ↑(bt E (2 * 0 + 1))) * (ip ((CC (bt E)) u)) ((CC (bt E)) u)
  simp only [mul_zero, zero_add] at e6
  --> e6 : ((ga u) (orb 0)) (orb 0) = ∑ x ∈ range n, (↑(bt x 0) + ↑(bt x 1)) * (ip ((CC (bt x)) u)) ((CC (bt x)) u)
  simp only [sub_mul, mul_assoc (casL r), sum_add_distrib, sum_sub_distrib, ← e1, ← e5, ← mul_sum, ← e6, ← hn] at this
  --> this : 0 ≤ O0 r u + (casL r * (2 * (ip u) u - ((ga u) (orb 0)) (orb 0)) - ∑ j ∈ range 10, casO r (j + 1) * ((ga u) (orb (7 + j))) (orb (7 + j)))
  linear_combination this + e4
end My
end
end

-- Module Sdp
def Sdp.Facts : Prop :=
  ((Numerics.«nS» ≤ Numerics.«norb») ∧ (∀ «f» : ℕ, «f» < (3 : ℕ) → (((Numerics.«tP» «f») ≤ Numerics.«norb») ∧ (((Numerics.«tI» «f») ≤ (Numerics.«tP» «f»)) ∧ (((Numerics.«tB» «f») ≤ Numerics.«norb») ∧ (((Numerics.«yN» «f») ≤ Numerics.«norb») ∧ (((Numerics.«yK» «f») ≤ … (the rest restates the numerics in Lean)
section
set_option maxHeartbeats 200000
noncomputable section
namespace My
open QM Real Finset Numerics QM.Fock

theorem S4_add (u a b c d) (F G : ℕ → ℕ → ℕ → ℕ → ℝ) : S4 u a b c d (fun p q r s => F p q r s + G p q r s) = S4 u a b c d F + S4 u a b c d G := by simp only [S4, add_mul, sum_add_distrib]
theorem S4_sub (u a b c d) (F G : ℕ → ℕ → ℕ → ℕ → ℝ) : S4 u a b c d (fun p q r s => F p q r s - G p q r s) = S4 u a b c d F - S4 u a b c d G := by simp only [S4, sub_mul, sum_sub_distrib]
theorem S4_sum {ι} (u a b c d) (I : Finset ι) (F : ι → ℕ → ℕ → ℕ → ℕ → ℝ) : S4 u a b c d (fun p q r s => ∑ i ∈ I, F i p q r s) = ∑ i ∈ I, S4 u a b c d (F i) := by
  simp only [S4, sum_mul, sum_comm (s := I)]
theorem S2_fold (u n m) (F : ℕ → ℕ → ℝ) : ∑ p ∈ range n, ∑ q ∈ range m, F p q * ga1 orb u p q = S2 u n m F := by simp only [S2, ga1]
theorem S4_fold (u a b c d) (F : ℕ → ℕ → ℕ → ℕ → ℝ) : ∑ p ∈ range a, ∑ q ∈ range b, ∑ r ∈ range c, ∑ s ∈ range d, F p q r s * Ga2 orb u p q r s = S4 u a b c d F := by simp only [S4, Ga2]
theorem sum_box {n m} (h : n ≤ m) (F : ℕ → ℝ) : ∑ i ∈ range m, (if i < n then F i else 0) = ∑ i ∈ range n, F i := by
  rw [← sum_filter]; congr 1; ext; simp; omega
theorem duK_pk (h : Sdp.Facts) {r} (hr : r < 2) : PK (duK r) := by
  intro ι s c v
  --> ι : Type;  s : Finset ι;  c : ι → ℕ;  v : ι → Fock
  --> ⊢ 0 ≤ ∑ x ∈ s, ∑ y ∈ s, duK r (c x) (c y) * (ip (v x)) (v y)
  refine (sump fun b hb => pk_of_psd (h.2.1 r hr b hb) (· % 1024) (fun c => c / 1024 = b ∧ c % 1024 < duN r b) (fun _ h => h.2) s c v).trans_eq ?_
  --> ⊢ ∑ i ∈ range nblk, ∑ x ∈ s, ∑ y ∈ s, (fun c d => if (c / 1024 = i ∧ c % 1024 < duN r i) ∧ d / 1024 = i ∧ d % 1024 < duN r i then duM r i (c % 1024) (d % 1024) else 0) (c x) (c y) * (ip (v x)) (v y) = …
  simp only [sum_comm (s := range nblk), ← sum_mul]
  --> ⊢ ∑ x ∈ s, ∑ x_1 ∈ s, (∑ i ∈ range nblk, if (c x / 1024 = i ∧ c x % 1024 < duN r i) ∧ c x_1 / 1024 = i ∧ c x_1 % 1024 < duN r i then duM r i (c x % 1024) (c x_1 % 1024) else 0) * (ip (v x)) (v x_1) = …
  refine sum_congr rfl fun x _ => sum_congr rfl fun y _ => congrArg (· * _) ?_
  --> x : ι;  x✝¹ : x ∈ s;  y : ι;  x✝ : y ∈ s
  --> ⊢ (∑ i ∈ range nblk, if … ∧ c y / 1024 = i ∧ c y % 1024 < duN r i then duM r i (c x % 1024) (c y % 1024) else 0) = duK r (c x) (c y)
  simp only [ite_and, sum_ite_eq, mem_range, duK]; split_ifs <;> rfl

theorem total_nonneg (hP : Prim.Facts) (hc : Cas.Facts) (h : Sdp.Facts) {r} (hr : r < 2) {u} (hu : Has (fun σ => spinCount (9 - r) (5 + r) σ) u)
    (sp : r = 0 → Rel u 0 ∧ ∀ k < 99, cond k u = 0) : 0 ≤ total0 r * ip u u + S2 u norb norb (total1 r) + S4 u norb norb norb norb (total2 r) + S4 u 7 7 7 7 hamW := by
  have K : PK (duK r) := duK_pk h hr
  obtain ⟨⟨lS, sz⟩, -, pY, pH, b1, b2, -⟩ := h
  --> lS : nS ≤ norb
  --> sz : ∀ f < 3, tP f ≤ norb ∧ tI f ≤ tP f ∧ tB f ≤ norb ∧ yN f ≤ norb ∧ yK f ≤ norb ∧ (f = 2 ∨ yN f ≤ yK f)
  --> pY : ∀ r < 2, ∀ f < 3, (psd (yN f) fun p q => duY r f p q) ∧ (f = 2 ∨ 0 ≤ duI r f ∧ psd (yN f) fun p q => duH r f p q)
  --> pH : ∀ r < 2, (psd norb fun p q => duH r 3 p q) ∧ psd norb fun p q => hamH (9 - r) p q - total1 r p q
  --> b1 : ∀ f < 3, ∀ k < 11, ∀ a < 2, box1 k f a ≤ norb
  --> b2 : ∀ f < 3, ∀ k < 9, ∀ a < 2, boxT k f (2 * a) ≤ norb ∧ boxT k f (2 * a + 1) ≤ norb ∧ (boxT k f (2 * a) ≤ nS ∧ boxT k f (2 * a + 1) ≤ nS ∨ boxT k f (2 * a) ≤ 7 ∨ boxT k f (2 * a + 1) ≤ 7)
  have o := orb_ON hP le_rfl
  --> o : ON norb orb
  have hN : (spinCount (9 - r) (5 + r) 0 : ℝ) + spinCount (9 - r) (5 + r) 1 = (9 - r : ℕ) := by interval_cases r <;> norm_num [spinCount]
  have e1 : S2 u norb norb (total1 r) = ∑ f ∈ range 3, ∑ k ∈ range 11, S2 u (box1 k f 0) (box1 k f 1) fun p q => term1 r k f p q := by
    unfold total1; simp only [S2_sum]; refine sumc fun f hf => sumc fun k hk => ?_
    --> f : ℕ;  hf : f < 3;  k : ℕ;  hk : k < 11
    --> ⊢ (S2 u norb norb fun p q => if p < box1 k f 0 ∧ q < box1 k f 1 then term1 r k f p q else 0) = …
    simp only [S2, ite_and, ite_mul, zero_mul, sum_ite_irrel, sum_const_zero, sum_box (b1 f hf k hk 0 (by omega)), sum_box (b1 f hf k hk 1 (by omega))]
  have e2 : S4 u norb norb norb norb (total2 r) = ∑ f ∈ range 3, ∑ k ∈ range 9, S4 u (boxT k f 0) (boxT k f 1) (boxT k f 2) (boxT k f 3) fun p q s t => term2 r k f p q s t := by
    unfold total2; simp only [S4_sum]; refine sumc fun f hf => sumc fun k hk => ?_
    --> f : ℕ;  hf : f < 3;  k : ℕ;  hk : k < 9
    --> ⊢ (S4 u norb norb norb norb fun p q r_1 s => if p < boxT k f 0 ∧ q < boxT k f 1 ∧ r_1 < boxT k f 2 ∧ s < boxT k f 3 then term2 r k f p q r_1 s else 0) = …
    have a := b2 f hf k hk 0 (by omega); have b := b2 f hf k hk 1 (by omega); simp only [Nat.reduceMul, Nat.reduceAdd] at a b
    --> a : boxT k f 0 ≤ norb ∧ boxT k f 1 ≤ norb ∧ (boxT k f 0 ≤ nS ∧ boxT k f 1 ≤ nS ∨ boxT k f 0 ≤ 7 ∨ boxT k f 1 ≤ 7)
    --> b : boxT k f 2 ≤ norb ∧ boxT k f 3 ≤ norb ∧ (boxT k f 2 ≤ nS ∧ boxT k f 3 ≤ nS ∨ boxT k f 2 ≤ 7 ∨ boxT k f 3 ≤ 7)
    simp only [S4, ite_and, ite_mul, zero_mul, sum_ite_irrel, sum_const_zero, sum_box a.1, sum_box a.2.1, sum_box b.1, sum_box b.2.1]
  have T (f : ℕ) (hf : f < 3) : 0 ≤ (∑ n ∈ range (tN r f), ∑ p ∈ range (tP f), 2 * (tF r f n p * tF r f n p) + (9 - r : ℕ) * duHt r f) * ip u u +
      ∑ k ∈ range 5, S2 u (box1 k f 0) (box1 k f 1) (fun p q => term1 r k f p q) +
      ∑ k ∈ range 5, S4 u (boxT k f 0) (boxT k f 1) (boxT k f 2) (boxT k f 3) fun p q s t => term2 r k f p q s t := by
    obtain ⟨s1, s2, s3, s4, s5, s6⟩ := sz f hf
    --> s1 : tP f ≤ norb;  s2 : tI f ≤ tP f;  s3 : tB f ≤ norb;  s4 : yN f ≤ norb;  s5 : yK f ≤ norb
    --> s6 : f = 2 ∨ yN f ≤ yK f
    have a := sump (n := tN r f) fun n _ => sos_T (u := u) o s1 s2 s3 (tG r f n) (tF r f n) (tC r f n)
    have b := sos_Y o s4 s5 hu hN (pY r hr f hf).1 (H := duH r f) ((pY r hr f hf).2.elim (fun e x => by simp [duH, e]) (·.2)) (s6.symm.imp id fun e p q => if_pos e)
    simp only [S2_fold, S4_fold, ← duHt.eq_1] at a b; simp only [sum_add_distrib, ← sum_mul _ _ (ip u u)] at a
    --> b : 0 ≤ ((↑(9 - r) * duHt r f * (ip u) u + S2 u (yK f) (yK f) fun p q => if p = q then -duHt r f else 0) + S2 u (yN f) (yN f) fun p q => (↑(9 - r) - 1) * (duY r f p q - duH r f p q)) + S4 u (yN f) (yK f) (yN f) (yK f) fun p q r_1 s => if q = s then duH r f p r_1 - duY r f p r_1 else 0
    simp only [sum_range_succ, sum_range_zero, box1, boxT, box2, term1, term2, Nat.reduceEqDiff, Nat.reduceMod, ↓reduceIte, S2_sum _ _ _ (tN r f), S4_sum _ _ _ _ _ (range (tN r f))]
    linear_combination a + b
  have G (f : ℕ) (hf : f < 2) : 0 ≤ (duK r (code1 f) (code1 f) + duI r f * ((9 - r : ℕ) * ((9 - r : ℕ) - 1)) + ∑ p ∈ range nS, ∑ q ∈ range nS, (4 * duQ r (f + 4) p q p q - 2 * duQ r (f + 4) p q q p)) * ip u u +
      ∑ k ∈ range 6, S2 u (box1 (5 + k) f 0) (box1 (5 + k) f 1) (fun p q => term1 r (5 + k) f p q) +
      ∑ k ∈ range 4, S4 u (boxT (5 + k) f 0) (boxT (5 + k) f 1) (boxT (5 + k) f 2) (boxT (5 + k) f 3) fun p q s t => term2 r (5 + k) f p q s t := by
    obtain ⟨-, -, -, s4, s5, s6⟩ := sz f (by omega)
    --> s4 : yN f ≤ norb;  s5 : yK f ≤ norb;  s6 : f = 2 ∨ yN f ≤ yK f
    have a := sos_Gs (u := u) K o s4 (yK f) (code f) (code1 f)
    --> a : 0 ≤ duK r (code1 f) (code1 f) * (ip u) u + ∑ p ∈ range (yN f), ∑ q ∈ range (yK f), (duK r (code f p q) (code1 f) + duK r (code1 f) (code f p q)) * ga1 orb u p q + ∑ q ∈ range (yK f), ∑ s ∈ range (yK f), (∑ p ∈ range (yN f), duK r (code f p q) (code f p s)) * ga1 orb u q s + ∑ q ∈ range (yK f), ∑ r_1 ∈ range (yN f), ∑ p ∈ range (yN f), ∑ s ∈ range (yK f), duK r (code f p q) (code f r_1 s) * Ga2 orb u q r_1 p s
    have b := sos_Gt (u := u) K o s4 (yK f) (code (f + 2))
    have c := sos_Q (u := u) K (o.mono lS) (code (f + 4)) (qsign (f + 4)) (duQ r (f + 4)) fun _ _ _ _ => by rw [duQ, duG]
    --> c : 0 ≤ (∑ p ∈ range nS, ∑ q ∈ range nS, (4 * duQ r (f + 4) p q p q - 2 * duQ r (f + 4) p q q p)) * (ip u) u + ∑ a ∈ range nS, ∑ b ∈ range nS, (∑ p ∈ range nS, (duQ r (f + 4) p a b p + duQ r (f + 4) a p p b - 2 * duQ r (f + 4) p a p b - 2 * duQ r (f + 4) a p b p)) * ga1 orb u a b + ∑ p ∈ range nS, ∑ q ∈ range nS, ∑ r_1 ∈ range nS, ∑ s ∈ range nS, duQ r (f + 4) p q r_1 s * Ga2 orb u p q r_1 s
    have d := sos_N1 (o.mono s5) (s6.resolve_left hf.ne) (hN ▸ hu.tot) ((pY r hr f (by omega)).2.resolve_left hf.ne).1
    --> d : 0 ≤ duI r f * (↑(9 - r) * (↑(9 - r) - 1)) * (ip u) u + ∑ p ∈ range (yK f), ∑ q ∈ range (yK f), (if p = q then (1 - ↑(9 - r)) * duI r f else 0) * ga1 orb u p q + ∑ p ∈ range (yN f), ∑ q ∈ range (yN f), (if p = q then (1 - ↑(9 - r)) * duI r f else 0) * ga1 orb u p q + ∑ p ∈ range (yN f), ∑ q ∈ range (yK f), ∑ r_1 ∈ range (yN f), ∑ s ∈ range (yK f), (if p = r_1 ∧ q = s then duI r f else 0) * Ga2 orb u p q r_1 s
    simp only [S2_fold, S4_fold] at a b c d
    --> a : 0 ≤ ((… + S2 u (yN f) (yK f) fun p q => duK r (code f p q) (code1 f) + duK r (code1 f) (code f p q)) + S2 u (yK f) (yK f) fun p q => ∑ p_1 ∈ range (yN f), duK r (code f p_1 p) (code f p_1 q)) + S4 u (yK f) (yN f) (yN f) (yK f) fun p q r_1 s => duK r (code f r_1 p) (code f q s)
    --> b : 0 ≤ ((S2 u (yK f) (yK f) fun p q => ∑ p_1 ∈ range (yN f), 1.5 * duK r (code (f + 2) p_1 p) (code (f + 2) p_1 q)) + S4 u (yK f) (yN f) (yN f) (yK f) fun p q r_1 s => -0.5 * duK r (code (f + 2) r_1 p) (code (f + 2) q s)) + S4 u (yK f) (yN f) (yK f) (yN f) fun p q r_1 s => -duK r (code (f + 2) s p) (code (f + 2) q r_1)
    --> c : 0 ≤ (… + S2 u nS nS fun p q => ∑ p_1 ∈ range nS, (duQ r (f + 4) p_1 p q p_1 + duQ r (f + 4) p p_1 p_1 q - 2 * duQ r (f + 4) p_1 p p_1 q - 2 * duQ r (f + 4) p p_1 q p_1)) + S4 u nS nS nS nS (duQ r (f + 4))
    --> d : 0 ≤ ((… + S2 u (yK f) (yK f) fun p q => if p = q then (1 - ↑(9 - r)) * duI r f else 0) + S2 u (yN f) (yN f) fun p q => if p = q then (1 - ↑(9 - r)) * duI r f else 0) + S4 u (yN f) (yK f) (yN f) (yK f) fun p q r_1 s => if p = r_1 ∧ q = s then duI r f else 0
    simp only [sum_range_succ, sum_range_zero, Nat.reduceAdd, box1, boxT, box2, term1, term2, Nat.reduceEqDiff, Nat.reduceMod, Nat.reduceLT, ↓reduceIte, hf.ne, S4_add, duG]
    linear_combination a + b + c + d
  have C : 0 ≤ (casC r + 2 * casL r + 2 * ∑ p ∈ range norb, duH r 3 p p) * ip u u +
      ∑ k ∈ range 6, S2 u (box1 (5 + k) 2 0) (box1 (5 + k) 2 1) (fun p q => term1 r (5 + k) 2 p q) +
      ∑ k ∈ range 4, S4 u (boxT (5 + k) 2 0) (boxT (5 + k) 2 1) (boxT (5 + k) 2 2) (boxT (5 + k) 2 3) (fun p q s t => term2 r (5 + k) 2 p q s t) + S4 u 7 7 7 7 hamW := by
    have a := cas_bound hP hc hr hu sp
    --> a : 0 ≤ (casC r + 2 * casL r) * (ip u) u + ∑ p ∈ range 6, ∑ q ∈ range 6, casH r p q * ((ga u) (orb (p + 1))) (orb (q + 1)) + ∑ p ∈ range 6, ∑ q ∈ range 6, ∑ x ∈ range 6, ∑ y ∈ range 6, casW r p q x y * ((Ga u) ((tm (orb (p + 1))) (orb (q + 1)))) ((tm (orb (x + 1))) (orb (y + 1))) - casL r * ((ga u) (orb 0)) (orb 0) - ∑ j ∈ range 10, casO r (j + 1) * ((ga u) (orb (7 + j))) (orb (7 + j))
    have b : 0 ≤ 2 * (∑ p ∈ range norb, duH r 3 p p) * ip u u + S2 u norb norb fun p q => -duH r 3 p q := by
      refine (sump (n := 2) fun σ _ => psd_bil ip ip_comm ip_nn (pH r hr).1 fun p => cr σ (orb p) u).trans_eq ?_
      --> ⊢ ∑ i ∈ range 2, ∑ i_1 ∈ range norb, ∑ j ∈ range norb, duH r 3 i_1 j * (ip (((cr i) (orb i_1)) u)) (((cr i) (orb j)) u) = …
      rw [sum2, ← S2_fold, mul_sum, sum_mul, ← sum_add_distrib, ← sum_add_distrib]; refine sumc fun p hp => ?_
      --> p : ℕ;  hp : p < norb
      --> ⊢ ∑ j ∈ range norb, duH r 3 p j * (ip (((cr 0) (orb p)) u)) (((cr 0) (orb j)) u) + ∑ j ∈ range norb, duH r 3 p j * (ip (((cr 1) (orb p)) u)) (((cr 1) (orb j)) u) = 2 * duH r 3 p p * (ip u) u + ∑ q ∈ range norb, -duH r 3 p q * ga1 orb u p q
      rw [← sum_dl hp fun q => 2 * duH r 3 p q * ip u u, ← sum_add_distrib, ← sum_add_distrib]; refine sumc fun q hq => ?_
      --> q : ℕ;  hq : q < norb
      --> ⊢ duH r 3 p q * (ip (((cr 0) (orb p)) u)) (((cr 0) (orb q)) u) + duH r 3 p q * (ip (((cr 1) (orb p)) u)) (((cr 1) (orb q)) u) = dl p q * (2 * duH r 3 p q * (ip u) u) + -duH r 3 p q * ga1 orb u p q
      rw [ipcr o hp hq, ipcr o hp hq, ga1_eq, dl00.1, dl00.2.1, ip_comm (an 0 _ u), ip_comm (an 1 _ u)]; /-> ⊢ duH r 3 p q * (1 * dl p q * (ip u) u - (ip (((an 0) (orb p)) u)) (((an 0) (orb q)) u)) + duH r 3 p q * (1 * dl p q * (ip u) u - (ip (((an 1) (orb p)) u)) (((an 1) (orb q)) u)) = … + -duH r 3 p q * ((ip (((an 0) (orb p)) u)) (((an 0) (orb q)) u) + (ip (((an 1) (orb p)) u)) (((an 1) (orb q)) u)) -/ ring
    have z2 (F) : S2 u 0 0 F = 0 := sum_range_zero _
    have z4 (F) : S4 u 0 0 0 0 F = 0 := sum_range_zero _
    have s7 (F : ℕ → ℝ) : ∑ p ∈ range 7, (if 0 < p then F p else 0) = ∑ p ∈ range 6, F (p + 1) := by rw [sum_range_succ']; /-> ⊢ ((∑ k ∈ range 6, if 0 < k + 1 then F (k + 1) else 0) + if 0 < 0 then F 0 else 0) = ∑ p ∈ range 6, F (p + 1) -/ simp
    have s17 (F : ℕ → ℝ) : ∑ p ∈ range 17, (if p = 0 then -casL r else if p < 7 then 0 else -casO r (p - 6)) * F p = -casL r * F 0 - ∑ j ∈ range 10, casO r (j + 1) * F (7 + j) := by
      simp [sum_range_succ]; ring
    have x : S2 u 17 17 (fun p q => if p = q then (if p = 0 then -casL r else if p < 7 then 0 else -casO r (p - 6)) else 0) = _ :=
      (sumc fun p hp => (sum_eq_single_of_mem p (mem_range.2 hp) fun q _ n => by beta_reduce; rw [if_neg n.symm, zero_mul]).trans (by beta_reduce; rw [if_pos rfl])).trans (s17 fun p => ga u (orb p) (orb p))
    --> x : (S2 u 17 17 fun p q => if p = q then if p = 0 then -casL r else if p < 7 then 0 else -casO r (p - 6) else 0) = -casL r * ((ga u) (orb 0)) (orb 0) - ∑ j ∈ range 10, casO r (j + 1) * ((ga u) (orb (7 + j))) (orb (7 + j))
    simp only [sum_range_succ _ 5, sum_range_succ _ 4, sum_range_succ _ 3, sum3, Nat.reduceAdd, box1, boxT, box2, term1, term2, Nat.reduceEqDiff, ↓reduceIte, S4_sub, z2, z4]
    rw [x, S2.eq_1 u 7, S4.eq_1]; simp only [ite_and, ite_mul, zero_mul, sum_ite_irrel, sum_const_zero, s7, Nat.add_sub_cancel]
    linear_combination a + b
  rw [e1, e2, total0]; simp only [sum_range_add _ 5 6, sum_range_add _ 5 4, sum3, sum2]
  linear_combination T 0 (by omega) + T 1 (by omega) + T 2 (by omega) + G 0 (by omega) + G 1 (by omega) + C

theorem nkeep_comm (p q) : nkeep p q = nkeep q p := by unfold nkeep; /-> ⊢ (if p < nS ∧ q < nS ∨ p < 7 ∨ q < 7 then 1 else 0) = if q < nS ∧ p < nS ∨ q < 7 ∨ p < 7 then 1 else 0 -/ split_ifs <;> omega
/-- A sum over the kept pairs, in symmetry blocks. -/
theorem sum_blocks (hp : Pair.Facts) (he : Ext.Facts) (h : Sdp.Facts) {M : Type*} [AddCommGroup M] [Module ℝ M] (Φ : M →ₗ[ℝ] PF →ₗ[ℝ] ℝ) (T : ℕ → ℕ → M)
    (z : ∀ p q, nkeep p q = 0 → T p q = 0) : ∑ p ∈ range norb, ∑ q ∈ range norb, Φ (T p q) (tm (orb p) (orb q)) =
      ∑ b ∈ range 4, ∑ m ∈ range (blN b), Φ (blMu b m • (T (blP b m) (blQ b m) + sgn (b / 2) • T (blQ b m) (blP b m))) (Yb b m) := by
  obtain ⟨-, -, -, -, -, -, i1, i2, -⟩ := h
  --> i1 : ∀ p < norb, ∀ q < norb, nkeep p q = 0 ∨ keepP (keepI p q) 0 = p ∧ keepP (keepI p q) 1 = q ∧ keepI p q < keepN ∧ ∀ t < 2, p < q + t ∨ blId t p q < blN (2 * t + (orbP p + orbP q) % 2) ∧ blP (2 * t + (orbP p + orbP q) % 2) (blId t p q) = p ∧ blQ (2 * t + (orbP p + orbP q) % 2) (blId t p q) = q
  --> i2 : ∀ b < 4, ∀ m < blN b, nkeep (blP b m) (blQ b m) ≠ 0 ∧ blQ b m + b / 2 ≤ blP b m ∧ blId (b / 2) (blP b m) (blQ b m) = m
  obtain ⟨F, hF⟩ : ∃ F : ℕ → ℕ → ℕ → ℝ, ∀ t p q, Φ ((if p = q then 1 / 2 else 1 : ℝ) • (T p q + sgn t • T q p)) (sym t (tm (orb p) (orb q))) = F t p q := ⟨_, fun _ _ _ => rfl⟩
  simp only [blMu, Yb, hF]
  --> ⊢ … = ∑ x ∈ range 4, ∑ m ∈ range (blN x), F (x / 2) (blP x m) (blQ x m)
  have k (c : ℝ) (A B : M) (f g : TF) : c • (Φ A (tm f g) + Φ B (tm g f)) = ∑ t ∈ range 2, Φ (c • (A + sgn t • B)) (sym t (tm f g)) := by
    simp only [sum2, sym_apply, sw_tm, sgn_zero, sgn_one, LinearMap.map_smul₂, LinearMap.map_add₂]; simp only [LinearMap.map_smul, LinearMap.map_add, smul_eq_mul]; /-> ⊢ c * … = c * (1 / 2 * ((Φ A) ((tm f) g) + 1 * (Φ A) ((tm g) f)) + 1 * (1 / 2 * ((Φ B) ((tm f) g) + 1 * (Φ B) ((tm g) f)))) + c * (1 / 2 * ((Φ A) ((tm f) g) + -1 * (Φ A) ((tm g) f)) + -1 * (1 / 2 * ((Φ B) ((tm f) g) + -1 * (Φ B) ((tm g) f)))) -/ ring
  rw [sum_tri]; simp only [k, hF]; simp only [sum_sigma']; symm
  --> ⊢ ∑ x ∈ (range 4).sigma fun a => range (blN a), F (x.fst / 2) (blP x.fst x.snd) (blQ x.fst x.snd) = ∑ x ∈ (range norb).sigma fun a => (range (a + 1)).sigma fun a => range 2, F x.snd.snd x.fst x.snd.fst
  refine sum_bij_ne_zero (fun i _ _ => ⟨blP i.1 i.2, blQ i.1 i.2, i.1 / 2⟩) ?_ ?_ ?_ fun _ _ _ => rfl <;> simp only [mem_sigma, mem_range]
  --> ⊢ ∀ (a : (_ : ℕ) × ℕ), a.fst < 4 ∧ a.snd < blN a.fst → F (a.fst / 2) (blP a.fst a.snd) (blQ a.fst a.snd) ≠ 0 → blP a.fst a.snd < norb ∧ blQ a.fst a.snd < blP a.fst a.snd + 1 ∧ a.fst / 2 < 2
  · rintro ⟨b, m⟩ ⟨hb, hm⟩ -; have := (hp.1 b hb).2 m hm; dsimp only at *; /-> b m : ℕ;  hb : b < 4;  hm : m < blN b;  this : blP b m < norb ∧ blQ b m ≤ blP b m  ⊢ blP b m < norb ∧ blQ b m < blP b m + 1 ∧ b / 2 < 2 -/ omega
  --> ⊢ ∀ (a₁ : (_ : ℕ) × ℕ), a₁.fst < 4 ∧ a₁.snd < blN a₁.fst → F (a₁.fst / 2) (blP a₁.fst a₁.snd) (blQ a₁.fst a₁.snd) ≠ 0 → ∀ (a₂ : (_ : ℕ) × ℕ), a₂.fst < 4 ∧ a₂.snd < blN a₂.fst → F (a₂.fst / 2) (blP a₂.fst a₂.snd) (blQ a₂.fst a₂.snd) ≠ 0 → ⟨blP a₁.fst a₁.snd, ⟨blQ a₁.fst a₁.snd, a₁.fst / 2⟩⟩ = ⟨blP a₂.fst a₂.snd, ⟨blQ a₂.fst a₂.snd, a₂.fst / 2⟩⟩ → a₁ = a₂
  · rintro ⟨b, m⟩ ⟨hb, hm⟩ - ⟨c, n⟩ ⟨hc, hn⟩ - e
    --> b m : ℕ;  hb : ⟨b, m⟩.fst < 4;  hm : ⟨b, m⟩.snd < blN ⟨b, m⟩.fst;  c n : ℕ;  hc : ⟨c, n⟩.fst < 4
    --> hn : ⟨c, n⟩.snd < blN ⟨c, n⟩.fst
    --> e : ⟨blP ⟨b, m⟩.fst ⟨b, m⟩.snd, ⟨blQ ⟨b, m⟩.fst ⟨b, m⟩.snd, ⟨b, m⟩.fst / 2⟩⟩ = ⟨blP ⟨c, n⟩.fst ⟨c, n⟩.snd, ⟨blQ ⟨c, n⟩.fst ⟨c, n⟩.snd, ⟨c, n⟩.fst / 2⟩⟩
    --> ⊢ ⟨b, m⟩ = ⟨c, n⟩
    simp only [Sigma.mk.injEq, heq_eq_eq] at e hb hm hc hn ⊢
    --> hb : b < 4;  hm : m < blN b;  hc : c < 4;  hn : n < blN c
    --> e : blP b m = blP c n ∧ blQ b m = blQ c n ∧ b / 2 = c / 2  ⊢ b = c ∧ m = n
    have x := he.2.2.1 b hb m hm; have y := he.2.2.1 c hc n hn; have w := (i2 b hb m hm).2.2
    --> x : (orbP (blP b m) + orbP (blQ b m)) % 2 = b % 2;  y : (orbP (blP c n) + orbP (blQ c n)) % 2 = c % 2
    --> w : blId (b / 2) (blP b m) (blQ b m) = m
    rw [e.1, e.2.1] at x w; rw [e.2.2, (i2 c hc n hn).2.2] at w; /-> x : (orbP (blP c n) + orbP (blQ c n)) % 2 = b % 2;  w : n = m -/ omega
  --> ⊢ ∀ (b : (_ : ℕ) × (_ : ℕ) × ℕ), b.fst < norb ∧ b.snd.fst < b.fst + 1 ∧ b.snd.snd < 2 → F b.snd.snd b.fst b.snd.fst ≠ 0 → ∃ a, ∃ (_ : a.fst < 4 ∧ a.snd < blN a.fst) (_ : F (a.fst / 2) (blP a.fst a.snd) (blQ a.fst a.snd) ≠ 0), ⟨blP a.fst a.snd, ⟨blQ a.fst a.snd, a.fst / 2⟩⟩ = b
  rintro ⟨p, q, t⟩ ⟨a, b, c⟩ n; dsimp only at *
  --> p q t : ℕ;  a : p < norb;  b : q < p + 1;  c : t < 2;  n : F t p q ≠ 0
  --> ⊢ ∃ a, ∃ (_ : a.fst < 4 ∧ a.snd < blN a.fst) (_ : …), … = ⟨p, ⟨q, t⟩⟩
  have := (((i1 p a q (by omega)).resolve_left fun e => n (by
    --> e : nkeep p q = 0  ⊢ F t p q = 0
    rw [← hF, z p q e, z q p (nkeep_comm .. ▸ e), smul_zero, add_zero, smul_zero, LinearMap.map_zero₂])).2.2.2 t c).resolve_left fun l => n (by
      --> l : p < q + t  ⊢ F t p q = 0
      rw [← hF, show q = p by omega, show t = 1 by omega, sgn_one, neg_one_smul, add_neg_cancel, smul_zero, LinearMap.map_zero₂])
  --> this : blId t p q < blN (2 * t + (orbP p + orbP q) % 2) ∧ blP (2 * t + (orbP p + orbP q) % 2) (blId t p q) = p ∧ blQ (2 * t + (orbP p + orbP q) % 2) (blId t p q) = q
  have d : (2 * t + (orbP p + orbP q) % 2) / 2 = t := by omega
  refine ⟨⟨2 * t + (orbP p + orbP q) % 2, blId t p q⟩, ⟨by dsimp only; omega, this.1⟩, ?_, ?_⟩ <;> simp only [this.2, d]; /-> ⊢ F t p q ≠ 0 -/ exact n

theorem total_le (hp : Pair.Facts) (he : Ext.Facts) (h : Sdp.Facts) {r} (hr : r < 2) (u) :
    S4 u norb norb norb norb (total2 r) ≤ (∑ b ∈ range 4, ∑ m ∈ range (blN b), ∑ n ∈ range (blN b), blW b m n * Ga u (Yb b m) (Yb b n)) / 2 := by
  obtain ⟨-, -, -, -, -, b2, i1, i2, par, ps, -⟩ := id h
  --> b2 : ∀ f < 3, ∀ k < 9, ∀ a < 2, boxT k f (2 * a) ≤ norb ∧ boxT k f (2 * a + 1) ≤ norb ∧ (boxT k f (2 * a) ≤ nS ∧ boxT k f (2 * a + 1) ≤ nS ∨ boxT k f (2 * a) ≤ 7 ∨ boxT k f (2 * a + 1) ≤ 7)
  --> i1 : ∀ p < norb, ∀ q < norb, nkeep p q = 0 ∨ keepP (keepI p q) 0 = p ∧ keepP (keepI p q) 1 = q ∧ keepI p q < keepN ∧ ∀ t < 2, p < q + t ∨ blId t p q < blN (2 * t + (orbP p + orbP q) % 2) ∧ blP (2 * t + (orbP p + orbP q) % 2) (blId t p q) = p ∧ blQ (2 * t + (orbP p + orbP q) % 2) (blId t p q) = q
  --> i2 : ∀ b < 4, ∀ m < blN b, nkeep (blP b m) (blQ b m) ≠ 0 ∧ blQ b m + b / 2 ≤ blP b m ∧ blId (b / 2) (blP b m) (blQ b m) = m
  --> par : ∀ r < 2, ∀ z < keepN, ∀ w < keepN, (orbP (keepP z 0) + orbP (keepP z 1)) % 2 = (orbP (keepP w 0) + orbP (keepP w 1)) % 2 ∨ totalT r z w = 0
  --> ps : ∀ r < 2, ∀ b < 4, psd (blN b) fun m n => blW b m n / 2 - blZ r b m n
  have z {p q s t : ℕ} (e : nkeep p q = 0 ∨ nkeep s t = 0) : total2 r p q s t = 0 := sumz fun f hf => sumz fun k hk => if_neg fun l => by
    --> p q s t : ℕ;  e : nkeep p q = 0 ∨ nkeep s t = 0;  f : ℕ;  hf : f < 3;  k : ℕ;  hk : k < 9
    --> l : p < boxT k f 0 ∧ q < boxT k f 1 ∧ s < boxT k f 2 ∧ t < boxT k f 3  ⊢ False
    have a := b2 f hf k hk 0 (by omega); have b := b2 f hf k hk 1 (by omega)
    --> a : boxT k f (2 * 0) ≤ norb ∧ boxT k f (2 * 0 + 1) ≤ norb ∧ (boxT k f (2 * 0) ≤ nS ∧ boxT k f (2 * 0 + 1) ≤ nS ∨ boxT k f (2 * 0) ≤ 7 ∨ boxT k f (2 * 0 + 1) ≤ 7)
    --> b : boxT k f (2 * 1) ≤ norb ∧ boxT k f (2 * 1 + 1) ≤ norb ∧ (boxT k f (2 * 1) ≤ nS ∧ boxT k f (2 * 1 + 1) ≤ nS ∨ boxT k f (2 * 1) ≤ 7 ∨ boxT k f (2 * 1 + 1) ≤ 7)
    simp only [Nat.reduceMul, Nat.reduceAdd, nkeep, ite_eq_right_iff, one_ne_zero, imp_false] at a b e; /-> a : boxT k f 0 ≤ norb ∧ boxT k f 1 ≤ norb ∧ (boxT k f 0 ≤ nS ∧ boxT k f 1 ≤ nS ∨ boxT k f 0 ≤ 7 ∨ boxT k f 1 ≤ 7);  b : boxT k f 2 ≤ norb ∧ boxT k f 3 ≤ norb ∧ (boxT k f 2 ≤ nS ∧ boxT k f 3 ≤ nS ∨ boxT k f 2 ≤ 7 ∨ boxT k f 3 ≤ 7);  e : ¬(p < nS ∧ q < nS ∨ p < 7 ∨ q < 7) ∨ ¬(s < nS ∧ t < nS ∨ s < 7 ∨ t < 7) -/ omega
  obtain ⟨T, hT⟩ : ∃ T : ℕ → ℕ → PF, ∀ p q, T p q = ∑ s ∈ range norb, ∑ t ∈ range norb, total2 r p q s t • tm (orb s) (orb t) := ⟨_, fun _ _ => rfl⟩
  have eT (p q : ℕ) (X : PF) : ∑ s ∈ range norb, ∑ t ∈ range norb, total2 r p q s t * Ga u X (tm (orb s) (orb t)) = Ga u (T p q) X := by
    rw [Ga_comm u _ X, hT, map_sum]; /-> ⊢ … = ∑ x ∈ range norb, ((Ga u) X) (∑ t ∈ range norb, total2 r p q x t • (tm (orb x)) (orb t)) -/ exact sumc fun _ _ => (sum_r ..).symm
  simp only [S4, eT]
  --> ⊢ ∑ x ∈ range norb, ∑ x_1 ∈ range norb, ((Ga u) (T x x_1)) ((tm (orb x)) (orb x_1)) ≤ …
  rw [sum_blocks hp he h (Ga u) T fun p q e => by rw [hT]; exact sumz fun _ _ => sumz fun _ _ => by rw [z (.inl e), zero_smul], sum_div]
  --> ⊢ ∑ b ∈ range 4, ∑ m ∈ range (blN b), ((Ga u) (blMu b m • (T (blP b m) (blQ b m) + sgn (b / 2) • T (blQ b m) (blP b m)))) (Yb b m) ≤ ∑ i ∈ range 4, (∑ m ∈ range (blN i), ∑ n ∈ range (blN i), blW i m n * ((Ga u) (Yb i m)) (Yb i n)) / 2
  refine suml fun b hb => ?_
  --> b : ℕ;  hb : b < 4
  --> ⊢ … ≤ (∑ m ∈ range (blN b), ∑ n ∈ range (blN b), blW b m n * ((Ga u) (Yb b m)) (Yb b n)) / 2
  let Ok (b p q : ℕ) : Prop := p < norb ∧ q < norb ∧ nkeep p q ≠ 0 ∧ (orbP p + orbP q) % 2 = b % 2
  have ok {b m : ℕ} (hb : b < 4) (hm : m < blN b) : Ok b (blP b m) (blQ b m) ∧ Ok b (blQ b m) (blP b m) := by
    have x := (hp.1 b hb).2 m hm; have y := he.2.2.1 b hb m hm; have w := (i2 b hb m hm).1
    --> x : blP b m < norb ∧ blQ b m ≤ blP b m;  y : (orbP (blP b m) + orbP (blQ b m)) % 2 = b % 2
    --> w : nkeep (blP b m) (blQ b m) ≠ 0
    exact ⟨⟨x.1, by omega, w, y⟩, by omega, x.1, nkeep_comm .. ▸ w, by omega⟩
  have tab {b c p q s t : ℕ} (x : Ok b p q) (y : Ok c s t) : totalT r (keepI p q) (keepI s t) = total2 r p q s t ∧ (b % 2 ≠ c % 2 → total2 r p q s t = 0) := by
    obtain ⟨a1, a2, a3, -⟩ := (i1 p x.1 q x.2.1).resolve_left x.2.2.1; obtain ⟨c1, c2, c3, -⟩ := (i1 s y.1 t y.2.1).resolve_left y.2.2.1
    --> a1 : keepP (keepI p q) 0 = p;  a2 : keepP (keepI p q) 1 = q;  a3 : keepI p q < keepN
    --> c1 : keepP (keepI s t) 0 = s;  c2 : keepP (keepI s t) 1 = t;  c3 : keepI s t < keepN
    have := par r hr _ a3 _ c3
    --> this : (orbP (keepP (keepI p q) 0) + orbP (keepP (keepI p q) 1)) % 2 = (orbP (keepP (keepI s t) 0) + orbP (keepP (keepI s t) 1)) % 2 ∨ totalT r (keepI p q) (keepI s t) = 0
    rw [totalT, a1, a2, c1, c2] at this ⊢; rw [x.2.2.2, y.2.2.2] at this; /-> this : b % 2 = c % 2 ∨ total2 r p q s t = 0  ⊢ total2 r p q s t = total2 r p q s t ∧ (b % 2 ≠ c % 2 → total2 r p q s t = 0) -/ exact ⟨rfl, this.resolve_left⟩
  have row {p q : ℕ} (x : Ok b p q) (m : ℕ) : Ga u (T p q) (Yb b m) = ∑ n ∈ range (blN b), blZ1 r b p q n * Ga u (Yb b m) (Yb b n) := by
    obtain ⟨Φ, hΦ⟩ : ∃ Φ : ℝ →ₗ[ℝ] PF →ₗ[ℝ] ℝ, ∀ c X, Φ c X = c * Ga u (Yb b m) X := by
      generalize Ga u (Yb b m) = l; /-> l : PF →ₗ[ℝ] ℝ  ⊢ ∃ Φ, ∀ (c : ℝ) (X : PF), (Φ c) X = c * l X -/ exact ⟨LinearMap.toSpanSingleton ℝ _ l, fun _ _ => rfl⟩
    have := sum_blocks hp he h Φ (total2 r p q) fun s t e => z (.inr e)
    --> this : ∑ p_1 ∈ range norb, ∑ q_1 ∈ range norb, (Φ (total2 r p q p_1 q_1)) ((tm (orb p_1)) (orb q_1)) = ∑ b ∈ range 4, ∑ m ∈ range (blN b), (Φ (blMu b m • (total2 r p q (blP b m) (blQ b m) + sgn (b / 2) • total2 r p q (blQ b m) (blP b m)))) (Yb b m)
    simp only [hΦ] at this; rw [← eT, this, sum_eq_single_of_mem b (mem_range.2 hb)]
    --> this : ∑ x ∈ range norb, ∑ x_1 ∈ range norb, total2 r p q x x_1 * ((Ga u) (Yb b m)) ((tm (orb x)) (orb x_1)) = ∑ x ∈ range 4, ∑ x_1 ∈ range (blN x), blMu x x_1 • (total2 r p q (blP x x_1) (blQ x x_1) + sgn (x / 2) • total2 r p q (blQ x x_1) (blP x x_1)) * ((Ga u) (Yb b m)) (Yb x x_1)
    --> ⊢ ∑ x ∈ range (blN b), blMu b x • (total2 r p q (blP b x) (blQ b x) + sgn (b / 2) • total2 r p q (blQ b x) (blP b x)) * ((Ga u) (Yb b m)) (Yb b x) = …
    · exact sumc fun n hn => by rw [blZ1, (tab x (ok hb hn).1).1, (tab x (ok hb hn).2).1, smul_eq_mul, smul_eq_mul]
    --> this : ∑ x ∈ range norb, ∑ x_1 ∈ range norb, total2 r p q x x_1 * ((Ga u) (Yb b m)) ((tm (orb x)) (orb x_1)) = ∑ x ∈ range 4, ∑ x_1 ∈ range (blN x), blMu x x_1 • (total2 r p q (blP x x_1) (blQ x x_1) + sgn (x / 2) • total2 r p q (blQ x x_1) (blP x x_1)) * ((Ga u) (Yb b m)) (Yb x x_1)
    --> ⊢ ∀ b_1 ∈ range 4, b_1 ≠ b → ∑ x ∈ range (blN b_1), blMu b_1 x • (total2 r p q (blP b_1 x) (blQ b_1 x) + sgn (b_1 / 2) • total2 r p q (blQ b_1 x) (blP b_1 x)) * ((Ga u) (Yb b m)) (Yb b_1 x) = 0
    refine fun c hc e => sumz fun n hn => ?_
    --> c : ℕ;  hc : c ∈ range 4;  e : c ≠ b;  n : ℕ;  hn : n < blN c
    --> ⊢ blMu c n • (total2 r p q (blP c n) (blQ c n) + sgn (c / 2) • total2 r p q (blQ c n) (blP c n)) * ((Ga u) (Yb b m)) (Yb c n) = 0
    have hc := mem_range.1 hc
    --> hc : c < 4
    by_cases l : b % 2 = c % 2
    --> l : b % 2 = c % 2
    · refine mul_eq_zero_of_right _ (sgn_zero_of (s := c / 2) (t := b / 2) ?_ (by omega))
      --> ⊢ sgn (b / 2) * (sgn (c / 2) * ((Ga u) (Yb b m)) (Yb c n)) = ((Ga u) (Yb b m)) (Yb c n)
      conv_rhs => rw [← Ga_sw, Yb, Yb, sw_sym, sw_sym, LinearMap.map_smul₂, LinearMap.map_smul, smul_eq_mul, smul_eq_mul, ← Yb, ← Yb]
    --> l : ¬b % 2 = c % 2
    · rw [(tab x (ok hc hn).1).2 l, (tab x (ok hc hn).2).2 l, smul_zero, add_zero, smul_zero, zero_mul]
  rw [← sub_nonneg]; refine (psd_bil (Ga u) (Ga_comm u) (Ga_nn u) (ps r hr b hb) (Yb b)).trans_eq ?_
  --> ⊢ ∑ i ∈ range (blN b), ∑ j ∈ range (blN b), (blW b i j / 2 - blZ r b i j) * ((Ga u) (Yb b i)) (Yb b j) = … - ∑ m ∈ range (blN b), ((Ga u) (blMu b m • (T (blP b m) (blQ b m) + sgn (b / 2) • T (blQ b m) (blP b m)))) (Yb b m)
  rw [sum_div, ← sum_sub_distrib]; refine sumc fun m hm => ?_
  --> m : ℕ;  hm : m < blN b
  --> ⊢ ∑ j ∈ range (blN b), (blW b m j / 2 - blZ r b m j) * ((Ga u) (Yb b m)) (Yb b j) = (∑ n ∈ range (blN b), …) / 2 - …
  rw [LinearMap.map_smul₂, LinearMap.map_add₂, LinearMap.map_smul₂, row (ok hb hm).1, row (ok hb hm).2, smul_eq_mul, smul_eq_mul, mul_sum, ← sum_add_distrib, mul_sum, sum_div, ← sum_sub_distrib]
  --> ⊢ … = ∑ x ∈ range (blN b), (blW b m x * ((Ga u) (Yb b m)) (Yb b x) / 2 - blMu b m * (blZ1 r b (blP b m) (blQ b m) x * ((Ga u) (Yb b m)) (Yb b x) + sgn (b / 2) * (blZ1 r b (blQ b m) (blP b m) x * ((Ga u) (Yb b m)) (Yb b x))))
  exact sumc fun n _ => by rw [blZ]; /-> n : ℕ;  x✝ : n < blN b  ⊢ (blW b m n / 2 - blMu b m * (blZ1 r b (blP b m) (blQ b m) n + sgn (b / 2) * blZ1 r b (blQ b m) (blP b m) n)) * ((Ga u) (Yb b m)) (Yb b n) = blW b m n * ((Ga u) (Yb b m)) (Yb b n) / 2 - blMu b m * (blZ1 r b (blP b m) (blQ b m) n * ((Ga u) (Yb b m)) (Yb b n) + sgn (b / 2) * (blZ1 r b (blQ b m) (blP b m) n * ((Ga u) (Yb b m)) (Yb b n))) -/ ring

structure LowerOK : Prop where
  env : Env.Facts
  oct : Oct.Facts
  pair : PairOK
  one : One.Facts
  ext : Ext.Facts
  cas : Cas.Facts
  sdp : Sdp.Facts
theorem lower (H : LowerOK) {r} (hr : r < 2) {N up} (hN : N = 9 - r) (hup : up = 5 + r) {ψ : Config N → ℝ} (hψ : Test ψ) (hP : Pauli up ψ)
    (sp : r = 0 → PureSpin up ψ ∧ ∀ k < 99, cond k (embed up ψ) = 0) : lower_bound r * ∫ x, ψ x ^ 2 ≤ (molecule N up nuclei).energy ψ := by
  subst hN hup
  --> ψ : Config (9 - r) → ℝ;  hP : Pauli (5 + r) ψ
  --> sp : r = 0 → PureSpin (5 + r) ψ ∧ ∀ k < 99, (cond k) (embed (5 + r) ψ) = 0
  --> ⊢ lower_bound r * ∫ (x : Config (9 - r)), ψ x ^ 2 ≤ (molecule (9 - r) (5 + r) nuclei).energy ψ
  have hu := has_embed (up := 5 + r) (by omega) hψ.rapid
  --> hu : Has (fun σ => ↑(spinCount (9 - r) (5 + r) σ)) (embed (5 + r) ψ)
  have hN : (spinCount (9 - r) (5 + r) 0 : ℝ) + spinCount (9 - r) (5 + r) 1 = (9 - r : ℕ) := by clear * - hr; interval_cases r <;> norm_num [spinCount]
  have a := ext_bound H.env H.oct H.pair H.one H.ext (by omega) hP hψ (hN ▸ hu.tot)
  --> a : (hamC (9 - r) * ∫ (x : Config (9 - r)), ψ x ^ 2) + S2 (embed (5 + r) ψ) norb norb (hamH (9 - r)) + S4 (embed (5 + r) ψ) 7 7 7 7 hamW + (∑ b ∈ range 4, ∑ m ∈ range (blN b), ∑ n ∈ range (blN b), blW b m n * ((Ga (embed (5 + r) ψ)) (Yb b m)) (Yb b n)) / 2 ≤ (molecule (9 - r) (5 + r) nuclei).energy ψ
  have b := total_nonneg H.pair.P H.cas H.sdp hr hu fun e => ⟨rel_embed hψ.rapid (sp e).1, (sp e).2⟩
  --> b : 0 ≤ total0 r * (ip (embed (5 + r) ψ)) (embed (5 + r) ψ) + S2 (embed (5 + r) ψ) norb norb (total1 r) + S4 (embed (5 + r) ψ) norb norb norb norb (total2 r) + S4 (embed (5 + r) ψ) 7 7 7 7 hamW
  have c := total_le H.pair.h H.ext H.sdp hr (embed (5 + r) ψ)
  --> c : S4 (embed (5 + r) ψ) norb norb norb norb (total2 r) ≤ (∑ b ∈ range 4, ∑ m ∈ range (blN b), ∑ n ∈ range (blN b), blW b m n * ((Ga (embed (5 + r) ψ)) (Yb b m)) (Yb b n)) / 2
  have d : 0 ≤ S2 (embed (5 + r) ψ) norb norb _ := psd_bil (ga _) (ga_comm _) (ga_nn _) (H.sdp.2.2.2.1 r hr).2 orb
  --> d : 0 ≤ S2 (embed (5 + r) ψ) norb norb fun p q => hamH (9 - r) p q - total1 r p q
  rw [S2_sub] at d; rw [ip_eq, inner_embed hP hψ.rapid hψ.rapid] at b; simp only [← sq] at b
  --> d : 0 ≤ S2 (embed (5 + r) ψ) norb norb (hamH (9 - r)) - S2 (embed (5 + r) ψ) norb norb (total1 r)
  --> b : 0 ≤ (total0 r * ∫ (x : Config (9 - r)), ψ x ^ 2) + … + … + S4 (embed (5 + r) ψ) 7 7 7 7 hamW
  rw [lower_bound]; /-> ⊢ (hamC (9 - r) - total0 r) * ∫ (x : Config (9 - r)), ψ x ^ 2 ≤ (molecule (9 - r) (5 + r) nuclei).energy ψ -/ linear_combination a + b + c + d
end My
end
end

-- Module UPrim
def UPrim.Facts : Prop :=
  (∀ «i» : ℕ, «i» < Numerics.«norb_» → ((0 : ℝ) < (Numerics.«orbW_» «i» «i»))) ∧
  (∀ «p» : ℕ, «p» < Numerics.«norb_» → (((Numerics.«orbP_» «p») < (2 : ℕ)) ∧ (∀ «u» : ℕ, «u» < Numerics.«nao_» → (((«u» / (74 : ℕ)) = (Numerics.«orbP_» «p»)) ∨ ((Numerics.«orbU_» «p» «u») = (0 : ℝ)))))) ∧
  True
section
set_option maxHeartbeats 100000
noncomputable section
namespace My
open QM Real Finset Numerics

theorem mA_pos_ (i) : 0 < mA_ i := by unfold mA_; /-> ⊢ 0 < if 0 < mA0_ i then mA0_ i else 1 -/ split <;> simp [*]
def Mp_ (i m : ℕ) : Space := !₂[mX_ i, mY_ i, mZs_ i m]
def pg_ (i m : ℕ) : TF := gs (mA_ i) (Mp_ i m)
theorem rf_pg0_ (i) : rf (pg_ i 0) = pg_ i 1 := by simp [pg_, rf_gs, Mp_, mir_apply, mZs_]
theorem rf_pg1_ (i) : rf (pg_ i 1) = pg_ i 0 := by rw [← rf_pg0_, rf_rf]
theorem md2_eq_ (i j m) : ‖Mp_ i 0 - Mp_ j m‖ ^ 2 = md2_ i j m := by simp [nsq, md2_, Mp_, mZs_]
def bf_ (s i : ℕ) : TF := mW_ i • sy s (pg_ i 0)
theorem bf_par_ (s i) : bf_ s i ∈ Par s := Submodule.smul_mem _ _ (sy_par _ _)
variable {Φ : Bil}
theorem Nice.bf_ (h : Nice Φ) (s i j) : Φ (bf_ s i) (bf_ s j) = symc_ s i j (Φ (pg_ i 0) (pg_ j 0)) (Φ (pg_ i 0) (pg_ j 1)) := by
  simp only [My.bf_, map_smul, LinearMap.smul_apply, h.sy, rf_pg0_, symc_, smul_eq_mul]; /-> ⊢ mW_ j * (mW_ i * (((Φ (pg_ i 0)) (pg_ j 0) + sgn s * (Φ (pg_ i 0)) (pg_ j 1)) / 2)) = mW_ i * mW_ j * (((Φ (pg_ i 0)) (pg_ j 0) + sgn s * (Φ (pg_ i 0)) (pg_ j 1)) / 2) -/ ring
theorem kS_eq_ (s i j) : ov (bf_ s i) (bf_ s j) = kS_ s i j := by
  simp only [nice_ov.bf_, pg_, ov_gs (mA_pos_ _) (mA_pos_ _), md2_eq_, kS_]
def ao_ (u : ℕ) : TF := bf_ (u / 74) (u % 74)
theorem ao_par_ (u) : ao_ u ∈ Par (u / 74) := bf_par_ _ _
theorem aoS_eq_ {u v} (hu : u < nao_) (hv : v < nao_) : ov (ao_ u) (ao_ v) = aoS_ u v := by
  unfold aoS_; split_ifs with e
  --> e : u / 74 = v / 74  ⊢ (ov (ao_ u)) (ao_ v) = kS_ (u / 74) (u % 74) (v % 74)
  · rw [ao_, ao_, ← e, kS_eq_]
  --> e : ¬u / 74 = v / 74  ⊢ (ov (ao_ u)) (ao_ v) = 0
  · exact nice_ov.zero (ao_par_ u) (ao_par_ v) (by unfold nao_ nodd_ at *; /-> hu : u < 74 + min (size_ 0) 74;  hv : v < 74 + min (size_ 0) 74  ⊢ u / 74 % 2 ≠ v / 74 % 2 -/ omega)
def orb_ (p : ℕ) : TF := ∑ u ∈ range nao_, orbU_ p u • ao_ u
theorem orb_on_ (h : UPrim.Facts) {p q} (hp : p < norb_) (hq : q < norb_) : ov (orb_ p) (orb_ q) = if p = q then 1 else 0 := by
  have := orbitals_of_gramSchmidt (M := nao_) (n := norb_) (b := fun u => ev (ao_ u)) (U := orbU_) (fun _ _ => trial_ev _) aoS_ orbC_ orbW_
    (fun u hu v hv => by rw [← ov_apply, aoS_eq_ hu hv]) (fun j _ i _ => by rw [orbW_]; rfl) (fun i p => by rw [orbU_]) h.1
  --> this : Orbitals norb_ (combine nao_ (fun u => ev (ao_ u)) orbU_)
  rw [← this.overlap p hp q hq, ov_apply]; /-> ⊢ ∫ (x : Space), ev (orb_ p) x * ev (orb_ q) x = ∫ (y : Space), combine nao_ (fun u => ev (ao_ u)) orbU_ p y * combine nao_ (fun u => ev (ao_ u)) orbU_ q y -/ simp only [orb_, ev_sum, ev_smul, combine]
theorem npr_le_ {s j} (hs : s < 2) (hj : j < npr_ s) : 74 * s + j < nao_ ∧ (74 * s + j) / 74 = s ∧ (74 * s + j) % 74 = j := by
  unfold npr_ nodd_ at hj; unfold nao_ nodd_; /-> hj : j < if s = 0 then 74 else min (size_ 0) 74  ⊢ 74 * s + j < 74 + min (size_ 0) 74 ∧ (74 * s + j) / 74 = s ∧ (74 * s + j) % 74 = j -/ split at hj <;> omega
theorem sum_ao_ {M : Type*} [AddCommMonoid M] (F : ℕ → M) :
    ∑ u ∈ range nao_, F u = ∑ s ∈ range 2, ∑ j ∈ range (npr_ s), F (74 * s + j) := by
  rw [sum2, show nao_ = npr_ 0 + npr_ 1 from rfl, sum_range_add]; simp only [mul_zero, zero_add]; /-> ⊢ ∑ x ∈ range (npr_ 0), F x + ∑ x ∈ range (npr_ 1), F (npr_ 0 + x) = ∑ x ∈ range (npr_ 0), F x + ∑ j ∈ range (npr_ 1), F (74 * 1 + j) -/ rfl
theorem sum_par_ {M : Type*} [AddCommMonoid M] {F : ℕ → M} {s} (hs : s < 2) (h : ∀ u < nao_, u / 74 ≠ s → F u = 0) :
    ∑ u ∈ range nao_, F u = ∑ j ∈ range (npr_ s), F (74 * s + j) := by
  rw [sum_ao_]
  --> ⊢ ∑ s ∈ range 2, ∑ j ∈ range (npr_ s), F (74 * s + j) = ∑ j ∈ range (npr_ s), F (74 * s + j)
  refine sum_eq_single_of_mem s (mem_range.2 hs) fun t ht n => sumz fun j hj => ?_
  --> t : ℕ;  ht : t ∈ range 2;  n : t ≠ s;  j : ℕ;  hj : j < npr_ t  ⊢ F (74 * t + j) = 0
  have := npr_le_ (mem_range.1 ht) hj
  --> this : 74 * t + j < nao_ ∧ (74 * t + j) / 74 = t ∧ (74 * t + j) % 74 = j
  exact h _ this.1 (by omega)
theorem orb_eq_ (h : UPrim.Facts) {p} (hp : p < norb_) :
    orb_ p = ∑ j ∈ range (npr_ (orbP_ p)), orbU_ p (74 * orbP_ p + j) • ao_ (74 * orbP_ p + j) :=
  sum_par_ (h.2.1 p hp).1 fun u hu n => by rw [((h.2.1 p hp).2 u hu).resolve_left n, zero_smul]
theorem ao_eq_ {s j} (hs : s < 2) (hj : j < npr_ s) : ao_ (74 * s + j) = bf_ s j := by
  rw [ao_, (npr_le_ hs hj).2.1, (npr_le_ hs hj).2.2]
theorem orb_par_ (h : UPrim.Facts) {p} (hp : p < norb_) : orb_ p ∈ Par (orbP_ p) := by
  rw [orb_eq_ h hp]; /-> ⊢ ∑ j ∈ range (npr_ (orbP_ p)), orbU_ p (74 * orbP_ p + j) • ao_ (74 * orbP_ p + j) ∈ Par (orbP_ p) -/ exact par_sum fun j hj => by rw [ao_eq_ (h.2.1 p hp).1 hj]; /-> j : ℕ;  hj : j < npr_ (orbP_ p)  ⊢ bf_ (orbP_ p) j ∈ Par (orbP_ p) -/ exact bf_par_ _ _
end My
end
end

-- Module UEri
def UEri.Facts : Prop :=
  (∀ «u» : ℕ, «u» < Numerics.«nao_» → (∀ «v» : ℕ, «v» < Numerics.«nao_» → (((Numerics.«pairId_» «u» «v») < (Numerics.«npair_»)) ∧ ((((Numerics.«pairU_» (Numerics.«pairId_» «u» «v»)) = «u») ∧ ((Numerics.«pairV_» (Numerics.«pairId_» «u» «v»)) = «v»)) ∨ (((Numerics.«pairU_» (Numerics.«pairId_» «u» «v»)) = «v») ∧ ((Numerics.«pairV_» (Numerics.«pairId_» «u» «v»)) = «u»)))))) ∧
  (∀ «w» : ℕ, «w» < (Numerics.«npair_») → (∀ «m» : ℕ, «m» < (2 : ℕ) → (((Numerics.«denI_» (Numerics.«pairD_» «w» «m») (0 : ℕ)) = ((Numerics.«pairU_» «w») % (74 : ℕ))) ∧ (((Numerics.«denI_» (Numerics.«pairD_» «w» «m») (1 : ℕ)) = ((Numerics.«pairV_» «w») % (74 : ℕ))) ∧ (((Numerics.«denI_» (Numerics.«pairD_» «w» «m») (2 : ℕ)) = «m») ∨ ((Numerics.«mZ_» ((Numerics.«pairV_» «w») % (74 : ℕ))) = (0 : ℝ))))))) ∧
  True
section
set_option maxHeartbeats 200000
noncomputable section
namespace My
open QM Real Finset Numerics
theorem pg_plane_ {j} (h : mZ_ j = 0) (m n) : pg_ j m = pg_ j n := by simp [pg_, Mp_, mZs_, h]
/-- A product of two Gaussians, with unit charge. -/
def cloudF_ (i j m : ℕ) : TF := (vol (mA_ i + mA_ j))⁻¹ • gs (mA_ i + mA_ j) !₂[cloud_ i j m 1, cloud_ i j m 2, cloud_ i j m 3]
theorem mu_pg_ (i j m) : mu (pg_ i 0) (pg_ j m) = ovl (mA_ i) (mA_ j) (md2_ i j m) • cloudF_ i j m := by
  rw [pg_, pg_, mu_gs (mA_pos_ _) (mA_pos_ _), md2_eq_, cloudF_, smul_smul, ovl, mul_inv_cancel_right₀ (vol_pos (add_pos (mA_pos_ _) (mA_pos_ _))).ne']
  --> ⊢ rexp (-(mA_ i * mA_ j / (mA_ i + mA_ j) * md2_ i j m)) • gs (mA_ i + mA_ j) (cen (mA_ i) (Mp_ i 0) (mA_ j) (Mp_ j m)) = rexp (-(mA_ i * mA_ j / (mA_ i + mA_ j) * md2_ i j m)) • gs (mA_ i + mA_ j) !₂[cloud_ i j m 1, cloud_ i j m 2, cloud_ i j m 3]
  congr 2; /-> ⊢ cen (mA_ i) (Mp_ i 0) (mA_ j) (Mp_ j m) = !₂[cloud_ i j m 1, cloud_ i j m 2, cloud_ i j m 3] -/ simp [cen, cloud_, Mp_, mZs_]
theorem Om_cloud_ (i j m k l n s) : cou (cloudF_ i j m) (if s % 2 = 0 then cloudF_ k l n else rf (cloudF_ k l n)) =
    soft (cloud_ i j m 0 + cloud_ k l n 0) (dist2 (cloud_ i j m 1 - cloud_ k l n 1) (cloud_ i j m 2 - cloud_ k l n 2) (cloud_ i j m 3 - sgn s * cloud_ k l n 3)) := by
  have a := add_pos (mA_pos_ i) (mA_pos_ j); have b := add_pos (mA_pos_ k) (mA_pos_ l)
  --> a : 0 < mA_ i + mA_ j;  b : 0 < mA_ k + mA_ l
  have c := vol_pos a; have d := vol_pos b
  --> c : 0 < vol (mA_ i + mA_ j);  d : 0 < vol (mA_ k + mA_ l)
  have e (i j m : ℕ) : 1 / (mA_ i + mA_ j) = cloud_ i j m 0 := by simp [cloud_]
  unfold sgn; split <;>
  · simp only [cloudF_, map_smul, LinearMap.smul_apply, rf_gs, cou_gs a b, e i j m, e k l n, nsq, mir_apply, smul_eq_mul]; simp; field_simp
def denF_ (d : ℕ) : TF := cloudF_ (denI_ d 0) (denI_ d 1) (denI_ d 2)
theorem denS_eq_ (s d e) : cou (sy s (denF_ d)) (sy s (denF_ e)) = 0.5 * denS_ s d e := by
  rw [nice_cou.sort fun d => sy s (denF_ d), nice_cou.sy]
  --> ⊢ ((cou (denF_ (max d e))) (denF_ (min d e)) + sgn s * (cou (denF_ (max d e))) (rf (denF_ (min d e)))) / 2 = 0.5 * denS_ s d e
  simp only [denS_, denE_, min_le_max, if_true, denC_, ← Om_cloud_, denF_]; norm_num; ring
def pairF_ (w : ℕ) : TF := mu (ao_ (pairU_ w)) (ao_ (pairV_ w))
theorem pairF_par_ (w) : pairF_ w ∈ Par (pairU_ w / 74 + pairV_ w / 74) := mu_par (ao_par_ _) (ao_par_ _)
theorem pairF_eq_ (h : UEri.Facts) {w} (hw : w < npair_) : pairF_ w = ∑ m ∈ range 2, pairK_ w m • sy (pairP_ w) (denF_ (pairD_ w m)) := by
  have (m : ℕ) (hm : m < 2) : pairK_ w m • sy (pairP_ w) (denF_ (pairD_ w m)) =
      (mW_ (pairU_ w % 74) * mW_ (pairV_ w % 74) / 2 * sgn (m * (pairV_ w / 74))) • sy (pairP_ w) (mu (pg_ (pairU_ w % 74) 0) (pg_ (pairV_ w % 74) m)) := by
    obtain ⟨a, b, c⟩ := h.2.1 w hw m hm
    --> a : denI_ (pairD_ w m) 0 = pairU_ w % 74;  b : denI_ (pairD_ w m) 1 = pairV_ w % 74
    --> c : denI_ (pairD_ w m) 2 = m ∨ mZ_ (pairV_ w % 74) = 0
    have : denF_ (pairD_ w m) = cloudF_ (pairU_ w % 74) (pairV_ w % 74) m := by
      rw [denF_, a, b]; rcases c with c | c; rw [c]; /-> c : mZ_ (pairV_ w % 74) = 0  ⊢ cloudF_ (pairU_ w % 74) (pairV_ w % 74) (denI_ (pairD_ w m) 2) = cloudF_ (pairU_ w % 74) (pairV_ w % 74) m -/ simp only [cloudF_, cloud_, mZs_, c, mul_zero]
    rw [this, mu_pg_, pairK_]; ext x; simp only [sy, ev_smul, ev_add, ev_rf]; ring
  rw [sumc this, sum2, ← rf_pg0_]; ext x
  --> x : Space
  --> ⊢ ev (pairF_ w) x = ev ((mW_ (pairU_ w % 74) * mW_ (pairV_ w % 74) / 2 * sgn (0 * (pairV_ w / 74))) • sy (pairP_ w) ((mu (pg_ (pairU_ w % 74) 0)) (pg_ (pairV_ w % 74) 0)) + (mW_ (pairU_ w % 74) * mW_ (pairV_ w % 74) / 2 * sgn (1 * (pairV_ w / 74))) • sy (pairP_ w) ((mu (pg_ (pairU_ w % 74) 0)) (rf (pg_ (pairV_ w % 74) 0)))) x
  simp only [pairF_, ao_, bf_, sy, ev_smul, ev_add, ev_rf, ev_mu, mir_mir, pairP_, sgn_mod, sgn_add, zero_mul, one_mul, sgn_zero]
  rcases sgn_cases (pairV_ w / 74) with e | e <;> rw [e] <;> ring
theorem aoI_eq_ (h : UEri.Facts) {w x} (hw : w < npair_) (hx : x < npair_) : aoI_ w x = cou (pairF_ w) (pairF_ x) := by
  rw [nice_cou.sort pairF_, aoI_, aoI1_]
  --> ⊢ (if min w x ≤ max w x ∧ pairP_ (min w x) = pairP_ (max w x) then 0.5 * ∑ m ∈ range 2, pairK_ (max w x) m * ∑ n ∈ range 2, pairK_ (min w x) n * denS_ (pairP_ (max w x)) (pairD_ (max w x) m) (pairD_ (min w x) n) else 0) = (cou (pairF_ (max w x))) (pairF_ (min w x))
  have a := max_lt hw hx; have b := (min_le_left w x).trans_lt hw
  --> a : max w x < npair_;  b : min w x < npair_
  split_ifs with e
  --> e : min w x ≤ max w x ∧ pairP_ (min w x) = pairP_ (max w x)
  --> ⊢ 0.5 * ∑ m ∈ range 2, pairK_ (max w x) m * ∑ n ∈ range 2, pairK_ (min w x) n * denS_ (pairP_ (max w x)) (pairD_ (max w x) m) (pairD_ (min w x) n) = (cou (pairF_ (max w x))) (pairF_ (min w x))
  · rw [pairF_eq_ h a, pairF_eq_ h b, sum_l, e.2]; simp only [sum_r, denS_eq_, mul_sum]
    --> ⊢ ∑ x_1 ∈ range 2, ∑ i ∈ range 2, 0.5 * (pairK_ (max w x) x_1 * (pairK_ (min w x) i * denS_ (pairP_ (max w x)) (pairD_ (max w x) x_1) (pairD_ (min w x) i))) = ∑ x_1 ∈ range 2, ∑ i ∈ range 2, pairK_ (max w x) x_1 * (pairK_ (min w x) i * (0.5 * denS_ (pairP_ (max w x)) (pairD_ (max w x) x_1) (pairD_ (min w x) i)))
    exact sumc fun _ _ => sumc fun _ _ => by ring
  --> e : ¬(min w x ≤ max w x ∧ pairP_ (min w x) = pairP_ (max w x))
  --> ⊢ 0 = (cou (pairF_ (max w x))) (pairF_ (min w x))
  · exact (nice_cou.zero (pairF_par_ _) (pairF_par_ _) fun n => e ⟨min_le_max, n.symm⟩).symm
theorem pairF_id_ (h : UEri.Facts) {u v} (hu : u < nao_) (hv : v < nao_) : pairF_ (pairId_ u v) = mu (ao_ u) (ao_ v) := by
  obtain ⟨a, b⟩ | ⟨a, b⟩ := (h.1 u hu v hv).2 <;> rw [pairF_, a, b]; /-> a : pairU_ (pairId_ u v) = v;  b : pairV_ (pairId_ u v) = u  ⊢ (mu (ao_ v)) (ao_ u) = (mu (ao_ u)) (ao_ v) -/ rw [mu_comm]
theorem half_eq_ (hP : UPrim.Facts) (h : UEri.Facts) (f : TF) (I : ℕ → ℝ) (e : ∀ w < npair_, I w = cou f (pairF_ w)) {p q} (hp : p < norb_) (hq : q < norb_) :
    ∑ j ∈ range (npr_ (orbP_ p)), orbU_ p (74 * orbP_ p + j) * ∑ k ∈ range (npr_ (orbP_ q)), orbU_ q (74 * orbP_ q + k) * I (pairId_ (74 * orbP_ p + j) (74 * orbP_ q + k)) =
      cou f (mu (orb_ p) (orb_ q)) := by
  change _ = mu.compr₂ (cou f) (orb_ p) (orb_ q)
  --> ⊢ … = ((mu.compr₂ (cou f)) (orb_ p)) (orb_ q)
  rw [orb_eq_ hP hp, sum_l]; refine sumc fun j hj => congrArg _ ?_
  --> j : ℕ;  hj : j < npr_ (orbP_ p)  ⊢ … = ((mu.compr₂ (cou f)) (ao_ (74 * orbP_ p + j))) (orb_ q)
  rw [orb_eq_ hP hq, sum_r]; refine sumc fun k hk => congrArg _ ?_
  --> k : ℕ;  hk : k < npr_ (orbP_ q)  ⊢ … = … (ao_ (74 * orbP_ q + k))
  have a := (npr_le_ (hP.2.1 p hp).1 hj).1; have b := (npr_le_ (hP.2.1 q hq).1 hk).1
  --> a : 74 * orbP_ p + j < nao_;  b : 74 * orbP_ q + k < nao_
  rw [e _ (h.1 _ a _ b).1, pairF_id_ h a b]; /-> ⊢ (cou f) ((mu (ao_ (74 * orbP_ p + j))) (ao_ (74 * orbP_ q + k))) = … -/ rfl
theorem moI_eq_ (hP : UPrim.Facts) (h : UEri.Facts) {z p q} (hu : moU_ z < norb_) (hv : moV_ z < norb_) (hp : p < norb_) (l : q ≤ p) (hq : q < moLim_ z) :
    moI_ z p q = cou (mu (orb_ (moU_ z)) (orb_ (moV_ z))) (mu (orb_ p) (orb_ q)) := by
  have P {p : ℕ} (hp : p < norb_) := (hP.2.1 p hp).1
  --> P : ∀ {p : ℕ}, p < norb_ → orbP_ p < 2
  have pz := mu_par (orb_par_ hP hu) (orb_par_ hP hv)
  --> pz : (mu (orb_ (moU_ z))) (orb_ (moV_ z)) ∈ Par (orbP_ (moU_ z) + orbP_ (moV_ z))
  have e (w : ℕ) (hw : w < npair_) : half1_ z w = cou (mu (orb_ (moU_ z)) (orb_ (moV_ z))) (pairF_ w) := by
    unfold half1_; split_ifs with e
    --> e : moP_ z = pairP_ w
    --> ⊢ ∑ j ∈ range (npr_ (orbP_ (moU_ z))), orbU_ (moU_ z) (74 * orbP_ (moU_ z) + j) * quarter1_ w (moV_ z) j = …
    · have : (pairP_ w + orbP_ (moV_ z)) % 2 = orbP_ (moU_ z) := by have := P hu; unfold moP_ at e; /-> e : (orbP_ (moU_ z) + orbP_ (moV_ z)) % 2 = pairP_ w;  this : orbP_ (moU_ z) < 2 -/ omega
      rw [nice_cou.1, ← half_eq_ hP h _ _ (fun x hx => aoI_eq_ h hw hx) hu hv]
      --> ⊢ … = ∑ j ∈ range (npr_ (orbP_ (moU_ z))), orbU_ (moU_ z) (74 * orbP_ (moU_ z) + j) * ∑ k ∈ range (npr_ (orbP_ (moV_ z))), orbU_ (moV_ z) (74 * orbP_ (moV_ z) + k) * aoI_ w (pairId_ (74 * orbP_ (moU_ z) + j) (74 * orbP_ (moV_ z) + k))
      exact sumc fun j hj => by rw [quarter1_, this, if_pos hj]
    --> e : ¬moP_ z = pairP_ w  ⊢ 0 = (cou ((mu (orb_ (moU_ z))) (orb_ (moV_ z)))) (pairF_ w)
    · exact (nice_cou.zero pz (pairF_par_ _) e).symm
  unfold moI_; split_ifs with c
  --> c : (orbP_ p + orbP_ q) % 2 = moP_ z ∧ q ≤ p ∧ q < moLim_ z
  --> ⊢ ∑ j ∈ range (npr_ (orbP_ p)), orbU_ p (74 * orbP_ p + j) * quarter3_ z q j = …
  · have : (moP_ z + orbP_ q) % 2 = orbP_ p := by have := P hp; /-> this : orbP_ p < 2 -/ omega
    rw [← half_eq_ hP h _ _ e hp (l.trans_lt hp)]
    --> ⊢ … = ∑ j ∈ range (npr_ (orbP_ p)), orbU_ p (74 * orbP_ p + j) * ∑ k ∈ range (npr_ (orbP_ q)), orbU_ q (74 * orbP_ q + k) * half1_ z (pairId_ (74 * orbP_ p + j) (74 * orbP_ q + k))
    exact sumc fun j hj => by rw [quarter3_, this, if_pos ⟨hj, hq⟩]
  --> c : ¬((orbP_ p + orbP_ q) % 2 = moP_ z ∧ q ≤ p ∧ q < moLim_ z)
  --> ⊢ 0 = (cou ((mu (orb_ (moU_ z))) (orb_ (moV_ z)))) ((mu (orb_ p)) (orb_ q))
  · exact (nice_cou.zero pz (mu_par (orb_par_ hP hp) (orb_par_ hP (l.trans_lt hp))) fun n => c ⟨n.symm, l, hq⟩).symm
end My
end
end

-- Module Ci
section
set_option maxHeartbeats 200000
noncomputable section
namespace My
open QM Real Finset Function QM.CI

def sg3 (p q : ℕ) : ℝ := if q < p then -1 else if q = p then 0 else 1
theorem ket_sign {n : ℕ} (a : Fin n → ℕ) (h : Injective a) : ket a = (∏ i, ∏ j, if i < j ∧ a j < a i then -1 else 1 : ℝ) • basis (univ.image a) := by
  induction n with
  --> a : Fin 0 → ℕ
  | zero => simp [ket]
  | succ n ih =>
    --> ih : ∀ (a : Fin n → ℕ), Injective a → ket a = (∏ i, ∏ j, if i < j ∧ a j < a i then -1 else 1) • basis (image a univ)
    --> a : Fin (n + 1) → ℕ
    have t : Injective (Fin.tail a) := h.comp (Fin.succ_injective _)
    have m : a 0 ∉ univ.image (Fin.tail a) := by simp [Fin.tail, h.eq_iff]
    rw [ket, ih _ t, map_smul, cre_basis, if_neg m, smul_smul, phase, prod_image t.injOn, mul_comm]
    --> ⊢ ((∏ x, if Fin.tail a x < a 0 then -1 else 1) * ∏ i, ∏ j, if i < j ∧ Fin.tail a j < Fin.tail a i then -1 else 1) • basis (insert (a 0) (image (Fin.tail a) univ)) = …
    congr 1
    --> ⊢ ((∏ x, if Fin.tail a x < a 0 then -1 else 1) * ∏ i, ∏ j, if i < j ∧ Fin.tail a j < Fin.tail a i then -1 else 1) = ∏ i, ∏ j, if i < j ∧ a j < a i then -1 else 1
    · simp [Fin.prod_univ_succ, Fin.tail]; /-> ⊢ ((∏ x, if a x.succ < a 0 then -1 else 1) * ∏ i, ∏ j, if i < j ∧ a j.succ < a i.succ then -1 else 1) = (∏ x, if a x.succ < a 0 then -1 else 1) * ∏ x, ∏ x_1, if x < x_1 ∧ a x_1.succ < a x.succ then -1 else 1 -/ rfl
    --> ⊢ basis (insert (a 0) (image (Fin.tail a) univ)) = basis (image a univ)
    · congr 1; ext; /-> ⊢ a✝ ∈ insert (a 0) (image (Fin.tail a) univ) ↔ a✝ ∈ image a univ -/ simp [Fin.exists_fin_succ, Fin.tail, eq_comm]
variable {M : ℕ} {A B : Finset ℕ} {p q r s : ℕ}
theorem dot_bb (h : A ⊆ range M) : dot M (basis A) (basis B) = if A = B then 1 else 0 := by rw [dot_basis h, basis, Pi.single_apply]
theorem out_erase (hp : p ∈ A) : #(A \ B) = #(A.erase p \ B) + if p ∈ B then 0 else 1 := by
  simp only [sdiff_eq_filter, card_filter, ite_not]; /-> ⊢ (∑ x ∈ A, if x ∈ B then 0 else 1) = (∑ x ∈ A.erase p, if x ∈ B then 0 else 1) + if p ∈ B then 0 else 1 -/ exact (sum_erase_add _ _ hp).symm
theorem dot_one (h : A ⊆ range M) (c : #A = #B) (hp : p ∈ A) (hq : q ∈ B) : dot M (ann p (basis A)) (ann q (basis B)) =
    if #(A \ B) = (if p ∈ B then 0 else 1) ∧ (q ∉ A ∨ q = p) then phase p A * phase q B else 0 := by
  rw [ann_basis, ann_basis, if_pos hp, if_pos hq, LinearMap.map_smul₂, map_smul, dot_bb ((erase_subset _ _).trans h), out_erase hp]
  --> ⊢ (phase p A • phase q B • if A.erase p = B.erase q then 1 else 0) = if ((#(A.erase p \ B) + if p ∈ B then 0 else 1) = if p ∈ B then 0 else 1) ∧ (q ∉ A ∨ q = p) then phase p A * phase q B else 0
  simp only [smul_eq_mul, mul_ite, mul_one, mul_zero, add_eq_right, card_eq_zero, sdiff_eq_empty_iff_subset]
  --> ⊢ (if A.erase p = B.erase q then phase p A * phase q B else 0) = if A.erase p ⊆ B ∧ (q ∉ A ∨ q = p) then phase p A * phase q B else 0
  refine if_congr ⟨fun e => ⟨e ▸ erase_subset _ _, ?_⟩, fun e => eq_of_subset_of_card_le (by grind) (by simp [hp, hq, c])⟩ rfl rfl
  --> e : A.erase p = B.erase q  ⊢ q ∉ A ∨ q = p
  have := e ▸ notMem_erase q B; /-> this : q ∉ A.erase p -/ grind
theorem phase_erase (hp : p ∈ A) : phase r (A.erase p) = phase r A * if p < r then -1 else 1 := by
  rw [phase, phase, ← prod_erase_mul _ _ hp]; split <;> ring
theorem dot_two (h : A ⊆ range M) (c : #A = #B) (hp : p ∈ A) (hq : q ∈ B) (hr : r ∈ A) (hs : s ∈ B) : dot M (ann r (ann p (basis A))) (ann s (ann q (basis B))) =
    if (r ≠ p ∧ #(A \ B) = (if p ∈ B then 0 else 1) + if r ∈ B then 0 else 1) ∧ (q ∉ A ∨ q = p ∨ q = r) ∧ s ≠ q ∧ (s ∉ A ∨ s = p ∨ s = r) then
      phase p A * (phase r A * if p < r then -1 else 1) * (phase q B * (phase s B * if q < s then -1 else 1)) else 0 := by
  rw [ann_basis, ann_basis, if_pos hp, if_pos hq, map_smul (ann r), map_smul (ann s), ann_basis, ann_basis, ← phase_erase hp, ← phase_erase hq]
  --> ⊢ ((dot M) (phase p A • if r ∈ A.erase p then phase r (A.erase p) • basis ((A.erase p).erase r) else 0)) (phase q B • if s ∈ B.erase q then phase s (B.erase q) • basis ((B.erase q).erase s) else 0) = if … then phase p A * phase r (A.erase p) * (phase q B * phase s (B.erase q)) else 0
  by_cases x : r = p; /-> x : r = p -/ · simp [x]
  --> x : ¬r = p
  by_cases y : s = q; /-> y : s = q -/ · simp [y]
  --> y : ¬s = q
  have u := mem_erase.2 ⟨x, hr⟩; have v := mem_erase.2 ⟨y, hs⟩
  --> u : r ∈ A.erase p;  v : s ∈ B.erase q
  rw [if_pos u, if_pos v, smul_smul, smul_smul, LinearMap.map_smul₂, map_smul, dot_bb ((erase_subset _ _).trans ((erase_subset _ _).trans h)), out_erase hp, out_erase u, add_right_comm, add_assoc]
  --> ⊢ ((phase p A * phase r (A.erase p)) • (phase q B * phase s (B.erase q)) • if (A.erase p).erase r = (B.erase q).erase s then 1 else 0) = if (r ≠ p ∧ #((A.erase p).erase r \ B) + ((if p ∈ B then 0 else 1) + if r ∈ B then 0 else 1) = …) ∧ … then … else 0
  simp only [smul_eq_mul, mul_ite, mul_one, mul_zero, add_eq_right, card_eq_zero, sdiff_eq_empty_iff_subset, ne_eq, x, y, not_false_eq_true, true_and]
  --> ⊢ (if … then … else 0) = if (A.erase p).erase r ⊆ B ∧ (q ∉ A ∨ q = p ∨ q = r) ∧ (s ∉ A ∨ s = p ∨ s = r) then phase p A * phase r (A.erase p) * (phase q B * phase s (B.erase q)) else 0
  refine if_congr ⟨fun e => ⟨e ▸ (erase_subset _ _).trans (erase_subset _ _), ?_⟩, fun e => eq_of_subset_of_card_le (fun z hz => by have := e.1 hz; /-> e : (A.erase p).erase r ⊆ B ∧ (q ∉ A ∨ q = p ∨ q = r) ∧ (s ∉ A ∨ s = p ∨ s = r);  z : ℕ;  hz : z ∈ (A.erase p).erase r;  this : z ∈ B  ⊢ z ∈ (B.erase q).erase s -/ grind)
    (by rw [card_erase_of_mem u, card_erase_of_mem v, card_erase_of_mem hp, card_erase_of_mem hq, c])⟩ rfl rfl
  --> e : (A.erase p).erase r = (B.erase q).erase s  ⊢ (q ∉ A ∨ q = p ∨ q = r) ∧ (s ∉ A ∨ s = p ∨ s = r)
  have a := Finset.ext_iff.1 e q; have b := Finset.ext_iff.1 e s; simp only [mem_erase] at a b; /-> a : q ≠ r ∧ q ≠ p ∧ q ∈ A ↔ q ≠ s ∧ q ≠ q ∧ q ∈ B;  b : s ≠ r ∧ s ≠ p ∧ s ∈ A ↔ s ≠ s ∧ s ≠ q ∧ s ∈ B -/ tauto
/-- The Slater-Condon rules for two lists of spin orbitals. -/
theorem element_lists {n : ℕ} {a b : ℕ → ℕ} (ia : Set.InjOn a (range n)) (ib : Set.InjOn b (range n)) (eA : (range n).image a = A) (eB : (range n).image b = B)
    (hA : A ⊆ range M) (hB : B ⊆ range M) (sp c h g) : element M sp c h g (basis A) (basis B) =
    (if #(A \ B) = 0 then c else 0) + ∑ i ∈ range n, ∑ k ∈ range n, (if sp (a i) = sp (b k) then h (a i) (b k) else 0) * dot M (ann (a i) (basis A)) (ann (b k) (basis B)) +
      (∑ i ∈ range n, ∑ j ∈ range n, ∑ k ∈ range n, ∑ l ∈ range n, (if sp (a i) = sp (b k) ∧ sp (a j) = sp (b l) then g (a i) (b k) (a j) (b l) else 0) *
        dot M (ann (a j) (ann (a i) (basis A))) (ann (b l) (ann (b k) (basis B)))) / 2 := by
  have sa {F : ℕ → ℝ} (z : ∀ p, ann p (basis A) = 0 → F p = 0) : ∑ p ∈ range M, F p = ∑ i ∈ range n, F (a i) := by
    rw [← sum_image ia, eA, sum_subset hA fun p _ n => z p (by rw [ann_basis, if_neg n])]
  have sb {F : ℕ → ℝ} (z : ∀ p, ann p (basis B) = 0 → F p = 0) : ∑ p ∈ range M, F p = ∑ i ∈ range n, F (b i) := by
    rw [← sum_image ib, eB, sum_subset hB fun p _ n => z p (by rw [ann_basis, if_neg n])]
  refine congrArg₂ _ (congrArg₂ _ ?_ ?_) (congrArg (· / 2) ?_)
  --> ⊢ c * ((dot M) (basis A)) (basis B) = if #(A \ B) = 0 then c else 0
  · rw [dot_bb hA, mul_ite, mul_one, mul_zero]; refine if_congr ?_ rfl rfl
    --> ⊢ A = B ↔ #(A \ B) = 0
    rw [card_eq_zero, sdiff_eq_empty_iff_subset]
    --> ⊢ A = B ↔ A ⊆ B
    exact ⟨fun e => e.le, fun e => eq_of_subset_of_card_le e (by rw [← eA, ← eB, card_image_of_injOn ia, card_image_of_injOn ib])⟩
  --> ⊢ ∑ p ∈ range M, ∑ q ∈ range M, (if sp p = sp q then h p q else 0) * ((dot M) ((ann p) (basis A))) ((ann q) (basis B)) = …
  · exact (sa fun p z => by simp [z]).trans (sum_congr rfl fun i _ => sb fun p z => by simp [z])
  --> ⊢ ∑ p ∈ range M, ∑ q ∈ range M, ∑ r ∈ range M, ∑ s ∈ range M, (if sp p = sp q ∧ sp r = sp s then g p q r s else 0) * ((dot M) ((ann r) ((ann p) (basis A)))) ((ann s) ((ann q) (basis B))) = ∑ i ∈ range n, …
  refine (sa fun p z => by simp [z]).trans (sum_congr rfl fun i _ => sum_comm.trans ?_)
  --> i : ℕ;  x✝ : i ∈ range n
  --> ⊢ ∑ y ∈ range M, ∑ x ∈ range M, ∑ s ∈ range M, (if sp (a i) = sp x ∧ sp y = sp s then g (a i) x y s else 0) * ((dot M) ((ann y) ((ann (a i)) (basis A)))) ((ann s) ((ann x) (basis B))) = …
  refine (sa fun p z => by simp [ann_ann p (a i), z]).trans (sum_congr rfl fun j _ => ?_)
  --> j : ℕ;  x✝ : j ∈ range n
  --> ⊢ ∑ x ∈ range M, ∑ s ∈ range M, (if sp (a i) = sp x ∧ sp (a j) = sp s then g (a i) x (a j) s else 0) * … ((ann s) ((ann x) (basis B))) = ∑ k ∈ range n, ∑ l ∈ range n, (if sp (a i) = sp (b k) ∧ sp (a j) = sp (b l) then g (a i) (b k) (a j) (b l) else 0) * ((dot M) ((ann (a j)) ((ann (a i)) (basis A)))) …
  exact (sb fun p z => by simp [z]).trans (sum_congr rfl fun k _ => sb fun p z => by simp [ann_ann p (b k), z])

open QM.FockSpace in
/-- A determinant is a sum of permuted products, with coefficients that don't depend on the orbitals. -/
theorem slater_perms (N up : ℕ) : ∃ c : Equiv.Perm (Fin N) → ℝ, ∀ (φ : Fin N → Orbital) (x : Config N), slater up φ x = ∑ σ, c σ * ∏ i, φ i (x (σ i)) := by
  refine ⟨fun σ => (Equiv.Perm.sign σ : ℤ) * (∏ i, sameSpin up (σ i) i) / √(Slater.count N up), fun φ x => ?_⟩
  --> φ : Fin N → Orbital;  x : Config N
  --> ⊢ slater up φ x = ∑ σ, (fun σ => (↑↑(Equiv.Perm.sign σ) * ∏ i, sameSpin up (σ i) i) / √(Slater.count N up)) σ * ∏ i, φ i (x (σ i))
  rw [slater, Matrix.det_apply', sum_div]
  --> ⊢ ∑ i, (↑↑(Equiv.Perm.sign i) * ∏ i_1, Matrix.of (fun i k => sameSpin up i k * φ k (x i)) (i i_1) i_1) / √(Slater.count N up) = …
  exact sum_congr rfl fun σ _ => by simp only [Matrix.of_apply, prod_mul_distrib]; /-> σ : Equiv.Perm (Fin N);  x✝ : σ ∈ univ  ⊢ ↑↑(Equiv.Perm.sign σ) * ((∏ x, sameSpin up (σ x) x) * ∏ x_1, φ x_1 (x (σ x_1))) / √(Slater.count N up) = (↑↑(Equiv.Perm.sign σ) * ∏ x, sameSpin up (σ x) x) / √(Slater.count N up) * ∏ x_1, φ x_1 (x (σ x_1)) -/ ring
end My
end
end

-- Module Hvz
section
set_option maxHeartbeats 200000
noncomputable section
namespace My
open QM Real Finset Function QM.FockSpace Filter Topology

section
variable {N : ℕ} {E : ℝ} {f g : Config N → ℝ}
def QQ (E : ℝ) (f g : Config N → ℝ) : ℝ := form (molecule N 0 nuclei) f g - E * ∫ x, f x * g x
theorem QQ_self (up : ℕ) : QQ E f f = (molecule N up nuclei).energy f - E * ∫ x, f x ^ 2 := by
  simp only [QQ, form_self, sq]; rfl
theorem QQ_form (E : ℝ) : IsForm Test (QQ (N := N) E) := (isL2Form_form (Weight.molecule 0 nuclei)).test.shift E
theorem test_perm (h : Test f) (σ : Equiv.Perm (Fin N)) : Test fun x : Config N => f (x ∘ σ) :=
  h.comp (.perm σ) (contDiff_pi.2 fun _ => contDiff_apply ..)
theorem coulomb_sym (nu) (x : Config N) : coulomb nu x = (∑ i, ∑ j, 1 / ‖x i - x j‖) / 2 - ∑ i, (nu.map fun n : ℝ × Space => n.1 / ‖x i - n.2‖).sum := by
  rw [Kernel.sum_pairs _ fun i j => by rw [norm_sub_rev], coulomb, sum_sub_distrib]; simp
theorem QQ_perm (σ : Equiv.Perm (Fin N)) : QQ E (fun x => f (x ∘ σ)) (fun x => g (x ∘ σ)) = QQ E f g := …  -- left out, as it's proved elsewhere
theorem pd_outside {K : Set (Config N)} (c : IsClosed K) (h : ∀ x ∉ K, f x = 0) {x} (n : x ∉ K) (v) : pd v f x = 0 := by
  have : f =ᶠ[𝓝 x] fun _ => 0 := eventually_of_mem (c.isOpen_compl.mem_nhds n) h
  --> this : f =ᶠ[𝓝 x] fun x => 0
  simp [pd, this.fderiv_eq]
theorem QQ_disj {K L : Set (Config N)} (c : IsClosed K) (d : IsClosed L) (n : ∀ x ∈ K, x ∉ L) (hf : ∀ x ∉ K, f x = 0) (hg : ∀ x ∉ L, g x = 0) : QQ E f g = 0 := by
  have (x : Config N) : f x * g x = 0 ∧ ∀ v, pd v f x * pd v g x = 0 := by
    by_cases h : x ∈ K
    --> h : x ∈ K
    · simp [hg x (n x h), pd_outside d hg (n x h)]
    --> h : x ∉ K
    · simp [hf x h, pd_outside c hf h]
  simp [QQ, form, this, -mul_eq_zero]
theorem QQ_sums {ι : Type*} [Fintype ι] {u w : ι → Config N → ℝ} (hu : ∀ i, Test (u i)) (hw : ∀ i, Test (w i)) (c d : ι → ℝ) :
    QQ E (∑ i, c i • u i) (∑ i, d i • w i) = ∑ i, c i * ∑ j, d j * QQ E (u i) (w j) := by
  have F := QQ_form (N := N) E
  --> F : IsForm Test (QQ E)
  rw [F.sum_left (fun i _ => hu i) (F.toIsSubspace.sum (fun i _ => hw i) d)]
  --> ⊢ ∑ a, c a * QQ E (u a) (∑ a, d a • w a) = ∑ i, c i * ∑ j, d j * QQ E (u i) (w j)
  exact sum_congr rfl fun i _ => congrArg _ ((F.linear _ (hu i)).map_sum F.toIsSubspace (fun i _ => hw i) d)
theorem test_pos {X : Type*} [NormedAddCommGroup X] [NormedSpace ℝ X] [MeasureSpace X] [BorelSpace X] [FiniteDimensional ℝ X] [(volume : Measure X).IsAddHaarMeasure]
    {f : X → ℝ} (h : Test f) {x} (n : f x ≠ 0) : 0 < ∫ x, f x ^ 2 := …  -- left out, as it's much like another proof

/-- A space of low energy that is invariant under permutations. -/
theorem exists_low {ψ : Config N → ℝ} (hψ : Test ψ) (neg : QQ E ψ ψ < 0) : ∃ (W : Submodule ℝ (Config N → ℝ)) (R : ℝ), 0 < R ∧ (∀ f ∈ W, ∃ c : Equiv.Perm (Fin N) → ℝ, ∀ x, f x = ∑ σ, c σ * ψ (x ∘ σ)) ∧
    (∀ f ∈ W, Test f ∧ QQ E f f ≤ 0 ∧ (∀ x, f x ≠ 0 → ∀ i, ‖x i‖ ≤ R) ∧ ∀ σ : Equiv.Perm (Fin N), (fun x : Config N => f (x ∘ σ)) ∈ W) ∧ ∃ f ∈ W, QQ E ψ f ≠ 0 := by
  have F := QQ_form (N := N) E
  --> F : IsForm Test (QQ E)
  let p (σ : Equiv.Perm (Fin N)) (x : Config N) := ψ (x ∘ σ)
  have t (σ) : Test (p σ) := test_perm hψ σ
  let A : Matrix (Equiv.Perm (Fin N)) (Equiv.Perm (Fin N)) ℝ := .of fun σ τ => QQ E (p σ) (p τ)
  have hA : A.IsHermitian := Matrix.ext fun σ τ => F.symm _ _ (t τ) (t σ)
  obtain ⟨i, hi⟩ : ∃ i, hA.eigenvalues i < 0 := by
    by_contra! h; /-> h : ∀ (i : Equiv.Perm (Fin N)), 0 ≤ hA.eigenvalues i  ⊢ False -/ exact neg.not_ge ((hA.posSemidef_iff_eigenvalues_nonneg.2 h).diag_nonneg (i := 1))
  obtain ⟨c, c0, hc⟩ : ∃ c : Equiv.Perm (Fin N) → ℝ, c ≠ 0 ∧ A.mulVec c = hA.eigenvalues i • c :=
    ⟨_, by simpa using hA.eigenvectorBasis.orthonormal.ne_zero i, hA.mulVec_eigenvectorBasis i⟩
  generalize hA.eigenvalues i = μ at hi hc
  --> μ : ℝ;  hi : μ < 0;  hc : A.mulVec c = μ • c
  have S : IsSubspace fun f => Test f ∧ ∀ x, μ * f x = ∑ σ, QQ E (p σ) f * p σ x := by
    refine ⟨⟨F.zero, fun x => by simp [QQ, form, pd]⟩, fun a f g hf hg => ⟨F.closed _ _ _ hf.1 hg.1, fun x => ?_⟩⟩
    --> a : ℝ;  f g : Config N → ℝ;  hf : Test f ∧ ∀ (x : Config N), μ * f x = ∑ σ, QQ E (p σ) f * p σ x
    --> hg : Test g ∧ ∀ (x : Config N), μ * g x = ∑ σ, QQ E (p σ) g * p σ x;  x : Config N
    --> ⊢ μ * (a • f + g) x = ∑ σ, QQ E (p σ) (a • f + g) * p σ x
    simp only [F.linear _ (t _) a f g hf.1 hg.1, add_mul, mul_assoc, sum_add_distrib, ← mul_sum, ← hf.2, ← hg.2, Pi.add_apply, Pi.smul_apply, smul_eq_mul]; /-> ⊢ μ * (a * f x + g x) = a * (μ * f x) + μ * g x -/ ring
  have inv (f) (hf : f ∈ S.submodule) (σ : Equiv.Perm (Fin N)) : (fun x : Config N => f (x ∘ σ)) ∈ S.submodule := by
    refine ⟨test_perm hf.1 σ, fun x => ?_⟩
    --> x : Config N  ⊢ μ * (fun x => f (x ∘ ⇑σ)) x = ∑ σ_1, (QQ E (p σ_1) fun x => f (x ∘ ⇑σ)) * p σ_1 x
    rw [← Equiv.sum_comp (Equiv.mulLeft σ), hf.2]
    --> ⊢ ∑ σ_1, QQ E (p σ_1) f * p σ_1 (x ∘ ⇑σ) = ∑ i, (QQ E (p ((Equiv.mulLeft σ) i)) fun x => f (x ∘ ⇑σ)) * p ((Equiv.mulLeft σ) i) x
    exact sum_congr rfl fun τ _ => congrArg (· * _) (QQ_perm σ).symm
  obtain ⟨R, R0, hR⟩ := hψ.compact.exists_pos_le_norm
  --> R : ℝ;  R0 : 0 < R;  hR : ∀ (x : Config N), R ≤ ‖x‖ → ψ x = 0
  refine ⟨S.submodule, R, R0, fun f hf => ⟨fun σ => QQ E (p σ) f / μ, fun x => show f x = ∑ σ, _ * p σ x by
    simp only [div_mul_eq_mul_div, ← sum_div, ← hf.2, mul_div_cancel_left₀ _ hi.ne]⟩, fun f hf => ⟨hf.1, ?_, fun x hx j => ?_, inv f hf⟩, ?_⟩
  --> f : Config N → ℝ;  hf : f ∈ S.submodule  ⊢ QQ E f f ≤ 0
  · have : f = ∑ σ, (QQ E (p σ) f / μ) • p σ := by
      ext x; /-> x : Config N  ⊢ f x = (∑ σ, (QQ E (p σ) f / μ) • p σ) x -/ simp only [Finset.sum_apply, Pi.smul_apply, smul_eq_mul, div_mul_eq_mul_div, ← sum_div, ← hf.2, mul_div_cancel_left₀ _ hi.ne]
    nth_rw 1 [this]; rw [F.sum_left (fun σ _ => t σ) hf.1]
    --> ⊢ ∑ a, QQ E (p a) f / μ * QQ E (p a) f ≤ 0
    exact sum_nonpos fun σ _ => by rw [div_mul_eq_mul_div]; /-> σ : Equiv.Perm (Fin N);  x✝ : σ ∈ univ  ⊢ QQ E (p σ) f * QQ E (p σ) f / μ ≤ 0 -/ exact div_nonpos_of_nonneg_of_nonpos (mul_self_nonneg _) hi.le
  --> f : Config N → ℝ;  hf : f ∈ S.submodule;  x : Config N;  hx : f x ≠ 0;  j : Fin N  ⊢ ‖x j‖ ≤ R
  · by_contra! l
    --> l : R < ‖x j‖  ⊢ False
    refine mul_ne_zero hi.ne hx ((hf.2 x).trans (sum_eq_zero fun σ _ => mul_eq_zero_of_right _ (hR _ (l.le.trans ?_))))
    --> σ : Equiv.Perm (Fin N);  x✝ : σ ∈ univ  ⊢ ‖x j‖ ≤ ‖x ∘ ⇑σ‖
    simpa using norm_le_pi_norm (x ∘ σ) (σ.symm j)
  --> ⊢ ∃ f ∈ S.submodule, QQ E ψ f ≠ 0
  have e (σ) : QQ E (p σ) (∑ τ, c τ • p τ) = μ * c σ := by
    rw [(F.linear _ (t σ)).map_sum F.toIsSubspace fun τ _ => t τ]; simp only [mul_comm (c _)]; /-> ⊢ ∑ x, QQ E (p σ) (p x) * c x = μ * c σ -/ exact congrFun hc σ
  obtain ⟨σ, hσ⟩ := ne_iff.1 c0
  --> σ : Equiv.Perm (Fin N);  hσ : c σ ≠ 0 σ
  refine ⟨_, inv (∑ τ, c τ • p τ) ⟨F.toIsSubspace.sum (fun τ _ => t τ) c, fun x => by simp only [e, Finset.sum_apply, Pi.smul_apply, smul_eq_mul, mul_sum, mul_assoc]⟩ σ.symm, ?_⟩
  --> ⊢ (QQ E ψ fun x => (∑ τ, c τ • p τ) (x ∘ ⇑(Equiv.symm σ))) ≠ 0
  rw [← QQ_perm σ]; simp only [comp_assoc, Equiv.self_comp_symm, comp_id]
  --> ⊢ (QQ E (fun x => ψ (x ∘ ⇑σ)) fun x => (∑ τ, c τ • p τ) x) ≠ 0
  exact (e σ).trans_ne (mul_ne_zero hi.ne hσ)

/-! Wave functions with spin. -/
abbrev SF (N : ℕ) := (Fin N → Bool × Space) → ℝ
def spc (Φ : SF N) (s : Fin N → Bool) (x : Config N) : ℝ := Φ fun i => (s i, x i)
def Sp (Φ : SF N) : SF N := fun z => ∑ i, if (z i).1 then Φ (update z i (false, (z i).2)) else 0
def std (up : ℕ) (i : Fin N) : Bool := decide (i.val < up)
variable {Φ : SF N}
theorem anti_Sp (h : Anti Φ) : Anti (Sp Φ) := fun σ z => by
  --> ⊢ Sp Φ (z ∘ ⇑σ) = parity σ * Sp Φ z
  unfold Sp; rw [mul_sum, ← Equiv.sum_comp σ fun i => parity σ * _]
  --> ⊢ (∑ i, if ((z ∘ ⇑σ) i).1 = true then Φ (update (z ∘ ⇑σ) i (false, ((z ∘ ⇑σ) i).2)) else 0) = ∑ i, parity σ * if (z (σ i)).1 = true then Φ (update z (σ i) (false, (z (σ i)).2)) else 0
  refine sum_congr rfl fun i _ => ?_
  --> i : Fin N;  x✝ : i ∈ univ  ⊢ (if ((z ∘ ⇑σ) i).1 = true then … else 0) = …
  rw [mul_ite, ← h, mul_zero, update_comp_eq_of_injective _ σ.injective]; /-> ⊢ … = if (z (σ i)).1 = true then Φ (update (z ∘ ⇑σ) i (false, (z (σ i)).2)) else 0 -/ rfl
theorem cmp_Sp (s : Fin N → Bool) : spc (Sp Φ) s = ∑ i : Fin N, (if s i then spc Φ (update s i false) else 0 : Config N → ℝ) := by
  ext x; rw [Finset.sum_apply, spc, Sp]; refine sum_congr rfl fun i _ => ?_
  --> x : Config N;  i : Fin N;  x✝ : i ∈ univ
  --> ⊢ (if (s i, x i).1 = true then Φ (update (fun i => (s i, x i)) i (false, (s i, x i).2)) else 0) = (if s i = true then spc Φ (update s i false) else 0) x
  dsimp only; split; swap; /-> h✝ : ¬s i = true  ⊢ 0 = 0 x -/ rfl
  --> h✝ : s i = true  ⊢ Φ (update (fun i => (s i, x i)) i (false, x i)) = spc Φ (update s i false) x
  refine congrArg Φ (funext fun j => ?_); /-> j : Fin N  ⊢ update (fun i => (s i, x i)) i (false, x i) j = (update s i false j, x j) -/ by_cases h : j = i <;> simp [h]
def up1 (b : Bool) (f : Space → ℝ) (z : Bool × Space) : ℝ := if z.1 = b then f z.2 else 0
theorem Sp_raise (b : Bool) (f : Space → ℝ) (z) : Sp (raise (up1 b f) Φ) z = raise (up1 b f) (Sp Φ) z + if b then 0 else raise (up1 true f) Φ z := by
  have k (z : Fin (N + 1) → Bool × Space) : Sp (tensor (up1 b f) Φ) z = tensor (up1 b f) (Sp Φ) z + if b then 0 else tensor (up1 true f) Φ z := by
    simp only [Sp, tensor, Fin.sum_univ_succ, Fin.tail_update_succ, Fin.tail_update_zero, mul_sum, add_comm (ite _ _ _)]
    --> ⊢ ((∑ x, if (z x.succ).1 = true then up1 b f (update z x.succ (false, (z x.succ).2) 0) * Φ (update (Fin.tail z) x (false, (z x.succ).2)) else 0) + if (z 0).1 = true then up1 b f (update z 0 (false, (z 0).2) 0) * Φ (Fin.tail z) else 0) = (∑ i, up1 b f (z 0) * if (Fin.tail z i).1 = true then Φ (update (Fin.tail z) i (false, (Fin.tail z i).2)) else 0) + if b = true then 0 else up1 true f (z 0) * Φ (Fin.tail z)
    congr 1
    --> ⊢ (∑ x, if (z x.succ).1 = true then up1 b f (update z x.succ (false, (z x.succ).2) 0) * Φ (update (Fin.tail z) x (false, (z x.succ).2)) else 0) = ∑ i, up1 b f (z 0) * if (Fin.tail z i).1 = true then Φ (update (Fin.tail z) i (false, (Fin.tail z i).2)) else 0
    · exact sum_congr rfl fun i _ => by rw [update_of_ne (Fin.succ_ne_zero i).symm, mul_ite, mul_zero]; /-> i : Fin N;  x✝ : i ∈ univ  ⊢ (if (z i.succ).1 = true then up1 b f (z 0) * Φ (update (Fin.tail z) i (false, (z i.succ).2)) else 0) = if (Fin.tail z i).1 = true then up1 b f (z 0) * … else 0 -/ rfl
    --> ⊢ (if (z 0).1 = true then … else 0) = …
    · cases b <;> simp [up1]
  have : Sp (raise (up1 b f) Φ) z = ∑ p, parity (Equiv.swap 0 p) * Sp (tensor (up1 b f) Φ) (z ∘ Equiv.swap 0 p) := by
    simp only [Sp, raise, ite_sum_zero]; rw [sum_comm]; refine sum_congr rfl fun p _ => ?_
    --> p : Fin (N + 1);  x✝ : p ∈ univ
    --> ⊢ (∑ x, if (z x).1 = true then parity (Equiv.swap 0 p) * tensor (up1 b f) Φ (update z x (false, (z x).2) ∘ ⇑(Equiv.swap 0 p)) else 0) = parity (Equiv.swap 0 p) * ∑ i, if ((z ∘ ⇑(Equiv.swap 0 p)) i).1 = true then tensor (up1 b f) Φ (update (z ∘ ⇑(Equiv.swap 0 p)) i (false, ((z ∘ ⇑(Equiv.swap 0 p)) i).2)) else 0
    rw [← Equiv.sum_comp (Equiv.swap 0 p), mul_sum]; refine sum_congr rfl fun i _ => ?_
    --> i : Fin (N + 1);  x✝ : i ∈ univ
    --> ⊢ (if (z ((Equiv.swap 0 p) i)).1 = true then parity (Equiv.swap 0 p) * tensor (up1 b f) Φ (update z ((Equiv.swap 0 p) i) (false, (z ((Equiv.swap 0 p) i)).2) ∘ ⇑(Equiv.swap 0 p)) else 0) = parity (Equiv.swap 0 p) * …
    rw [mul_ite, mul_zero, update_comp_eq_of_injective _ (Equiv.injective _)]; /-> ⊢ (if (z ((Equiv.swap 0 p) i)).1 = true then parity (Equiv.swap 0 p) * tensor (up1 b f) Φ (update (z ∘ ⇑(Equiv.swap 0 p)) i (false, (z ((Equiv.swap 0 p) i)).2)) else 0) = if … then parity (Equiv.swap 0 p) * … else 0 -/ rfl
  rw [this]; simp only [k, mul_add, sum_add_distrib]; /-> ⊢ (∑ x, parity (Equiv.swap 0 x) * tensor (up1 b f) (Sp Φ) (z ∘ ⇑(Equiv.swap 0 x)) + ∑ x, parity (Equiv.swap 0 x) * if b = true then 0 else tensor (up1 true f) Φ (z ∘ ⇑(Equiv.swap 0 x))) = … -/ cases b <;> simp [raise]
theorem cmp_perm (h : Anti Φ) (σ : Equiv.Perm (Fin N)) (s x) : spc Φ (s ∘ σ) (x ∘ σ) = parity σ * spc Φ s x := h σ fun i => (s i, x i)
theorem cmp_pauli (h : Anti Φ) (up : ℕ) : Pauli up (spc Φ (std up)) := fun i j n e x => by
  --> ⊢ spc Φ (std up) (x ∘ ⇑(Equiv.swap i j)) = -spc Φ (std up) x
  have := cmp_perm h (Equiv.swap i j) (std up) x
  --> this : spc Φ (std up ∘ ⇑(Equiv.swap i j)) (x ∘ ⇑(Equiv.swap i j)) = parity (Equiv.swap i j) * spc Φ (std up) x
  rwa [parity_swap, if_neg n, neg_one_mul, show std up ∘ Equiv.swap i j = std up from
    funext (Equiv.apply_swap_eq_self (v := std up) (by simp only [std, e]))] at this
theorem cmp_pure (h : Anti Φ) (up : ℕ) (z : ∀ j : Fin N, up ≤ j.val → spc (Sp Φ) (update (std up) j true) = 0) : PureSpin up (spc Φ (std up)) := fun j hj x => by
  --> ⊢ spc Φ (std up) x = ∑ i with ↑i < up, spc Φ (std up) (x ∘ ⇑(Equiv.swap i j))
  have := congrFun (z j hj) x
  --> this : spc (Sp Φ) (update (std up) j true) x = 0 x
  rw [cmp_Sp, Finset.sum_apply, sum_congr rfl (g := fun i => (if i = j then spc Φ (std up) x else 0) - if i.val < up then spc Φ (std up) (x ∘ Equiv.swap i j) else 0)] at this
  --> this : ∑ i, ((if i = j then spc Φ (std up) x else 0) - if ↑i < up then spc Φ (std up) (x ∘ ⇑(Equiv.swap i j)) else 0) = 0 x
  · simpa [sum_filter, sub_eq_zero] using this
  --> this : ∑ c, (if update (std up) j true c = true then spc Φ (update (update (std up) j true) c false) else 0) x = 0 x
  --> ⊢ ∀ x_1 ∈ univ, (if update (std up) j true x_1 = true then spc Φ (update (update (std up) j true) x_1 false) else 0) x = (if x_1 = j then spc Φ (std up) x else 0) - if ↑x_1 < up then spc Φ (std up) (x ∘ ⇑(Equiv.swap x_1 j)) else 0
  intro i _
  --> i : Fin N;  a✝ : i ∈ univ
  --> ⊢ (if update (std up) j true i = true then spc Φ (update (update (std up) j true) i false) else 0) x = (if i = j then spc Φ (std up) x else 0) - if ↑i < up then spc Φ (std up) (x ∘ ⇑(Equiv.swap i j)) else 0
  have sj : std up j = false := by simpa [std] using hj
  by_cases e : i = j
  --> e : i = j
  · subst e; rw [update_idem, ← sj, update_eq_self]; /-> hj : up ≤ ↑i;  this : ∑ c, (if update (std up) i true c = true then spc Φ (update (update (std up) i true) c false) else 0) x = 0 x;  sj : std up i = false  ⊢ (if update (std up) i true i = true then spc Φ (std up) else 0) x = (if i = i then spc Φ (std up) x else 0) - if ↑i < up then spc Φ (std up) (x ∘ ⇑(Equiv.swap i i)) else 0 -/ simp [hj.not_gt]
  --> e : ¬i = j
  by_cases l : i.val < up
  --> l : ↑i < up
  · have := cmp_perm h (Equiv.swap i j) (update (update (std up) j true) i false) x
    --> this : spc Φ (update (update (std up) j true) i false ∘ ⇑(Equiv.swap i j)) (x ∘ ⇑(Equiv.swap i j)) = parity (Equiv.swap i j) * spc Φ (update (update (std up) j true) i false) x
    rw [show update (update (std up) j true) i false ∘ Equiv.swap i j = std up by
      ext k; by_cases a : k = i <;> by_cases b : k = j <;> simp [Equiv.swap_apply_def, a, b, e, Ne.symm e, std, l, hj]] at this
    --> this : spc Φ (std up) (x ∘ ⇑(Equiv.swap i j)) = …
    rw [this]; /-> ⊢ … = … - if ↑i < up then parity (Equiv.swap i j) * spc Φ (update (update (std up) j true) i false) x else 0 -/ simp [e, l, parity_swap, show std up i = true by simpa [std]]
  --> l : ¬↑i < up
  · simp [e, l, std]
theorem exists_anti {W : Submodule ℝ (Config N → ℝ)} (hW : ∀ f ∈ W, ∀ σ : Equiv.Perm (Fin N), (fun x : Config N => f (x ∘ σ)) ∈ W)
    {up ψ} (hψ : Test ψ) (hP : Pauli up ψ) (hf : f ∈ W) (t : Test f) (n : QQ E ψ f ≠ 0) : ∃ Φ : SF N, Anti Φ ∧ (∀ s, spc Φ s ∈ W) ∧ spc Φ (std up) ≠ 0 := by
  have F := QQ_form (N := N) E
  --> F : IsForm Test (QQ E)
  have e (s : Fin N → Bool) : spc (alt fun z => if Prod.fst ∘ z = std up then f (Prod.snd ∘ z) else 0) s =
      ∑ σ : Equiv.Perm (Fin N), (if s ∘ σ = std up then parity σ else 0) • fun x : Config N => f (x ∘ σ) := by
    ext x; rw [Finset.sum_apply]; refine sum_congr rfl fun σ _ => ?_
    --> x : Config N;  σ : Equiv.Perm (Fin N);  x✝ : σ ∈ univ
    --> ⊢ parity σ * (fun z => …) ((fun i => (s i, x i)) ∘ ⇑σ) = (… • fun x => f (x ∘ ⇑σ)) x
    simp only [Pi.smul_apply, smul_eq_mul, mul_ite, ite_mul, mul_zero, zero_mul]; /-> ⊢ (if Prod.fst ∘ (fun i => (s i, x i)) ∘ ⇑σ = std up then parity σ * f (Prod.snd ∘ (fun i => (s i, x i)) ∘ ⇑σ) else 0) = if s ∘ ⇑σ = std up then parity σ * f (x ∘ ⇑σ) else 0 -/ rfl
  refine ⟨_, anti_alt fun z => if Prod.fst ∘ z = std up then f (Prod.snd ∘ z) else 0, fun s => e s ▸ W.sum_mem fun σ _ => W.smul_mem _ (hW f hf σ), fun z => ?_⟩
  --> z : spc (alt fun z => if Prod.fst ∘ z = std up then f (Prod.snd ∘ z) else 0) (std up) = 0  ⊢ False
  have := congrArg (QQ E ψ) z
  --> this : QQ E ψ (spc (alt fun z => if Prod.fst ∘ z = std up then f (Prod.snd ∘ z) else 0) (std up)) = QQ E ψ 0
  rw [e, (F.linear _ hψ).map_sum F.toIsSubspace fun σ _ => test_perm t σ,
    sum_congr rfl (g := fun σ : Equiv.Perm (Fin N) => (if std up ∘ σ = std up then 1 else 0) * QQ E ψ f), ← sum_mul] at this
  --> this : (∑ i, if std up ∘ ⇑i = std up then 1 else 0) * QQ E ψ f = QQ E ψ 0
  · refine mul_ne_zero (sum_pos' (fun _ _ => by positivity) ⟨1, mem_univ _, by simp⟩).ne' n (this.trans ?_)
    --> ⊢ QQ E ψ 0 = 0
    simp [QQ, form, pd]
  --> this : (∑ a, (if std up ∘ ⇑a = std up then parity a else 0) * QQ E ψ fun x => f (x ∘ ⇑a)) = QQ E ψ 0
  --> ⊢ ∀ x ∈ univ, ((if std up ∘ ⇑x = std up then parity x else 0) * QQ E ψ fun x_1 => f (x_1 ∘ ⇑x)) = (if std up ∘ ⇑x = std up then 1 else 0) * QQ E ψ f
  intro σ _; split_ifs with h; swap; /-> σ : Equiv.Perm (Fin N);  a✝ : σ ∈ univ;  h : ¬std up ∘ ⇑σ = std up  ⊢ (0 * QQ E ψ fun x => f (x ∘ ⇑σ)) = 0 * QQ E ψ f -/ simp
  --> σ : Equiv.Perm (Fin N);  a✝ : σ ∈ univ;  h : std up ∘ ⇑σ = std up
  --> ⊢ (parity σ * QQ E ψ fun x => f (x ∘ ⇑σ)) = 1 * QQ E ψ f
  have p := pauli_perm hP σ fun i => by have := congrFun h i; simp [std] at this; /-> i : Fin N;  this : ↑(σ i) < up ↔ ↑i < up  ⊢ spin up (σ i) = spin up i -/ simp [spin, this]
  --> p : ∀ (x : Config N), ψ (x ∘ ⇑σ) = parity σ * ψ x
  have := F.sum_left (s := {0}) (v := fun _ : ℕ => ψ) (fun _ _ => hψ) (test_perm t σ) fun _ => parity σ
  --> this : (QQ E (∑ a ∈ {0}, parity σ • ψ) fun x => f (x ∘ ⇑σ)) = ∑ a ∈ {0}, parity σ * QQ E ψ fun x => f (x ∘ ⇑σ)
  simp only [sum_singleton] at this
  --> this : (QQ E (parity σ • ψ) fun x => f (x ∘ ⇑σ)) = parity σ * QQ E ψ fun x => f (x ∘ ⇑σ)
  rw [← this, one_mul, ← QQ_perm σ (f := ψ)]; simp only [p]; /-> ⊢ (QQ E (parity σ • ψ) fun x => f (x ∘ ⇑σ)) = QQ E (fun x => parity σ * ψ x) fun x => f (x ∘ ⇑σ) -/ rfl

def tens (b : Space → ℝ) (f : Config N → ℝ) (x : Config (N + 1)) : ℝ := b (x 0) * f (Fin.tail x)
theorem test_tens {b} (hb : Test b) (hf : Test f) : Test (tens b f) := by
  refine ⟨(hb.smooth.comp (contDiff_apply ..)).mul (hf.smooth.comp (contDiff_pi.2 fun _ => contDiff_apply ..)), ?_⟩
  --> ⊢ HasCompactSupport (tens b f)
  refine .intro ((hb.compact.prod hf.compact).image (f := fun p => (Fin.cons p.1 p.2 : Config (N + 1))) (by fun_prop)) fun x hx => ?_
  --> x : Config (N + 1);  hx : x ∉ (fun p => Fin.cons p.1 p.2) '' tsupport b ×ˢ tsupport f
  --> ⊢ tens b f x = 0
  by_contra n
  --> n : ¬tens b f x = 0  ⊢ False
  exact hx ⟨(x 0, Fin.tail x), ⟨subset_tsupport _ (left_ne_zero_of_mul n), subset_tsupport _ (right_ne_zero_of_mul n)⟩, Fin.cons_self_tail x⟩
theorem QQ_tens {b} {ε : ℝ} (hb : Test b) (hf : Test f) (far : ∀ y x, b y ≠ 0 → f x ≠ 0 → ∑ i, 1 / ‖y - x i‖ ≤ ε)
    (kb : ∫ y, (gradSq b y / 2 - ε * b y ^ 2) ≤ 0) (kf : QQ E f f ≤ 0) : QQ (E + 2 * ε) (tens b f) (tens b f) ≤ 0 := by
  have I {N : ℕ} {f : Config N → ℝ} (hf : Test f) (E : ℝ) : Integrable (fun x => kinetic (fun _ => 1) f x + (molecule N 0 nuclei).potential x * f x ^ 2 - E * f x ^ 2) ∧
      QQ E f f = ∫ x, (kinetic (fun _ => 1) f x + (molecule N 0 nuclei).potential x * f x ^ 2 - E * f x ^ 2) := by
    have w := Weight.molecule (N := N) 0 nuclei
    --> w : Weight (molecule N 0 nuclei).potential
    refine ⟨by fun_prop, ?_⟩
    --> ⊢ QQ E f f = ∫ (x : Fin N → Space), kinetic (fun x => 1) f x + (molecule N 0 nuclei).potential x * f x ^ 2 - E * f x ^ 2
    rw [QQ_self 0, integral_sub (by fun_prop) (by fun_prop), integral_const_mul]; /-> ⊢ (molecule N 0 nuclei).energy f - E * ∫ (x : Config N), f x ^ 2 = (∫ (a : Fin N → Space), kinetic (fun x => 1) f a + (molecule N 0 nuclei).potential a * f a ^ 2) - E * ∫ (a : Fin N → Space), f a ^ 2 -/ rfl
  --> I : ∀ {N : ℕ} {f : Config N → ℝ}, Test f → ∀ (E : ℝ), Integrable (fun x => kinetic (fun x => 1) f x + (molecule N 0 nuclei).potential x * f x ^ 2 - E * f x ^ 2) volume ∧ QQ E f f = ∫ (x : Fin N → Space), kinetic (fun x => 1) f x + (molecule N 0 nuclei).potential x * f x ^ 2 - E * f x ^ 2
  have J {u : Space → ℝ} {w : Config N → ℝ} (hu : Integrable u) (hw : Integrable w) : Integrable (tens u w) ∧ ∫ x, tens u w x = (∫ y, u y) * ∫ x, w x := by
    have m := volume_preserving_piFinSuccAbove (fun _ : Fin (N + 1) => Space) 0
    --> m : MeasurePreserving (⇑(MeasurableEquiv.piFinSuccAbove (fun x => Space) 0)) volume volume
    exact ⟨m.integrable_comp_of_integrable (hu.mul_prod hw), (m.integral_comp' fun p => u p.1 * w p.2).trans (integral_prod_mul u w)⟩
  obtain ⟨a, a'⟩ := J (by fun_prop : Integrable fun y => gradSq b y / 2 - ε * b y ^ 2) (by fun_prop : Integrable fun x => f x ^ 2)
  --> a : Integrable (tens (fun y => gradSq b y / 2 - ε * b y ^ 2) fun x => f x ^ 2) volume
  --> a' : ∫ (x : Config (N + 1)), tens (fun y => gradSq b y / 2 - ε * b y ^ 2) (fun x => f x ^ 2) x = (∫ (y : Space), gradSq b y / 2 - ε * b y ^ 2) * ∫ (x : Config N), f x ^ 2
  obtain ⟨c, c'⟩ := J (by fun_prop : Integrable fun y => b y ^ 2) (I hf E).1
  --> c : Integrable (tens (fun y => b y ^ 2) fun x => kinetic (fun x => 1) f x + (molecule N 0 nuclei).potential x * f x ^ 2 - E * f x ^ 2) volume
  --> c' : ∫ (x : Config (N + 1)), tens (fun y => b y ^ 2) (fun x => kinetic (fun x => 1) f x + (molecule N 0 nuclei).potential x * f x ^ 2 - E * f x ^ 2) x = (∫ (y : Space), b y ^ 2) * ∫ (x : Config N), kinetic (fun x => 1) f x + (molecule N 0 nuclei).potential x * f x ^ 2 - E * f x ^ 2
  rw [(I (test_tens hb hf) _).2]
  --> ⊢ ∫ (x : Fin (N + 1) → Space), kinetic (fun x => 1) (tens b f) x + (molecule (N + 1) 0 nuclei).potential x * tens b f x ^ 2 - (E + 2 * ε) * tens b f x ^ 2 ≤ 0
  refine (integral_mono (I (test_tens hb hf) _).1 (a.fun_add c) fun x => ?_).trans ?_
  swap
  --> ⊢ ∫ (x : Fin (N + 1) → Space), tens (fun y => gradSq b y / 2 - ε * b y ^ 2) (fun x => f x ^ 2) x + tens (fun y => b y ^ 2) (fun x => kinetic (fun x => 1) f x + (molecule N 0 nuclei).potential x * f x ^ 2 - E * f x ^ 2) x ≤ 0
  · rw [integral_add a c, a', c', ← (I hf E).2]
    --> ⊢ ((∫ (y : Space), gradSq b y / 2 - ε * b y ^ 2) * ∫ (x : Config N), f x ^ 2) + (∫ (y : Space), b y ^ 2) * QQ E f f ≤ 0
    exact add_nonpos (mul_nonpos_of_nonpos_of_nonneg kb (by positivity)) (mul_nonpos_of_nonneg_of_nonpos (by positivity) kf)
  --> x : Fin (N + 1) → Space
  --> ⊢ … ≤ tens (fun y => gradSq b y / 2 - ε * b y ^ 2) (fun x => f x ^ 2) x + tens (fun y => b y ^ 2) (fun x => kinetic (fun x => 1) f x + (molecule N 0 nuclei).potential x * f x ^ 2 - E * f x ^ 2) x
  have d (v : Config (N + 1)) : pd v (tens b f) x = b (x 0) * pd (Fin.tail v) f (Fin.tail x) + f (Fin.tail x) * pd (v 0) b (x 0) :=
    pd_of_hasFDerivAt (((hb.differentiable _).hasFDerivAt.comp x (hasFDerivAt_apply 0 x)).mul
      ((hf.differentiable _).hasFDerivAt.comp x (ContinuousLinearMap.pi fun i : Fin N => ContinuousLinearMap.proj (R := ℝ) (φ := fun _ : Fin (N + 1) => Space) i.succ).hasFDerivAt))
  have t0 (k) : Fin.tail (unitOf (0 : Fin (N + 1)) k) = 0 := by ext i : 1; /-> i : Fin N  ⊢ Fin.tail (unitOf 0 k) i = 0 i -/ simp [Fin.tail, unitOf]
  have t1 (i : Fin N) (k) : Fin.tail (unitOf i.succ k) = unitOf i k := by ext j : 1; /-> j : Fin N  ⊢ Fin.tail (unitOf i.succ k) j = unitOf i k j -/ simp [Fin.tail, unitOf, Pi.single_apply]
  have k : kinetic (fun _ => 1) (tens b f) x = gradSq b (x 0) / 2 * f (Fin.tail x) ^ 2 + b (x 0) ^ 2 * kinetic (fun _ => 1) f (Fin.tail x) := by
    rw [kinetic_eq, kinetic_eq, Fin.sum_univ_succ, mul_sum]; simp only [gradSqOf, gradSq, d, t0, t1, Fin.sum_univ_three]
    congr 1
    --> ⊢ ((b (x 0) * pd 0 f (Fin.tail x) + f (Fin.tail x) * pd (unitOf 0 0 0) b (x 0)) ^ 2 + (b (x 0) * pd 0 f (Fin.tail x) + f (Fin.tail x) * pd (unitOf 0 1 0) b (x 0)) ^ 2 + (b (x 0) * pd 0 f (Fin.tail x) + f (Fin.tail x) * pd (unitOf 0 2 0) b (x 0)) ^ 2) / (2 * 1) = (pd (unit 0) b (x 0) ^ 2 + pd (unit 1) b (x 0) ^ 2 + pd (unit 2) b (x 0) ^ 2) / 2 * f (Fin.tail x) ^ 2
    · simp [pd, unitOf]; /-> ⊢ ((f (Fin.tail x) * (fderiv ℝ b (x 0)) (unit 0)) ^ 2 + (f (Fin.tail x) * (fderiv ℝ b (x 0)) (unit 1)) ^ 2 + (f (Fin.tail x) * (fderiv ℝ b (x 0)) (unit 2)) ^ 2) / 2 = ((fderiv ℝ b (x 0)) (unit 0) ^ 2 + (fderiv ℝ b (x 0)) (unit 1) ^ 2 + (fderiv ℝ b (x 0)) (unit 2) ^ 2) / 2 * f (Fin.tail x) ^ 2 -/ ring
    · refine sum_congr rfl fun i _ => ?_
      --> i : Fin N;  x✝ : i ∈ univ  ⊢ (long)
      simp [pd, unitOf, (Fin.succ_ne_zero i).symm]; /-> ⊢ ((b (x 0) * (fderiv ℝ f (Fin.tail x)) (Pi.single i (unit 0))) ^ 2 + (b (x 0) * (fderiv ℝ f (Fin.tail x)) (Pi.single i (unit 1))) ^ 2 + (b (x 0) * (fderiv ℝ f (Fin.tail x)) (Pi.single i (unit 2))) ^ 2) / 2 = b (x 0) ^ 2 * (((fderiv ℝ f (Fin.tail x)) (Pi.single i (unit 0)) ^ 2 + (fderiv ℝ f (Fin.tail x)) (Pi.single i (unit 1)) ^ 2 + (fderiv ℝ f (Fin.tail x)) (Pi.single i (unit 2)) ^ 2) / 2) -/ ring
  --> k : kinetic (fun x => 1) (tens b f) x = gradSq b (x 0) / 2 * f (Fin.tail x) ^ 2 + b (x 0) ^ 2 * kinetic (fun x => 1) f (Fin.tail x)
  have v : (molecule (N + 1) 0 nuclei).potential x ≤ (molecule N 0 nuclei).potential (Fin.tail x) + ∑ i, 1 / ‖x 0 - Fin.tail x i‖ := by
    have : 0 ≤ (nuclei.map fun n : ℝ × Space => n.1 / ‖x 0 - n.2‖).sum := by simp only [nuclei, List.map, List.sum_cons, List.sum_nil]; /-> ⊢ 0 ≤ 7 / ‖x 0 - !₂[-0.536, -0.272, 0]‖ + (1 / ‖x 0 - !₂[-0.794, 1.746, 0]‖ + (2 / ‖x 0 - !₂[2.274, 8e-2, 0]‖ + 0)) -/ positivity
    simp only [molecule, coulomb_sym, Fin.sum_univ_succ, Fin.tail, sum_add_distrib, norm_sub_rev _ (x 0), sub_self, norm_zero, div_zero]; linarith
  dsimp only; rw [k]; simp only [tens]
  --> ⊢ gradSq b (x 0) / 2 * f (Fin.tail x) ^ 2 + b (x 0) ^ 2 * kinetic (fun x => 1) f (Fin.tail x) + … * (b (x 0) * f (Fin.tail x)) ^ 2 - (E + 2 * ε) * (b (x 0) * f (Fin.tail x)) ^ 2 ≤ (gradSq b (x 0) / 2 - ε * b (x 0) ^ 2) * f (Fin.tail x) ^ 2 + b (x 0) ^ 2 * (kinetic (fun x => 1) f (Fin.tail x) + (molecule N 0 nuclei).potential (Fin.tail x) * f (Fin.tail x) ^ 2 - E * f (Fin.tail x) ^ 2)
  by_cases h : b (x 0) = 0; /-> h : b (x 0) = 0 -/ · simp [h]
  --> h : ¬b (x 0) = 0
  by_cases h' : f (Fin.tail x) = 0; /-> h' : f (Fin.tail x) = 0 -/ · simp [h']
  --> h' : ¬f (Fin.tail x) = 0
  linear_combination mul_le_mul_of_nonneg_right (v.trans (add_le_add le_rfl (far _ _ h h'))) (sq_nonneg (b (x 0) * f (Fin.tail x)))
end

theorem exists_wide {ε : ℝ} (hε : 0 < ε) : ∃ b : Space → ℝ, Test b ∧ b 0 ≠ 0 ∧ ∫ y, (gradSq b y / 2 - ε * b y ^ 2) ≤ 0 := by
  let c : ContDiffBump (0 : Space) := ⟨1, 2, one_pos, one_lt_two⟩
  obtain ⟨b, t, n⟩ : ∃ b : Space → ℝ, Test b ∧ b 0 ≠ 0 := ⟨c, ⟨c.contDiff, c.hasCompactSupport⟩, by rw [c.one_of_mem_closedBall (by simp [c])]; /-> ⊢ 1 ≠ 0 -/ simp⟩
  have : ∀ᶠ s in 𝓝[≠] (0 : ℝ), s ^ 2 * (∫ y, gradSq b y) / 2 < ε * ∫ y, b y ^ 2 :=
    (ContinuousAt.eventually_lt (by fun_prop) (by fun_prop) (by simpa using mul_pos hε (test_pos t n))).filter_mono nhdsWithin_le_nhds
  obtain ⟨s, l, (s0 : s ≠ 0)⟩ := (this.and self_mem_nhdsWithin).exists
  --> s : ℝ;  l : (s ^ 2 * ∫ (y : Space), gradSq b y) / 2 < ε * ∫ (y : Space), b y ^ 2;  s0 : s ≠ 0
  refine ⟨fun y => b (s • y), t.comp (.smul .id s0) (by fun_prop), by simpa, ?_⟩
  --> ⊢ ∫ (y : Space), gradSq (fun y => b (s • y)) y / 2 - ε * (fun y => b (s • y)) y ^ 2 ≤ 0
  have (y : Space) : gradSq (fun y => b (s • y)) y = s ^ 2 * gradSq b (s • y) := by simp [gradSq, pd, fderiv_comp_smul, mul_sum, mul_pow]
  simp only [this]
  --> ⊢ ∫ (y : Space), s ^ 2 * gradSq b (s • y) / 2 - ε * b (s • y) ^ 2 ≤ 0
  rw [Measure.integral_comp_smul volume (fun y => s ^ 2 * gradSq b y / 2 - ε * b y ^ 2), integral_sub (by fun_prop) (by fun_prop), integral_div, integral_const_mul, integral_const_mul]
  --> ⊢ |(s ^ Module.finrank ℝ Space)⁻¹| • ((s ^ 2 * ∫ (a : Space), gradSq b a) / 2 - ε * ∫ (a : Space), b a ^ 2) ≤ 0
  exact smul_nonpos_of_nonneg_of_nonpos (abs_nonneg _) (by linarith)

theorem level_of_orth {E : ℝ} (u : Fin 100 → Config 9 → ℝ) (h : ∀ a, Test (u a) ∧ Pauli 5 (u a) ∧ PureSpin 5 (u a) ∧ u a ≠ 0 ∧ QQ E (u a) (u a) ≤ 0)
    (o : ∀ a b, a ≠ b → ∀ E, QQ E (u a) (u b) = 0) : states.level 99 ≤ E := by
  have nm (f : Config 9 → ℝ) : ∫ x, f x ^ 2 = QQ 0 f f - QQ 1 f f := by simp [QQ, sq]
  have p (a) : 0 < ∫ x, u a x ^ 2 := test_pos (h a).1 (ne_iff.1 (h a).2.2.2.1).choose_spec
  refine csInf_le ⟨(molecule 9 5 nuclei).groundEnergy, fun e ⟨w, hw⟩ => ?_⟩ ⟨fun a => (√(∫ x, u a x ^ 2))⁻¹ • u a, fun c hc => ?_⟩
  --> e : ℝ
  --> x✝ : e ∈ {E | ∃ ψ, ∀ (c : Fin (99 + 1) → ℝ), ∑ a, c a ^ 2 = 1 → states.IsState (∑ a, c a • ψ a) ∧ states.energy (∑ a, c a • ψ a) ≤ E}
  --> w : Fin (99 + 1) → (Fin 9 → Space) → ℝ
  --> hw : ∀ (c : Fin (99 + 1) → ℝ), ∑ a, c a ^ 2 = 1 → states.IsState (∑ a, c a • w a) ∧ states.energy (∑ a, c a • w a) ≤ e
  --> ⊢ (molecule 9 5 nuclei).groundEnergy ≤ e
  · obtain ⟨⟨a, b, c, d⟩, l⟩ := hw (Pi.single 0 1) (by simp [Pi.single_apply])
    --> l : states.energy (∑ a, Pi.single 0 1 a • w a) ≤ e;  a : ContDiff ℝ (↑⊤) (∑ a, Pi.single 0 1 a • w a)
    --> b : HasCompactSupport (∑ a, Pi.single 0 1 a • w a);  c : states.Allowed (∑ a, Pi.single 0 1 a • w a)
    --> d : ∫ (x : Fin 9 → Space), (∑ a, Pi.single 0 1 a • w a) x ^ 2 = 1
    exact ((regular_molecule 9 5 nuclei).le_groundEnergy_iff_states.1 le_rfl _ ⟨a, b, c.1, d⟩).trans l
  --> c : Fin (99 + 1) → ℝ;  hc : ∑ a, c a ^ 2 = 1
  --> ⊢ states.IsState (∑ a, c a • (fun a => (√(∫ (x : Config 9), u a x ^ 2))⁻¹ • u a) a) ∧ states.energy (∑ a, c a • (fun a => (√(∫ (x : Config 9), u a x ^ 2))⁻¹ • u a) a) ≤ E
  simp only [smul_smul]
  --> ⊢ states.IsState (∑ x, (c x * (√(∫ (x_1 : Config 9), u x x_1 ^ 2))⁻¹) • u x) ∧ states.energy (∑ x, (c x * (√(∫ (x_1 : Config 9), u x x_1 ^ 2))⁻¹) • u x) ≤ E
  obtain ⟨d, hd⟩ : ∃ d : Fin 100 → ℝ, ∀ a, c a * (√(∫ x, u a x ^ 2))⁻¹ = d a := ⟨_, fun _ => rfl⟩
  simp only [hd]
  --> ⊢ states.IsState (∑ x, d x • u x) ∧ states.energy (∑ x, d x • u x) ≤ E
  have t : Test (∑ a, d a • u a) := (QQ_form E).toIsSubspace.sum (fun a _ => (h a).1) d
  have q (E : ℝ) : QQ E (∑ a, d a • u a) (∑ a, d a • u a) = ∑ a, d a ^ 2 * QQ E (u a) (u a) := by
    rw [QQ_sums (fun a => (h a).1) fun a => (h a).1]
    --> ⊢ ∑ i, d i * ∑ j, d j * QQ E (u i) (u j) = ∑ a, d a ^ 2 * QQ E (u a) (u a)
    exact sum_congr rfl fun a _ => by rw [Fintype.sum_eq_single a fun b n => by rw [o a b n.symm, mul_zero]]; /-> a : Fin 100;  x✝ : a ∈ univ  ⊢ d a * (d a * QQ E (u a) (u a)) = d a ^ 2 * QQ E (u a) (u a) -/ ring
  have n : ∫ x, (∑ a, d a • u a) x ^ 2 = 1 := by
    rw [nm, q, q, ← sum_sub_distrib]; refine Eq.trans (sum_congr rfl fun a _ => ?_) hc
    --> a : Fin 100;  x✝ : a ∈ univ  ⊢ d a ^ 2 * QQ 0 (u a) (u a) - d a ^ 2 * QQ 1 (u a) (u a) = c a ^ 2
    rw [← mul_sub, ← nm, ← hd, mul_pow, inv_pow, sq_sqrt (p a).le, inv_mul_cancel_right₀ (p a).ne']
  refine ⟨⟨t.1, t.2, ⟨(isSubspace_pauli 5).sum (fun a _ => (h a).2.1) d, fun j hj x => ?_⟩, n⟩, ?_⟩
  --> j : Fin 9;  hj : 5 ≤ ↑j;  x : Fin 9 → Space
  --> ⊢ (∑ x, d x • u x) x = ∑ i with ↑i < 5, (∑ x, d x • u x) (x ∘ ⇑(Equiv.swap i j))
  · simp only [Finset.sum_apply, Pi.smul_apply]; rw [sum_comm]
    --> ⊢ ∑ x_1, d x_1 • u x_1 x = ∑ y, ∑ x_1 with ↑x_1 < 5, d y • u y (x ∘ ⇑(Equiv.swap x_1 j))
    exact sum_congr rfl fun a _ => by rw [(h a).2.2.1 j hj x, smul_sum]
  --> ⊢ states.energy (∑ x, d x • u x) ≤ E
  have := (q E).trans_le (sum_nonpos fun a _ => mul_nonpos_of_nonneg_of_nonpos (sq_nonneg _) (h a).2.2.2.2)
  --> this : QQ E (∑ a, d a • u a) (∑ a, d a • u a) ≤ 0
  rwa [QQ_self 5, n, mul_one, sub_nonpos] at this

/-- No permutation of `ψ` has a part with spin 2 or more. -/
def Small (ψ : Config 8 → ℝ) : Prop := ∀ f : Config 8 → ℝ, Test f → Pauli 6 f → ∀ σ : Equiv.Perm (Fin 8), ∫ x, ψ (x ∘ σ) * f x = 0
theorem Small.sum {ι} (s : Finset ι) (c : ι → ℝ) {u : ι → Config 8 → ℝ} (t : ∀ i, Trial (u i)) (h : ∀ i, Small (u i)) : Small fun x => ∑ i ∈ s, c i * u i x := fun f hf p σ => by
  --> ⊢ ∫ (x : Fin 8 → Space), (fun x => ∑ i ∈ s, c i * u i x) (x ∘ ⇑σ) * f x = 0
  rw [Calculus.integral_sum_mul s c fun i _ => (((t i).comp (.perm σ)).rapid.mul_slow hf.slow).integrable]
  --> ⊢ ∑ i ∈ s, c i * ∫ (x : Config 8), u i (x ∘ ⇑σ) * f x = 0
  exact sum_eq_zero fun i _ => by rw [h i f hf p σ, mul_zero]
theorem Small.perm {ψ} (h : Small ψ) (τ : Equiv.Perm (Fin 8)) : Small fun x => ψ (x ∘ τ) := fun f hf p σ => h f hf p (σ * τ)
theorem small_of_pairs {ψ : Config 8 → ℝ} (h : ∀ i : Fin 8, i < 3 → ∀ x, ψ (x ∘ Equiv.swap i (i + 4)) = ψ x) : Small ψ := fun f _ p σ => by
  --> ⊢ ∫ (x : Fin 8 → Space), ψ (x ∘ ⇑σ) * f x = 0
  obtain ⟨i, l, a, b⟩ : ∃ i : Fin 8, i < 3 ∧ (σ i).val < 6 ∧ (σ (i + 4)).val < 6 := by
    obtain ⟨i, l, a⟩ := (by decide : ∀ u v : Fin 8, ∃ i : Fin 8, i < 3 ∧ i ≠ u ∧ i ≠ v ∧ i + 4 ≠ u ∧ i + 4 ≠ v) (σ.symm 6) (σ.symm 7)
    --> i : Fin 8;  l : i < 3
    --> a : i ≠ (Equiv.symm σ) 6 ∧ i ≠ (Equiv.symm σ) 7 ∧ i + 4 ≠ (Equiv.symm σ) 6 ∧ i + 4 ≠ (Equiv.symm σ) 7
    simp only [ne_eq, Equiv.eq_symm_apply] at a; /-> a : ¬σ i = 6 ∧ ¬σ i = 7 ∧ ¬σ (i + 4) = 6 ∧ ¬σ (i + 4) = 7 -/ exact ⟨i, l, by omega, by omega⟩
  have := integral_relabel (Equiv.swap (σ i) (σ (i + 4))) fun x => ψ (x ∘ σ) * f x
  --> this : ∫ (x : Config 8), ψ ((x ∘ ⇑(Equiv.swap (σ i) (σ (i + 4)))) ∘ ⇑σ) * f (x ∘ ⇑(Equiv.swap (σ i) (σ (i + 4)))) = ∫ (x : Config 8), ψ (x ∘ ⇑σ) * f x
  simp only [p _ _ (σ.injective.ne (show i ≠ i + 4 by omega)) (iff_of_true a b), comp_assoc, σ.injective.swap_comp] at this
  --> this : ∫ (x : Config 8), ψ (x ∘ ⇑σ ∘ ⇑(Equiv.swap i (i + 4))) * -f x = ∫ (x : Config 8), ψ (x ∘ ⇑σ) * f x
  simp only [← comp_assoc, h i l, mul_neg, integral_neg] at this; /-> this : -∫ (a : Config 8), ψ (a ∘ ⇑σ) * f a = ∫ (x : Config 8), ψ (x ∘ ⇑σ) * f x -/ linarith
/-- A state of low spin below `E` gives many doublets with one more electron. -/
theorem hvz {E : ℝ} {ψ : Config 8 → ℝ} (low : Small ψ ∨ ∀ f : Config 8 → ℝ, Test f → Pauli 6 f → QQ E f f ≤ 0 → f = 0)
    (hψ : Test ψ) (hP : Pauli 4 ψ) (neg : QQ E ψ ψ < 0) {ε : ℝ} (hε : 0 < ε) : states.level 99 ≤ E + 2 * ε := by
  obtain ⟨W, R, R0, sW, hW, f, hf, n⟩ := exists_low hψ neg
  --> W : Submodule ℝ (Config 8 → ℝ);  R : ℝ;  R0 : 0 < R
  --> sW : ∀ f ∈ W, ∃ c, ∀ (x : Config 8), f x = ∑ σ, c σ * ψ (x ∘ ⇑σ)
  --> hW : ∀ f ∈ W, Test f ∧ QQ E f f ≤ 0 ∧ (∀ (x : Config 8), f x ≠ 0 → ∀ (i : Fin 8), ‖x i‖ ≤ R) ∧ ∀ (σ : Equiv.Perm (Fin 8)), (fun x => f (x ∘ ⇑σ)) ∈ W
  --> f : Config 8 → ℝ;  hf : f ∈ W;  n : QQ E ψ f ≠ 0
  have quintet {f} (hf : f ∈ W) (p : Pauli 6 f) : f = 0 := by
    refine low.elim (fun s => funext fun x => by_contra fun n => (test_pos (hW f hf).1 n).ne' ?_) fun q => q f (hW f hf).1 p (hW f hf).2.1
    --> s : Small ψ;  x : Config 8;  n : ¬f x = 0 x  ⊢ ∫ (x : Config 8), f x ^ 2 = 0
    obtain ⟨c, e⟩ := sW f hf
    --> c : Equiv.Perm (Fin 8) → ℝ;  e : ∀ (x : Config 8), f x = ∑ σ, c σ * ψ (x ∘ ⇑σ)
    simpa only [← e, sq] using! Small.sum univ c (fun σ => (test_perm hψ σ).trial) s.perm f (hW f hf).1 p 1
  obtain ⟨Φ, A, m, n⟩ := exists_anti (fun f h => (hW f h).2.2.2) hψ hP hf (hW f hf).1 n
  --> Φ : SF 8;  A : Anti Φ;  m : ∀ (s : Fin 8 → Bool), spc Φ s ∈ W;  n : spc Φ (std 4) ≠ 0
  have ms {Φ : SF 8} (m : ∀ s, spc Φ s ∈ W) (s) : spc (Sp Φ) s ∈ W := cmp_Sp s ▸ W.sum_mem fun i _ => by split; /-> A : Anti Φ✝;  m✝ : ∀ (s : Fin 8 → Bool), spc Φ✝ s ∈ W;  n : spc Φ✝ (std 4) ≠ 0;  s : Fin 8 → Bool;  i : Fin 8;  x✝ : i ∈ univ;  h✝ : s i = true  ⊢ spc Φ (update s i false) ∈ W -/ exacts [m _, W.zero_mem]
  have z (s : Fin 8 → Bool) (hs : ∑ i, (s i).toNat = 6) (x) : spc (Sp (Sp Φ)) s x = 0 := by
    have k := quintet (ms (ms m) (std 6)) (cmp_pauli (anti_Sp (anti_Sp A)) 6)
    --> k : spc (Sp (Sp Φ)) (std 6) = 0
    have c (s : Fin 8 → Bool) : Fintype.card {i // s i = true} = ∑ i, (s i).toNat := by
      rw [Fintype.card_subtype, card_filter]; /-> ⊢ (∑ i, if s i = true then 1 else 0) = ∑ i, (s i).toNat -/ exact sum_congr rfl fun i _ => by cases s i <;> rfl
    let e : {i : Fin 8 // std 6 i = true} ≃ {i // s i = true} := Fintype.equivOfCardEq (by rw [c, c, hs]; /-> ⊢ ∑ i, (std 6 i).toNat = 6 -/ rfl)
    have := cmp_perm (anti_Sp (anti_Sp A)) e.extendSubtype s x
    --> this : spc (Sp (Sp Φ)) (s ∘ ⇑e.extendSubtype) (x ∘ ⇑e.extendSubtype) = parity e.extendSubtype * spc (Sp (Sp Φ)) s x
    rw [show s ∘ e.extendSubtype = std 6 from funext fun i => Bool.eq_iff_iff.2 ⟨fun h => by_contra fun n => e.extendSubtype_not_mem i n h, e.extendSubtype_mem i⟩, k] at this
    --> this : 0 (x ∘ ⇑e.extendSubtype) = parity e.extendSubtype * spc (Sp (Sp Φ)) s x
    exact (mul_eq_zero.1 this.symm).resolve_left (left_ne_zero_of_mul_eq_one (parity_sq _))
  obtain ⟨b, tb, b0, kb⟩ := exists_wide hε
  --> b : Space → ℝ;  tb : Test b;  b0 : b 0 ≠ 0;  kb : ∫ (y : Space), gradSq b y / 2 - ε * b y ^ 2 ≤ 0
  obtain ⟨L, L0, hL⟩ := tb.compact.exists_pos_le_norm
  --> L : ℝ;  L0 : 0 < L;  hL : ∀ (x : Space), L ≤ ‖x‖ → b x = 0
  have e8 : 0 < 8 / ε := by positivity
  let r (a : Fin 100) : ℝ := R + 8 / ε + L + 3 * L * a.val
  let B (a : Fin 100) (y : Space) := b (y - r a • unit 0)
  have tB (a) : Test (B a) := tb.comp (.sub_const .id _) (by fun_prop)
  have sB (a y) (h : B a y ≠ 0) : |‖y‖ - r a| ≤ L := by
    have := (abs_norm_sub_norm_le y (r a • unit 0)).trans (not_le.1 (mt (hL _) h)).le
    --> this : |‖y‖ - ‖r a • unit 0‖| ≤ L
    simpa [norm_smul, unit, abs_of_pos (show 0 < r a by positivity)] using this
  have fr (a) {t : ℝ} (h : |t - r a| ≤ L) : R + 8 / ε ≤ t := by
    have : 0 ≤ 3 * L * a.val := by positivity
    linarith [(abs_le.1 h).1, show r a = R + 8 / ε + L + 3 * L * a.val from rfl]
  let Ψ (a : Fin 100) : SF 9 := fun z => raise (up1 true (B a)) Φ z - raise (up1 false (B a)) (Sp Φ) z
  have AΨ (a) : Anti (Ψ a) := fun σ z => by simp only [Ψ, A.raise _ σ, (anti_Sp A).raise _ σ, mul_sub]
  let φ (p : Fin 9) : Config 8 → ℝ := if std 5 p then spc Φ (Fin.tail (std 5 ∘ Equiv.swap 0 p)) else -spc (Sp Φ) (Fin.tail (std 5 ∘ Equiv.swap 0 p))
  have mφ (p) := hW (φ p) (by simp only [φ]; split; /-> p : Fin 9;  h✝ : std 5 p = true  ⊢ spc Φ (Fin.tail (std 5 ∘ ⇑(Equiv.swap 0 p))) ∈ W -/ exacts [m _, neg_mem (ms m _)])
  --> mφ : ∀ (p : Fin 9), Test (φ p) ∧ QQ E (φ p) (φ p) ≤ 0 ∧ (∀ (x : Config 8), φ p x ≠ 0 → ∀ (i : Fin 8), ‖x i‖ ≤ R) ∧ ∀ (σ : Equiv.Perm (Fin 8)), (fun x => φ p (x ∘ ⇑σ)) ∈ W
  let w (a : Fin 100) (p : Fin 9) (x : Config 9) := tens (B a) (φ p) (x ∘ Equiv.swap 0 p)
  have tw (a p) : Test (w a p) := test_perm (test_tens (tB a) (mφ p).1) _
  have eΨ (a) : spc (Ψ a) (std 5) = ∑ p, parity (Equiv.swap 0 p) • w a p := by
    ext x; simp only [spc, Ψ, raise, ← sum_sub_distrib, Finset.sum_apply, ← mul_sub]
    --> x : Config 9
    --> ⊢ ∑ x_1, parity (Equiv.swap 0 x_1) * (tensor (up1 true (B a)) Φ ((fun i => (std 5 i, x i)) ∘ ⇑(Equiv.swap 0 x_1)) - tensor (up1 false (B a)) (Sp Φ) ((fun i => (std 5 i, x i)) ∘ ⇑(Equiv.swap 0 x_1))) = ∑ c, (parity (Equiv.swap 0 c) • w a c) x
    refine sum_congr rfl fun p _ => congrArg (_ * ·) ?_
    --> p : Fin (8 + 1);  x✝ : p ∈ univ
    --> ⊢ tensor (up1 true (B a)) Φ ((fun i => (std 5 i, x i)) ∘ ⇑(Equiv.swap 0 p)) - tensor (up1 false (B a)) (Sp Φ) ((fun i => (std 5 i, x i)) ∘ ⇑(Equiv.swap 0 p)) = w a p x
    simp only [w, tens, φ, tensor, up1, comp_apply, Equiv.swap_apply_left]
    --> ⊢ (if std 5 p = true then B a (x p) else 0) * Φ (Fin.tail …) - (if std 5 p = false then B a (x p) else 0) * Sp Φ (Fin.tail …) = B a (x p) * (if std 5 p = true then spc Φ (Fin.tail (std 5 ∘ ⇑(Equiv.swap 0 p))) else -spc (Sp Φ) (Fin.tail (std 5 ∘ ⇑(Equiv.swap 0 p)))) (Fin.tail (x ∘ ⇑(Equiv.swap 0 p)))
    cases std 5 p <;> simp only [Bool.false_eq_true, Bool.true_eq_false, ↓reduceIte, zero_mul, sub_zero, zero_sub, Pi.neg_apply, mul_neg] <;> rfl
  let K (a : Fin 100) (p : Fin 9) : Set (Config 9) := {x | |‖x p‖ - r a| ≤ L} ∩ ⋂ j, ⋂ (_ : j ≠ p), {x | ‖x j‖ ≤ R}
  have cK (a p) : IsClosed (K a p) := (isClosed_le (by fun_prop) continuous_const).inter (isClosed_iInter fun j => isClosed_iInter fun _ => isClosed_le (by fun_prop) continuous_const)
  have sK (a p x) (h : w a p x ≠ 0) : x ∈ K a p := by
    refine ⟨by simpa using sB a _ (left_ne_zero_of_mul h), Set.mem_iInter₂.2 fun j n => ?_⟩
    --> j : Fin 9;  n : j ≠ p  ⊢ x ∈ {x | ‖x j‖ ≤ R}
    obtain ⟨i, hi⟩ := Fin.exists_succ_eq.2 (show Equiv.swap 0 p j ≠ 0 by simpa [Equiv.swap_apply_eq_iff] using n)
    --> i : Fin 8;  hi : i.succ = (Equiv.swap 0 p) j
    simpa [Fin.tail, hi] using (mφ p).2.2.1 _ (right_ne_zero_of_mul h) i
  have dK {a p c q x} (h : x ∈ K a p) (g : x ∈ K c q) : a = c ∧ p = q := by
    obtain rfl : p = q := by_contra fun n => by linarith [fr a h.1, show ‖x p‖ ≤ R from Set.mem_iInter₂.1 g.2 p n]
    --> ⊢ a = c ∧ p = p
    have {a c : Fin 100} (h : |‖x p‖ - r a| ≤ L) (g : |‖x p‖ - r c| ≤ L) : a.val < c.val + 1 := by
      simp only [abs_le, r] at h g
      --> h : -L ≤ ‖x p‖ - (R + 8 / ε + L + 3 * L * ↑↑a) ∧ ‖x p‖ - (R + 8 / ε + L + 3 * L * ↑↑a) ≤ L
      --> g : -L ≤ ‖x p‖ - (R + 8 / ε + L + 3 * L * ↑↑c) ∧ ‖x p‖ - (R + 8 / ε + L + 3 * L * ↑↑c) ≤ L
      exact_mod_cast (by nlinarith [h.1, g.2] : (a.val : ℝ) < c.val + 1)
    exact ⟨by have u := this h.1 g.1; have := this g.1 h.1; omega, rfl⟩
  have o {a p c q} (n : ¬(a = c ∧ p = q)) (E) : QQ E (w a p) (w c q) = 0 :=
    QQ_disj (cK a p) (cK c q) (fun x h g => n (dK h g)) (fun x => not_imp_comm.1 (sK a p x)) fun x => not_imp_comm.1 (sK c q x)
  refine level_of_orth (fun a => spc (Ψ a) (std 5)) (fun a => ⟨?_, cmp_pauli (AΨ a) 5, cmp_pure (AΨ a) 5 fun j hj => ?_, ?_, ?_⟩) fun a c n E => ?_
  --> a : Fin 100  ⊢ Test (spc (Ψ a) (std 5))
  · rw [eΨ]; /-> ⊢ Test (∑ p, parity (Equiv.swap 0 p) • w a p) -/ exact (QQ_form E).toIsSubspace.sum (fun p _ => tw a p) _
  --> a : Fin 100;  j : Fin 9;  hj : 5 ≤ ↑j  ⊢ spc (Sp (Ψ a)) (update (std 5) j true) = 0
  · have six : ∑ i, (update (std 5) j true i).toNat = 6 := by revert j; /-> ⊢ ∀ (j : Fin 9), 5 ≤ ↑j → ∑ i, (update (std 5) j true i).toNat = 6 -/ decide
    generalize update (std 5) j true = s at six
    --> s : Fin 9 → Bool;  six : ∑ i, (s i).toNat = 6  ⊢ spc (Sp (Ψ a)) s = 0
    have e (z) : Sp (Ψ a) z = Sp (raise (up1 true (B a)) Φ) z - Sp (raise (up1 false (B a)) (Sp Φ)) z := by
      rw [Sp, Sp, Sp, ← sum_sub_distrib]; /-> ⊢ (∑ i, if (z i).1 = true then Ψ a (update z i (false, (z i).2)) else 0) = ∑ x, ((if (z x).1 = true then raise (up1 true (B a)) Φ (update z x (false, (z x).2)) else 0) - if (z x).1 = true then raise (up1 false (B a)) (Sp Φ) (update z x (false, (z x).2)) else 0) -/ exact sum_congr rfl fun i _ => by split <;> simp [Ψ]
    ext x; rw [spc, e, Sp_raise, Sp_raise]
    --> x : Config 9
    --> ⊢ ((raise (up1 true (B a)) (Sp Φ) fun i => (s i, x i)) + if true = true then 0 else raise (up1 true (B a)) Φ fun i => (s i, x i)) - ((raise (up1 false (B a)) (Sp (Sp Φ)) fun i => (s i, x i)) + if false = true then 0 else raise (up1 true (B a)) (Sp Φ) fun i => (s i, x i)) = 0 x
    suffices raise (up1 false (B a)) (Sp (Sp Φ)) (fun i => (s i, x i)) = 0 by simp [this]
    refine sum_eq_zero fun p _ => mul_eq_zero_of_right _ ?_
    --> p : Fin (8 + 1);  x✝ : p ∈ univ
    --> ⊢ tensor (up1 false (B a)) (Sp (Sp Φ)) ((fun i => (s i, x i)) ∘ ⇑(Equiv.swap 0 p)) = 0
    cases h : s p
    --> h : s p = false
    · refine mul_eq_zero_of_right _ (z (Fin.tail (s ∘ Equiv.swap 0 p)) ?_ (Fin.tail (x ∘ Equiv.swap 0 p)))
      --> ⊢ ∑ i, (Fin.tail (s ∘ ⇑(Equiv.swap 0 p)) i).toNat = 6
      rwa [← Equiv.sum_comp (Equiv.swap 0 p), Fin.sum_univ_succ, Equiv.swap_apply_left, h, Bool.toNat_false, zero_add] at six
    --> h : s p = true
    · simp [tensor, up1, h]
  --> a : Fin 100  ⊢ spc (Ψ a) (std 5) ≠ 0
  · obtain ⟨x, hx⟩ := ne_iff.1 n
    --> x : Config 8;  hx : spc Φ (std 4) x ≠ 0 x
    have k : w a 0 (Fin.cons (r a • unit 0) x) ≠ 0 := by
      have : Fin.tail (std 5 ∘ Equiv.swap (0 : Fin 9) 0) = std 4 := by decide
      simp only [w, φ, this]; /-> ⊢ tens (B a) (if std 5 0 = true then spc Φ (std 4) else -spc (Sp Φ) (std 4)) (Fin.cons (r a • unit 0) x ∘ ⇑(Equiv.swap 0 0)) ≠ 0 -/ simpa [tens, B, b0, show std 5 (0 : Fin 9) = true from rfl] using hx
    refine ne_iff.2 ⟨Fin.cons (r a • unit 0) x, ?_⟩
    --> ⊢ spc (Ψ a) (std 5) (Fin.cons (r a • unit 0) x) ≠ 0 (Fin.cons (r a • unit 0) x)
    rw [eΨ, Finset.sum_apply, Fintype.sum_eq_single 0 fun p n => by
      --> p : Fin 9;  n : p ≠ 0  ⊢ (parity (Equiv.swap 0 p) • w a p) (Fin.cons (r a • unit 0) x) = 0
      rw [Pi.smul_apply, show w a p _ = 0 from by_contra fun h => n (dK (sK _ _ _ h) (sK _ _ _ k)).2, smul_zero]]
    --> ⊢ (parity (Equiv.swap 0 0) • w a 0) (Fin.cons (r a • unit 0) x) ≠ 0 (Fin.cons (r a • unit 0) x)
    exact mul_ne_zero (left_ne_zero_of_mul_eq_one (parity_sq _)) k
  --> a : Fin 100  ⊢ QQ (E + 2 * ε) (spc (Ψ a) (std 5)) (spc (Ψ a) (std 5)) ≤ 0
  · rw [eΨ, QQ_sums (tw a) (tw a)]; refine sum_nonpos fun p _ => ?_
    --> p : Fin 9;  x✝ : p ∈ univ
    --> ⊢ parity (Equiv.swap 0 p) * ∑ j, parity (Equiv.swap 0 j) * QQ (E + 2 * ε) (w a p) (w a j) ≤ 0
    rw [Fintype.sum_eq_single p fun q n => by rw [o fun h => n h.2.symm, mul_zero], ← mul_assoc, parity_sq, one_mul, QQ_perm]
    --> ⊢ QQ (E + 2 * ε) (tens (B a) (φ p)) (tens (B a) (φ p)) ≤ 0
    refine QQ_tens (tB a) (mφ p).1 (fun y x hy hx => ?_) ?_ (mφ p).2.1
    --> y : Space;  x : Config 8;  hy : B a y ≠ 0;  hx : φ p x ≠ 0  ⊢ ∑ i, 1 / ‖y - x i‖ ≤ ε
    · refine (sum_le_sum fun i _ => one_div_le_one_div_of_le e8 ?_).trans (by simp; /-> ⊢ 8 * (ε / 8) ≤ ε -/ linarith)
      --> i : Fin 8;  x✝ : i ∈ univ  ⊢ 8 / ε ≤ ‖y - x i‖
      linarith [fr a (sB a y hy), (mφ p).2.2.1 x hx i, norm_sub_norm_le y (x i)]
    --> ⊢ ∫ (y : Space), gradSq (B a) y / 2 - ε * B a y ^ 2 ≤ 0
    · simp only [B, gradSq, pd_translate]; /-> ⊢ ∫ (y : Space), (∑ x, pd (unit x) b (y - r a • unit 0) ^ 2) / 2 - ε * b (y - r a • unit 0) ^ 2 ≤ 0 -/ exact (integral_sub_right_eq_self (fun y => gradSq b y / 2 - ε * b y ^ 2) _).trans_le kb
  --> low : Small ψ ∨ ∀ (f : Config 8 → ℝ), Test f → Pauli 6 f → QQ E✝ f f ≤ 0 → f = 0;  neg : QQ E✝ ψ ψ < 0
  --> hW : ∀ f ∈ W, Test f ∧ QQ E✝ f f ≤ 0 ∧ …;  n✝¹ : QQ E✝ ψ f ≠ 0
  --> mφ : ∀ (p : Fin 9), Test (φ p) ∧ QQ E✝ (φ p) (φ p) ≤ 0 ∧ …;  a c : Fin 100;  n : a ≠ c
  --> ⊢ QQ E (spc (Ψ a) (std 5)) (spc (Ψ c) (std 5)) = 0
  · rw [eΨ, eΨ, QQ_sums (tw a) (tw c)]; /-> ⊢ ∑ i, parity (Equiv.swap 0 i) * ∑ j, parity (Equiv.swap 0 j) * QQ E (w a i) (w c j) = 0 -/ simp only [o (a := a) (c := c) fun h => n h.1, mul_zero, sum_const_zero]
end My
end
end

-- Module Up
def Up.Facts : Prop :=
  (∀ «I» : ℕ, «I» < Numerics.«nci» → (∀ «i» : ℕ, «i» < (8 : ℕ) → (((Numerics.«ciO» «I» «i») < ((2 : ℕ) * Numerics.«norb_»)) ∧ (∀ «j» : ℕ, «j» < (8 : ℕ) → ((«i» = «j») ∨ ((Numerics.«ciO» «I» «i») ≠ (Numerics.«ciO» «I» «j»))))))) ∧
  (∀ «p» : ℕ, «p» < Numerics.«norb_» → (∀ «q» : ℕ, «q» < Numerics.«norb_» → (((Numerics.«moU_» (Numerics.«uId» «p» «q»)) = (max «p» «q»)) ∧ (((Numerics.«moV_» (Numerics.«uId» «p» «q»)) = (min «p» «q»)) ∧ ((Numerics.«moLim_» (Numerics.«uId» «p» «q»)) = Numerics.«norb_»))))) ∧
  True
section
set_option maxHeartbeats 200000
noncomputable section
namespace My
open QM Real Finset Numerics Function QM.CI Filter Topology

theorem uone_eq (p q) : uone p q = form₁ vN (ev (orb_ p)) (ev (orb_ q)) := by
  have n : Nice (kin + pot vN) := nice_kin.add (nice_pot wt_vN fun x => by simp only [vN, norm_mir_Rn])
  have a (i j m : ℕ) : (kin + pot vN) (pg_ i 0) (pg_ j m) = uprim i j m := by
    have l := add_pos (mA_pos_ i) (mA_pos_ j)
    --> l : 0 < mA_ i + mA_ j
    rw [LinearMap.add_apply, LinearMap.add_apply, pg_, pg_, kin_gs (mA_pos_ _) (mA_pos_ _), pot_gs wt_vN (mA_pos_ _) (mA_pos_ _), md2_eq_, ← mul_add, uprim]
    refine congrArg _ (congrArg _ ((av_sum _ _ (fun _ _ => wt_inv _) l _).trans (sumc fun a _ => ?_)))
    --> a : ℕ;  x✝ : a < 3
    --> ⊢ -nucZ a * av (fun x => 1 / ‖x - Rn a‖) (mA_ i + mA_ j) (cen (mA_ i) (Mp_ i 0) (mA_ j) (Mp_ j m)) = -nucZ a * soft (1 / (mA_ i + mA_ j)) (dist2 (cloud_ i j m 1 - nucX a) (cloud_ i j m 2 - nucY a) (cloud_ i j m 3))
    rw [av_inv _ _ l, nsq]; refine congrArg _ (congrArg _ ?_); /-> ⊢ dist2 ((cen (mA_ i) (Mp_ i 0) (mA_ j) (Mp_ j m) - Rn a).ofLp 0) ((cen (mA_ i) (Mp_ i 0) (mA_ j) (Mp_ j m) - Rn a).ofLp 1) ((cen (mA_ i) (Mp_ i 0) (mA_ j) (Mp_ j m) - Rn a).ofLp 2) = dist2 (cloud_ i j m 1 - nucX a) (cloud_ i j m 2 - nucY a) (cloud_ i j m 3) -/ simp [cen, cloud_, Mp_, mZs_, Rn]
  rw [form₁_ev wt_vN, ← LinearMap.add_apply, ← LinearMap.add_apply]; generalize kin + pot vN = Φ at n a
  --> Φ : Bil;  n : Nice Φ;  a : ∀ (i j m : ℕ), (Φ (pg_ i 0)) (pg_ j m) = uprim i j m
  --> ⊢ uone p q = (Φ (orb_ p)) (orb_ q)
  rw [orb_, sum_l, uone]; refine sumc fun u hu => congrArg _ ?_
  --> u : ℕ;  hu : u < nao_  ⊢ uhalf q u = (Φ (ao_ u)) (orb_ q)
  rw [orb_, sum_r, uhalf]; refine sumc fun v hv => congrArg _ ?_
  --> v : ℕ;  hv : v < nao_  ⊢ uao u v = (Φ (ao_ u)) (ao_ v)
  unfold uao; split_ifs with e
  --> e : u / 74 = v / 74
  --> ⊢ symc_ (u / 74) (u % 74) (v % 74) (uprim (u % 74) (v % 74) 0) (uprim (u % 74) (v % 74) 1) = (Φ (ao_ u)) (ao_ v)
  · rw [ao_, ao_, ← e, n.bf_, a, a]
  --> e : ¬u / 74 = v / 74  ⊢ 0 = (Φ (ao_ u)) (ao_ v)
  · exact (n.zero (ao_par_ u) (ao_par_ v) (by unfold nao_ nodd_ at *; omega)).symm
theorem utwo_eq (hP : UPrim.Facts) (hE : UEri.Facts) (h : Up.Facts) {p q r s} (hp : p < norb_) (hq : q < norb_) (hr : r < norb_) (hs : s < norb_) :
    utwo p q r s = ∫ y, ∫ z, (ev (orb_ p) * ev (orb_ q)) y * (ev (orb_ r) * ev (orb_ s)) z / ‖y - z‖ := by
  have m (a b : ℕ) : mu (orb_ (max a b)) (orb_ (min a b)) = mu (orb_ a) (orb_ b) := by
    rcases le_total a b with l | l <;> simp only [l, max_eq_left, max_eq_right, min_eq_left, min_eq_right, mu_comm (orb_ b)]
  obtain ⟨a, b, c⟩ := h.2.1 p hp q hq
  --> a : moU_ (uId p q) = max p q;  b : moV_ (uId p q) = min p q;  c : moLim_ (uId p q) = norb_
  rw [utwo, moI_eq_ hP hE (by omega) (by omega) (by omega) min_le_max (by omega), a, b, m, m, cou_apply]; /-> ⊢ ∫ (x : Space) (y : Space), ev ((mu (orb_ p)) (orb_ q)) x * ev ((mu (orb_ r)) (orb_ s)) y / ‖x - y‖ = … -/ simp only [ev_mu, Pi.mul_apply]
def ciS (I : ℕ) : Finset ℕ := (range 8).image (ciO I)
def ciF (I : ℕ) : Config 8 → ℝ := slater 4 fun i : Fin 8 => ev (orb_ (ciO I i / 2))
def trialCI (x : Config 8) : ℝ := ∑ I ∈ range nci, unitC (I / 2) * ciF I x
theorem ciOut_eq (I p) : ciOut I p = if p ∈ ciS I then 0 else 1 := by
  unfold ciOut ciS; split_ifs with e
  --> e : p ∈ image (ciO I) (range 8)  ⊢ (∏ i ∈ range 8, if ciO I i = p then 0 else 1) = 0
  · obtain ⟨i, a, b⟩ := mem_image.1 e; /-> i : ℕ;  a : i ∈ range 8;  b : ciO I i = p -/ exact prod_eq_zero a (if_pos b)
  --> e : p ∉ image (ciO I) (range 8)  ⊢ (∏ i ∈ range 8, if ciO I i = p then 0 else 1) = 1
  · exact prod_eq_one fun i a => if_neg fun b => e (mem_image.2 ⟨i, a, b⟩)
theorem ci_expand {B : (Config 8 → ℝ) → (Config 8 → ℝ) → ℝ} {c f g} (E : Elements B c f g) :
    B trialCI trialCI = ∑ I ∈ range nci, ∑ J ∈ range nci, unitC (I / 2) * B (ciF I) (ciF J) * unitC (J / 2) := by
  have t (I : ℕ) (_ : I ∈ range nci) : Trial (ciF I) := trial_slater fun _ => trial_ev _
  unfold trialCI; generalize ciF = F at t; /-> F : ℕ → Config 8 → ℝ;  t : ∀ I ∈ range nci, Trial (F I)  ⊢ (B (fun x => ∑ I ∈ range nci, unitC (I / 2) * F I x) fun x => ∑ I ∈ range nci, unitC (I / 2) * F I x) = ∑ I ∈ range nci, ∑ J ∈ range nci, unitC (I / 2) * B (F I) (F J) * unitC (J / 2) -/ exact E.sums _ _ _ _ _ t t
theorem ciOut_one (I p : ℕ) : p ∉ ciS I ↔ ciOut I p = 1 := by
  rw [ciOut_eq]; generalize ciS I = s; /-> s : Finset ℕ  ⊢ p ∉ s ↔ (if p ∈ s then 0 else 1) = 1 -/ split <;> simp [*]
attribute [local irreducible] ciS ciO CI.element
theorem ci_values (hP : UPrim.Facts) (hE : UEri.Facts) (h : Up.Facts) : ∫ x, trialCI x * trialCI x = ciNorm ∧ form (molecule 8 0 nuclei) trialCI trialCI = ciEnergy := by
  have inj {I : ℕ} (hI : I < nci) : Set.InjOn (ciO I) (range 8) := fun i a j b e => ((h.1 I hI i (by simpa using a)).2 j (by simpa using b)).resolve_right (· e)
  have sub {I : ℕ} (hI : I < nci) : ciS I ⊆ range (2 * norb_) := by rw [ciS]; /-> ⊢ image (ciO I) (range 8) ⊆ range (2 * norb_) -/ exact image_subset_iff.2 fun i a => mem_range.2 (h.1 I hI i (mem_range.1 a)).1
  have crd {I J : ℕ} (hI : I < nci) (hJ : J < nci) : #(ciS I) = #(ciS J) := by rw [ciS, ciS, card_image_of_injOn (inj hI), card_image_of_injOn (inj hJ)]
  have mem (I : ℕ) {i : ℕ} (a : i < 8) : ciO I i ∈ ciS I := by rw [ciS]; /-> ⊢ ciO I i ∈ image (ciO I) (range 8) -/ exact mem_image_of_mem _ (mem_range.2 a)
  have dd {I : ℕ} (hI : I < nci) (J : ℕ) : #(ciS I \ ciS J) = ciD I J := by
    rw [sdiff_eq_filter, card_filter, ciS, sum_image (inj hI), ciD]; /-> ⊢ (∑ x ∈ range 8, if ciO I x ∉ ciS J then 1 else 0) = ∑ i ∈ range 8, ciOut J (ciO I i) -/ simp only [ciOut_eq, ite_not]
  have ph {I : ℕ} (hI : I < nci) (i : ℕ) : phase (ciO I i) (ciS I) = ciPh I i := by rw [phase, ciS, prod_image (inj hI), ciPh]
  have key {B c f g} (E : Elements (N := 8) B c f g) : B trialCI trialCI = ∑ I ∈ range nci, ∑ J ∈ range nci, ciC I * element (2 * norb_) (· % 2) c
      (fun p q => f (ev (orb_ (p / 2))) (ev (orb_ (q / 2)))) (fun p q r s => g (ev (orb_ (p / 2)) * ev (orb_ (q / 2))) (ev (orb_ (r / 2)) * ev (orb_ (s / 2))))
        (basis (ciS I)) (basis (ciS J)) * ciC J := by
    have so := CI.SpinOrbitals.interleave (M := norb_) (φ := fun _ p => ev (orb_ p)) fun _ _ => ⟨fun _ _ => trial_ev _, fun p hp q hq => by rw [← ov_apply, orb_on_ hP hp hq]⟩
    --> so : CI.SpinOrbitals (2 * norb_) (fun x => x % 2) fun p => ev (orb_ (p / 2))
    have li {I : ℕ} (hI : I < nci) : Lists (2 * norb_) 4 (· % 2) fun i : Fin 8 => ciO I i := ⟨fun i => (h.1 I hI i i.2).1, fun i => by simp only [ciO]; /-> I : ℕ;  hI : I < nci;  i : Fin 8  ⊢ (2 * unitO (I / 2) (slot (I % 2) ↑i) + ↑i / 4) % 2 = if ↑i < 4 then 0 else 1 -/ split <;> omega⟩
    have k {I : ℕ} (hI : I < nci) : unitC (I / 2) • (ket fun i : Fin 8 => ciO I i) = ciC I • basis (ciS I) := by
      rw [ket_sign _ fun i j e => Fin.ext (inj hI (by simp) (by simp) e), smul_smul, ciC]; refine congrArg₂ _ (congrArg _ ?_) (congrArg _ ?_)
      --> ⊢ (∏ i, ∏ j, if i < j ∧ ciO I ↑j < ciO I ↑i then -1 else 1) = ∏ i ∈ range 8, ∏ j ∈ range 8, if i < j ∧ ciO I j < ciO I i then -1 else 1
      · simp only [prod_range, Fin.lt_def]
      --> ⊢ image (fun i => ciO I ↑i) univ = ciS I
      · ext; /-> ⊢ a✝ ∈ image (fun i => ciO I ↑i) univ ↔ a✝ ∈ ciS I -/ simp only [ciS, mem_image, mem_univ, true_and, Fin.exists_iff, mem_range, exists_prop]
    rw [← element_sum, ← sumc fun I hI => k hI, element_sum]
    --> ⊢ B trialCI trialCI = ∑ i ∈ range nci, ∑ j ∈ range nci, unitC (i / 2) * element (2 * norb_) (fun x => x % 2) c … … (ket fun i_1 => ciO i ↑i_1) (ket fun i => ciO j ↑i) * unitC (j / 2)
    rw [ci_expand E]
    --> ⊢ ∑ I ∈ range nci, ∑ J ∈ range nci, unitC (I / 2) * B (ciF I) (ciF J) * unitC (J / 2) = …
    exact sumc fun I hI => sumc fun J hJ => by rw [ciF, ciF, element_ket E so (li hI) (li hJ)]
  constructor
  --> ⊢ ∫ (x : Config 8), trialCI x * trialCI x = ciNorm
  · rw [key elements_overlap, ciNorm]; refine sumc fun I hI => sumc fun J hJ => ?_
    --> I : ℕ;  hI : I < nci;  J : ℕ;  hJ : J < nci
    --> ⊢ ciC I * element (2 * norb_) (fun x => x % 2) 1 (fun p q => 0 (ev (orb_ (p / 2))) (ev (orb_ (q / 2)))) (fun p q r s => 0 (ev (orb_ (p / 2)) * ev (orb_ (q / 2))) (ev (orb_ (r / 2)) * ev (orb_ (s / 2)))) (basis (ciS I)) (basis (ciS J)) * ciC J = if ciD I J = 0 then ciC I * ciC J else 0
    rw [element_lists (inj hI) (inj hJ) (ciS.eq_1 I).symm (ciS.eq_1 J).symm (sub hI) (sub hJ), dd hI]
    simp only [Pi.zero_apply, ite_self, zero_mul, sum_const_zero, zero_div, add_zero]; /-> ⊢ (ciC I * if ciD I J = 0 then 1 else 0) * ciC J = if ciD I J = 0 then ciC I * ciC J else 0 -/ split <;> ring
  --> ⊢ form (molecule 8 0 nuclei) trialCI trialCI = ciEnergy
  rw [key (elements_molecule 8 0 nuclei), ciEnergy]; refine sumc fun I hI => sumc fun J hJ => ?_
  --> I : ℕ;  hI : I < nci;  J : ℕ;  hJ : J < nci
  --> ⊢ ciC I * element (2 * norb_) (fun x => x % 2) (nuclearRepulsion nuclei) (fun p q => form₁ (fun y => -(List.map (fun n => n.1 / ‖y - n.2‖) nuclei).sum) (ev (orb_ (p / 2))) (ev (orb_ (q / 2)))) (fun p q r s => ∫ (y : Space) (z : Space), (ev (orb_ (p / 2)) * ev (orb_ (q / 2))) y * (ev (orb_ (r / 2)) * ev (orb_ (s / 2))) z / ‖y - z‖) (basis (ciS I)) (basis (ciS J)) * ciC J = ciTerm I J (ciD I J)
  have lt {I i : ℕ} (hI : I < nci) (a : i < 8) : ciO I i / 2 < norb_ := by have := (h.1 I hI i a).1; /-> this : ciO I i < 2 * norb_ -/ omega
  have o1 := ciOut_one
  --> o1 : ∀ (I p : ℕ), p ∉ ciS I ↔ ciOut I p = 1
  have o2 (I p : ℕ) : ciOut I p ≤ 1 := by rw [ciOut_eq]; /-> ⊢ (if p ∈ ciS I then 0 else 1) ≤ 1 -/ split <;> omega
  have e (d : ℕ) : ciTerm I J d = ciC I * ((if d = 0 then enuc else 0) + ciOne I J d + ciTwo I J d / 2) * ciC J := by
    have z1 (l : 1 < d) : ciOne I J d = 0 := sumz fun i _ => sumz fun _ _ => if_neg fun e => by have := o2 J (ciO I i); /-> l : 1 < d;  i : ℕ;  x✝² : i < 8;  x✝ : x✝¹ < 8;  e : d = ciOut J (ciO I i) ∧ (ciOut I (ciO J x✝¹) = 1 ∨ ciO J x✝¹ = ciO I i);  this : ciOut J (ciO I i) ≤ 1  ⊢ False -/ omega
    have z2 (l : 2 < d) : ciTwo I J d = 0 := sumz fun i _ => sumz fun j _ => if_neg fun e => by have := o2 J (ciO I i); have := o2 J (ciO I j); /-> l : 2 < d;  i : ℕ;  x✝¹ : i < 8;  j : ℕ;  x✝ : j < 8;  e : ciO I j ≠ ciO I i ∧ d = ciOut J (ciO I i) + ciOut J (ciO I j);  this✝ : ciOut J (ciO I i) ≤ 1;  this : ciOut J (ciO I j) ≤ 1  ⊢ False -/ omega
    rw [ciTerm]; by_cases l : 2 < d
    --> l : 2 < d
    --> ⊢ (if 2 < d then 0 else ciC I * (((if d = 0 then enuc else 0) + if d = 2 then 0 else ciOne I J d) + ciTwo I J d / 2) * ciC J) = …
    · rw [if_pos l, z1 (by omega), z2 l, if_neg (by omega)]; /-> ⊢ 0 = ciC I * (0 + 0 + 0 / 2) * ciC J -/ ring
    --> l : ¬2 < d
    --> ⊢ (if 2 < d then 0 else ciC I * (((if d = 0 then enuc else 0) + if d = 2 then 0 else ciOne I J d) + ciTwo I J d / 2) * ciC J) = …
    · rw [if_neg l, ite_eq_right_iff.2 fun e : d = 2 => (z1 (by omega)).symm]
  rw [element_lists (inj hI) (inj hJ) (ciS.eq_1 I).symm (ciS.eq_1 J).symm (sub hI) (sub hJ), dd hI, e, enuc_eq]
  have cg {x y z a b a' b' : ℝ} (h : a = a') (g : b = b') : x * (y + a + b / 2) * z = x * (y + a' + b' / 2) * z := by rw [h, g]
  rw [ciOne, ciTwo]; refine cg (sumc fun i a => sumc fun k b => ?_) (sumc fun i a => sumc fun j b => ?_)
  --> i : ℕ;  a : i < 8;  k : ℕ;  b : k < 8
  --> ⊢ (if ciO I i % 2 = ciO J k % 2 then form₁ … (ev (orb_ (ciO I i / 2))) (ev (orb_ (ciO J k / 2))) else 0) * ((dot (2 * norb_)) ((ann (ciO I i)) (basis (ciS I)))) ((ann (ciO J k)) (basis (ciS J))) = if ciD I J = ciOut J (ciO I i) ∧ (ciOut I (ciO J k) = 1 ∨ ciO J k = ciO I i) then (if ciO I i % 2 = ciO J k % 2 then uone (ciO I i / 2) (ciO J k / 2) else 0) * (ciPh I i * ciPh J k) else 0
  · rw [dot_one (sub hI) (crd hI hJ) (mem I a) (mem J b), mul_ite, mul_zero]; /-> ⊢ (if (#(ciS I \ ciS J) = if ciO I i ∈ ciS J then 0 else 1) ∧ (ciO J k ∉ ciS I ∨ ciO J k = ciO I i) then … * (phase (ciO I i) (ciS I) * phase (ciO J k) (ciS J)) else 0) = … -/ simp only [dd hI, ph hI, ph hJ, ← ciOut_eq, o1, uone_eq, vN_eq]
  --> i : ℕ;  a : i < 8;  j : ℕ;  b : j < 8  ⊢ (long)
  simp only [ite_sum_zero, ← ite_and]; refine sumc fun k c => sumc fun l d => ?_
  --> k : ℕ;  c : k < 8;  l : ℕ;  d : l < 8  ⊢ (long)
  rw [dot_two (sub hI) (crd hI hJ) (mem I a) (mem J c) (mem I b) (mem J d), mul_ite _ _ _ 0, mul_zero]
  simp only [dd hI, ph hI, ph hJ, ← ciOut_eq, o1, ciPh2, utwo_eq hP hE h (lt hI a) (lt hJ c) (lt hI b) (lt hJ d), and_assoc]

theorem ci_state (hP : UPrim.Facts) (hE : UEri.Facts) (h : Up.Facts) {E : ℝ} (l : ciEnergy < E * ciNorm) : ∃ ψ : Config 8 → ℝ, Test ψ ∧ Pauli 4 ψ ∧ Small ψ ∧ QQ E ψ ψ < 0 := by
  obtain ⟨a, b⟩ := ci_values hP hE h
  --> a : ∫ (x : Config 8), trialCI x * trialCI x = ciNorm
  --> b : form (molecule 8 0 nuclei) trialCI trialCI = ciEnergy
  have t : Trial trialCI := .sum _ fun _ _ => (trial_slater fun _ => trial_ev _).const_mul _
  have p : Pauli 4 trialCI := fun i j n e x => by simp only [trialCI, ciF, pauli_slater _ i j n e, mul_neg, sum_neg_distrib]
  have A := t.approximates
  --> A : Approximates (fun x => smoothing x trialCI) trialCI
  obtain ⟨n, hn⟩ := (((A.tendsto_form A (Weight.molecule 0 nuclei)).sub ((A.value.mul A.value).integral.const_mul E)).eventually (gt_mem_nhds (by rw [a, b]; exact sub_neg.2 l))).exists
  --> n : ℕ
  --> hn : form (molecule 8 0 nuclei) (smoothing n trialCI) (smoothing n trialCI) - E * ∫ (x : Config 8), smoothing n trialCI x * smoothing n trialCI x < 0
  refine ⟨_, A.test n, smoothable_pauli 4 _ t p n, ?_, hn⟩
  --> ⊢ Small (smoothing n trialCI)
  obtain ⟨c, hc⟩ := slater_perms 8 4
  --> c : Equiv.Perm (Fin 8) → ℝ
  --> hc : ∀ (φ : Fin 8 → Orbital) (x : Config 8), slater 4 φ x = ∑ σ, c σ * ∏ i, φ i (x (σ i))
  let F (u : ℕ) (x : Config 8) : ℝ := ∑ m ∈ range 2, ∏ i : Fin 8, ev (orb_ (unitO u (slot m i))) (x i)
  have tF (u) : Trial (F u) := .sum _ fun _ _ => .prod fun _ => trial_ev _
  have sp {f : Config 8 → ℝ} (t : Trial f) (σ : Equiv.Perm (Fin 8)) (x : Config 8) : smoothing n f (x ∘ σ) = smoothing n (fun y => f (y ∘ σ)) x :=
    smoothing_comp (A := fun x => x ∘ σ) ⟨fun _ _ => rfl, fun _ _ => rfl⟩ (fun x => Equiv.sum_comp σ fun i => ‖x i‖ ^ 2) t n x
  have tp (u) (σ : Equiv.Perm (Fin 8)) := (tF u).comp (.perm σ)
  --> tp : ∀ (u : ℕ) (σ : Equiv.Perm (Fin 8)), Trial fun x => F u (x ∘ ⇑σ)
  have e : trialCI = fun x => ∑ u ∈ range nunit, unitC u * ∑ σ, c σ * F u (x ∘ σ) := by
    ext x
    --> x : Config 8  ⊢ trialCI x = ∑ u ∈ range nunit, unitC u * ∑ σ, c σ * F u (x ∘ ⇑σ)
    refine Eq.trans (sumc fun I _ => ?_) ((sum_range_div_mod nunit 2 fun u m => ∑ σ, unitC u * (c σ * ∏ i : Fin 8, ev (orb_ (unitO u (slot m i))) (x (σ i)))).trans
      (sumc fun u _ => by simp only [F, mul_sum, comp_apply]; /-> u : ℕ;  x✝ : u < nunit  ⊢ ∑ j ∈ range 2, ∑ σ, unitC u * (c σ * ∏ i, ev (orb_ (unitO u (slot j ↑i))) (x (σ i))) = ∑ x_1, ∑ i ∈ range 2, unitC u * (c x_1 * ∏ x_2, ev (orb_ (unitO u (slot i ↑x_2))) (x (x_1 x_2))) -/ exact sum_comm))
    --> I : ℕ;  x✝ : I < nci
    --> ⊢ unitC (I / 2) * ciF I x = ∑ σ, unitC (I / 2) * (c σ * ∏ i, ev (orb_ (unitO (I / 2) (slot (I % 2) ↑i))) (x (σ i)))
    rw [ciF, hc, mul_sum]; /-> ⊢ ∑ i, unitC (I / 2) * (c i * ∏ i_1, ev (orb_ (ciO I ↑i_1 / 2)) (x (i i_1))) = … -/ simp only [show ∀ i : Fin 8, ciO I i / 2 = unitO (I / 2) (slot (I % 2) i) from fun i => by rw [ciO]; omega, comp_apply]
  have e : smoothing n trialCI = fun x => ∑ u ∈ range nunit, unitC u * ∑ σ, c σ * smoothing n (F u) (x ∘ σ) := by
    ext x; rw [e, smoothing_sum n _ fun u _ => ((Trial.sum _ fun σ _ => (tp u σ).const_mul _).const_mul _).slow]
    --> x : Config 8  ⊢ ∑ a ∈ range nunit, smoothing n (fun x => unitC a * ∑ i, c i * F a (x ∘ ⇑i)) x = …
    refine sumc fun u _ => ?_
    --> u : ℕ;  x✝ : u < nunit
    --> ⊢ smoothing n (fun x => unitC u * ∑ i, c i * F u (x ∘ ⇑i)) x = unitC u * ∑ σ, c σ * smoothing n (F u) (x ∘ ⇑σ)
    rw [smoothing_const_mul, smoothing_sum n _ fun σ _ => ((tp u σ).const_mul _).slow]; /-> ⊢ unitC u * ∑ a, smoothing n (fun x => c a * F u (x ∘ ⇑a)) x = unitC u * ∑ σ, c σ * smoothing n (F u) (x ∘ ⇑σ) -/ simp only [smoothing_const_mul, sp (tF u)]
  have ts (u) (σ : Equiv.Perm (Fin 8)) := (test_perm ((tF u).approximates.test n) σ).trial
  --> ts : ∀ (u : ℕ) (σ : Equiv.Perm (Fin 8)), Trial fun x => smoothing n (F u) (x ∘ ⇑σ)
  rw [e]; refine .sum _ _ (fun u => .sum _ fun σ _ => (ts u σ).const_mul _) fun u => .sum _ _ (ts u) (Small.perm (small_of_pairs fun i l x => ?_))
  --> u : ℕ;  i : Fin 8;  l : i < 3;  x : Fin 8 → Space
  --> ⊢ smoothing n (F u) (x ∘ ⇑(Equiv.swap i (i + 4))) = smoothing n (F u) x
  rw [sp (tF u)]; refine congrArg (smoothing n · x) (funext fun y => ?_)
  --> y : Config 8  ⊢ F u (y ∘ ⇑(Equiv.swap i (i + 4))) = F u y
  simp only [F]; generalize hf : (fun k => ev (orb_ (unitO u k))) = f
  --> f : ℕ → Space → ℝ;  hf : (fun k => ev (orb_ (unitO u k))) = f
  --> ⊢ ∑ m ∈ range 2, ∏ i_1, ev (orb_ (unitO u (slot m ↑i_1))) ((y ∘ ⇑(Equiv.swap i (i + 4))) i_1) = ∑ m ∈ range 2, ∏ i, ev (orb_ (unitO u (slot m ↑i))) (y i)
  simp only [show ∀ k, ev (orb_ (unitO u k)) = f k from congrFun hf, sum2, Fin.prod_univ_eight]
  rcases (by omega : i = 0 ∨ i = 1 ∨ i = 2) with rfl | rfl | rfl <;> simp [slot, Equiv.swap_apply_def] <;> ring
end My
end
end

-- Module Fin
section
set_option maxHeartbeats 200000
noncomputable section
namespace My
open QM Real Finset Numerics QM.Fock

theorem level_ge (H : LowerOK) (l : lower_bound 0 < 0) : lower_bound 0 ≤ states.level 99 := by
  have S : IsSubspace fun ψ : Config 9 → ℝ => Test ψ ∧ Pauli 5 ψ ∧ PureSpin 5 ψ := (QQ_form 0).toIsSubspace.and ((isSubspace_pauli 5).and
    ⟨fun _ _ _ => by simp, fun t f g a b j hj x => by simp only [Pi.add_apply, Pi.smul_apply, sum_add_distrib, ← smul_sum, ← a j hj, ← b j hj]⟩)
  refine le_level (IndexLE.of_conditions S (range 99) (fun k ψ => cond k (embed 5 ψ)) (fun k _ t f g a b => ?_) (card_range 99).le fun ψ a z => ?_) (fun _ a b => ⟨a, b⟩) (.inl l.le)
  --> k : ℕ;  x✝ : k ∈ range 99;  t : ℝ;  f g : Config 9 → ℝ;  a : Test f ∧ Pauli 5 f ∧ PureSpin 5 f
  --> b : Test g ∧ Pauli 5 g ∧ PureSpin 5 g
  --> ⊢ (fun ψ => (cond k) (embed 5 ψ)) (t • f + g) = t * (fun ψ => (cond k) (embed 5 ψ)) f + (fun ψ => (cond k) (embed 5 ψ)) g
  · beta_reduce; /-> ⊢ (cond k) (embed 5 (t • f + g)) = t * (cond k) (embed 5 f) + (cond k) (embed 5 g) -/ rw [embed_lin a.1.rapid b.1.rapid, map_add, map_smul, smul_eq_mul]
  --> ψ : Config 9 → ℝ;  a : Test ψ ∧ Pauli 5 ψ ∧ PureSpin 5 ψ
  --> z : ∀ a ∈ range 99, (cond a) (embed 5 ψ) = 0
  --> ⊢ 0 ≤ form states ψ ψ - lower_bound 0 * ∫ (x : Config 9), ψ x ^ 2
  · rw [form_self, sub_nonneg]
    --> ⊢ lower_bound 0 * ∫ (x : Config 9), ψ x ^ 2 ≤ states.energy ψ
    exact lower H two_pos rfl rfl a.1 a.2.1 fun _ => ⟨a.2.2, fun k hk => z k (mem_range.2 hk)⟩
theorem enclosure (H : LowerOK) (hP : UPrim.Facts) (hE : UEri.Facts) (h : Up.Facts) {U a b : ℝ} (hU : ciEnergy < U * ciNorm)
    (l : lower_bound 0 < 0 ∧ U - lower_bound 0 < b) (q : U - lower_bound 1 < a) (a0 : 0 ≤ a) : Claim (-a) ∧ ¬Claim b := by
  obtain ⟨ψ, t, p, s, n⟩ := ci_state hP hE h hU
  --> ψ : Config 8 → ℝ;  t : Test ψ;  p : Pauli 4 ψ;  s : Small ψ;  n : QQ U ψ ψ < 0
  have R := regular_molecule 8 4 nuclei
  --> R : Regular (molecule 8 4 nuclei)
  have g := R.groundEnergy_lt (E := U) (t.admits p) (by rwa [QQ_self 4, sub_neg] at n)
  --> g : (molecule 8 4 nuclei).groundEnergy < U
  refine ⟨?_, not_le.2 (by unfold quantity; /-> ⊢ (molecule 8 4 nuclei).groundEnergy - states.level 99 < b -/ linarith [level_ge H l.1, l.2])⟩
  --> ⊢ Claim (-a)
  have k {E : ℝ} (e : ∀ ε : ℝ, 0 < ε → states.level 99 ≤ E + 2 * ε) : states.level 99 ≤ E := le_of_forall_pos_le_add fun ε hε => by linarith [e _ (half_pos hε)]
  have u := k fun _ => hvz (.inl s) t p n
  --> u : states.level 99 ≤ U
  suffices states.level 99 - a ≤ (molecule 8 4 nuclei).groundEnergy by unfold Claim quantity; /-> this : states.level 99 - a ≤ (molecule 8 4 nuclei).groundEnergy  ⊢ -a ≤ (molecule 8 4 nuclei).groundEnergy - states.level 99 -/ linarith
  refine R.le_groundEnergy_iff_states.2 fun φ hφ => le_of_not_gt fun c => ?_
  --> φ : (Fin 8 → Space) → ℝ;  hφ : (molecule 8 4 nuclei).IsState φ
  --> c : (molecule 8 4 nuclei).energy φ < states.level 99 - a  ⊢ False
  obtain ⟨E, e1, e2⟩ := exists_between c
  --> E : ℝ;  e1 : (molecule 8 4 nuclei).energy φ < E;  e2 : E < states.level 99 - a
  have := k (E := E) fun _ => hvz (ψ := φ) (.inr fun f tf pf neg => funext fun x => by_contra fun z => by
    --> f : Config 8 → ℝ;  tf : Test f;  pf : Pauli 6 f;  neg : QQ E f f ≤ 0;  x : Config 8;  z : ¬f x = 0 x
    have w := lower H one_lt_two (N := 8) (up := 6) rfl rfl tf pf fun e => absurd e one_ne_zero
    --> w : lower_bound 1 * ∫ (x : Config 8), f x ^ 2 ≤ (molecule 8 6 nuclei).energy f
    rw [QQ_self 6] at neg
    --> neg : (molecule 8 6 nuclei).energy f - E * ∫ (x : Config 8), f x ^ 2 ≤ 0
    linarith [mul_lt_mul_of_pos_right (show E < lower_bound 1 by linarith) (test_pos tf z)]) ⟨hφ.1, hφ.2.1⟩ hφ.2.2.1 (by rw [QQ_self 4, hφ.2.2.2]; /-> ⊢ (molecule 8 4 nuclei).energy φ - E * 1 < 0 -/ linarith)
  --> this : states.level 99 ≤ E
  linarith
end My
end
end

-- Module Main
def Main.Facts : Prop :=
  ((Numerics.«ciEnergy») < ((Numerics.«upperE») * (Numerics.«ciNorm»))) ∧
  ((((Numerics.«lower_bound» (0 : ℕ))) < (0 : ℝ)) ∧ (((Numerics.«upperE») - (Numerics.«lower_bound» (0 : ℕ))) < (0.84515 : ℝ))) ∧
  (((Numerics.«upperE») - ((Numerics.«lower_bound» (1 : ℕ)))) < (0.06098 : ℝ)) ∧
  True
theorem Facts.Env (h : _root_.Facts) : Env.Facts :=
  ⟨h.1, h.2.1, h.2.2.1, h.2.2.2.1, h.2.2.2.2.1, trivial⟩
theorem Facts.Oct (h : _root_.Facts) : Oct.Facts := …  -- left out, as it's much like another proof
theorem Facts.Prim (h : _root_.Facts) : Prim.Facts :=
  ⟨h.2.2.2.2.2.2.2.2.2.2.2.1, h.2.2.2.2.2.2.2.2.2.2.2.2.1, trivial⟩
theorem Facts.One (h : _root_.Facts) : One.Facts := …  -- left out, as it's much like another proof
theorem Facts.Eri (h : _root_.Facts) : Eri.Facts :=
  ⟨h.2.2.2.2.2.2.2.2.2.2.2.2.2.2.2.2.2.2.2.1, h.2.2.2.2.2.2.2.2.2.2.2.2.2.2.2.2.2.2.2.2.1, trivial⟩
theorem Facts.Pair (h : _root_.Facts) : Pair.Facts := …  -- left out, as it's much like another proof
theorem Facts.Ext (h : _root_.Facts) : Ext.Facts := …  -- left out, as it's much like another proof
theorem Facts.Cas (h : _root_.Facts) : Cas.Facts :=
  ⟨h.2.2.2.2.2.2.2.2.2.2.2.2.2.2.2.2.2.2.2.2.2.2.2.2.2.2.2.2.2.2.2.1, h.2.2.2.2.2.2.2.2.2.2.2.2.2.2.2.2.2.2.2.2.2.2.2.2.2.2.2.2.2.2.2.2.1, h.2.2.2.2.2.2.2.2.2.2.2.2.2.2.2.2.2.2.2.2.2.2.2.2.2.2.2.2.2.2.2.2.2.1, h.2.2.2.2.2.2.2.2.2.2.2.2.2.2.2.2.2.2.2.2.2.2.2.2.2.2.2.2.2.2.2.2.2.2.1, h.2.2.2.2.2.2.2.2.2.2.2.2.2.2.2.2.2.2.2.2.2.2.2.2.2.2.2.2.2.2.2.2.2.2.2.1, h.2.2.2.2.2.2.2.2.2.2.2.2.2.2.2.2.2.2.2.2.2.2.2.2.2.2.2.2.2.2.2.2.2.2.2.2.1, h.2.2.2.2.2.2.2.2.2.2.2.2.2.2.2.2.2.2.2.2.2.2.2.2.2.2.2.2.2.2.2.2.2.2.2.2.2.1, h.2.2.2.2.2.2.2.2.2.2.2.2.2.2.2.2.2.2.2.2.2.2.2.2.2.2.2.2.2.2.2.2.2.2.2.2.2.2.1, h.2.2.2.2.2.2.2.2.2.2.2.2.2.2.2.2.2.2.2.2.2.2.2.2.2.2.2.2.2.2.2.2.2.2.2.2.2.2.2.1, h.2.2.2.2.2.2.2.2.2.2.2.2.2.2.2.2.2.2.2.2.2.2.2.2.2.2.2.2.2.2.2.2.2.2.2.2.2.2.2.2.1, trivial⟩
theorem Facts.Sdp (h : _root_.Facts) : Sdp.Facts := …  -- left out, as it's much like another proof
theorem Facts.UPrim (h : _root_.Facts) : UPrim.Facts :=
  ⟨h.2.2.2.2.2.2.2.2.2.2.2.2.2.2.2.2.2.2.2.2.2.2.2.2.2.2.2.2.2.2.2.2.2.2.2.2.2.2.2.2.2.2.2.2.2.2.2.2.2.2.2.1, h.2.2.2.2.2.2.2.2.2.2.2.2.2.2.2.2.2.2.2.2.2.2.2.2.2.2.2.2.2.2.2.2.2.2.2.2.2.2.2.2.2.2.2.2.2.2.2.2.2.2.2.2.1, trivial⟩
theorem Facts.UEri (h : _root_.Facts) : UEri.Facts := …  -- left out, as it's much like another proof
theorem Facts.Up (h : _root_.Facts) : Up.Facts :=
  ⟨h.2.2.2.2.2.2.2.2.2.2.2.2.2.2.2.2.2.2.2.2.2.2.2.2.2.2.2.2.2.2.2.2.2.2.2.2.2.2.2.2.2.2.2.2.2.2.2.2.2.2.2.2.2.2.2.1, h.2.2.2.2.2.2.2.2.2.2.2.2.2.2.2.2.2.2.2.2.2.2.2.2.2.2.2.2.2.2.2.2.2.2.2.2.2.2.2.2.2.2.2.2.2.2.2.2.2.2.2.2.2.2.2.2.1, trivial⟩
theorem Facts.Main (h : _root_.Facts) : Main.Facts := …  -- left out, as it's much like another proof
section
theorem main : Facts → Claim (-0.06098) ∧ ¬Claim (0.84515) := fun h =>
  My.enclosure ⟨h.Env, h.Oct, ⟨h.Prim, h.Eri, h.Pair⟩, h.One, h.Ext, h.Cas, h.Sdp⟩ h.UPrim h.UEri h.Up h.Main.1 h.Main.2.1 h.Main.2.2.1 (by norm_num)
end
```
